# Optimal cost of a two-stage decentralised control problem: bounds proved in Lean

## Problem

In this case of Witsenhausen's problem, a state x is normal with mean 0 and variance 16. A first controller sees x and moves it to f(x), at a cost of (f(x) − x)²/16. A second controller sees only y = f(x) + z, where z is an independent standard normal, and makes an estimate g(y), at a cost of (f(x) − g(y))². The number is the infimum of the expected total cost over all measurable functions f and g.

## Result

The exact value is 0.234277334234787500411159785641152705251342738792647049446323726936152166332500… The proved lower and upper bounds agree to 300 decimal places. The gap is 3.4e-301 of its size.

## The claim in Lean 4

```lean
import Mathlib

namespace Problem

noncomputable section

open ProbabilityTheory in
/-- The second argument of `gaussianReal` is the variance. -/
def cost (f g : ℝ → ℝ) : ENNReal :=
  ∫⁻ x, ∫⁻ z, ENNReal.ofReal ((f x - x) ^ 2 / 16 + (f x - g (f x + z)) ^ 2)
    ∂gaussianReal 0 1 ∂gaussianReal 0 16

end

end Problem

noncomputable def value : ℝ :=
  (sInf {c | ∃ f g : ℝ → ℝ, Measurable f ∧ Measurable g ∧ c = Problem.cost f g}).toReal

def Lower (b : ℝ) : Prop := b ≤ value

def Upper (b : ℝ) : Prop := value ≤ b
```

## Numerical facts for the lower bound

The proof assumes some finite numerical facts, as the proposition `Facts`, with their definitions in the namespace `Numerics`. They were checked in ball arithmetic by a generated program, which isn't shown.

## Proof for the lower bound

Comments that start with `-->` or `/->` are Lean's own output: what is new in the first goal and its hypotheses before the next tactic, apart from very long entries. In them, … is a subterm that hasn't changed since that goal or hypothesis was last shown.

```lean
section -- L.Model

-- Generated by gen/mk.py.
class Inst where n : ℕ
abbrev Numerics.inst [i : Inst] := i.n

-- Left out here: 245 repetitive declarations (nW, iP, nP, …, instok_eq).
noncomputable section
open MeasureTheory Real ProbabilityTheory
section
variable {α β γ : Type} [NormedAddCommGroup α] [MeasurableSpace α] [NormedAddCommGroup β] [MeasurableSpace β]
  [NormedAddCommGroup γ] [MeasurableSpace γ] {f g : α → ℝ}
@[fun_prop] structure PG (f : α → β) : Prop where
  m : Measurable f
  b : ∃ n : ℕ, ∀ x, ‖f x‖ ≤ (2 + ‖x‖) ^ n
attribute [fun_prop] PG.m
lemma PG.of {f : α → β} (C : ℝ) (n : ℕ) (h : ∀ x, ‖f x‖ ≤ C * (2 + ‖x‖) ^ n) (m : Measurable f := by fun_prop) : PG f := by
  obtain ⟨k, hk⟩ := pow_unbounded_of_one_lt C one_lt_two
  --> k : ℕ;  hk : C < 2 ^ k
  refine ⟨m, k + n, fun x => ?_⟩
  --> x : α  ⊢ ‖f x‖ ≤ (2 + ‖x‖) ^ (k + n)
  grw [h, hk, pow_add]; gcongr; /-> ⊢ 2 ≤ 2 + ‖x‖ -/ simp
@[fun_prop] lemma PG.id : PG fun x : α => x := .of 1 1 (by simp)
@[fun_prop] lemma PG.const (c : β) : PG fun _ : α => c := .of ‖c‖ 0 (by simp)
lemma PG.le {f : α → β} {g : α → γ} (hg : PG g) (h : ∀ x, ‖f x‖ ≤ ‖g x‖) (m : Measurable f := by fun_prop) : PG f :=
  ⟨m, hg.b.imp fun _ k x => (h x).trans (k x)⟩
lemma PG.two {f : α → β} {g : α → γ} (hf : PG f) (hg : PG g) : ∃ n : ℕ, ∀ x, ‖f x‖ ≤ (2 + ‖x‖) ^ n ∧ ‖g x‖ ≤ (2 + ‖x‖) ^ n := by
  obtain ⟨⟨n, a⟩, k, b⟩ := hf.b, hg.b
  --> n : ℕ;  a : ∀ (x : α), ‖f x‖ ≤ (2 + ‖x‖) ^ n;  k : ℕ;  b : ∀ (x : α), ‖g x‖ ≤ (2 + ‖x‖) ^ k
  refine ⟨n + k, fun x => ⟨(a x).trans ?_, (b x).trans ?_⟩⟩ <;> exact pow_le_pow_right₀ (by linarith [norm_nonneg x]) (by omega)
@[fun_prop] lemma PG.pair {f : α → β} {g : α → γ} (hf : PG f) (hg : PG g) : PG fun x => (f x, g x) :=
  ⟨hf.m.prodMk hg.m, by simpa using hf.two hg⟩
@[fun_prop] lemma PG.fst {f : α → β × γ} (h : PG f) : PG fun x => (f x).1 := h.le (fun _ => norm_fst_le _) h.m.fst
@[fun_prop] lemma PG.snd {f : α → β × γ} (h : PG f) : PG fun x => (f x).2 := h.le (fun _ => norm_snd_le _) h.m.snd
@[fun_prop] lemma PG.comp {f : α → β} {g : β → γ} (hg : PG g) (hf : PG f) : PG fun x => g (f x) := by
  obtain ⟨⟨n, a⟩, k, b⟩ := hf.two (.const (2 : ℝ)), hg.b
  --> n : ℕ;  a : ∀ (x : α), ‖f x‖ ≤ (2 + ‖x‖) ^ n ∧ ‖2‖ ≤ (2 + ‖x‖) ^ n;  k : ℕ
  --> b : ∀ (x : β), ‖g x‖ ≤ (2 + ‖x‖) ^ k
  refine .of (2 ^ k) (n * k) (fun x => ?_) (hg.m.comp hf.m)
  --> x : α  ⊢ ‖g (f x)‖ ≤ 2 ^ k * (2 + ‖x‖) ^ (n * k)
  grw [b, pow_mul, ← mul_pow]; gcongr; have := a x; simp at this; /-> this : ‖f x‖ ≤ (2 + ‖x‖) ^ n ∧ 2 ≤ (2 + ‖x‖) ^ n  ⊢ 2 + ‖f x‖ ≤ 2 * (2 + ‖x‖) ^ n -/ linarith
@[fun_prop] lemma PG.add (hf : PG f) (hg : PG g) : PG fun x => f x + g x :=
  let ⟨n, h⟩ := hf.two hg; .of 2 n fun x => by linarith [h x, norm_add_le (f x) (g x)]
@[fun_prop] lemma PG.mul (hf : PG f) (hg : PG g) : PG fun x => f x * g x :=
  let ⟨n, h⟩ := hf.two hg; .of 1 (n + n) fun x => by grw [norm_mul, (h x).1, (h x).2, pow_add, one_mul]
@[fun_prop] lemma PG.neg (hf : PG f) : PG fun x => -f x := hf.le (by simp)
@[fun_prop] lemma PG.abs (hf : PG f) : PG fun x => |f x| := hf.le (by simp)
@[fun_prop] lemma PG.sub (hf : PG f) (hg : PG g) : PG fun x => f x - g x := hf.add hg.neg
@[fun_prop] lemma PG.div (hf : PG f) (c : ℝ) : PG fun x => f x / c := hf.mul (.const _)
@[fun_prop] lemma PG.pow (hf : PG f) (n : ℕ) : PG fun x => f x ^ n := by
  induction n <;> simp only [pow_zero, pow_succ]; fun_prop; exact .mul ‹_› hf
lemma PG.ite {p : α → Prop} [DecidablePred p] (hp : MeasurableSet {x | p x}) (hf : PG f) (hg : PG g) : PG fun x => if p x then f x else g x :=
  (hf.pair hg).le (fun x => by split <;> simp) (.ite hp hf.m hg.m)
@[fun_prop] lemma PG.max (hf : PG f) (hg : PG g) : PG fun x => max (f x) (g x) := by
  simp only [max_def]; exact .ite (measurableSet_le hf.m hg.m) hg hf
@[fun_prop] lemma PG.min (hf : PG f) (hg : PG g) : PG fun x => min (f x) (g x) := by
  simp only [min_def]; exact .ite (measurableSet_le hf.m hg.m) hf hg
@[fun_prop] lemma PG.sum {ι : Type} (s : Finset ι) {f : ι → α → ℝ} (h : ∀ i, PG (f i)) : PG fun x => ∑ i ∈ s, f i x := by
  induction s using Finset.cons_induction <;> simp only [Finset.sum_empty, Finset.sum_cons]; fun_prop; /-> a✝¹ : ι;  h✝ : a✝¹ ∉ s✝;  a✝ : PG fun x => ∑ i ∈ s✝, f i x  ⊢ PG fun x => f a✝¹ x + ∑ i ∈ s✝, f i x -/ exact (h _).add ‹_›
/-- The indicator of `a ≤ b`. -/
def ind (a b : ℝ) : ℝ := if a ≤ b then 1 else 0
@[fun_prop] lemma PG.ind (hf : PG f) (hg : PG g) : PG fun x => ind (f x) (g x) := .ite (measurableSet_le hf.m hg.m) (.const _) (.const _)

def nrm : ℝ := 1 / √(2 * π)
def ph (z : ℝ) := nrm * exp (-z ^ 2 / 2)
def rho (x : ℝ) := ph (x / 4) / 4
lemma nrm_pos : 0 < nrm := by unfold nrm; /-> ⊢ 0 < 1 / √(2 * π) -/ positivity
lemma nrm_le : nrm ≤ 0.4 := by
  have : 2.5 ≤ √(2 * π) := le_sqrt_of_sq_le (by linarith [pi_gt_d2])
  grw [nrm, ← this]; /-> ⊢ 1 / 2.5 ≤ 0.4 -/ norm_num
lemma ph_pos (z) : 0 < ph z := mul_pos nrm_pos (exp_pos _)
lemma rho_pos (z) : 0 < rho z := div_pos (ph_pos _) four_pos
lemma ind_pos (a b) : 0 ≤ ind a b := by unfold ind; /-> ⊢ 0 ≤ if a ≤ b then 1 else 0 -/ positivity
open Mathlib.Meta.Positivity Qq in
@[positivity ph _, rho _, nrm, ind _ _] meta def evalPh : PositivityExt where eval {u α} _ p e :=
  match p with | none => pure .none | some _ => do
  match u, α, e with
  | 0, ~q(ℝ), ~q(ph $a) => assertInstancesCommute; pure (.positive q(ph_pos $a))
  | 0, ~q(ℝ), ~q(rho $a) => assertInstancesCommute; pure (.positive q(rho_pos $a))
  | 0, ~q(ℝ), ~q(nrm) => assertInstancesCommute; pure (.positive q(nrm_pos))
  | 0, ~q(ℝ), ~q(ind $a $b) => assertInstancesCommute; pure (.nonnegative q(ind_pos $a $b))
  | _, _, _ => throwError "no"
lemma rho_eq (x) : rho x = nrm / 4 * exp (-x ^ 2 / 32) := by unfold rho ph; /-> ⊢ nrm * rexp (-(x / 4) ^ 2 / 2) / 4 = nrm / 4 * rexp (-x ^ 2 / 32) -/ ring_nf
lemma ph_eq (z w) : ph z = ph w * exp ((w ^ 2 - z ^ 2) / 2) := by simp only [ph, mul_assoc, ← exp_add]; /-> ⊢ nrm * rexp (-z ^ 2 / 2) = nrm * rexp (-w ^ 2 / 2 + (w ^ 2 - z ^ 2) / 2) -/ ring_nf
lemma ph_mono {z w} (h : |w| ≤ |z|) : ph z ≤ ph w := by unfold ph; /-> ⊢ nrm * rexp (-z ^ 2 / 2) ≤ nrm * rexp (-w ^ 2 / 2) -/ grw [sq_le_sq.2 h]
lemma ph_le (z) : ph z ≤ 0.4 := (ph_mono (w := 0) (by simp)).trans (by simp [ph, nrm_le])
@[simp] lemma ph_neg (z) : ph (-z) = ph z := by simp [ph]
@[simp] lemma rho_neg (z) : rho (-z) = rho z := by simp [rho_eq]
@[simp] lemma abs_ph (z) : |ph z| = ph z := abs_of_pos (ph_pos z)
@[simp] lemma abs_rho (z) : |rho z| = rho z := abs_of_pos (rho_pos z)
@[fun_prop] lemma ph_cont : Continuous ph := by unfold ph; /-> ⊢ Continuous fun z => nrm * rexp (-z ^ 2 / 2) -/ fun_prop
@[fun_prop] lemma ph_pg : PG ph := .of 0.4 0 (by simp [ph_le])
@[fun_prop] lemma rho_pg : PG rho := by unfold rho; /-> ⊢ PG fun x => ph (x / 4) / 4 -/ fun_prop
end

variable {f g : ℝ → ℝ}
@[fun_prop] structure Dec (f : ℝ → ℝ) : Prop where
  o : ∀ k, PG k → Integrable fun x => f x * k x
lemma Dec.i (h : Dec f) : Integrable f := by simpa using h.o _ (.const 1)
@[fun_prop] lemma Dec.mul (h : Dec f) (hg : PG g) : Dec fun x => f x * g x :=
  ⟨fun k hk => by simpa [mul_assoc] using h.o _ (hg.mul hk)⟩
@[fun_prop] lemma Dec.mul' (h : Dec f) (hg : PG g) : Dec fun x => g x * f x := by simpa [mul_comm] using h.mul hg
@[fun_prop] lemma Dec.add (h : Dec f) (hg : Dec g) : Dec fun x => f x + g x :=
  ⟨fun k hk => by simpa only [add_mul] using (h.o k hk).fun_add (hg.o k hk)⟩
@[fun_prop] lemma Dec.neg (h : Dec f) : Dec fun x => -f x := by simpa using h.mul (.const (-1))
@[fun_prop] lemma Dec.sub (h : Dec f) (hg : Dec g) : Dec fun x => f x - g x := h.add hg.neg
@[fun_prop] lemma Dec.div (h : Dec f) (c : ℝ) : Dec fun x => f x / c := h.mul (.const _)
lemma pow_le_exp {t : ℝ} (h : 0 ≤ t) (n : ℕ) : t ^ n ≤ n.factorial * exp t :=
  (div_le_iff₀' (by positivity)).1 (pow_div_factorial_le_exp _ h n)
lemma dec_gauss (a s : ℝ) (hs : 0 < s) : Dec fun x => ph ((x - a) / s) := by
  refine ⟨fun k ⟨m, n, h⟩ => ((integrable_exp_neg_mul_sq (b := 1 / (8 * s ^ 2)) (by positivity)).const_mul
    (nrm * n.factorial * exp (2 + 2 * s ^ 2 + a ^ 2 / s ^ 2 / 2))).mono' (by fun_prop) (.of_forall fun x => ?_)⟩
  --> k : ℝ → ℝ;  x✝ : PG k;  m : Measurable k;  n : ℕ;  h : ∀ (x : ℝ), ‖k x‖ ≤ (2 + ‖x‖) ^ n;  x : ℝ
  --> ⊢ ‖ph ((x - a) / s) * k x‖ ≤ nrm * ↑n.factorial * rexp (2 + 2 * s ^ 2 + a ^ 2 / s ^ 2 / 2) * rexp (-(1 / (8 * s ^ 2)) * x ^ 2)
  grw [norm_mul, h, pow_le_exp (by positivity) n, norm_eq_abs, abs_ph, ph, mul_mul_mul_comm, mul_assoc (_ * _), ← exp_add, ← exp_add]
  --> ⊢ nrm * ↑n.factorial * rexp (-((x - a) / s) ^ 2 / 2 + (2 + ‖x‖)) ≤ nrm * ↑n.factorial * rexp (2 + 2 * s ^ 2 + a ^ 2 / s ^ 2 / 2 + -(1 / (8 * s ^ 2)) * x ^ 2)
  gcongr _ * exp ?_; rw [norm_eq_abs]; field_simp
  --> ⊢ (-(x - a) ^ 2 + s ^ 2 * 2 * (2 + |x|)) * 8 ≤ (s ^ 2 * 2 ^ 2 * (1 + s ^ 2) + a ^ 2) * 8 + -(x ^ 2 * 2)
  nlinarith [sq_nonneg (x - 2 * a), sq_nonneg (|x| - 4 * s ^ 2), sq_abs x]
lemma dec_ph (a : ℝ) : Dec fun x => ph (x - a) := by simpa using dec_gauss a 1
lemma dec_ph0 : Dec fun x => ph x := by simpa using dec_ph 0
lemma dec_rho (a : ℝ) : Dec fun x => rho (x - a) := (dec_gauss a 4 four_pos).div 4
lemma dec_rho0 : Dec fun x => rho x := by simpa using dec_rho 0
lemma dec_zero : Dec fun _ => 0 := ⟨by simp⟩
lemma Dec.sum {ι : Type} (s : Finset ι) {f : ι → ℝ → ℝ} (h : ∀ i, Dec fun x => f i x) : Dec fun x => ∑ i ∈ s, f i x := by
  induction s using Finset.cons_induction <;> simp only [Finset.sum_empty, Finset.sum_cons, dec_zero]; /-> a✝¹ : ι;  h✝ : a✝¹ ∉ s✝;  a✝ : Dec fun x => ∑ i ∈ s✝, f i x  ⊢ Dec fun x => f a✝¹ x + ∑ i ∈ s✝, f i x -/ exact (h _).add ‹_›

syntax "dec" : tactic
macro_rules | `(tactic| dec) => `(tactic| (try beta_reduce) <;> first
  | with_reducible first | assumption | exact dec_ph _ | exact dec_rho _ | exact dec_ph0 | exact dec_rho0 | exact dec_zero
  | (with_reducible first | apply Dec.i | apply Dec.add | apply Dec.sub | apply Dec.neg | apply Dec.div | (apply Dec.sum; intro _)) <;> dec
  | ((with_reducible apply Dec.mul); (· dec); fun_prop)
  | ((with_reducible apply Dec.mul'); (· dec); fun_prop))

lemma imono (h : ∀ x, f x ≤ g x) (hf : Dec f := by dec) (hg : Dec g := by dec) : ∫ x, f x ≤ ∫ x, g x := integral_mono hf.i hg.i h
lemma icongr (h : ∀ x, f x = g x) : ∫ x, f x = ∫ x, g x := by simp [h]
lemma iadd (hf : Dec f) (hg : Dec g) : ∫ x, f x + g x = (∫ x, f x) + ∫ x, g x := integral_add hf.i hg.i
lemma isub (hf : Dec f) (hg : Dec g) : ∫ x, f x - g x = (∫ x, f x) - ∫ x, g x := integral_sub hf.i hg.i
lemma isum {ι : Type} (s : Finset ι) {f : ι → ℝ → ℝ} (h : ∀ i, Dec fun x => f i x) : ∫ x, ∑ i ∈ s, f i x = ∑ i ∈ s, ∫ x, f i x :=
  integral_finsetSum _ fun i _ => (h i).i
/-- Splits integrals. -/
macro "isplit" l:(Lean.Parser.Tactic.location)? : tactic =>
  `(tactic| simp (disch := intros; dec) only [iadd, isub, isum, integral_const_mul, integral_mul_const, integral_div, integral_neg] $[$l]?)
/-- Merges integrals. -/
macro "imerge" l:(Lean.Parser.Tactic.location)? : tactic =>
  `(tactic| simp (disch := intros; dec) only [← iadd, ← isub, ← isum, ← integral_const_mul, ← integral_mul_const, ← integral_div, ← integral_neg] $[$l]?)
/-- Reduces a relation between combinations of integrals to the integrands. -/
macro "iloc" x:ident : tactic => `(tactic| ((try imerge); first
  | refine icongr fun $x => ?_ | refine imono fun $x => ?_ | (refine integral_nonneg fun $x => ?_; simp only [Pi.zero_apply])))

lemma pdf1 (a y) : gaussianPDFReal a 1 y = ph (y - a) := by simp [gaussianPDFReal, ph, nrm]
lemma pdf16 (a y) : gaussianPDFReal a 16 y = rho (y - a) := by norm_num [gaussianPDFReal, rho_eq, nrm]; /-> ⊢ 1 / 4 * ((√π)⁻¹ * (√2)⁻¹) = (√π)⁻¹ * (√2)⁻¹ / 4 -/ ring
@[simp] lemma int_ph (a) : ∫ y, ph (y - a) = 1 := by simp [← pdf1, integral_gaussianPDFReal_eq_one]
@[simp] lemma int_rho (a) : ∫ y, rho (y - a) = 1 := by simp [← pdf16, integral_gaussianPDFReal_eq_one]
lemma gauss_var (a v) (h : v ≠ 0) : ∫ y, gaussianPDFReal a v y * (y - a) ^ 2 = v := by
  rw [← variance_fun_id_gaussianReal (μ := a), variance_eq_integral (by fun_prop), integral_id_gaussianReal, integral_gaussianReal_eq_integral_smul h]; /-> ⊢ ∫ (y : ℝ), gaussianPDFReal a v y * (y - a) ^ 2 = ∫ (x : ℝ), gaussianPDFReal a v x • (x - a) ^ 2 -/ rfl
lemma int_ph2 (a) : ∫ y, ph (y - a) * (y - a) ^ 2 = 1 := by simp [← pdf1, gauss_var]
lemma int_rho2 (a) : ∫ y, rho (y - a) * (y - a) ^ 2 = 16 := by simp [← pdf16, gauss_var]
lemma ishift (c : ℝ) (f : ℝ → ℝ) : ∫ x, f x = ∫ x, f (x + c) := (integral_add_right_eq_self f c).symm
lemma iflip (f : ℝ → ℝ) : ∫ x, f x = ∫ x, f (-x) := (integral_neg_eq_self f _).symm
lemma int_ph1 (a) : ∫ y, ph (y - a) * (y - a) = 0 := by
  have := iflip fun y => ph y * y
  --> this : ∫ (x : ℝ), ph x * x = ∫ (x : ℝ), ph (-x) * -x
  rw [ishift a]; simp [integral_neg] at *; /-> this : ∫ (x : ℝ), ph x * x = -∫ (a : ℝ), ph a * a  ⊢ ∫ (x : ℝ), ph x * x = 0 -/ linarith

variable {H K : ℝ → ℝ → ℝ}
lemma PG.sep (h : PG fun p : ℝ × ℝ => H p.1 p.2) : ∃ n : ℕ, ∀ a z, |H a z| ≤ (2 + |z|) ^ n * (2 + |a|) ^ n :=
  h.b.imp fun n k a z => (k (a, z)).trans (by
    --> ⊢ (2 + ‖(a, z)‖) ^ n ≤ (2 + |z|) ^ n * (2 + |a|) ^ n
    rw [← mul_pow]; gcongr; simp; /-> ⊢ 2 + Max.max |a| |z| ≤ (2 + |z|) * (2 + |a|) -/ nlinarith [max_le_add_of_nonneg (abs_nonneg a) (abs_nonneg z), abs_nonneg a, abs_nonneg z])
lemma PG.right (h : PG fun p : ℝ × ℝ => H p.1 p.2) (x) : PG (H x) := h.comp (.pair (.const x) .id)
lemma PG.conv (hf : PG f) (h : PG fun p : ℝ × ℝ => H p.1 p.2) : PG fun x => ∫ y, ph (y - f x) * H x y := by
  have k : PG fun p : ℝ × ℝ => H p.1 (p.2 + f p.1) := h.comp (f := fun p : ℝ × ℝ => (p.1, p.2 + f p.1)) (by fun_prop)
  obtain ⟨n, b⟩ := k.sep (H := fun a z => H a (z + f a))
  --> n : ℕ;  b : ∀ (a z : ℝ), |H a (z + f a)| ≤ (2 + |z|) ^ n * (2 + |a|) ^ n
  refine .of (∫ z, ph z * (2 + |z|) ^ n) n (fun x => ?_)
    (PG.mul (f := fun p : ℝ × ℝ => ph (p.2 - f p.1)) (by fun_prop) h).m.stronglyMeasurable.integral_prod_right'.measurable
  --> x : ℝ  ⊢ ‖∫ (y : ℝ), ph (y - f x) * H x y‖ ≤ (∫ (z : ℝ), ph z * (2 + |z|) ^ n) * (2 + ‖x‖) ^ n
  rw [ishift (f x), ← integral_mul_const]
  --> ⊢ ‖∫ (x_1 : ℝ), ph (x_1 + f x - f x) * H x (x_1 + f x)‖ ≤ ∫ (a : ℝ), ph a * (2 + |a|) ^ n * (2 + ‖x‖) ^ n
  refine norm_integral_le_of_norm_le (by dec) (.of_forall fun z => ?_)
  --> z : ℝ  ⊢ ‖ph (z + f x - f x) * H x (z + f x)‖ ≤ ph z * (2 + |z|) ^ n * (2 + ‖x‖) ^ n
  simp; /-> ⊢ ph z * |H x (z + f x)| ≤ ph z * (2 + |z|) ^ n * (2 + |x|) ^ n -/ grw [b, mul_assoc]
lemma int_pair (μ : ℝ) (hf : PG f) (H : ℝ → ℝ → ℝ) (h : PG fun p : ℝ × ℝ => H p.1 p.2 := by fun_prop) :
    Integrable (fun p : ℝ × ℝ => rho (p.1 - μ) * (ph (p.2 - f p.1) * H p.1 p.2)) (volume.prod volume) := by
  refine (integrable_prod_iff (PG.mul (by fun_prop) (.mul (by fun_prop) h)).m.aestronglyMeasurable).2
    ⟨.of_forall fun x => by have := h.right x; dsimp only; dec, ?_⟩
  --> ⊢ Integrable (fun x => ∫ (y : ℝ), ‖rho ((x, y).1 - μ) * (ph ((x, y).2 - f (x, y).1) * H (x, y).1 (x, y).2)‖ ∂ℙ) ℙ
  simpa [integral_const_mul] using (dec_rho μ).o _ (hf.conv (H := fun x y => |H x y|) h.abs)

def DD (g : ℝ → ℝ) (a : ℝ) := ∫ y, ph (y - a) * (a - g y) ^ 2
def CC (g : ℝ → ℝ) (x a : ℝ) := (a - x) ^ 2 / 16 + DD g a
def JJ (μ : ℝ) (f g : ℝ → ℝ) := ∫ x, rho (x - μ) * CC g x (f x)
lemma DD_pos (g a) : 0 ≤ DD g a := by unfold DD; /-> ⊢ 0 ≤ ∫ (y : ℝ), ph (y - a) * (a - g y) ^ 2 -/ positivity
lemma CC_pos (g x a) : 0 ≤ CC g x a := by unfold CC DD; /-> ⊢ 0 ≤ (a - x) ^ 2 / 16 + ∫ (y : ℝ), ph (y - a) * (a - g y) ^ 2 -/ positivity
@[fun_prop] lemma PG.DD (h : PG g) : PG fun a => DD g a := PG.id.conv (by fun_prop)
@[fun_prop] lemma PG.CC {u : ℝ → ℝ} (h : PG g) (hu : PG u) (hf : PG f) : PG fun x => CC g (u x) (f x) := by unfold _root_.CC; /-> ⊢ PG fun x => (f x - u x) ^ 2 / 16 + _root_.DD g (f x) -/ fun_prop

lemma cost_eq (f g) : Problem.cost f g = ∫⁻ x, ∫⁻ y, .ofReal (rho x * (ph (y - f x) * ((f x - x) ^ 2 / 16 + (f x - g y) ^ 2))) := by
  have (v) (h : v ≠ 0) (k : ℝ → ENNReal) : ∫⁻ x, k x ∂gaussianReal 0 v = ∫⁻ x, .ofReal (gaussianPDFReal 0 v x) * k x := by
    rw [gaussianReal_of_var_ne_zero _ h, lintegral_withDensity_eq_lintegral_mul_non_measurable _ (by fun_prop) (by simp [gaussianPDF])]; /-> ⊢ ∫⁻ (a : ℝ), (gaussianPDF 0 v * k) a ∂ℙ = ∫⁻ (x : ℝ), ENNReal.ofReal (gaussianPDFReal 0 v x) * k x -/ rfl
  rw [Problem.cost, this _ (by simp)]; congr! 2 with x
  --> x : ℝ
  --> ⊢ ENNReal.ofReal (gaussianPDFReal 0 16 x) * ∫⁻ (z : ℝ), ENNReal.ofReal ((f x - x) ^ 2 / 16 + (f x - g (f x + z)) ^ 2) ∂gaussianReal 0 1 = ∫⁻ (y : ℝ), …
  rw [this _ (by simp), ← lintegral_const_mul' _ _ (by simp), eq_comm, ← lintegral_add_left_eq_self _ (f x)]
  --> ⊢ ∫⁻ (x_1 : ℝ), ENNReal.ofReal (rho x * (ph (f x + x_1 - f x) * ((f x - x) ^ 2 / 16 + (f x - g (f x + x_1)) ^ 2))) ∂ℙ = ∫⁻ (a : ℝ), … * (ENNReal.ofReal (gaussianPDFReal 0 1 a) * ENNReal.ofReal ((f x - x) ^ 2 / 16 + (f x - g (f x + a)) ^ 2))
  simp [pdf1, pdf16, ENNReal.ofReal_mul, (ph_pos _).le, (rho_pos _).le]
lemma lint (h : Integrable f) (p : ∀ x, 0 ≤ f x) : ∫⁻ x, .ofReal (f x) = .ofReal (∫ x, f x) :=
  (ofReal_integral_eq_lintegral_ofReal h (.of_forall p)).symm
lemma cost_CC (f) (h : PG g) : Problem.cost f g = ∫⁻ x, .ofReal (rho (x - 0) * CC g x (f x)) := by
  rw [cost_eq]; congr! 2 with x
  --> x : ℝ
  --> ⊢ ∫⁻ (y : ℝ), ENNReal.ofReal (rho x * (ph (y - f x) * ((f x - x) ^ 2 / 16 + (f x - g y) ^ 2))) = …
  rw [lint (by dec) (fun _ => by positivity), integral_const_mul]; simp only [mul_add]; isplit; /-> ⊢ ENNReal.ofReal (rho x * ((∫ (a : ℝ), ph (a - f x)) * ((f x - x) ^ 2 / 16) + ∫ (x_1 : ℝ), ph (x_1 - f x) * (f x - g x_1) ^ 2)) = … -/ simp [CC, DD]
lemma rhoCC (g u x a) : 0 ≤ rho u * CC g x a := mul_nonneg (rho_pos _).le (CC_pos ..)
lemma JJ_pos (μ f g) : 0 ≤ JJ μ f g := integral_nonneg fun _ => rhoCC ..
lemma cost_JJ (hf : PG f) (h : PG g) : Problem.cost f g = .ofReal (JJ 0 f g) :=
  (cost_CC f h).trans (lint (by dec) fun _ => rhoCC ..)
lemma value_le0 (hf : PG f) (h : PG g) : value ≤ JJ 0 f g :=
  ENNReal.toReal_le_of_le_ofReal (JJ_pos ..) (sInf_le ⟨f, g, hf.m, h.m, (cost_JJ hf h).symm⟩)

end
end

section -- C.Calc

/-! Derivatives under the integral, and majorants of analytic functions. -/
noncomputable section
set_option maxHeartbeats 200000
open MeasureTheory Real Finset
variable {f g : ℝ → ℝ} {c r A B t : ℝ}

/-- `f` extends to the disc of radius `r` around `c`, where it is bounded by `A`. -/
def Maj (c r : ℝ) (f : ℝ → ℝ) (A : ℝ) := ∃ F : ℂ → ℂ, (∀ t : ℝ, F t = f t) ∧ ∀ z : ℂ, ‖z - c‖ ≤ r → DifferentiableAt ℂ F z ∧ ‖F z‖ ≤ A
namespace Maj
lemma mono (h : Maj c r f A) (k : A ≤ B) : Maj c r f B := h.imp fun _ ⟨a, b⟩ => ⟨a, fun z p => (b z p).imp_right (·.trans k)⟩
lemma congr (h : Maj c r f A) (k : ∀ t, f t = g t) : Maj c r g A := funext k ▸ h
lemma le (h : Maj c r f A) (k : |t - c| ≤ r) : |f t| ≤ A := by
  obtain ⟨F, a, b⟩ := h; /-> F : ℂ → ℂ;  a : ∀ (t : ℝ), F ↑t = ↑(f t);  b : ∀ (z : ℂ), ‖z - ↑c‖ ≤ r → DifferentiableAt ℂ F z ∧ ‖F z‖ ≤ A -/ simpa [a] using (b t (mod_cast k)).2
lemma const (a : ℝ) : Maj c r (fun _ => a) |a| := ⟨fun _ => a, by simp⟩
lemma id : Maj c r (fun t => t - c) r := ⟨fun t => t - c, by simp⟩
lemma add (h : Maj c r f A) (k : Maj c r g B) : Maj c r (fun t => f t + g t) (A + B) :=
  let ⟨F, a, b⟩ := h; let ⟨G, d, e⟩ := k
  ⟨F + G, by simp [a, d], fun z p => ⟨(b z p).1.add (e z p).1, norm_add_le_of_le (b z p).2 (e z p).2⟩⟩
lemma mul (h : Maj c r f A) (k : Maj c r g B) : Maj c r (fun t => f t * g t) (A * B) :=
  let ⟨F, a, b⟩ := h; let ⟨G, d, e⟩ := k
  ⟨F * G, by simp [a, d], fun z p => ⟨(b z p).1.mul (e z p).1, norm_mul_le_of_le (b z p).2 (e z p).2⟩⟩
lemma neg (h : Maj c r f A) : Maj c r (fun t => -f t) A := by simpa using (const (-1)).mul h
lemma sub (h : Maj c r f A) (k : Maj c r g B) : Maj c r (fun t => f t - g t) (A + B) := h.add k.neg
lemma div (h : Maj c r f A) (a : ℝ) : Maj c r (fun t => f t / a) (A / |a|) := by simpa [div_eq_mul_inv] using h.mul (const a⁻¹)
lemma pow (h : Maj c r f A) (n : ℕ) : Maj c r (fun t => f t ^ n) (A ^ n) := by
  induction n; simpa using const 1; simp only [pow_succ]; /-> a✝ : Maj c r (fun t => f t ^ n✝) (A ^ n✝)  ⊢ Maj c r (fun t => f t ^ n✝ * f t) (A ^ n✝ * A) -/ exact mul ‹_› h
lemma sum {ι : Type} {s : Finset ι} {f : ι → ℝ → ℝ} {A : ι → ℝ} (h : ∀ i ∈ s, Maj c r (f i) (A i)) :
    Maj c r (fun t => ∑ i ∈ s, f i t) (∑ i ∈ s, A i) := by
  induction s using cons_induction; simpa using const 0; simp only [sum_cons]; /-> a✝¹ : ι;  h✝ : a✝¹ ∉ s✝;  a✝ : (∀ i ∈ s✝, Maj c r (f i) (A i)) → Maj c r (fun t => ∑ i ∈ s✝, f i t) (∑ i ∈ s✝, A i);  h : ∀ i ∈ cons a✝¹ s✝ h✝, Maj c r (f i) (A i)  ⊢ Maj c r (fun t => f a✝¹ t + ∑ i ∈ s✝, f i t) (A a✝¹ + ∑ i ∈ s✝, A i) -/ apply add <;> simp_all
lemma lin (a : ℝ) : Maj c r (fun t => t - a) (|c - a| + r) := by simpa using (const (c - a)).add (id (c := c) (r := r))
lemma exp (h : Maj c r f A) : Maj c r (fun t => exp (f t)) (exp A) :=
  let ⟨F, a, b⟩ := h
  ⟨fun z => (F z).exp, by simp [a], fun z p => ⟨(b z p).1.cexp, (Complex.norm_exp_le_exp_norm _).trans (exp_le_exp.2 (b z p).2)⟩⟩
lemma gauss (a s : ℝ) (hs : 0 < s) (h : t ≤ |c - a| - r) :
    Maj c r (fun t => rexp (-(t - a) ^ 2 / s)) (rexp ((r ^ 2 - max t 0 ^ 2) / s)) := by
  refine ⟨fun z => (-(z - a) ^ 2 / s : ℂ).exp, by simp, fun z p => ⟨by fun_prop, ?_⟩⟩
  --> z : ℂ;  p : ‖z - ↑c‖ ≤ r
  --> ⊢ ‖(fun z => Complex.exp (-(z - ↑a) ^ 2 / ↑s)) z‖ ≤ rexp ((r ^ 2 - max t 0 ^ 2) / s)
  have h1 := (z - c).abs_im_le_norm.trans p; have h2 := (z - c).abs_re_le_norm.trans p; simp at h1 h2
  --> h2 : |z.re - c| ≤ r;  h1 : |z.im| ≤ r
  have : max t 0 ≤ |z.re - a| := by grind
  rw [Complex.norm_exp]; gcongr rexp ?_; grw [← h1, this, sq_abs, sq_abs]; /-> ⊢ (-(z - ↑a) ^ 2 / ↑s).re ≤ (z.im ^ 2 - (z.re - a) ^ 2) / s -/ simp [sq]
lemma ph (a : ℝ) (h : t ≤ |c - a| - r) : Maj c r (fun t => ph (t - a)) (nrm * rexp ((r ^ 2 - max t 0 ^ 2) / 2)) :=
  ((const nrm).mul (gauss a 2 two_pos h)).mono (by rw [abs_of_pos nrm_pos])
lemma scale (h : Maj c (1.5 * r) f A) (hr : 0 ≤ r) : Maj 0 1.5 (fun t => f (c + r * t)) A := by
  obtain ⟨F, a, b⟩ := h
  --> F : ℂ → ℂ;  a : ∀ (t : ℝ), F ↑t = ↑(f t)
  --> b : ∀ (z : ℂ), ‖z - ↑c‖ ≤ 1.5 * r → DifferentiableAt ℂ F z ∧ ‖F z‖ ≤ A
  refine ⟨F ∘ fun z => c + r * z, by simp [← a], fun z p => (b (c + r * z) ?_).imp_left fun d => .comp _ d (by fun_prop)⟩
  --> z : ℂ;  p : ‖z - ↑0‖ ≤ 1.5  ⊢ ‖↑c + ↑r * z - ↑c‖ ≤ 1.5 * r
  simp [abs_of_nonneg hr] at p ⊢; /-> p : ‖z‖ ≤ 1.5  ⊢ r * ‖z‖ ≤ 1.5 * r -/ nlinarith
lemma series (h : Maj c r f A) (hr : 0 < r) : ∃ a : ℕ → ℝ, (∀ k, |a k| ≤ A) ∧ ∀ t, |t| < r → HasSum (fun k => a k * (t / r) ^ k) (f (c + t)) := by
  obtain ⟨F, a, b⟩ := h
  --> F : ℂ → ℂ;  a : ∀ (t : ℝ), F ↑t = ↑(f t)
  --> b : ∀ (z : ℂ), ‖z - ↑c‖ ≤ r → DifferentiableAt ℂ F z ∧ ‖F z‖ ≤ A
  have d : DifferentiableOn ℂ F (Metric.closedBall c r) := fun z p => (b z (mem_closedBall_iff_norm.1 p)).1.differentiableWithinAt
  refine ⟨fun k => (iteratedDeriv k F c).re * (r ^ k / k.factorial), fun k => ?_, fun t p => ?_⟩
  --> k : ℕ  ⊢ |(fun k => (iteratedDeriv k F ↑c).re * (r ^ k / ↑k.factorial)) k| ≤ A
  · grw [abs_mul, Complex.abs_re_le_norm, Complex.norm_iteratedDeriv_le_of_forall_mem_sphere_norm_le k hr (d.diffContOnCl_ball subset_rfl)
      fun z p => (b z (mem_sphere_iff_norm.1 p).le).2, abs_of_pos (by positivity)]
    --> ⊢ ↑k.factorial * A / r ^ k * (r ^ k / ↑k.factorial) ≤ A
    field_simp; /-> ⊢ A ≤ A -/ rfl
  --> t : ℝ;  p : |t| < r
  --> ⊢ HasSum (fun k => (fun k => (iteratedDeriv k F ↑c).re * (r ^ k / ↑k.factorial)) k * (t / r) ^ k) (f (c + t))
  · convert Complex.hasSum_re (Complex.hasSum_taylorSeries_on_ball (z := (c + t : ℝ)) (d.mono Metric.ball_subset_closedBall) (by simpa)) using 2
    --> x✝ : ℕ  ⊢ … x✝ * (t / r) ^ x✝ = ((↑x✝.factorial)⁻¹ • (↑(c + t) - ↑c) ^ x✝ • iteratedDeriv x✝ F ↑c).re
    · simp only [smul_eq_mul]; rw [← Complex.ofReal_natCast]; simp [-Complex.ofReal_natCast, ← Complex.ofReal_pow, div_pow]; /-> ⊢ (iteratedDeriv x✝ F ↑c).re * (r ^ x✝ / ↑x✝.factorial) * (t ^ x✝ / r ^ x✝) = (↑x✝.factorial)⁻¹ * (t ^ x✝ * (iteratedDeriv x✝ F ↑c).re) -/ field_simp
    --> ⊢ f (c + t) = (F ↑(c + t)).re
    · rw [a]; /-> ⊢ f (c + t) = (↑(f (c + t))).re -/ rfl
/-- The error of a quadrature rule on `[c - w, c + w]`. -/
lemma rule (h : Maj c r f A) {w E : ℝ} (h0 : 0 ≤ w) (hw : w < r) (n : ℕ) (x v e : ℕ → ℝ) (hx : ∀ i < n, |x i| ≤ w) (hE : HasSum e E)
    (he : ∀ k : ℕ, |(w ^ (k + 1) - (-w) ^ (k + 1)) / (k + 1) - ∑ i ∈ range n, v i * x i ^ k| / r ^ k ≤ e k) :
    IntervalIntegrable (fun t => f (c + t)) volume (-w) w ∧ |(∫ t in -w..w, f (c + t)) - ∑ i ∈ range n, v i * f (c + x i)| ≤ A * E := by
  have hr := h0.trans_lt hw
  --> hr : 0 < r
  have I : ∀ t ∈ Set.uIcc (-w) w, |t| ≤ w := by simp [Set.mem_uIcc]; /-> ⊢ ∀ (t : ℝ), -w ≤ t ∧ t ≤ w ∨ w ≤ t ∧ t ≤ -w → |t| ≤ w -/ grind
  constructor
  --> ⊢ IntervalIntegrable (fun t => f (c + t)) volume (-w) w
  · obtain ⟨F, a, b⟩ := h
    --> F : ℂ → ℂ;  a : ∀ (t : ℝ), F ↑t = ↑(f t)
    --> b : ∀ (z : ℂ), ‖z - ↑c‖ ≤ r → DifferentiableAt ℂ F z ∧ ‖F z‖ ≤ A
    refine (continuousOn_of_forall_continuousAt fun t p => ?_).intervalIntegrable
    --> t : ℝ;  p : t ∈ Set.uIcc (-w) w  ⊢ ContinuousAt (fun t => f (c + t)) t
    have := (b (c + t : ℝ) (by simpa using (I t p).trans hw.le)).1.continuousAt
    --> this : ContinuousAt F ↑(c + t)
    have : ContinuousAt (fun t => (F (c + t : ℝ)).re) t := by fun_prop
    simpa only [a, Complex.ofReal_re] using this
  --> ⊢ |(∫ (t : ℝ) in -w..w, f (c + t)) - ∑ i ∈ range n, v i * f (c + x i)| ≤ A * E
  obtain ⟨a, ha, s⟩ := h.series hr
  --> a : ℕ → ℝ;  ha : ∀ (k : ℕ), |a k| ≤ A
  --> s : ∀ (t : ℝ), |t| < r → HasSum (fun k => a k * (t / r) ^ k) (f (c + t))
  have hA := (abs_nonneg _).trans (ha 0)
  --> hA : 0 ≤ A
  replace I := fun t p => I t (Set.uIoc_subset_uIcc p)
  --> I : ∀ t ∈ Set.uIoc (-w) w, |t| ≤ w
  have s1 := intervalIntegral.hasSum_integral_of_dominated_convergence (μ := volume) (F := fun k t => a k * (t / r) ^ k) (fun k _ => A * (w / r) ^ k)
    (by fun_prop) (fun k => .of_forall fun t p => by simp [abs_of_pos hr]; /-> k : ℕ;  t : ℝ;  p : t ∈ Set.uIoc (-w) w  ⊢ |a k| * (|t| / r) ^ k ≤ A * (w / r) ^ k -/ grw [ha, I t p])
    (.of_forall fun _ _ => (summable_geometric_of_lt_one (by positivity) (by bound)).mul_left _) (by simp) (.of_forall fun t p => s t ((I t p).trans_lt hw))
  --> s1 : HasSum (fun n => ∫ (t : ℝ) in -w..w, a n * (t / r) ^ n) (∫ (t : ℝ) in -w..w, f (c + t))
  refine (s1.sub (hasSum_sum fun i p => (s (x i) ((hx i (mem_range.1 p)).trans_lt hw)).mul_left (v i))).norm_le_of_bounded (hE.mul_left A) fun k => ?_
  --> k : ℕ
  --> ⊢ ‖(∫ (t : ℝ) in -w..w, a k * (t / r) ^ k) - ∑ i ∈ range n, v i * (a k * (x i / r) ^ k)‖ ≤ A * e k
  grw [← he, ← ha k]
  --> ⊢ … ≤ |a k| * (|(w ^ (k + 1) - (-w) ^ (k + 1)) / (↑k + 1) - ∑ i ∈ range n, v i * x i ^ k| / r ^ k)
  simp only [intervalIntegral.integral_const_mul, mul_left_comm (v _), ← mul_sum, ← mul_sub]
  --> ⊢ ‖a k * ((∫ (x : ℝ) in -w..w, (x / r) ^ k) - ∑ i ∈ range n, v i * (x i / r) ^ k)‖ ≤ …
  simp [div_pow, ← mul_div_assoc, ← sum_div, ← sub_div, abs_of_pos hr]
lemma simpson (h : Maj c r f A) {w : ℝ} (h0 : 0 ≤ w) (hw : 6 * w < r) :
    ∫ t in c - w..c + w, f t ≤ w / 3 * (f (c - w) + 4 * f c + f (c + w) + A * (w / r) ^ 4) := by
  have hr : 0 < r := by linarith
  have q : (w / r) ^ 2 ≤ (1 / 6) ^ 2 := by gcongr ?_ ^ 2; field_simp; /-> ⊢ w * 6 ≤ r -/ linarith
  have hA := (abs_nonneg _).trans (h.le (t := c) (by simp [hr.le]))
  --> hA : 0 ≤ A
  let e (k : ℕ) := if k < 4 ∨ k % 2 = 1 then 0 else w * (if k = 4 then 4 / 15 else 2 / 3) * (w / r) ^ k
  have s : HasSum (fun k => e (k + 6)) (w * (2 / 3) * (w / r) ^ 4 * (w / r) ^ 2 * (1 - (w / r) ^ 2)⁻¹ + 0) := by
    refine .even_add_odd ?_ (by simp [e, Nat.add_mod, hasSum_zero])
    --> ⊢ HasSum (fun k => e (2 * k + 6)) (w * (2 / 3) * (w / r) ^ 4 * (w / r) ^ 2 * (1 - (w / r) ^ 2)⁻¹)
    refine ((hasSum_geometric_of_lt_one (sq_nonneg _) (by linarith)).mul_left _).congr_fun fun k => ?_
    --> k : ℕ  ⊢ e (2 * k + 6) = w * (2 / 3) * (w / r) ^ 4 * (w / r) ^ 2 * ((w / r) ^ 2) ^ k
    simp [e, show ¬2 * k + 6 < 4 by omega]; /-> ⊢ w * (2 / 3) * (w / r) ^ (2 * k + 6) = w * (2 / 3) * (w / r) ^ 4 * (w / r) ^ 2 * ((w / r) ^ 2) ^ k -/ ring
  have := (h.rule h0 (by linarith) 3 (fun i => w * (i - 1)) (fun i => w / 3 * if i = 1 then 4 else 1) e
    (fun i p => by interval_cases i <;> norm_num [abs_of_nonneg, h0]) ((hasSum_nat_add_iff 6).1 s) fun k => ?_).2
  --> this : |(∫ (t : ℝ) in -w..w, f (c + t)) - ∑ i ∈ range 3, (w / 3 * if i = 1 then 4 else 1) * f (c + w * (↑i - 1))| ≤ A * (w * (2 / 3) * (w / r) ^ 4 * (w / r) ^ 2 * (1 - (w / r) ^ 2)⁻¹ + 0 + ∑ i ∈ range 6, e i)
  · grw [show (1 - (w / r) ^ 2)⁻¹ ≤ 2 from inv_le_of_inv_le₀ two_pos (by linarith), q, ← le_abs_self] at this
    --> this : … ≤ A * (w * (2 / 3) * (w / r) ^ 4 * (1 / 6) ^ 2 * 2 + 0 + ∑ i ∈ range 6, e i)
    norm_num [sum_range_succ, e, ← sub_eq_add_neg] at this
    --> this : ∫ (x : ℝ) in c - w..c + w, f x ≤ A * (w * (2 / 3) * (w / r) ^ 4 * (1 / 36) * 2 + w * (4 / 15) * (w / r) ^ 4) + (w / 3 * f (c - w) + w / 3 * 4 * f c + w / 3 * f (c + w))
    linarith [show 0 ≤ A * w * (w / r) ^ 4 by positivity]
  --> k : ℕ
  --> ⊢ |(w ^ (k + 1) - (-w) ^ (k + 1)) / (↑k + 1) - ∑ i ∈ range 3, (w / 3 * if i = 1 then 4 else 1) * (w * (↑i - 1)) ^ k| / r ^ k ≤ e k
  rcases k.even_or_odd with o | o; swap
  --> o : Odd k
  · norm_num [e, Nat.odd_iff.1 o, sum_range_succ, pow_succ, o.neg_pow, o.pos.ne']
  --> o : Even k
  rcases eq_or_ne k 0 with rfl | k0
  --> o : Even 0
  --> ⊢ |(w ^ (0 + 1) - (-w) ^ (0 + 1)) / (↑0 + 1) - ∑ i ∈ range 3, (w / 3 * if i = 1 then 4 else 1) * (w * (↑i - 1)) ^ 0| / r ^ 0 ≤ e 0
  · norm_num [e, sum_range_succ]; /-> ⊢ w + w - (w / 3 + w / 3 * 4 + w / 3) = 0 -/ ring
  --> k0 : k ≠ 0
  trans w * |2 / (k + 1 : ℝ) - 2 / 3| * (w / r) ^ k
  --> ⊢ … ≤ w * |2 / (↑k + 1) - 2 / 3| * (w / r) ^ k
  · rw [div_pow, ← mul_div_assoc, mul_right_comm, ← abs_of_nonneg (a := w * w ^ k) (by positivity), ← abs_mul]
    --> ⊢ … ≤ |w * w ^ k * (2 / (↑k + 1) - 2 / 3)| / r ^ k
    norm_num [sum_range_succ, pow_succ, o.neg_pow, k0, -abs_mul]; ring_nf; /-> ⊢ |w * w ^ k * (-2 / 3) + w * w ^ k * (1 + ↑k)⁻¹ * 2| * r⁻¹ ^ k ≤ |w * w ^ k * (-2 / 3) + w * w ^ k * (1 + ↑k)⁻¹ * 2| * r⁻¹ ^ k -/ rfl
  --> ⊢ w * |2 / (↑k + 1) - 2 / 3| * (w / r) ^ k ≤ e k
  rw [Nat.even_iff] at o
  --> o : k % 2 = 0
  obtain rfl | rfl | p : k = 2 ∨ k = 4 ∨ 4 < k := by omega
  --> ⊢ w * |2 / (↑2 + 1) - 2 / 3| * (w / r) ^ 2 ≤ e 2
  iterate 2 norm_num [e]
  simp [e, o, p.ne', p.not_gt]; gcongr; rw [abs_le]; constructor; simp; positivity; grw [← p]; /-> ⊢ 2 / (↑4 + 1) - 2 / 3 ≤ 2 / 3 -/ norm_num
end Maj

lemma ph_deriv (y a : ℝ) : HasDerivAt (fun a => ph (y - a)) (ph (y - a) * (y - a)) a :=
  ((((((hasDerivAt_id' a).const_sub y).fun_pow 2).fun_neg.div_const 2).exp).const_mul nrm).congr_deriv (by simp [ph]; /-> ⊢ nrm * (rexp (-(y - a) ^ 2 / 2) * (y - a)) = nrm * rexp (-(y - a) ^ 2 / 2) * (y - a) -/ ring)
lemma conv_deriv (H K : ℝ → ℝ → ℝ) (d : ∀ a y, HasDerivAt (H · y) (K a y - (y - a) * H a y) a) (a : ℝ)
    (h : PG fun p : ℝ × ℝ => H p.1 p.2 := by fun_prop) (k : PG fun p : ℝ × ℝ => K p.1 p.2 := by fun_prop) :
    HasDerivAt (fun a => ∫ y, ph (y - a) * H a y) (∫ y, ph (y - a) * K a y) a := by
  obtain ⟨n, b⟩ := k.sep
  --> n : ℕ;  b : ∀ (a z : ℝ), |K a z| ≤ (2 + |z|) ^ n * (2 + |a|) ^ n
  refine (hasDerivAt_integral_of_dominated_loc_of_deriv_le (F' := fun a y => ph (y - a) * K a y)
    (bound := fun y => nrm * exp 1 / nrm * ph ((y - a) / 2) * ((2 + |y|) ^ n * (2 + (|a| + 1)) ^ n)) (Metric.ball_mem_nhds a one_pos)
    (.of_forall fun a => ((dec_ph a).o _ (h.right a)).1) ((dec_ph a).o _ (h.right a)) ((dec_ph a).o _ (k.right a)).1 (.of_forall fun y x p => ?_)
    (((dec_gauss a 2 two_pos).mul' (.const _)).o _ (by fun_prop)) (.of_forall fun y x _ => ((ph_deriv y x).mul (d x y)).congr_deriv (by ring))).2
  --> y x : ℝ;  p : x ∈ Metric.ball a 1
  --> ⊢ ‖ph (y - x) * K x y‖ ≤ nrm * rexp 1 / nrm * ph ((y - a) / 2) * ((2 + |y|) ^ n * (2 + (|a| + 1)) ^ n)
  replace p : |x - a| < 1 := p
  simp [nrm_pos.ne']; grw [b]; gcongr ?_ * (_ * (_ + ?_) ^ n)
  --> ⊢ ph (y - x) ≤ rexp 1 * ph ((y - a) / 2)
  · rw [ph_eq _ ((y - a) / 2), mul_comm]; gcongr; /-> ⊢ (((y - a) / 2) ^ 2 - (y - x) ^ 2) / 2 ≤ 1 -/ nlinarith [abs_lt.1 p, sq_nonneg (y + a - 2 * x), sq_nonneg (y - a)]
  --> ⊢ |x| ≤ |a| + 1
  · grind
def DD1 (g : ℝ → ℝ) (a : ℝ) := ∫ y, ph (y - a) * ((y - a) * (a - g y) ^ 2 + 2 * (a - g y))
def DD2 (g : ℝ → ℝ) (a : ℝ) := ∫ y, ph (y - a) * (((y - a) ^ 2 - 1) * (a - g y) ^ 2 + 4 * (y - a) * (a - g y) + 2)
macro "derive" : tactic => `(tactic| exact (DifferentiableAt.hasDerivAt (by fun_prop)).congr_deriv (by simp (disch := fun_prop) <;> ring_nf))
lemma DD_deriv (h : PG g) (a) : HasDerivAt (DD g) (DD1 g a) a :=
  conv_deriv (fun a y => (a - g y) ^ 2) (fun a y => (y - a) * (a - g y) ^ 2 + 2 * (a - g y)) (fun _ _ => by derive) a
lemma DD1_deriv (h : PG g) (a) : HasDerivAt (DD1 g) (DD2 g a) a :=
  conv_deriv (fun a y => (y - a) * (a - g y) ^ 2 + 2 * (a - g y)) (fun a y => ((y - a) ^ 2 - 1) * (a - g y) ^ 2 + 4 * (y - a) * (a - g y) + 2) (fun _ _ => by derive) a
lemma exp_tail (x : ℝ) (n : ℕ) : |exp x - ∑ k ∈ range n, x ^ k / k.factorial| ≤ |x| ^ n / n.factorial * exp |x| := by
  have s (x : ℝ) := exp_eq_exp_ℝ ▸ NormedSpace.expSeries_div_hasSum_exp x
  --> s : ∀ (x : ℝ), HasSum (fun n => x ^ n / ↑n.factorial) (rexp x)
  refine ((hasSum_nat_add_iff' n).2 (s x)).norm_le_of_bounded ((s |x|).mul_left _) fun k => ?_
  --> k : ℕ  ⊢ ‖x ^ (k + n) / ↑(k + n).factorial‖ ≤ |x| ^ n / ↑n.factorial * (|x| ^ k / ↑k.factorial)
  simp; grw [← Nat.le_of_dvd (by positivity) (k.factorial_mul_factorial_dvd_factorial_add n)]; push_cast; ring_nf; /-> ⊢ |x| ^ k * |x| ^ n * (↑k.factorial)⁻¹ * (↑n.factorial)⁻¹ ≤ |x| ^ k * |x| ^ n * (↑k.factorial)⁻¹ * (↑n.factorial)⁻¹ -/ rfl

lemma ioc_eq {a b : ℝ} (h : a ≤ b) : ∫ x in a..b, f x = ∫ x, f x * (ind x b - ind x a) := by
  rw [intervalIntegral.integral_of_le h, ← integral_indicator measurableSet_Ioc]; iloc x; simp only [Set.indicator, ind]; /-> x : ℝ  ⊢ (if x ∈ Set.Ioc a b then f x else 0) = f x * ((if x ≤ b then 1 else 0) - if x ≤ a then 1 else 0) -/ grind
lemma mono_upto {α : Type} [Preorder α] {e : ℕ → α} {n : ℕ} (h : ∀ i < n, e i ≤ e (i + 1)) (i j) (p : i ≤ j := by omega) (q : j ≤ n := by omega) : e i ≤ e j := by
  induction j, p using Nat.le_induction with
  --> q : i ≤ n  ⊢ e i ≤ e i
  | base => rfl
  --> k : j ≤ n → e i ≤ e j;  q : j + 1 ≤ n  ⊢ e i ≤ e (j + 1)
  | succ j _ k => exact (k (by omega)).trans (h j q)
lemma Dec.pieces (h : Dec f) (e : ℕ → ℝ) (n) : ∑ i ∈ range n, ∫ x in e i..e (i + 1), f x = ∫ x in e 0..e n, f x :=
  intervalIntegral.sum_integral_adjacent_intervals fun _ _ => h.i.intervalIntegrable
lemma int_tails {a b : ℝ} (h : Dec f) (l : a ≤ b) (p : ∀ x, 0 ≤ g x) (k : ∀ x, x ≤ a ∨ b < x → f x ≤ g x) (hg : Integrable g := by dec) :
    ∫ x, f x ≤ (∫ x in a..b, f x) + ∫ x, g x := by
  rw [ioc_eq l, ← sub_le_iff_le_add']; imerge
  --> ⊢ ∫ (x : ℝ), f x - f x * (ind x b - ind x a) ≤ ∫ (x : ℝ), g x
  refine integral_mono (by dec) hg fun x => ?_
  --> x : ℝ  ⊢ f x - f x * (ind x b - ind x a) ≤ g x
  have := k x; have := p x; simp only [ind]; /-> this✝ : x ≤ a ∨ b < x → f x ≤ g x;  this : 0 ≤ g x  ⊢ f x - f x * ((if x ≤ b then 1 else 0) - if x ≤ a then 1 else 0) ≤ g x -/ split_ifs <;> grind
lemma int_part {a b : ℝ} (h : Dec f) (l : a ≤ b) (p : ∀ x, 0 ≤ f x) : ∫ x in a..b, f x ≤ ∫ x, f x := by
  simpa [integral_neg] using int_tails h.neg l (g := fun _ => 0) (by simp) (by simp [p])
lemma jmono {a b : ℝ} (l : a ≤ b) (h : ∀ x, a < x → x < b → f x ≤ g x)
    (hf : Dec f ∨ Continuous f := by first | (left; dec) | (right; fun_prop)) (hg : Dec g ∨ Continuous g := by first | (left; dec) | (right; fun_prop)) :
    ∫ x in a..b, f x ≤ ∫ x in a..b, g x :=
  intervalIntegral.integral_mono_on_of_le_Ioo l (hf.elim (·.i.intervalIntegrable) (·.intervalIntegrable ..))
    (hg.elim (·.i.intervalIntegrable) (·.intervalIntegrable ..)) fun x p => h x p.1 p.2
@[fun_prop] lemma rho_cont : Continuous rho := by unfold rho; /-> ⊢ Continuous fun x => ph (x / 4) / 4 -/ fun_prop
lemma exp_le_half {x : ℝ} (n : ℕ) (h : x ≤ -0.69315 * n) : exp x ≤ 1 / 2 ^ n := by
  rw [← le_log_iff_exp_le (by positivity)]; simp; /-> ⊢ x ≤ -(↑n * log 2) -/ nlinarith [log_two_lt_d9, n.cast_nonneg (α := ℝ)]

end
end

section -- L.Base


open Numerics Real
@[simp] lemma rnd_eq (x e) : rnd x e = x := by simp [rnd]
@[simp] lemma fuzz_eq (x e) : fuzz x e = x := by simp [fuzz]
@[simp] lemma cexp_eq (x) : cexp x = exp x := by simp [cexp]
@[simp] lemma norm0_eq : norm0 = nrm := rfl
@[simp] lemma flag_eq {p : Prop} [Decidable p] : (if p then 1 else 0) = 1 ↔ p := by simp
@[simp, push_cast] lemma dst_eq (a b) : (dst a b : ℝ) = |(a : ℝ) - b| := by
  have : (dst a b : ℤ) = |(a : ℤ) - b| := by grind [dst]
  exact_mod_cast congrArg (Int.cast (R := ℝ)) this
lemma cast_tsub (a b : ℕ) : ((a - b : ℕ) : ℝ) = max ((a : ℝ) - b) 0 := by rcases le_total a b with h | h <;> simp [h]

end

section -- L.Quad


/-! Quadrature for a reference strategy. -/
noncomputable section
set_option maxHeartbeats 200000
open MeasureTheory Real Finset Numerics
variable {f g : ℝ → ℝ} {c r A t u x : ℝ} {j p : ℕ}

class Rules : Prop where o : ∀ r < 54, (∀ i < RN r, |RT r i| ≤ 1) ∧ rmom r 0 ≤ 3
lemma RW_pos (r i) : 0 ≤ RW r i := abs_nonneg _
lemma rmom2_eq (r k) : rmom2 r k = rmom r k := by simp [rmom2, rmom, RQ1, Nat.mod_lt, mul_assoc, ← pow_add, Nat.mod_add_div]
lemma rule_lt (b) : rule b < 54 := by simp [rule]
lemma tay_eq (z k) : tay z k = z ^ k / k.factorial := by rw [tay, IFac]; /-> ⊢ z ^ k * (1 / ↑k.factorial) = z ^ k / ↑k.factorial -/ ring
lemma tay_add (a b k) : tay (a + b) k = ∑ l ∈ range (k + 1), tay a l * tay b (k - l) := by
  simp only [tay_eq, add_pow, sum_div]; congr! 1 with l h; rw [Nat.cast_choose _ (by grind)]; /-> l : ℕ;  h : l ∈ range (k + 1)  ⊢ a ^ l * b ^ (k - l) * (↑k.factorial / (↑l.factorial * ↑(k - l).factorial)) / ↑k.factorial = a ^ l / ↑l.factorial * (b ^ (k - l) / ↑(k - l).factorial) -/ field_simp
lemma tay_tail {z Z H : ℝ} (h : |z| ≤ Z) (k : |u| ≤ H) (n) : |exp (z * u) - ∑ k ∈ range n, tay z k * u ^ k| ≤ tay (Z * H) n * exp (Z * H) := by
  have := (abs_nonneg _).trans h; have := (abs_nonneg _).trans k
  --> this✝ : 0 ≤ Z;  this : 0 ≤ H
  simp only [tay_eq, div_mul_eq_mul_div _ _ (u ^ _), ← mul_pow]; grw [exp_tail, abs_mul]; /-> ⊢ (|z| * |u|) ^ n / ↑n.factorial * rexp (|z| * |u|) ≤ (Z * H) ^ n / ↑n.factorial * rexp (Z * H) -/ gcongr
lemma poly_eq (n i t) : poly n i t = ∑ k ∈ range n, num (i + k) * t ^ k ∧ pmaj n i t = ∑ k ∈ range n, |num (i + k)| * t ^ k := by
  induction n generalizing i <;> rw [poly, pmaj] <;> simp [*, sum_range_succ', mul_sum]; ring_nf; /-> a✝ : ∀ (i : ℕ), poly n✝ i t = ∑ k ∈ range n✝, num (i + k) * t ^ k ∧ pmaj n✝ i t = ∑ k ∈ range n✝, |num (i + k)| * t ^ k  ⊢ True ∧ True -/ simp
lemma sum_lt {n m : ℕ} (h : m ≤ n) (f : ℕ → ℝ) : ∑ k ∈ range n, (if k < m then f k else 0) = ∑ k ∈ range m, f k := by
  rw [← sum_filter]; congr; grind
lemma sum_delay {n m d : ℕ} (h : d + m ≤ n) (f : ℕ → ℝ) :
    ∑ k ∈ range n, (if d ≤ k then if k - d < m then f (k - d) else 0 else 0) * u ^ k = (∑ k ∈ range m, f k * u ^ k) * u ^ d := by
  obtain ⟨n, rfl⟩ := exists_add_of_le h
  --> h : d + m ≤ d + m + n  ⊢ ∑ k ∈ range (d + m + n), … = …
  rw [add_assoc, sum_range_add, sum_eq_zero (by grind)]; simp [sum_lt, sum_mul]; congr! 1; /-> a✝ : x✝ ∈ range m  ⊢ f x✝ * u ^ (d + x✝) = f x✝ * u ^ x✝ * u ^ d -/ ring
lemma abs_sum_le {n : ℕ} {f g : ℕ → ℝ} (h : ∀ i < n, |f i| ≤ g i) : |∑ i ∈ range n, f i| ≤ ∑ i ∈ range n, g i :=
  norm_sum_le_of_le (E := ℝ) _ (by simpa)
lemma ph_sub (z u) : ph (z - u) = ph z * exp (-u ^ 2 / 2) * exp (z * u) := by rw [ph_eq _ z, mul_assoc, ← exp_add]; /-> ⊢ ph z * rexp ((z ^ 2 - (z - u) ^ 2) / 2) = ph z * rexp (-u ^ 2 / 2 + z * u) -/ ring_nf

variable [Rules]
lemma RT_le (b i) : |RT (rule b) i| ≤ 1 := by
  by_cases h : i < RN (rule b)
  --> h : i < RN (rule b)
  · exact (Rules.o _ (rule_lt b)).1 i h
  --> h : ¬i < RN (rule b)
  · rw [RT, if_neg (by omega)]; /-> ⊢ |if i < RN (rule b) then -num (RO (rule b) + 2 * (RN (rule b) - 1 - i)) else 0| ≤ 1 -/ simp [h]
lemma Maj.quad (h : Maj c (1.5 * r) f A) (hr : 0 < r) (b) :
    |(∫ t in c - r..c + r, f t) - ∑ i ∈ range (RN (Numerics.rule b)), r * RW (Numerics.rule b) i * f (c + r * RT (Numerics.rule b) i)| ≤ r * RE (Numerics.rule b) * A := by
  have t := RT_le b; have m := (Rules.o _ (rule_lt b)).2; generalize Numerics.rule b = n at *
  --> n : ℕ;  t : ∀ (i : ℕ), |RT n i| ≤ 1;  m : rmom n 0 ≤ 3
  --> ⊢ |(∫ (t : ℝ) in c - r..c + r, f t) - ∑ i ∈ range (RN n), r * RW n i * f (c + r * RT n i)| ≤ r * RE n * A
  let e (k : ℕ) : ℝ := (if k < 5 * RN n then |(1 - (-1) ^ (k + 1)) / (k + 1) - rmom n k| else 5) * (2 / 3) ^ k
  have s : HasSum (fun k => e (k + 5 * RN n)) _ := ((hasSum_geometric_of_lt_one (r := 2 / 3) (by norm_num) (by norm_num)).mul_left
    (5 * (2 / 3) ^ (5 * RN n))).congr_fun fun k => by simp [e]; /-> k : ℕ  ⊢ 5 * (2 / 3) ^ (k + 5 * RN n) = 5 * (2 / 3) ^ (5 * RN n) * (2 / 3) ^ k -/ ring
  --> s : HasSum (fun k => e (k + 5 * RN n)) (5 * (2 / 3) ^ (5 * RN n) * (1 - 2 / 3)⁻¹)
  have := ((h.scale hr.le).rule zero_le_one (by norm_num) (RN n) (RT n) (RW n) e (fun i _ => t i) ((hasSum_nat_add_iff _).1 s) fun k => ?_).2
  --> this : |(∫ (t : ℝ) in -1..1, f (c + r * (0 + t))) - ∑ i ∈ range (RN n), RW n i * f (c + r * (0 + RT n i))| ≤ A * (5 * (2 / 3) ^ (5 * RN n) * (1 - 2 / 3)⁻¹ + ∑ i ∈ range (5 * RN n), e i)
  · refine (le_of_eq ?_).trans ((mul_le_mul_of_nonneg_left this (abs_nonneg r)).trans_eq ?_)
    --> ⊢ … = |r| * |(∫ (t : ℝ) in -1..1, f (c + r * (0 + t))) - ∑ i ∈ range (RN n), RW n i * f (c + r * (0 + RT n i))|
    · rw [← abs_mul]; /-> ⊢ … = |r * (… - …)| -/ simp [hr.ne', -abs_mul, mul_sub, mul_sum, mul_assoc, ← sub_eq_add_neg]
    --> ⊢ |r| * (A * (5 * (2 / 3) ^ (5 * RN n) * (1 - 2 / 3)⁻¹ + ∑ i ∈ range (5 * RN n), e i)) = r * RE n * A
    · simp +contextual only [e, ← mem_range, if_true, RE, rmom2_eq, abs_of_pos hr]; push_cast; /-> ⊢ r * (A * (… + ∑ x ∈ range (5 * RN n), |(1 - (-1) ^ (x + 1)) / (↑x + 1) - rmom n x| * (2 / 3) ^ x)) = r * (∑ x ∈ range (5 * RN n), |(1 - (-1) ^ (x + 1)) / (↑x + 1) - rmom n x| * (2 / 3) ^ x + 15 * (2 / 3) ^ (5 * RN n)) * A -/ ring
  --> k : ℕ
  --> ⊢ |(1 ^ (k + 1) - (-1) ^ (k + 1)) / (↑k + 1) - ∑ i ∈ range (RN n), RW n i * RT n i ^ k| / 1.5 ^ k ≤ e k
  rw [one_pow, ← rmom, div_eq_mul_inv, ← inv_pow]; simp only [e]; gcongr; swap; /-> ⊢ 1.5⁻¹ ≤ 2 / 3 -/ norm_num
  --> ⊢ |(1 - (-1) ^ (k + 1)) / (↑k + 1) - rmom n k| ≤ if k < 5 * RN n then |(1 - (-1) ^ (k + 1)) / (↑k + 1) - rmom n k| else 5
  split; /-> h✝ : k < 5 * RN n  ⊢ |(1 - (-1) ^ (k + 1)) / (↑k + 1) - rmom n k| ≤ |(1 - (-1) ^ (k + 1)) / (↑k + 1) - rmom n k| -/ rfl
  --> h✝ : ¬k < 5 * RN n  ⊢ |(1 - (-1) ^ (k + 1)) / (↑k + 1) - rmom n k| ≤ 5
  have : |rmom n k| ≤ rmom n 0 := abs_sum_le fun i _ => by grw [abs_mul, abs_pow, t]; /-> i : ℕ;  x✝ : i < RN n  ⊢ |RW n i| * 1 ^ k ≤ RW n i * RT n i ^ 0 -/ simp [abs_of_nonneg, RW_pos]
  grw [abs_sub, this, m, abs_div, abs_sub, ← le_abs_self (_ + _), ← k.cast_nonneg]; /-> ⊢ (|1| + |(-1) ^ (k + 1)|) / (0 + 1) + 3 ≤ 5 -/ norm_num

variable [Inst]
@[simp] lemma fexp_eq (x) : fexp x = exp x := by simp [fexp]
lemma WH_pos (j) : 0 ≤ WH j := by unfold WH; /-> ⊢ 0 ≤ ↑(wv j 1) / 1048576 -/ positivity
def Uf (j : ℕ) (x : ℝ) := uref j ((x - XM j) / XR j)
@[fun_prop] lemma Uf_pg (j) : PG (Uf j) := by unfold Uf uref; simp only [poly_eq]; /-> ⊢ PG fun x => ∑ k ∈ range (wv j 4), num (wv j 3 + 1 + k) * ((x - XM j) / XR j) ^ k -/ fun_prop
@[fun_prop] lemma Uf_cont (j) : Continuous (Uf j) := by unfold Uf uref; simp only [poly_eq]; /-> ⊢ Continuous fun x => ∑ k ∈ range (wv j 4), num (wv j 3 + 1 + k) * ((x - XM j) / XR j) ^ k -/ fun_prop
def WP (j m p i : ℕ) (u : ℝ) := ∑ d ∈ range (min (m + 3) 5), wgt j m d p i * u ^ d
def NF (j m : ℕ) (u : ℝ) := ∑ p ∈ range nP, ∑ i ∈ range (used j p), NW p i * (ph (NZ j p i - u) * WP j m p i u)
def AF (j m : ℕ) (u : ℝ) := exp (-u ^ 2 / 2) * dpoly j m u
lemma dpoly_eq (j m) : dpoly j m u = ∑ d ∈ range (min (m + 3) 5), ∑ p ∈ range nP, ∑ i ∈ range (used j p),
    NB j p m d i * (∑ k ∈ range (TN j p m), tay (NZ j p i) k * u ^ k) * u ^ d := by
  simp only [dpoly, DC, rnd_eq, smom, ite_sum_zero _ (range nP), sum_mul (range nP), sum_mul (range (min ..))]
  --> ⊢ ∑ x ∈ range (nN + 4), ∑ x_1 ∈ range (min (m + 3) 5), ∑ i ∈ range nP, (if x_1 ≤ x then if x - x_1 < TN j i m then ∑ l ∈ range (x - x_1 + 1), LB j i m x_1 l * ZT j i (x - x_1 - l) else 0 else 0) * u ^ x = …
  rw [sum_comm]; congr! 1 with d hd; rw [mem_range] at hd; rw [sum_comm]; congr! 1 with p
  --> d : ℕ;  hd : d < min (m + 3) 5;  p : ℕ;  a✝ : p ∈ range nP
  --> ⊢ ∑ x ∈ range (nN + 4), (if d ≤ x then if x - d < TN j p m then ∑ l ∈ range (x - d + 1), LB j p m d l * ZT j p (x - d - l) else 0 else 0) * u ^ x = …
  simp only [← sum_mul, mul_sum, ← mul_assoc]; rw [sum_comm]; simp only [← sum_mul]
  --> ⊢ … = (∑ x ∈ range (TN j p m), (∑ i ∈ range (used j p), NB j p m d i * tay (NZ j p i) x) * u ^ x) * u ^ d
  rw [← sum_delay (n := nN + 4) (by simp only [TN]; omega)]; congr! 2 with k
  --> k : ℕ;  a✝ : k ∈ range (nN + 4)
  --> ⊢ (if d ≤ k then if k - d < TN j p m then ∑ l ∈ range (k - d + 1), LB j p m d l * ZT j p (k - d - l) else 0 else 0) = if d ≤ k then if k - d < TN j p m then ∑ i ∈ range (used j p), NB j p m d i * tay (NZ j p i) (k - d) else 0 else 0
  split_ifs with a b <;> try simp
  --> a : d ≤ k;  b : k - d < TN j p m
  --> ⊢ ∑ l ∈ range (k - d + 1), LB j p m d l * ZT j p (k - d - l) = ∑ i ∈ range (used j p), NB j p m d i * tay (NZ j p i) (k - d)
  rw [sum_congr rfl fun l h => by rw [LB, if_pos ⟨by grind, hd⟩]]; simp only [mul_sum, sum_mul]; rw [sum_comm]; congr! 1 with i hi
  --> i : ℕ;  hi : i ∈ range (used j p)
  --> ⊢ ∑ x ∈ range (k - d + 1), RTay p x * (NB j p m d i * RP (PRule p) i x) * ZT j p (k - d - x) = …
  rw [NZ, NY, add_comm (PM p), add_sub_assoc, tay_add, mul_sum]; congr! 1
  --> a✝ : x✝ ∈ range (k - d + 1)
  --> ⊢ RTay p x✝ * (NB j p m d i * RP (PRule p) i x✝) * ZT j p (k - d - x✝) = NB j p m d i * (tay (PR p * RT (PRule p) i) x✝ * tay (PM p - WC j) (k - d - x✝))
  simp [RTay, RP, ZT, show 0 < used j p by grind, tay_eq]; /-> ⊢ PR p ^ x✝ / ↑x✝.factorial * (NB j p m d i * RT (PRule p) i ^ x✝) * ((PM p - WC j) ^ (k - d - x✝) / ↑(k - d - x✝).factorial) = NB j p m d i * ((PR p * RT (PRule p) i) ^ x✝ / ↑x✝.factorial * ((PM p - WC j) ^ (k - d - x✝) / ↑(k - d - x✝).factorial)) -/ ring
lemma py_eq (p) : py p = PM p - PR p ∧ py (p + 1) = PM p + PR p := by unfold PM PR; /-> ⊢ py p = (py p + py (p + 1)) / 2 - (py (p + 1) - py p) / 2 ∧ py (p + 1) = (py p + py (p + 1)) / 2 + (py (p + 1) - py p) / 2 -/ constructor <;> ring
lemma WX_eq (j) : WX j = XM j - XR j ∧ WX (j + 1) = XM j + XR j := by unfold XM XR; /-> ⊢ WX j = (WX j + WX (j + 1)) / 2 - (WX (j + 1) - WX j) / 2 ∧ WX (j + 1) = (WX j + WX (j + 1)) / 2 + (WX (j + 1) - WX j) / 2 -/ constructor <;> ring
lemma ymaj_ok (h : Maj (PM p) (1.5 * PR p) (fun y => WC j - g y) (gsize j p)) (k : |u| ≤ WH j + wide j) :
    Maj (PM p) (1.5 * PR p) (fun y => ph (y - (WC j + u)) * (WC j + u - g y) ^ 2) (ymaj j p) := by
  rw [ymaj, cexp_eq, add_assoc]
  --> ⊢ Maj (PM p) (1.5 * PR p) … (0.4 * rexp (((1.5 * PR p) ^ 2 - max (|PM p - WC j| - WH j - wide j - 1.5 * PR p) 0 ^ 2) / 2) * (gsize j p + (WH j + wide j)) ^ 2)
  exact (((Maj.ph (t := |PM p - WC j| - WH j - wide j - 1.5 * PR p) (WC j + u) (by grind)).mul ((h.add ((Maj.const u).mono k)).pow 2)).congr fun y => by ring).mono (by grw [nrm_le])

variable [sk : Fact (shapeok = 1)]
lemma shape : (∀ p < nP, pe (iP + p) < pe (iP + p + 1)) ∧ ∀ j < nW, WX j < WX (j + 1) ∧ umaj j 1 ≤ WH j := by
  simpa only [shapeok, flag_eq] using sk.1
lemma py_lt (h : p < nP) : py p < py (p + 1) := by unfold py; gcongr; /-> ⊢ pe (iP + p) < pe (iP + (p + 1)) -/ exact shape.1 p h
lemma PR_pos (h : p < nP) : 0 < PR p := by simp [PR, py_lt h]
lemma WX_le (h : j < nW) : WX j ≤ WX (j + 1) := (shape.2 j h).1.le
lemma XR_pos (h : j < nW) : 0 < XR j := by simp [XR, shape.2 j h]
lemma NW_pos (h : p < nP) (i) : 0 ≤ NW p i := by simp [NW, PR_pos h, RW_pos]
lemma NY_le (h : p < nP) (i) : |NY p i - PM p| ≤ PR p := by simp [NY, abs_of_pos, PR_pos h, PRule, RT_le]
lemma NZ_le (h : p < nP) (j i) : |NZ j p i| ≤ PZ j p := by have := NY_le h i; rw [NZ, PZ]; /-> this : |NY p i - PM p| ≤ PR p  ⊢ |NY p i - WC j| ≤ |PM p - WC j| + PR p -/ grind
lemma NF_err (k : |u| ≤ WH j) (m) : |NF j m u - AF j m u| ≤ FE j m := by
  have := WH_pos j
  --> this : 0 ≤ WH j
  trans |∑ d ∈ range (min (m + 3) 5), u ^ d * ∑ p ∈ range nP, ∑ i ∈ range (used j p),
    exp (-u ^ 2 / 2) * (exp (NZ j p i * u) - ∑ k ∈ range (TN j p m), tay (NZ j p i) k * u ^ k) * NB j p m d i|
  --> ⊢ |NF j m u - AF j m u| ≤ |∑ d ∈ range (min (m + 3) 5), u ^ d * ∑ p ∈ range nP, ∑ i ∈ range (used j p), rexp (-u ^ 2 / 2) * (rexp (NZ j p i * u) - ∑ k ∈ range (TN j p m), tay (NZ j p i) k * u ^ k) * NB j p m d i|
  · simp only [NF, AF, WP, dpoly_eq, mul_sum (range nP), mul_sum (range (used ..)), mul_sum (range (min ..)), sum_comm (s := range (min ..)), ← sum_sub_distrib]
    apply le_of_eq; congr! 4 with p _ i h; simp [NB, PH, mem_range.1 h]; rw [ph_sub, ph]; ring
  --> ⊢ |∑ d ∈ range (min (m + 3) 5), u ^ d * ∑ p ∈ range nP, ∑ i ∈ range (used j p), rexp (-u ^ 2 / 2) * (rexp (NZ j p i * u) - ∑ k ∈ range (TN j p m), tay (NZ j p i) k * u ^ k) * NB j p m d i| ≤ FE j m
  rw [FE]; refine abs_sum_le fun d _ => ?_
  --> d : ℕ;  x✝ : d < min (m + 3) 5
  --> ⊢ |…| ≤ WH j ^ d * ∑ p ∈ range nP, TE j p m * ∑ i ∈ range (used j p), |NB j p m d i|
  grw [abs_mul, abs_pow, k]; gcongr; refine abs_sum_le fun p h => ?_
  --> p : ℕ;  h : p < nP
  --> ⊢ |∑ i ∈ range (used j p), rexp (-u ^ 2 / 2) * (rexp (NZ j p i * u) - ∑ k ∈ range (TN j p m), tay (NZ j p i) k * u ^ k) * NB j p m d i| ≤ TE j p m * ∑ i ∈ range (used j p), |NB j p m d i|
  rw [mul_sum]; refine abs_sum_le fun i _ => ?_
  --> i : ℕ;  x✝ : i < used j p  ⊢ |…| ≤ TE j p m * |NB j p m d i|
  simp [TE, PE]; /-> ⊢ rexp (-u ^ 2 / 2) * |rexp (NZ j p i * u) - …| * |NB j p m d i| ≤ tay (PZ j p * WH j) (TN j p m) * rexp (PZ j p * WH j) * |NB j p m d i| -/ grw [exp_le_one_iff.2 (by nlinarith), tay_tail (NZ_le h j i) k, one_mul]
lemma Uf_maj (h : j < nW) (t) : Maj (XM j) (t * XR j) (Uf j) (umaj j t) := by
  have := XR_pos h
  --> this : 0 < XR j
  unfold Uf uref umaj; simp only [poly_eq]
  --> ⊢ Maj (XM j) (t * XR j) (fun x => ∑ k ∈ range (wv j 4), num (wv j 3 + 1 + k) * ((x - XM j) / XR j) ^ k) (∑ k ∈ range (wv j 4), |num (wv j 3 + 1 + k)| * t ^ k)
  exact .sum fun k _ => .mul (.const _) (((Maj.id.div _).mono (by simp [abs_of_pos this, this.ne'])).pow _)
lemma Uf_big (h : j < nW) : Maj (XM j) (1.5 * XR j) (Uf j) (WU j) := (Uf_maj h _).mono (by simp [WU])
lemma Uf_le (h : j < nW) (a : WX j ≤ x) (b : x ≤ WX (j + 1)) : |Uf j x| ≤ WH j :=
  ((Uf_maj h 1).mono (shape.2 j h).2).le (by have := WX_eq j; /-> this : WX j = XM j - XR j ∧ WX (j + 1) = XM j + XR j  ⊢ |x - XM j| ≤ 1 * XR j -/ grind)
lemma move_maj (h : j < nW) : Maj (XM j) (1.5 * XR j) (fun x => WC j + Uf j x - x) (|WC j - XM j| + 1.5 * XR j + WU j) :=
  (((Maj.const _).sub .id).add (Uf_big h)).congr fun _ => by ring
lemma Uf_qx (h : j < nW) (q) : Uf j (qx j q) = QU j q := by simp [Uf, qx, QU, (XR_pos h).ne']
lemma QD_eq {q} (h : q ∈ range (RN (XRule j))) (m) : QD j m q = AF j m (QU j q) := by simp_all [QD, AF, QG]
lemma Maj.yquad (h : Maj (PM p) (1.5 * PR p) f A) (k : p < nP) :
    |(∫ y in py p..py (p + 1), f y) - ∑ i ∈ range (RN (PRule p)), NW p i * f (NY p i)| ≤ PR p * RE (PRule p) * A := by
  simp only [py_eq p, NW, NY, PRule]; /-> ⊢ |(∫ (y : ℝ) in PM p - PR p..PM p + PR p, f y) - ∑ x ∈ range (RN (Numerics.rule (needs nW (im inst 3) (im inst 1) (iP + p)))), PR p * RW (Numerics.rule (needs nW (im inst 3) (im inst 1) (iP + p))) x * f (PM p + PR p * RT (Numerics.rule (needs nW (im inst 3) (im inst 1) (iP + p))) x)| ≤ PR p * RE (Numerics.rule (needs nW (im inst 3) (im inst 1) (iP + p))) * A -/ exact h.quad (PR_pos k) _
lemma Maj.xquad (h : Maj (XM j) (1.5 * XR j) f A) (k : j < nW) :
    |(∫ x in WX j..WX (j + 1), rho x * f x) - ∑ q ∈ range (RN (XRule j)), QW j q * f (qx j q)| ≤ xerr j * A := by
  have : Maj (XM j) (1.5 * XR j) rho (rexp (((1.5 * XR j) ^ 2 - max (|XM j| - 1.5 * XR j) 0 ^ 2) / 32) / 10) :=
    (((Maj.const (nrm / 4)).mul (.gauss (t := |XM j| - 1.5 * XR j) 0 32 (by simp) (by simp))).congr (by simp [rho_eq])).mono
      (by grw [abs_of_pos (by positivity), nrm_le]; /-> ⊢ 0.4 / 4 * rexp (((1.5 * XR j) ^ 2 - max (|XM j| - 1.5 * XR j) 0 ^ 2) / 32) ≤ rexp (((1.5 * XR j) ^ 2 - max (|XM j| - 1.5 * XR j) 0 ^ 2) / 32) / 10 -/ linarith)
  simpa only [WX_eq j, QW, qx, xerr, XRule, cexp_eq, norm0_eq, fexp_eq, rho_eq, mul_assoc] using (this.mul h).quad (XR_pos k) (wv j 5)

end
end

section -- L.Inline

/-! The inlined functions of gen/inline.py equal the originals. -/
open Numerics
set_option maxRecDepth 9999
noncomputable def cif (p : Prop) (a b : ℕ) := @ite _ p (Classical.dec p) a b
lemma ite_cif (p) [Decidable p] (a b) : ite p a b = cif p a b := by unfold cif; /-> ⊢ (if p then a else b) = if p then a else b -/ congr
lemma fold_lt (a b : ℕ) : (a < a - b) = False := by simp
lemma fold_div (a : ℕ) : 1048576 * a / 1048576 = a := by simp
lemma cif_eq (a b) : cif True a b = a ∧ cif False a b = b := by simp [cif]
open Lean Meta in
/-- Matches syntactically: unification would unfold the large literals. -/
def foldNat (e : Expr) : SimpM Simp.Step := do
  let a := e.appFn!.appArg!; let b := e.appArg!
  let use (p : Expr) : MetaM Simp.Step := return .done {expr := (← inferType p).appArg!, proof? := p}
  if e.isAppOf ``HSub.hSub && a.isAppOf ``HAdd.hAdd && a.appArg! == b then use (mkApp2 (mkConst ``Nat.add_sub_cancel) a.appFn!.appArg! b)
  else if e.isAppOf ``LT.lt && b.isAppOf ``HSub.hSub && b.appFn!.appArg! == a then use (mkApp2 (mkConst ``fold_lt) a b.appArg!)
  else if e.isEq && a.nat?.isSome && b.nat?.isSome then Simp.evalPropStep e (a.nat? == b.nat?)
  else if e.isAppOf ``LE.le && a.nat?.isSome && b.nat?.isSome then Simp.evalPropStep e (a.nat?.get!.ble b.nat?.get!)
  else return .continue
simproc_decl foldSub ((_ - _ : ℕ)) := (foldNat ·)
simproc_decl foldLt ((_ : ℕ) < _) := (foldNat ·)
simproc_decl foldLe ((_ : ℕ) ≤ _) := (foldNat ·)
simproc_decl foldEq ((_ : ℕ) = _) := (foldNat ·)
macro "inlined" "[" ts:Lean.Parser.Tactic.simpLemma,* "]" : tactic => `(tactic| (simp only [funext_iff]; intros; (try delta kp); simp -implicitDefEqProofs only [$ts,*,
  hsq, dst, exl, exu, phl, phu, imul, umul, herm, hlin, quad, pmax, aff, depth, pieces, un0, un1, xlo, xhi, bend,
  Nat.reduceAdd, Nat.reduceSub, Nat.reduceMul, Nat.reduceDiv, Nat.reduceMod, Nat.reduceLT, foldSub, foldLt, foldLe, foldEq, ↓ite_cif, cif_eq, CO, HL, QH, mir,
  zero_mul, mul_zero, add_zero, Nat.sub_zero, fold_div]))
lemma un_pack (a b) : un0 (pack a b) a = a ∧ un1 (pack a b) b = b := by unfold un0 un1 pack; split_ifs <;> omega
lemma GD_eq (c) : GD c = aff (GU c) (GUS c) (GX (c + 1) - GX c) := by rw [GD]
lemma tposF_eq : tposF = tpos := by inlined [tposF, tpos, tmul, tsat]
lemma tnegF_eq : tnegF = tneg := by inlined [tnegF, tneg]
lemma PosF_eq : PosF = Pos := by inlined [PosF, Pos, pskip, psub, tposF_eq]
lemma NegF_eq : NegF = Numerics.Neg := by inlined [NegF, Numerics.Neg, nskip, nsub, tnegF_eq]
lemma qmaxF_eq : qmaxF = qmax := by inlined [qmaxF, qmax]
lemma versusF_eq : versusF = versus := by inlined [versusF, versus, rival]
lemma kd_eq : kd = kp := by
  have : kp1F = kp 1 ∧ kp4F = kp 4 ∧ kp5F = kp 5 ∧ kp9F = kp 9 ∧ kp12F = kp 12 ∧ kp13F = kp 13 ∧ kpF = kp := by
    delta kp1F kp4F kp5F kp9F kp12F kp13F kpF; refine ⟨?_, ?_, ?_, ?_, ?_, ?_, ?_⟩ <;> inlined [qmaxF_eq]
  funext; rw [kd]; split_ifs <;> simp only [*]
lemma ksimF_eq : ksimF = ksim := by delta ksimF ksim; inlined [kpoint, kd, simq]
lemma kpointF_eq : kpointF = kpoint := by inlined [kpointF, kpoint, kd]
lemma kboxF_eq : kboxF = kbox := by delta kboxF kbox ypack; inlined [kd]
lemma rdown_ok {q y} (k) : 0 < rdown k q y → rdown k q y ≤ 1048576 ∧ calm q y (rdown k q y) = 1 := by
  induction k <;> rw [rdown]; /-> ⊢ (0 < if 0 = 0 then 0 else if calm q y (min (0 * 0 * 1024) 1048576) = 1 then min (0 * 0 * 1024) 1048576 else rdown (0 - 1) q y) → (if 0 = 0 then 0 else if calm q y (min (0 * 0 * 1024) 1048576) = 1 then min (0 * 0 * 1024) 1048576 else rdown (0 - 1) q y) ≤ 1048576 ∧ calm q y (if 0 = 0 then 0 else if calm q y (min (0 * 0 * 1024) 1048576) = 1 then min (0 * 0 * 1024) 1048576 else rdown (0 - 1) q y) = 1 -/ simp
  --> a✝ : 0 < rdown n✝ q y → rdown n✝ q y ≤ 1048576 ∧ calm q y (rdown n✝ q y) = 1  ⊢ (long)
  split_ifs <;> first | assumption | contradiction | simp [*]
lemma rivals_ok (P : ℕ → Prop) {i q l h d} (a : P 4294967296) (b : ∀ m, P (if m < nCell ∧ N0 m 0 < 2199023255552 ∧ JQ m / 2 = q / 2 then
    rival l h (if JQ m = q then 2147483648 + AA m else 2147483648 - AA m) (N0 m 0 + d) else 4294967296)) (n) : P (rivals n i q l h d) := by
  have K (i) : P (if AV i < 2199023255552 then versusF (AV i) (AW i) q l h d else 4294967296) := by
    by_cases c : AC i < nCell ∧ AA (AC i) < 4294967296; swap; /-> c : ¬(AC i < nCell ∧ AA (AC i) < 4294967296) -/ simpa [AV, c]
    --> c : AC i < nCell ∧ AA (AC i) < 4294967296
    have : AW i / 4294967296 = JQ (AC i) ∧ AW i % 4294967296 = AA (AC i) := by rw [AW, if_pos c.1]; /-> ⊢ (AA (AC i) + 4294967296 * JQ (AC i)) / 4294967296 = JQ (AC i) ∧ (AA (AC i) + 4294967296 * JQ (AC i)) % 4294967296 = AA (AC i) -/ omega
    simpa -implicitDefEqProofs only [AV, c, versusF_eq, versus, this, ite_and, if_true] using b (AC i)
  induction n <;> rw [rivals]; /-> ⊢ P (if 0 = 0 then if AV (i + 0) < 2199023255552 then versusF (AV (i + 0)) (AW (i + 0)) q l h d else 4294967296 else min (if AV (i + 0) < 2199023255552 then versusF (AV (i + 0)) (AW (i + 0)) q l h d else 4294967296) (rivals (0 - 1) i q l h d)) -/ exact K _
  --> a✝ : P (rivals n✝ i q l h d)
  --> ⊢ P (if n✝ + 1 = 0 then if AV (i + (n✝ + 1)) < 2199023255552 then versusF (AV (i + (n✝ + 1))) (AW (i + (n✝ + 1))) q l h d else 4294967296 else min (if AV (i + (n✝ + 1)) < 2199023255552 then versusF (AV (i + (n✝ + 1))) (AW (i + (n✝ + 1))) q l h d else 4294967296) (rivals (n✝ + 1 - 1) i q l h d))
  rename_i ih; simp only [Nat.succ_ne_zero, if_false]; /-> ih : P (rivals n✝ i q l h d)  ⊢ P (min … (rivals (n✝ + 1 - 1) i q l h d)) -/ exact min_rec' P (K _) ih

end

section -- C.Exist

/-! An optimal pair exists. -/
noncomputable section
set_option maxHeartbeats 200000
open MeasureTheory Real Filter Topology Problem
variable {f g k : ℝ → ℝ} {μ : ℝ}

def mom (μ : ℝ) (f : ℝ → ℝ) (n : ℕ) (y b : ℝ) := ∫ x, rho (x - μ) * (ph (y - f x) * (f x - b) ^ n)
def den (μ : ℝ) (f : ℝ → ℝ) (y : ℝ) := mom μ f 0 y 0
def pm (μ : ℝ) (f : ℝ → ℝ) (y : ℝ) := mom μ f 1 y 0 / den μ f y
lemma dec_mom (h : Measurable f) (μ y b : ℝ) (n : ℕ) : Dec fun x => rho (x - μ) * (ph (y - f x) * (f x - b) ^ n) := by
  refine (dec_rho μ).mul (.of (nrm * n.factorial * exp (|y - b| + 1)) 0 fun x => ?_)
  --> x : ℝ  ⊢ ‖ph (y - f x) * (f x - b) ^ n‖ ≤ nrm * ↑n.factorial * rexp (|y - b| + 1) * (2 + ‖x‖) ^ 0
  simp; grw [pow_le_exp (abs_nonneg _) n, ph, mul_mul_mul_comm, ← exp_add, abs_sub_le _ y, abs_sub_comm]
  --> ⊢ nrm * ↑n.factorial * rexp (-(y - f x) ^ 2 / 2 + (|y - f x| + |y - b|)) ≤ …
  gcongr _ * exp ?_; /-> ⊢ -(y - f x) ^ 2 / 2 + (|y - f x| + |y - b|) ≤ |y - b| + 1 -/ nlinarith [sq_abs (y - f x), sq_nonneg (|y - f x| - 1)]
macro_rules | `(tactic| dec) => `(tactic| with_reducible exact dec_mom (by fun_prop) _ _ _ _)
lemma den_pos (h : Measurable f) (μ y) : 0 < den μ f y := by
  refine (integral_pos_iff_support_of_nonneg (fun _ => by simp; positivity) (dec_mom h ..).i).2 ?_
  --> ⊢ 0 < volume (Function.support fun x => rho (x - μ) * (ph (y - f x) * (f x - 0) ^ 0))
  simp [Function.support, (ph_pos _).ne', (rho_pos _).ne']
lemma mom1 (h : Measurable f) (μ y b) : mom μ f 1 y b = den μ f y * (pm μ f y - b) := by
  rw [pm, mul_sub, mul_div_cancel₀ _ (den_pos h ..).ne']; unfold den mom; iloc x; /-> x : ℝ  ⊢ rho (x - μ) * (ph (y - f x) * (f x - b) ^ 1) = rho (x - μ) * (ph (y - f x) * (f x - 0) ^ 1) - rho (x - μ) * (ph (y - f x) * (f x - 0) ^ 0) * b -/ ring
lemma mom2 (h : Measurable f) (μ y b) : mom μ f 2 y b = mom μ f 2 y (pm μ f y) + den μ f y * (b - pm μ f y) ^ 2 := by
  have (c : ℝ) : mom μ f 2 y b = mom μ f 2 y c + den μ f y * (b - c) ^ 2 + mom μ f 1 y c * (2 * (c - b)) := by unfold den mom; iloc x; /-> x : ℝ  ⊢ rho (x - μ) * (ph (y - f x) * (f x - b) ^ 2) = rho (x - μ) * (ph (y - f x) * (f x - c) ^ 2) + rho (x - μ) * (ph (y - f x) * (f x - 0) ^ 0) * (b - c) ^ 2 + rho (x - μ) * (ph (y - f x) * (f x - c) ^ 1) * (2 * (c - b)) -/ ring
  simpa [mom1 h] using this (pm μ f y)
lemma pm_le (h : Measurable f) {y b} : pm μ f y ≤ b ↔ mom μ f 1 y b ≤ 0 := by simp [mom1 h, mul_sub, den_pos h]
lemma ph_tilt (y t a b : ℝ) : ph (y + t - a) = exp (t * (b - y) - t ^ 2 / 2) * ph (y - a) * exp (t * (a - b)) := by
  rw [ph_eq _ (y - a), mul_right_comm, ← exp_add]; /-> ⊢ ph (y - a) * rexp (((y - a) ^ 2 - (y + t - a) ^ 2) / 2) = rexp (t * (b - y) - t ^ 2 / 2 + t * (a - b)) * ph (y - a) -/ ring_nf
lemma pm_mono (h : Measurable f) : Monotone (pm μ f) := fun y z p => by
  --> ⊢ pm μ f y ≤ pm μ f z
  obtain ⟨t, ht, rfl⟩ := exists_nonneg_add_of_le p
  --> t : ℝ;  ht : 0 ≤ t;  p : y ≤ y + t  ⊢ pm μ f y ≤ pm μ f (y + t)
  have := (pm_le h).1 (le_refl (pm μ f y)); generalize hb : pm μ f (y + t) = b
  --> this : mom μ f 1 y (pm μ f y) ≤ 0;  b : ℝ;  hb : pm μ f (y + t) = b  ⊢ pm μ f y ≤ b
  have : exp (t * (b - y) - t ^ 2 / 2) * mom μ f 1 y b ≤ mom μ f 1 (y + t) b := by
    unfold mom; iloc x; rw [ph_tilt y t _ b]; field_simp
    --> x : ℝ  ⊢ f x - b ≤ (f x - b) * rexp (t * (f x - b))
    rcases le_total (f x) b with q | q
    --> q : f x ≤ b
    · nlinarith [(exp_le_one_iff (x := t * (f x - b))).2 (by nlinarith)]
    --> q : b ≤ f x
    · nlinarith [one_le_exp (x := t * (f x - b)) (by nlinarith)]
  rw [mom1 h _ (y + t), hb] at this
  --> this : rexp (t * (b - y) - t ^ 2 / 2) * mom μ f 1 y b ≤ den μ f (y + t) * (b - b)
  exact (pm_le h).2 (nonpos_of_mul_nonpos_right (by simpa using this) (exp_pos _))
lemma pm_growth (h : Measurable f) (i : Integrable fun x => rho (x - μ) * (f x - x) ^ 2) (j : ∫ x, rho (x - μ) * (f x - x) ^ 2 ≤ 16) (y) :
    |pm μ f y - y| ≤ |y - μ| + 25 := by
  have (s : ℝ) (hs : s = 1 ∨ s = -1) : s * mom μ f 1 y (y + s * (|y - μ| + 25)) ≤ 0 := by
    have i2 : Integrable fun x => rho (x - μ) * (x - μ) ^ 2 - 144 * rho (x - μ) := by dec
    rw [mom, ← integral_const_mul]
    --> ⊢ ∫ (a : ℝ), s * (rho (a - μ) * (ph (y - f a) * (f a - (y + s * (|y - μ| + 25))) ^ 1)) ≤ 0
    refine (integral_mono (by dec) ((i.fun_add i2).const_mul (ph (|y - μ| + 24) / 144)) fun x => ?_).trans ?_; swap
    --> ⊢ ∫ (x : ℝ), ph (|y - μ| + 24) / 144 * (rho (x - μ) * (f x - x) ^ 2 + (rho (x - μ) * (x - μ) ^ 2 - 144 * rho (x - μ))) ≤ 0
    · rw [integral_const_mul, integral_add i i2]; isplit; rw [int_rho, int_rho2]; /-> ⊢ ph (|y - μ| + 24) / 144 * ((∫ (a : ℝ), rho (a - μ) * (f a - a) ^ 2) + (16 - 144 * 1)) ≤ 0 -/ nlinarith [ph_pos (|y - μ| + 24)]
    --> x : ℝ
    --> ⊢ s * (rho (x - μ) * (ph (y - f x) * (f x - (y + s * (|y - μ| + 25))) ^ 1)) ≤ ph (|y - μ| + 24) / 144 * (rho (x - μ) * (f x - x) ^ 2 + (rho (x - μ) * (x - μ) ^ 2 - 144 * rho (x - μ)))
    generalize e : |y - μ| = d; have d0 : 0 ≤ d := by grind
    --> d : ℝ;  e : |y - μ| = d
    --> ⊢ s * (rho (x - μ) * (ph (y - f x) * (f x - (y + s * (d + 25))) ^ 1)) ≤ ph (d + 24) / 144 * …
    obtain ⟨t, ht⟩ : ∃ t, s * (f x - (y + s * (d + 25))) = t := ⟨_, rfl⟩
    suffices ph (y - f x) * t ≤ ph (d + 24) * (((f x - x) ^ 2 + (x - μ) ^ 2) / 144 - 1) by
      --> this : ph (y - f x) * t ≤ ph (d + 24) * (((f x - x) ^ 2 + (x - μ) ^ 2) / 144 - 1)
      subst ht; dsimp only; /-> this : ph (y - f x) * (s * (f x - (y + s * (d + 25)))) ≤ ph (d + 24) * (((f x - x) ^ 2 + (x - μ) ^ 2) / 144 - 1) -/ linear_combination rho (x - μ) * this
    rcases le_total |f x - μ| 24 with q | q
    --> q : |f x - μ| ≤ 24
    · have : ph (d + 24) ≤ ph (y - f x) := ph_mono (by grind)
      grw [show t ≤ -1 by rcases hs with rfl | rfl <;> grind, ← sq_nonneg, ← sq_nonneg]; /-> ⊢ ph (y - f x) * -1 ≤ ph (d + 24) * ((0 + 0) / 144 - 1) -/ linarith
    --> q : 24 ≤ |f x - μ|
    grw [← show 288 ≤ (f x - x) ^ 2 + (x - μ) ^ 2 by nlinarith [sq_abs (f x - μ), sq_nonneg (f x + μ - 2 * x)]]
    --> ⊢ ph (y - f x) * t ≤ ph (d + 24) * (288 / 144 - 1)
    rcases le_total t 0 with q | q
    --> q : t ≤ 0
    · grw [q]; norm_num; /-> ⊢ 0 ≤ ph (d + 24) -/ positivity
    --> q : 0 ≤ t
    grw [ph_mono (w := d + 25 + t) (by grind), ph_eq (d + 24) (d + 25 + t), mul_assoc, ← add_one_le_exp]; gcongr; /-> ⊢ t ≤ (((d + 25 + t) ^ 2 - (d + 24) ^ 2) / 2 + 1) * (288 / 144 - 1) -/ nlinarith
  have a := this 1 (by simp); have b := this (-1) (by simp); have := den_pos h μ y
  --> a : 1 * mom μ f 1 y (y + 1 * (|y - μ| + 25)) ≤ 0;  b : -1 * mom μ f 1 y (y + -1 * (|y - μ| + 25)) ≤ 0
  --> this : 0 < den μ f y
  rw [mom1 h] at a b; rw [abs_le]; /-> a : 1 * (den μ f y * (pm μ f y - (y + 1 * (|y - μ| + 25)))) ≤ 0;  b : -1 * (den μ f y * (pm μ f y - (y + -1 * (|y - μ| + 25)))) ≤ 0  ⊢ -(|y - μ| + 25) ≤ pm μ f y - y ∧ pm μ f y - y ≤ |y - μ| + 25 -/ constructor <;> nlinarith
lemma pg_of_growth (m : Measurable f) (h : ∀ y, |f y - y| ≤ |y - 0| + 25) : PG f := .of 13 1 fun y => by have := h y; simp; /-> this : |f y - y| ≤ |y - 0| + 25  ⊢ |f y| ≤ 13 * (2 + |y|) -/ grind

def Best (f g : ℝ → ℝ) := ∀ x a, CC g x (f x) ≤ CC g x a
lemma exists_best (h : PG g) : ∃ f, Best f g := by
  have : Continuous (DD g) := continuous_iff_continuousAt.2 fun a => (DD_deriv h a).continuousAt
  refine Classical.skolem.1 fun x => Continuous.exists_forall_le_of_isBounded (f := CC g x) (by unfold CC; fun_prop) x
    ((Metric.isBounded_Icc (x - 4 - DD g x) (x + 4 + DD g x)).subset fun a p => ?_)
  --> x a : ℝ;  p : a ∈ {x_1 | CC g x x_1 ≤ CC g x x}  ⊢ a ∈ Set.Icc (x - 4 - DD g x) (x + 4 + DD g x)
  simp [CC] at p; /-> p : (a - x) ^ 2 / 16 + DD g a ≤ DD g x -/ constructor <;> linarith [DD_pos g a, sq_nonneg (a - x + 8), sq_nonneg (a - x - 8)]
lemma Best.mono (h : Best f g) : Monotone f := monotone_iff_forall_lt.2 fun x y p => by
  --> ⊢ f x ≤ f y
  have := add_le_add (h x (f y)) (h y (f x)); unfold CC at this; /-> this : (f x - x) ^ 2 / 16 + DD g (f x) + ((f y - y) ^ 2 / 16 + DD g (f y)) ≤ (f y - x) ^ 2 / 16 + DD g (f y) + ((f x - y) ^ 2 / 16 + DD g (f x)) -/ nlinarith
lemma Best.meas (h : Best f g) (hg : PG g) : Measurable fun x => rho (x - 0) * CC g x (f x) :=
  have := h.mono.measurable; (PG.m (by fun_prop)).mul (.add (by fun_prop) (hg.DD.m.comp this))
lemma Best.growth (h : Best f g) (i : Integrable fun x => rho (x - μ) * CC g x (f x)) (j : JJ μ f g < 1) (x) : |f x - x| ≤ |x - μ| + 8 := by
  obtain ⟨u, p⟩ : ∃ u, CC g u (f u) < 2 - (u - μ) ^ 2 / 16 := by
    contrapose! j
    --> j : ∀ (u : ℝ), 2 - (u - μ) ^ 2 / 16 ≤ CC g u (f u)  ⊢ 1 ≤ JJ μ f g
    refine le_trans ?_ (integral_mono (f := fun u => rho (u - μ) * (2 - (u - μ) ^ 2 / 16)) (by dec) i fun u => by dsimp only; /-> u : ℝ  ⊢ rho (u - μ) * (2 - (u - μ) ^ 2 / 16) ≤ rho (u - μ) * CC g u (f u) -/ grw [j])
    --> ⊢ 1 ≤ ∫ (x : ℝ), rho (x - μ) * (2 - (x - μ) ^ 2 / 16)
    simp only [mul_sub, ← mul_div_assoc]; isplit; /-> ⊢ 1 ≤ (∫ (a : ℝ), rho (a - μ)) * 2 - (∫ (a : ℝ), rho (a - μ) * (a - μ) ^ 2) / 16 -/ norm_num [int_rho2]
  have q := h x (f u); unfold CC at p q; have := DD_pos g (f u); have := DD_pos g (f x)
  --> p : (f u - u) ^ 2 / 16 + DD g (f u) < 2 - (u - μ) ^ 2 / 16
  --> q : (f x - x) ^ 2 / 16 + DD g (f x) ≤ (f u - x) ^ 2 / 16 + DD g (f u);  this✝ : 0 ≤ DD g (f u)
  --> this : 0 ≤ DD g (f x)
  have r : (f u - μ) ^ 2 + 16 * DD g (f u) ≤ 64 := by linarith [sq_nonneg (f u + μ - 2 * u)]
  have := abs_le_of_sq_le_sq' (a := f u - μ) (b := 8) (by linarith) (by simp)
  --> this : -8 ≤ f u - μ ∧ f u - μ ≤ 8
  refine abs_le_of_sq_le_sq ?_ (by positivity)
  --> ⊢ (f x - x) ^ 2 ≤ (|x - μ| + 8) ^ 2
  rcases abs_cases (x - μ) with e | e <;> rw [e.1] <;> nlinarith

lemma dec_den (μ) (hf : PG f) (hg : PG g) (n) : Dec fun y => mom μ f n y (g y) := ⟨fun k hk => by
  --> ⊢ Integrable (fun x => mom μ f n x (g x) * k x) volume
  simpa only [mom, ← integral_mul_const, mul_assoc] using (int_pair μ hf fun x y => (f x - g y) ^ n * k y).integral_prod_right⟩
lemma iswap (μ : ℝ) (hf : PG f) (H : ℝ → ℝ → ℝ) (h : PG fun p : ℝ × ℝ => H p.1 p.2 := by fun_prop) :
    ∫ x, rho (x - μ) * ∫ y, ph (y - f x) * H x y = ∫ y, ∫ x, rho (x - μ) * (ph (y - f x) * H x y) := by
  simp only [← integral_const_mul]; /-> ⊢ ∫ (x : ℝ) (a : ℝ), rho (x - μ) * (ph (a - f x) * H x a) = … -/ exact integral_integral_swap (int_pair μ hf H h)
lemma JJ_mom (hf : PG f) (hg : PG g) : JJ μ f g = (∫ x, rho (x - μ) * (f x - x) ^ 2) / 16 + ∫ y, mom μ f 2 y (g y) := by
  simp only [JJ, CC, mul_add, ← mul_div_assoc]; isplit; congr 1; /-> ⊢ ∫ (x : ℝ), rho (x - μ) * DD g (f x) = ∫ (y : ℝ), mom μ f 2 y (g y) -/ exact iswap μ hf fun x y => (f x - g y) ^ 2
lemma mom2_le (h : Measurable f) (μ y b) : mom μ f 2 y (pm μ f y) ≤ mom μ f 2 y b := by
  have := den_pos h μ y; rw [mom2 h _ _ b]; simp; /-> this : 0 < den μ f y  ⊢ 0 ≤ den μ f y * (b - pm μ f y) ^ 2 -/ positivity
lemma pm_growth' (h : PG f) (hg : PG g) (j : JJ μ f g < 1) (y) : |pm μ f y - y| ≤ |y - μ| + 25 :=
  pm_growth h.m (by dec) (by rw [JJ_mom h hg] at j; linarith [show 0 ≤ ∫ y, mom μ f 2 y (g y) by unfold mom; positivity]) y

lemma improve (hf : Measurable f) (hg : Measurable g) (h : cost f g < 1) :
    ∃ u v, (Monotone u ∧ ∀ y, |u y - y| ≤ |y - 0| + 25) ∧ (Monotone v ∧ ∀ y, |v y - y| ≤ |y - 0| + 25) ∧ cost u v ≤ cost f g := by
  have fin (k : ℝ → ℝ) (m : Measurable k) (p : ∀ x, 0 ≤ k x) (h : ∫⁻ x, .ofReal (k x) < 1) : Integrable k ∧ ∫ x, k x < 1 := by
    have i := (lintegral_ofReal_ne_top_iff_integrable m.aestronglyMeasurable (.of_forall p)).1 h.ne_top
    --> i : Integrable k volume
    simpa [lint i p, i] using h
  obtain ⟨i, j⟩ := fin (fun x => rho (x - 0) * (f x - x) ^ 2 / 16) (by fun_prop) (fun _ => by positivity) (h.trans_le' (by
    --> ⊢ ∫⁻ (x : ℝ), ENNReal.ofReal (rho (x - 0) * (f x - x) ^ 2 / 16) ≤ cost f g
    rw [cost_eq]; gcongr with x
    --> x : ℝ
    --> ⊢ … ≤ ∫⁻ (y : ℝ), ENNReal.ofReal (rho x * (ph (y - f x) * ((f x - x) ^ 2 / 16 + (f x - g y) ^ 2)))
    rw [← one_mul (_ * _ / 16), ← int_ph (f x), ← integral_mul_const, ← lint (by dec) fun _ => by positivity]
    --> ⊢ ∫⁻ (x_1 : ℝ), ENNReal.ofReal (ph (x_1 - f x) * (rho (x - 0) * (f x - x) ^ 2 / 16)) ≤ …
    gcongr ∫⁻ y, .ofReal ?_ with y; grw [← sq_nonneg (_ - g y)]; ring_nf; /-> y : ℝ  ⊢ f x * ph (y - f x) * x * rho x * (-1 / 8) + f x ^ 2 * ph (y - f x) * rho x * (1 / 16) + ph (y - f x) * x ^ 2 * rho x * (1 / 16) ≤ f x * ph (y - f x) * x * rho x * (-1 / 8) + f x ^ 2 * ph (y - f x) * rho x * (1 / 16) + ph (y - f x) * x ^ 2 * rho x * (1 / 16) -/ rfl))
  --> i : Integrable (fun x => rho (x - 0) * (f x - x) ^ 2 / 16) volume
  --> j : ∫ (x : ℝ), rho (x - 0) * (f x - x) ^ 2 / 16 < 1
  have gr := pm_growth (μ := 0) hf (by simpa using i.mul_const 16) (by rw [integral_div] at j; /-> j : (∫ (a : ℝ), rho (a - 0) * (f a - a) ^ 2) / 16 < 1  ⊢ ∫ (x : ℝ), rho (x - 0) * (f x - x) ^ 2 ≤ 16 -/ linarith)
  --> gr : ∀ (y : ℝ), |pm 0 f y - y| ≤ |y - 0| + 25
  have pv := pg_of_growth (pm_mono hf).measurable gr
  --> pv : PG (pm 0 f)
  obtain ⟨u, b⟩ := exists_best pv
  --> u : ℝ → ℝ;  b : Best u (pm 0 f)
  have : cost u (pm 0 f) ≤ cost f g := by
    trans cost f (pm 0 f)
    --> ⊢ cost u (pm 0 f) ≤ cost f (pm 0 f)
    · simp only [cost_CC _ pv]; gcongr; /-> x : ℝ  ⊢ CC (pm 0 f) x (u x) ≤ CC (pm 0 f) x (f x) -/ apply b
    --> ⊢ cost f (pm 0 f) ≤ cost f g
    rw [cost_eq, cost_eq, lintegral_lintegral_swap (by fun_prop)]; nth_rw 2 [lintegral_lintegral_swap (by fun_prop)]
    --> ⊢ ∫⁻ (y : ℝ) (x : ℝ), ENNReal.ofReal (rho x * (ph (y - f x) * ((f x - x) ^ 2 / 16 + (f x - pm 0 f y) ^ 2))) ≤ ∫⁻ (y : ℝ) (x : ℝ), ENNReal.ofReal (rho x * (ph (y - f x) * ((f x - x) ^ 2 / 16 + (f x - g y) ^ 2)))
    refine lintegral_mono fun y => ?_
    --> y : ℝ  ⊢ ∫⁻ (x : ℝ), … ≤ ∫⁻ (x : ℝ), …
    have (b : ℝ) := lint (dec_mom hf 0 y b 2).i fun _ => by positivity
    --> this : ∀ (b : ℝ), ∫⁻ (x : ℝ), ENNReal.ofReal (rho (x - 0) * (ph (y - f x) * (f x - b) ^ 2)) = ENNReal.ofReal (∫ (x : ℝ), rho (x - 0) * (ph (y - f x) * (f x - b) ^ 2))
    simp (disch := positivity) only [mul_add, ENNReal.ofReal_add, sub_zero] at this ⊢
    --> this : ∀ (b : ℝ), ∫⁻ (x : ℝ), ENNReal.ofReal (rho x * (ph (y - f x) * (f x - b) ^ 2)) = ENNReal.ofReal (∫ (x : ℝ), rho x * (ph (y - f x) * (f x - b) ^ 2))
    --> ⊢ ∫⁻ (x : ℝ), ENNReal.ofReal (rho x * (ph (y - f x) * ((f x - x) ^ 2 / 16))) + ENNReal.ofReal (rho x * (ph (y - f x) * (f x - pm 0 f y) ^ 2)) ≤ ∫⁻ (x : ℝ), ENNReal.ofReal (rho x * (ph (y - f x) * ((f x - x) ^ 2 / 16))) + ENNReal.ofReal (rho x * (ph (y - f x) * (f x - g y) ^ 2))
    rw [lintegral_add_left (by fun_prop), lintegral_add_left (by fun_prop), this, this]
    --> ⊢ (∫⁻ (a : ℝ), ENNReal.ofReal (rho a * (ph (y - f a) * ((f a - a) ^ 2 / 16)))) + ENNReal.ofReal (∫ (x : ℝ), rho x * …) ≤ (∫⁻ (a : ℝ), ENNReal.ofReal (rho a * (ph (y - f a) * ((f a - a) ^ 2 / 16)))) + ENNReal.ofReal (∫ (x : ℝ), rho x * (ph (y - f x) * (f x - g y) ^ 2))
    refine add_le_add_right (ENNReal.ofReal_le_ofReal ?_) _; /-> ⊢ ∫ (x : ℝ), rho x * (ph (y - f x) * (f x - pm 0 f y) ^ 2) ≤ ∫ (x : ℝ), rho x * (ph (y - f x) * (f x - g y) ^ 2) -/ simpa [mom] using mom2_le hf 0 y (g y)
  have l := this.trans_lt h; rw [cost_CC u pv] at l
  --> l : ∫⁻ (x : ℝ), ENNReal.ofReal (rho (x - 0) * CC (pm 0 f) x (u x)) < 1
  obtain ⟨i, j⟩ := fin _ (b.meas pv) (fun _ => rhoCC ..) l
  --> i : Integrable (fun x => rho (x - 0) * CC (pm 0 f) x (u x)) volume
  --> j : ∫ (x : ℝ), rho (x - 0) * CC (pm 0 f) x (u x) < 1
  exact ⟨u, _, ⟨b.mono, fun x => by linarith [b.growth i j x]⟩, ⟨pm_mono hf, gr⟩, ‹_›⟩

lemma helly (F : ℕ → ℝ → ℝ) (h : ∀ n, Monotone (F n) ∧ ∀ y, |F n y - y| ≤ |y - 0| + 25) :
    ∃ (f : ℝ → ℝ) (s : ℕ → ℕ), PG f ∧ StrictMono s ∧ ∀ᵐ x, Tendsto (fun n => F (s n) x) atTop (𝓝 (f x)) := by
  obtain ⟨f, ⟨m, b⟩, c⟩ := ((isCompact_pi_infinite fun y : ℝ => isCompact_closedBall y (|y - 0| + 25)).inter_left isClosed_monotone).exists_mapClusterPt
    (f := atTop) (u := F) (tendsto_principal.2 (.of_forall h))
  --> f : ℝ → ℝ;  c : MapClusterPt f atTop F;  m : f ∈ {f | Monotone f}
  --> b : f ∈ {x | ∀ (i : ℝ), x i ∈ Metric.closedBall i (|i - 0| + 25)}
  replace m : Monotone f := m
  obtain ⟨s, hs, t⟩ := (c.continuousAt_comp (f := fun f (q : ℚ) => f q) (continuous_pi fun _ => continuous_apply _).continuousAt).tendsto_subseq
  --> s : ℕ → ℕ;  hs : StrictMono s;  t : Tendsto (((fun f q => f ↑q) ∘ F) ∘ s) atTop (𝓝 fun q => f ↑q)
  refine ⟨f, s, pg_of_growth m.measurable b, hs, (m.countable_not_continuousAt.ae_notMem _).mono fun x p => ?_⟩
  --> x : ℝ;  p : x ∉ {x | ¬ContinuousAt f x}
  simp at p; rw [tendsto_pi_nhds] at t
  --> t : ∀ (x : ℚ), Tendsto (fun i => (((fun f q => f ↑q) ∘ F) ∘ s) i x) atTop (𝓝 (f ↑x))
  --> p : ContinuousAt f x
  have (U) (o : IsOpen U) (i : f x ∈ U) : ∀ᶠ n in atTop, ∃ a ≤ x, ∃ b ≥ x, F (s n) a ∈ U ∧ F (s n) b ∈ U := by
    obtain ⟨l, u, i, k⟩ := mem_nhds_iff_exists_Ioo_subset.1 (p.preimage_mem_nhds (o.mem_nhds i))
    --> l u : ℝ;  i : x ∈ Set.Ioo l u;  k : Set.Ioo l u ⊆ f ⁻¹' U
    obtain ⟨⟨a, a1, a2⟩, b, b1, b2⟩ := exists_rat_btwn i.1, exists_rat_btwn i.2
    --> a : ℚ;  a1 : l < ↑a;  a2 : ↑a < x;  b : ℚ;  b1 : x < ↑b;  b2 : ↑b < u
    filter_upwards [t a (o.mem_nhds (k ⟨a1, a2.trans i.2⟩)), t b (o.mem_nhds (k ⟨i.1.trans b1, b2⟩))] with n u v using ⟨a, a2.le, b, b1.le, u, v⟩
  exact tendsto_order.2 ⟨fun v i => (this _ isOpen_Ioi i).mono fun n ⟨a, p, b, q, u, v⟩ => u.trans_le ((h _).1 p),
    fun v i => (this _ isOpen_Iio i).mono fun n ⟨a, p, b, q, u, v⟩ => ((h _).1 q).trans_lt v⟩

lemma exists_opt (h : value < 1) : ∃ f g, PG f ∧ PG g ∧ JJ 0 f g ≤ value := by
  unfold value at *; set S := {c | ∃ f g : ℝ → ℝ, Measurable f ∧ Measurable g ∧ c = cost f g}
  --> ⊢ ∃ f g, PG f ∧ PG g ∧ JJ 0 f g ≤ (sInf S).toReal
  have m : _ ∈ S := ⟨_, _, measurable_id', measurable_id', (cost_JJ .id .id).symm⟩
  --> m : ENNReal.ofReal (JJ 0 (fun x => x) fun x => x) ∈ S
  have nt := ne_top_of_le_ne_top (by simp) (sInf_le m)
  --> nt : sInf S ≠ ⊤
  obtain ⟨c, -, hc, t⟩ := exists_seq_strictAnti_tendsto' ((ENNReal.toReal_lt_toReal nt ENNReal.one_ne_top).1 h)
  --> c : ℕ → ENNReal;  hc : ∀ (n : ℕ), c n ∈ Set.Ioo (sInf S) 1;  t : Tendsto c atTop (𝓝 (sInf S))
  have (n : ℕ) := have ⟨_, ⟨f, g, a, b, e⟩, l⟩ := sInf_lt_iff.1 (hc n).1; show ∃ f g, Measurable f ∧ Measurable g ∧ cost f g < c n from ⟨f, g, a, b, e ▸ l⟩
  --> this : ∀ (n : ℕ), ∃ f g, Measurable f ∧ Measurable g ∧ cost f g < c n
  choose F G a b l using this
  --> F G : ℕ → ℝ → ℝ;  a : ∀ (n : ℕ), Measurable (F n);  b : ∀ (n : ℕ), Measurable (G n)
  --> l : ∀ (n : ℕ), cost (F n) (G n) < c n
  choose U V hU hV k using fun n => improve (a n) (b n) ((l n).trans (hc n).2)
  --> U V : ℕ → ℝ → ℝ;  hU : ∀ (n : ℕ), Monotone (U n) ∧ ∀ (y : ℝ), |U n y - y| ≤ |y - 0| + 25
  --> hV : ∀ (n : ℕ), Monotone (V n) ∧ ∀ (y : ℝ), |V n y - y| ≤ |y - 0| + 25
  --> k : ∀ (n : ℕ), cost (U n) (V n) ≤ cost (F n) (G n)
  obtain ⟨f, s, hf, hs, tf⟩ := helly U hU
  --> f : ℝ → ℝ;  s : ℕ → ℕ;  hf : PG f;  hs : StrictMono s
  --> tf : ∀ᵐ (x : ℝ), Tendsto (fun n => U (s n) x) atTop (𝓝 (f x))
  obtain ⟨g, r, hg, hr, tg⟩ := helly _ fun n => hV (s n)
  --> g : ℝ → ℝ;  r : ℕ → ℕ;  hg : PG g;  hr : StrictMono r
  --> tg : ∀ᵐ (x : ℝ), Tendsto (fun n => V (s (r n)) x) atTop (𝓝 (g x))
  refine ⟨f, g, hf, hg, (ENNReal.ofReal_le_iff_le_toReal nt).1 ?_⟩
  --> ⊢ ENNReal.ofReal (JJ 0 f g) ≤ sInf S
  have mU (n) := (hU n).1.measurable; have mV (n) := (hV n).1.measurable
  --> mU : ∀ (n : ℕ), Measurable (U n);  mV : ∀ (n : ℕ), Measurable (V n)
  rw [← cost_JJ hf hg, ← (t.comp (hs.comp hr).tendsto_atTop).liminf_eq]
  --> ⊢ cost f g ≤ liminf (c ∘ s ∘ r) atTop
  refine le_trans ?_ (liminf_le_liminf (.of_forall fun n => (k (s (r n))).trans (l _).le))
  --> ⊢ cost f g ≤ liminf (fun n => cost (U (s (r n))) (V (s (r n)))) atTop
  simp only [cost_eq]
  --> ⊢ ∫⁻ (x : ℝ) (y : ℝ), ENNReal.ofReal (rho x * (ph (y - f x) * ((f x - x) ^ 2 / 16 + (f x - g y) ^ 2))) ≤ liminf (fun n => ∫⁻ (x : ℝ) (y : ℝ), ENNReal.ofReal (rho x * (ph (y - U (s (r n)) x) * ((U (s (r n)) x - x) ^ 2 / 16 + (U (s (r n)) x - V (s (r n)) y) ^ 2)))) atTop
  refine (lintegral_mono_ae (tf.mono fun x p => ?_)).trans (lintegral_liminf_le fun n => .lintegral_prod_right (by fun_prop))
  --> x : ℝ;  p : Tendsto (fun n => U (s n) x) atTop (𝓝 (f x))
  --> ⊢ ∫⁻ (y : ℝ), … ≤ liminf (fun i => ∫⁻ (y : ℝ), ENNReal.ofReal (rho x * (ph (y - U (s (r i)) x) * ((U (s (r i)) x - x) ^ 2 / 16 + (U (s (r i)) x - V (s (r i)) y) ^ 2)))) atTop
  refine (lintegral_mono_ae (tg.mono fun y q => (Tendsto.liminf_eq ?_).ge)).trans (lintegral_liminf_le (by fun_prop))
  --> y : ℝ;  q : Tendsto (fun n => V (s (r n)) y) atTop (𝓝 (g y))
  --> ⊢ Tendsto (fun i => …) atTop (𝓝 (ENNReal.ofReal (rho x * (ph (y - f x) * ((f x - x) ^ 2 / 16 + (f x - g y) ^ 2)))))
  replace p := p.comp hr.tendsto_atTop
  --> p : Tendsto ((fun n => U (s n) x) ∘ r) atTop (𝓝 (f x))
  exact ENNReal.tendsto_ofReal ((((ph_cont.tendsto _).comp (p.const_sub y)).mul ((((p.sub_const x).pow 2).div_const 16).add ((p.sub q).pow 2))).const_mul _)

/-- An optimal pair for a state with mean `μ`, whose cost is low. -/
structure Wd where
  μ : ℝ
  f : ℝ → ℝ
  g : ℝ → ℝ
  pf : PG f
  pg : PG g
  best : Best f g
  mean : ∀ y, mom μ f 1 y (g y) = 0
  opt : JJ μ f g ≤ value
  low : value < 0.2342774
attribute [fun_prop] Wd.pf Wd.pg

lemma exists_Wd (h : value < 0.2342774) : ∃ w : Wd, w.μ = 0 := by
  obtain ⟨u, v, pu, pv, j⟩ := exists_opt (by linarith)
  --> u v : ℝ → ℝ;  pu : PG u;  pv : PG v;  j : JJ 0 u v ≤ value
  obtain ⟨f, b⟩ := exists_best pv
  --> f : ℝ → ℝ;  b : Best f v
  have m := b.mono.measurable
  --> m : Measurable f
  have i0 : Integrable fun x => rho (x - 0) * CC v x (u x) := by dec
  have i : Integrable fun x => rho (x - 0) * CC v x (f x) :=
    i0.mono' (b.meas pv).aestronglyMeasurable (.of_forall fun x => by grw [norm_of_nonneg (rhoCC ..), b x (u x)])
  replace j : JJ 0 f v ≤ value := j.trans' (integral_mono i i0 fun x => by dsimp only; /-> x : ℝ  ⊢ rho (x - 0) * CC v x (f x) ≤ rho (x - 0) * CC v x (u x) -/ grw [b x (u x)])
  have pf := pg_of_growth m fun x => by linarith [b.growth i (by linarith) x]
  --> pf : PG f
  have pg := pg_of_growth (pm_mono m).measurable (pm_growth' pf pv (by linarith))
  --> pg : PG (pm 0 f)
  have l := j.trans (value_le0 pf pg); rw [JJ_mom pf pv, JJ_mom pf pg, add_le_add_iff_left] at l
  --> l : ∫ (y : ℝ), mom 0 f 2 y (v y) ≤ ∫ (y : ℝ), mom 0 f 2 y (pm 0 f y)
  have d1 := dec_den 0 pf pg 2; have d2 := dec_den 0 pf pv 2
  --> d1 : Dec fun y => mom 0 f 2 y (pm 0 f y);  d2 : Dec fun y => mom 0 f 2 y (v y)
  have e := (integral_eq_iff_of_ae_le d1.i d2.i (.of_forall fun _ => mom2_le m ..)).1 (l.antisymm' (imono fun _ => mom2_le m ..))
  --> e : (fun y => mom 0 f 2 y (pm 0 f y)) =ᵐ[volume] fun y => mom 0 f 2 y (v y)
  have : CC v = CC (pm 0 f) := by
    unfold CC DD; congr! 3; refine integral_congr_ae (e.mono fun y p => ?_)
    --> x✝¹ x✝ y : ℝ;  p : (fun y => mom 0 f 2 y (pm 0 f y)) y = (fun y => mom 0 f 2 y (v y)) y
    --> ⊢ (fun y => ph (y - x✝) * (x✝ - v y) ^ 2) y = (fun y => ph (y - x✝) * (x✝ - pm 0 f y) ^ 2) y
    simp [mom2 m _ _ (v y), (den_pos m ..).ne', sub_eq_zero] at p; /-> p : v y = pm 0 f y -/ simp [p]
  exact ⟨⟨0, f, _, pf, pg, by rwa [Best, ← this], by simp [mom1 m], by rwa [JJ, ← this], h⟩, rfl⟩

end
end

section -- C.World

/-! Properties of an optimal pair. -/
noncomputable section
set_option maxHeartbeats 200000
open MeasureTheory Real
variable {f g : ℝ → ℝ} {s c : ℝ}

def mv (s c : ℝ) (f : ℝ → ℝ) (x : ℝ) := s * (f (s * x + c) - c)
lemma PG.mv (h : PG f) : PG (mv s c f) := by unfold _root_.mv; /-> ⊢ PG fun x => s * (f (s * x + c) - c) -/ fun_prop
section
variable (hs : s = 1 ∨ s = -1)
include hs
lemma iaff (c : ℝ) (h : ∀ x, f x = g (s * x + c)) : ∫ x, f x = ∫ x, g x := by
  rw [ishift c g]; rcases hs with rfl | rfl; simp [h]; rw [iflip]; /-> h : ∀ (x : ℝ), f x = g (-1 * x + c)  ⊢ ∫ (x : ℝ), f (-x) = ∫ (x : ℝ), g (x + c) -/ simp [h]
lemma DD_mv (a) : DD (mv s c g) a = DD g (s * a + c) := iaff hs c fun x => by unfold mv ph; /-> ⊢ nrm * rexp (-(x - a) ^ 2 / 2) * (a - s * (g (s * x + c) - c)) ^ 2 = nrm * rexp (-(s * x + c - (s * a + c)) ^ 2 / 2) * (s * a + c - g (s * x + c)) ^ 2 -/ rcases hs with rfl | rfl <;> ring_nf
lemma CC_mv (x a) : CC (mv s c g) x a = CC g (s * x + c) (s * a + c) := by simp only [CC, DD_mv hs]; /-> ⊢ (a - x) ^ 2 / 16 + DD g (s * a + c) = (s * a + c - (s * x + c)) ^ 2 / 16 + DD g (s * a + c) -/ grind
lemma mv_inv (x) : s * mv s c f x + c = f (s * x + c) := by unfold mv; /-> ⊢ s * (s * (f (s * x + c) - c)) + c = f (s * x + c) -/ grind
lemma JJ_mv (μ) : JJ (s * (μ - c)) (mv s c f) (mv s c g) = JJ μ f g := iaff hs c fun x => by
  --> ⊢ rho (x - s * (μ - c)) * CC (mv s c g) x (mv s c f x) = rho (s * x + c - μ) * CC g (s * x + c) (f (s * x + c))
  simp only [CC_mv hs, mv_inv hs, rho_eq]; /-> ⊢ nrm / 4 * rexp (-(x - s * (μ - c)) ^ 2 / 32) * CC g (s * x + c) (f (s * x + c)) = nrm / 4 * rexp (-(s * x + c - μ) ^ 2 / 32) * CC g (s * x + c) (f (s * x + c)) -/ rcases hs with rfl | rfl <;> ring_nf
def Wd.tr (w : Wd) (c : ℝ) : Wd := ⟨s * (w.μ - c), mv s c w.f, mv s c w.g, w.pf.mv, w.pg.mv,
  fun x a => by simp only [CC_mv hs, mv_inv hs, w.best _ _], fun y => by
    --> ⊢ mom (s * (w.μ - c)) (mv s c w.f) 1 y (mv s c w.g y) = 0
    rw [← mul_zero s, ← w.mean (s * y + c), mom, mom, ← integral_const_mul]
    --> ⊢ ∫ (x : ℝ), rho (x - s * (w.μ - c)) * (ph (y - mv s c w.f x) * (mv s c w.f x - mv s c w.g y) ^ 1) = ∫ (a : ℝ), s * (rho (a - w.μ) * (ph (s * y + c - w.f a) * (w.f a - w.g (s * y + c)) ^ 1))
    exact iaff hs c fun x => by unfold mv rho ph; rcases hs with rfl | rfl <;> ring_nf, (JJ_mv hs _).trans_le w.opt, w.low⟩
end
lemma value_le (μ) (hf : PG f) (hg : PG g) : value ≤ JJ μ f g := by
  rw [← JJ_mv (c := μ) (.inl rfl)]; /-> ⊢ value ≤ JJ (1 * (μ - μ)) (mv 1 μ f) (mv 1 μ g) -/ simpa using value_le0 hf.mv hg.mv

lemma calm_ineq {s : ℝ} {z : ℂ} (h : ‖z‖ ≤ s) : s * ‖z.exp - 1‖ + 3 * ‖z.exp - (1 + z)‖ ≤ 0.75 * (exp (2 * s) + exp (-(2 * s)) - 2) := by
  have p := (norm_nonneg _).trans h
  --> p : 0 ≤ s
  have k (n) := ((hasSum_nat_add_iff' n).2 (NormedSpace.expSeries_div_hasSum_exp z)).norm_le_of_bounded
    ((hasSum_nat_add_iff' n).2 (NormedSpace.expSeries_div_hasSum_exp s)) fun k => by simp; /-> n k : ℕ  ⊢ ‖z‖ ^ (k + n) / ↑(k + n).factorial ≤ s ^ (k + n) / ↑(k + n).factorial -/ gcongr
  --> k : ∀ (n : ℕ), ‖NormedSpace.exp z - ∑ i ∈ Finset.range n, z ^ i / ↑i.factorial‖ ≤ NormedSpace.exp s - ∑ i ∈ Finset.range n, s ^ i / ↑i.factorial
  have a := k 1; have b := k 2; simp [Finset.sum_range_succ, ← exp_eq_exp_ℝ, ← Complex.exp_eq_exp_ℂ] at a b
  --> a : ‖Complex.exp z - 1‖ ≤ rexp s - 1;  b : ‖Complex.exp z - (1 + z)‖ ≤ rexp s - (1 + s)
  grw [a, b, exp_neg, two_mul, exp_add]
  --> ⊢ s * (rexp s - 1) + 3 * (rexp s - (1 + s)) ≤ 0.75 * (rexp s * rexp s + (rexp s * rexp s)⁻¹ - 2)
  have c := one_le_exp p; have d := le_log_one_add_of_nonneg (sub_nonneg.2 c); have e := two_mul_le_exp (x := s)
  --> c : 1 ≤ rexp s;  d : 2 * (rexp s - 1) / (rexp s - 1 + 2) ≤ log (1 + (rexp s - 1));  e : 2 * s ≤ rexp s
  simp at d; clear a b k; generalize exp s = u at *
  --> u : ℝ;  c : 1 ≤ u;  e : 2 * s ≤ u;  d : 2 * (u - 1) / (u - 1 + 2) ≤ s
  --> ⊢ s * (u - 1) + 3 * (u - (1 + s)) ≤ 0.75 * (u * u + (u * u)⁻¹ - 2)
  rw [show u - 1 + 2 = u + 1 by ring] at d
  --> d : 2 * (u - 1) / (u + 1) ≤ s
  rcases le_total u 4 with q | q
  --> q : u ≤ 4
  · trans 3 * (u - 1) - 2 * (u - 1) / (u + 1) * (4 - u); /-> ⊢ s * (u - 1) + 3 * (u - (1 + s)) ≤ 3 * (u - 1) - 2 * (u - 1) / (u + 1) * (4 - u) -/ nlinarith
    --> ⊢ 3 * (u - 1) - 2 * (u - 1) / (u + 1) * (4 - u) ≤ 0.75 * (u * u + (u * u)⁻¹ - 2)
    field_simp; /-> ⊢ u ^ 2 * (u - 1) * (3 * (u + 1) - 2 * (4 - u)) ≤ (u + 1) * 0.75 * (u ^ 4 + 1 - u ^ 2 * 2) -/ nlinarith [show 0 ≤ (u - 1) ^ 2 * ((u - 2) ^ 2 * (12 * u + 3) + u ^ 2) by positivity]
  --> q : 4 ≤ u
  · nlinarith [show 0 < (u * u)⁻¹ by positivity]
lemma tilt_maj {u t : ℝ → ℝ} {r : ℝ} (hu : ∀ x, 0 < u x) (pu : Measurable u) (pt : PG t) (d : ∀ a, Dec fun x => u x * exp (a * t x)) (hr : 0 < r)
    (h0 : ∫ x, u x * t x = 0) (h : (∫ x, u x * exp (2 * r * t x)) + (∫ x, u x * exp (-(2 * r) * t x)) < 6 * ∫ x, u x) (y) :
    Maj y r (fun a => (∫ x, u x * exp ((a - y) * t x) * t x) / ∫ x, u x * exp ((a - y) * t x)) (3 / r) := by
  let K (k : ℕ) (z : ℂ) (x : ℝ) : ℂ := u x * (z * t x).exp * t x ^ k
  have mt := pt.m; have d0 : Dec u := by simpa using d 0
  --> mt : Measurable t
  have b (k z x R) (h : ‖z‖ ≤ R) : ‖K k z x‖ ≤ (u x * exp (R * t x) + u x * exp (-R * t x)) * |t x| ^ k := by
    simp [K, abs_of_pos (hu x), ← mul_add]; have := hu x
    --> this : 0 < u x
    --> ⊢ u x * ‖Complex.exp (z * ↑(t x))‖ * |t x| ^ k ≤ u x * (rexp (R * t x) + rexp (-(R * t x))) * |t x| ^ k
    grw [Complex.norm_exp_le_exp_norm, ← exp_abs_le]; simp; /-> ⊢ u x * rexp (‖z‖ * |t x|) * |t x| ^ k ≤ u x * rexp (|R| * |t x|) * |t x| ^ k -/ grw [h, ← le_abs_self R]
  have ib (k : ℕ) (R) := (((d R).add (d (-R))).mul (pt.abs.pow k)).i
  --> ib : ∀ (k : ℕ) (R : ℝ), Integrable (fun x => (u x * rexp (R * t x) + u x * rexp (-R * t x)) * |t x| ^ k) volume
  have i (k z) : Integrable (K k z) := (ib k _).mono' (Measurable.aestronglyMeasurable (by fun_prop)) (.of_forall fun x => b k z x _ le_rfl)
  have D (k z) : DifferentiableAt ℂ (fun z => ∫ x, K k z x) z := (hasDerivAt_integral_of_dominated_loc_of_deriv_le (F' := K (k + 1))
    (Metric.ball_mem_nhds z one_pos) (.of_forall fun _ => (i ..).1) (i ..) (i ..).1 (.of_forall fun x v p => b _ v x _ (norm_lt_of_mem_ball p).le) (ib ..)
    (.of_forall fun x v _ => by simp only [K]; derive)).2.differentiableAt
  refine ⟨fun z => (∫ x, K 1 (z - y) x) / ∫ x, K 0 (z - y) x, by simp [K, ← integral_complex_ofReal], fun z p => ?_⟩
  --> z : ℂ;  p : ‖z - ↑y‖ ≤ r
  --> ⊢ DifferentiableAt ℂ (fun z => (∫ (x : ℝ), K 1 (z - ↑y) x) / ∫ (x : ℝ), K 0 (z - ↑y) x) z ∧ ‖(fun z => (∫ (x : ℝ), K 1 (z - ↑y) x) / ∫ (x : ℝ), K 0 (z - ↑y) x) z‖ ≤ 3 / r
  have m : r * ‖∫ x, K 1 (z - y) x‖ < 3 * ‖∫ x, K 0 (z - y) x‖ := by
    generalize z - y = z at p
    --> p : ‖z‖ ≤ r  ⊢ r * ‖∫ (x : ℝ), K 1 z x‖ < 3 * ‖∫ (x : ℝ), K 0 z x‖
    have i1 := (i 1 z).sub' (i 1 0); have i2 := (i 0 z).sub' (i 0 0); have i3 := (i 1 0).const_mul z
    --> i1 : Integrable (fun a => K 1 z a - K 1 0 a) volume
    --> i2 : Integrable (fun a => K 0 z a - K 0 0 a) volume;  i3 : Integrable (fun x => z * K 1 0 x) volume
    have j1 := i1.norm.const_mul r; have j2 := (i2.sub' i3).norm.const_mul 3; have := d (2 * r); have := d (-(2 * r))
    --> j1 : Integrable (fun x => r * ‖K 1 z x - K 1 0 x‖) volume
    --> j2 : Integrable (fun x => 3 * ‖K 0 z x - K 0 0 x - z * K 1 0 x‖) volume
    --> this✝ : Dec fun x => u x * rexp (2 * r * t x);  this : Dec fun x => u x * rexp (-(2 * r) * t x)
    have k := integral_mono (g := fun x => 0.75 * (u x * exp (2 * r * t x) + u x * exp (-(2 * r) * t x) - 2 * u x)) (j1.fun_add j2) (by dec) fun x => by
      --> x : ℝ
      --> ⊢ r * ‖K 1 z x - K 1 0 x‖ + 3 * ‖K 0 z x - K 0 0 x - z * K 1 0 x‖ ≤ (fun x => 0.75 * (u x * rexp (2 * r * t x) + u x * rexp (-(2 * r) * t x) - 2 * u x)) x
      have := calm_ineq (z := z * t x) (s := r * |t x|) (by simp; /-> ⊢ ‖z‖ * |t x| ≤ r * |t x| -/ gcongr)
      --> this : r * |t x| * ‖Complex.exp (z * ↑(t x)) - 1‖ + 3 * ‖Complex.exp (z * ↑(t x)) - (1 + z * ↑(t x))‖ ≤ 0.75 * (rexp (2 * (r * |t x|)) + rexp (-(2 * (r * |t x|))) - 2)
      refine (le_of_eq ?_).trans ((mul_le_mul_of_nonneg_left this (hu x).le).trans_eq ?_)
      --> ⊢ … = u x * (r * |t x| * ‖Complex.exp (z * ↑(t x)) - 1‖ + 3 * ‖Complex.exp (z * ↑(t x)) - (1 + z * ↑(t x))‖)
      · trans r * ‖u x * t x * ((z * t x).exp - 1)‖ + 3 * ‖u x * ((z * t x).exp - (1 + z * t x))‖
        --> ⊢ … = r * ‖↑(u x) * ↑(t x) * (Complex.exp (z * ↑(t x)) - 1)‖ + 3 * ‖↑(u x) * (Complex.exp (z * ↑(t x)) - (1 + z * ↑(t x)))‖
        · simp only [K, zero_mul, Complex.exp_zero]; /-> ⊢ r * ‖↑(u x) * Complex.exp (z * ↑(t x)) * ↑(t x) ^ 1 - ↑(u x) * 1 * ↑(t x) ^ 1‖ + 3 * ‖↑(u x) * Complex.exp (z * ↑(t x)) * ↑(t x) ^ 0 - ↑(u x) * 1 * ↑(t x) ^ 0 - z * (↑(u x) * 1 * ↑(t x) ^ 1)‖ = … -/ ring_nf
        --> ⊢ r * ‖↑(u x) * ↑(t x) * (Complex.exp (z * ↑(t x)) - 1)‖ + 3 * ‖↑(u x) * (Complex.exp (z * ↑(t x)) - (1 + z * ↑(t x)))‖ = …
        · simp [abs_of_pos (hu x)]; /-> ⊢ r * (u x * |t x| * ‖Complex.exp (z * ↑(t x)) - 1‖) + 3 * (u x * …) = u x * (r * |t x| * ‖Complex.exp (z * ↑(t x)) - 1‖ + 3 * ‖Complex.exp (z * ↑(t x)) - (1 + z * ↑(t x))‖) -/ ring
      --> ⊢ u x * (0.75 * (rexp (2 * (r * |t x|)) + rexp (-(2 * (r * |t x|))) - 2)) = …
      · rcases abs_choice (t x) with e | e <;> rw [e] <;> ring_nf
    --> k : ∫ (x : ℝ), r * ‖K 1 z x - K 1 0 x‖ + 3 * ‖K 0 z x - K 0 0 x - z * K 1 0 x‖ ≤ ∫ (x : ℝ), 0.75 * (u x * rexp (2 * r * t x) + u x * rexp (-(2 * r) * t x) - 2 * u x)
    grw [integral_add j1 j2, integral_const_mul, integral_const_mul, ← norm_integral_le_integral_norm, ← norm_integral_le_integral_norm,
      integral_sub i2 i3, integral_sub (i ..) (i ..), integral_sub (i ..) (i ..), integral_const_mul] at k
    --> k : r * ‖(∫ (a : ℝ), K 1 z a) - ∫ (a : ℝ), K 1 0 a‖ + 3 * ‖((∫ (a : ℝ), K 0 z a) - ∫ (a : ℝ), K 0 0 a) - z * ∫ (a : ℝ), K 1 0 a‖ ≤ …
    have e (k) : ∫ x, K k 0 x = (∫ x, u x * t x ^ k : ℝ) := by simp [K, ← integral_complex_ofReal]
    isplit at k; simp [e, h0] at k
    --> k : r * ‖∫ (a : ℝ), K 1 z a‖ + 3 * ‖(∫ (a : ℝ), K 0 z a) - ↑(∫ (x : ℝ), u x)‖ ≤ 0.75 * (((∫ (x : ℝ), u x * rexp (2 * r * t x)) + ∫ (x : ℝ), u x * rexp (-(2 * r * t x))) - 2 * ∫ (x : ℝ), u x)
    grw [norm_sub_rev, ← norm_sub_norm_le, Complex.norm_real, ← le_norm_self] at k; simp only [neg_mul] at h; /-> k : r * ‖∫ (a : ℝ), K 1 z a‖ + 3 * ((∫ (x : ℝ), u x) - ‖∫ (a : ℝ), K 0 z a‖) ≤ …;  h : (∫ (x : ℝ), u x * rexp (2 * r * t x)) + ∫ (x : ℝ), u x * rexp (-(2 * r * t x)) < 6 * ∫ (x : ℝ), u x -/ linarith
  have n : 0 < ‖∫ x, K 0 (z - y) x‖ := by nlinarith [norm_nonneg (∫ x, K 1 (z - y) x)]
  have D (k) := (D k (z - y)).comp z (differentiableAt_id.sub_const (y : ℂ))
  --> D : ∀ (k : ℕ), DifferentiableAt ℂ ((fun z => ∫ (x : ℝ), K k z x) ∘ fun y_1 => id y_1 - ↑y) z
  exact ⟨(D 1).div (D 0) (norm_pos_iff.1 n), by rw [norm_div, div_le_div_iff₀ n hr]; /-> ⊢ ‖∫ (x : ℝ), K 1 (z - ↑y) x‖ * r ≤ 3 * ‖∫ (x : ℝ), K 0 (z - ↑y) x‖ -/ linarith⟩

namespace Wd
variable (w : Wd)
@[irreducible] def m := w.tr (.inr rfl) 0
@[irreducible] def sh (c : ℝ) := w.tr (.inl rfl) c
@[simp] lemma m_eq : w.m.μ = -w.μ ∧ ∀ x, w.m.f x = -w.f (-x) ∧ w.m.g x = -w.g (-x) ∧ DD w.m.g x = DD w.g (-x) := by simp [m, tr, DD_mv, mv]
@[simp] lemma sh_eq (c) : (w.sh c).μ = w.μ - c ∧ ∀ x, (w.sh c).f x = w.f (x + c) - c ∧ (w.sh c).g x = w.g (x + c) - c ∧ DD (w.sh c).g x = DD w.g (x + c) := by
  simp [sh, tr, DD_mv, mv]
attribute [ext] Wd
@[simp] lemma m_m : w.m.m = w := by ext <;> simp
@[simp] lemma sh_sh (a b) : (w.sh a).sh b = w.sh (a + b) := by ext <;> simp <;> ring_nf
@[simp] lemma sh_zero : w.sh 0 = w := by ext <;> simp
@[simp] lemma sh_m (a) : (w.sh a).m = w.m.sh (-a) := by ext <;> simp <;> ring_nf
@[simp] lemma DD1_m (a) : DD1 w.m.g a = -DD1 w.g (-a) := by unfold DD1; rw [iflip]; iloc y; simp [ph]; /-> y : ℝ  ⊢ nrm * rexp (-(-y - a) ^ 2 / 2) * ((-y - a) * (a + w.g y) ^ 2 + 2 * (a + w.g y)) = -(nrm * rexp (-(y + a) ^ 2 / 2) * ((y + a) * (-a - w.g y) ^ 2 + 2 * (-a - w.g y))) -/ ring_nf
@[simp] lemma DD1_sh (c a) : DD1 (w.sh c).g a = DD1 w.g (a + c) := iaff (.inl rfl) c fun y => by simp; left; /-> ⊢ (y - a) * (a - (w.g (y + c) - c)) ^ 2 + 2 * (a - (w.g (y + c) - c)) = (y - a) * (a + c - w.g (y + c)) ^ 2 + 2 * (a + c - w.g (y + c)) -/ ring
def Dp := ∫ y, ph y * max (w.g y) 0 ^ 2
lemma Dp_pos : 0 ≤ w.Dp := by unfold Dp; /-> ⊢ 0 ≤ ∫ (y : ℝ), ph y * max (w.g y) 0 ^ 2 -/ positivity
lemma Dp_m : w.m.Dp = ∫ y, ph y * max (-w.g y) 0 ^ 2 := by rw [iflip]; /-> ⊢ w.m.Dp = ∫ (x : ℝ), ph (-x) * max (-w.g (-x)) 0 ^ 2 -/ simp [Dp]
lemma Dp_add : DD w.g 0 = w.Dp + w.m.Dp := by rw [Dp_m, Dp, DD]; iloc y; /-> y : ℝ  ⊢ ph (y - 0) * (0 - w.g y) ^ 2 = ph y * max (w.g y) 0 ^ 2 + ph y * max (-w.g y) 0 ^ 2 -/ rcases le_total (w.g y) 0 with h | h <;> simp [h]
lemma g_eq : pm w.μ w.f = w.g := by ext y; /-> y : ℝ  ⊢ pm w.μ w.f y = w.g y -/ simpa [mom1 w.pf.m, (den_pos w.pf.m ..).ne', sub_eq_zero] using w.mean y
lemma g_mono : Monotone w.g := w.g_eq ▸ pm_mono w.pf.m
lemma g_le (y) : |w.g y - y| ≤ |y - w.μ| + 25 := w.g_eq ▸ pm_growth' w.pf w.pg (by linarith [w.opt, w.low]) y
lemma f_le (x) : |w.f x - x| ≤ |x - w.μ| + 8 := w.best.growth (by dec) (by linarith [w.opt, w.low]) x
lemma euler (x) : x = w.f x + 8 * DD1 w.g (w.f x) := by
  have : HasDerivAt (CC w.g x) ((w.f x - x) / 8 + _) (w.f x) := .add (by derive) (DD_deriv w.pg _)
  --> this : HasDerivAt (CC w.g x) ((w.f x - x) / 8 + DD1 w.g (w.f x)) (w.f x)
  linarith [IsLocalMin.hasDerivAt_eq_zero (.of_forall (w.best x)) this]
lemma fixed {a b : ℝ} (d) (h : a ≤ b) (ha : a ≤ w.f (a + 8 * d)) (hb : w.f (b + 8 * d) ≤ b) :
    ∃ c, a ≤ c ∧ c ≤ b ∧ w.f (c + 8 * d) = c ∧ DD1 w.g c = d := by
  have := Fact.mk h; have m := w.best.mono.comp (add_left_mono (a := 8 * d))
  --> this : Fact (a ≤ b);  m : Monotone (w.f ∘ fun x => x + 8 * d)
  let F : Set.Icc a b →o Set.Icc a b := ⟨fun x => ⟨w.f (x + 8 * d), ha.trans (m x.2.1), (m x.2.2).trans hb⟩, fun _ _ p => m p⟩
  have e : w.f (F.lfp + 8 * d) = F.lfp := congrArg Subtype.val F.map_lfp
  exact ⟨F.lfp, F.lfp.2.1, F.lfp.2.2, e, by have := w.euler (F.lfp + 8 * d); rw [e] at this; /-> this : ↑(OrderHom.lfp F) + 8 * d = ↑(OrderHom.lfp F) + 8 * DD1 w.g ↑(OrderHom.lfp F)  ⊢ DD1 w.g ↑(OrderHom.lfp F) = d -/ linarith⟩
lemma calm {r y : ℝ} (hr : 0 < r) (h : 5 * r * (w.g (y + 2 * r) - w.g (y - 2 * r)) ≤ 4) (a) : Maj y r (fun t => a - w.g t) (|a - w.g y| + 3 / r) := by
  let u x := rho (x - w.μ) * ph (y - w.f x); let t x := w.f x - w.g y; have pt : PG t := by fun_prop
  have e (a x) : u x * exp (a * t x) = rho (x - w.μ) * ph (y + a - w.f x) / exp (a * (w.g y - y) - a ^ 2 / 2) := by
    rw [ph_tilt y a _ (w.g y)]; simp only [u, t]; /-> ⊢ rho (x - w.μ) * ph (y - w.f x) * rexp (a * (w.f x - w.g y)) = rho (x - w.μ) * (rexp (a * (w.g y - y) - a ^ 2 / 2) * ph (y - w.f x) * rexp (a * (w.f x - w.g y))) / rexp (a * (w.g y - y) - a ^ 2 / 2) -/ field_simp
  have d (a) : Dec fun x => u x * exp (a * t x) := by simp only [e]; /-> ⊢ Dec fun x => rho (x - w.μ) * ph (y + a - w.f x) / rexp (a * (w.g y - y) - a ^ 2 / 2) -/ dec
  have p (a) : 0 < ∫ x, u x * exp (a * t x) := by simpa [e, integral_div, exp_pos, den, mom] using den_pos w.pf.m w.μ (y + a)
  have m (a) : ∫ x, u x * exp (a * t x) * t x = (∫ x, u x * exp (a * t x)) * (w.g (y + a) - w.g y) := by
    simpa [e, div_mul_eq_mul_div, integral_div, den, mom, g_eq, mul_assoc] using mom1 w.pf.m w.μ (y + a) (w.g y)
  have pu : Measurable u := PG.m (by fun_prop); have hu (x) : 0 < u x := by positivity
  clear_value u t
  have b (a) : ∫ x, u x * exp (a * t x) ≤ (∫ x, u x) * exp (a * (w.g (y + a) - w.g y)) := by
    have k (c) : (∫ x, u x * exp (a * t x)) * (1 + a * c) - a * ∫ x, u x * exp (a * t x) * t x ≤ (∫ x, u x) * exp (a * c) := by
      have := d a; have : Dec u := by simpa using d 0
      iloc x; have := add_one_le_exp (a * c - a * t x); rw [exp_sub, le_div_iff₀ (exp_pos _)] at this
      --> x : ℝ;  this : (a * c - a * t x + 1) * rexp (a * t x) ≤ rexp (a * c)
      --> ⊢ u x * rexp (a * t x) * (1 + a * c) - a * (u x * rexp (a * t x) * t x) ≤ u x * rexp (a * c)
      have := mul_le_mul_of_nonneg_left this (hu x).le; /-> this : u x * ((a * c - a * t x + 1) * rexp (a * t x)) ≤ u x * rexp (a * c) -/ linarith
    linear_combination k (w.g (y + a) - w.g y) + a * m a
  refine ((Maj.const _).sub (tilt_maj hu pu pt d hr (by simpa using m 0) ?_ y)).congr fun a => by simp [m, (p _).ne']
  --> ⊢ (∫ (x : ℝ), u x * rexp (2 * r * t x)) + ∫ (x : ℝ), u x * rexp (-(2 * r) * t x) < 6 * ∫ (x : ℝ), u x
  grw [b, b, ← mul_add, mul_comm 6, ← sub_eq_add_neg]; refine mul_lt_mul_of_pos_left ?_ (by simpa using p 0)
  --> ⊢ rexp (2 * r * (w.g (y + 2 * r) - w.g y)) + rexp (-(2 * r) * (w.g (y - 2 * r) - w.g y)) < 6
  have k (a b : ℝ) (ha : 0 ≤ a) (hb : 0 ≤ b) (h : a + b ≤ 1.6) : exp a + exp b < 6 := by
    have : exp (a + b) < 5 := (lt_log_iff_exp_lt (by simp)).1 (by linarith [log_five_gt_d9])
    nlinarith only [this, one_le_exp ha, one_le_exp hb, exp_add a b]
  apply k <;> nlinarith only [h, hr, w.g_mono (show y ≤ y + 2 * r by linarith), w.g_mono (show y - 2 * r ≤ y by linarith)]
end Wd

open Lean Meta Elab Tactic
lemma cast_div_facts (a b : ℕ) : ((a / b : ℕ) : ℝ) ≤ a / b ∧ (a + 1 : ℝ) / b ≤ (a / b : ℕ) + 1 := by
  refine ⟨Nat.cast_div_le, ?_⟩; rcases b.eq_zero_or_pos with rfl | h; /-> ⊢ (↑a + 1) / ↑0 ≤ ↑(a / 0) + 1 -/ simp
  --> h : b > 0  ⊢ (↑a + 1) / ↑b ≤ ↑(a / b) + 1
  rw [div_le_iff₀' (by simpa)]; /-> ⊢ ↑a + 1 ≤ ↑b * (↑(a / b) + 1) -/ exact mod_cast Nat.lt_mul_div_succ a h
lemma cast_sub_facts (a b : ℕ) : (a - b : ℝ) ≤ (a - b : ℕ) := by rw [sub_le_iff_le_add]; norm_cast; omega
lemma cast_le_fact {a b : ℕ} (h : a ≤ b) : (a : ℝ) ≤ b := mod_cast h
lemma cast_lt_fact {a b : ℕ} (h : a < b) : (a + 1 : ℝ) ≤ b := mod_cast h
lemma cast_eq_fact {a b : ℕ} (h : a = b) : (a : ℝ) = b := mod_cast h
/-- Adds real forms of comparisons of naturals, and bounds for casts of quotients and differences. -/
elab "facts" : tactic => withMainContext do
  let ctx ← Simp.mkContext {} #[← NormCast.pushCastExt.getTheorems]
  let dis : Simp.Discharge := fun e => do
    unless e.isAppOf ``LE.le do return none
    let g ← mkFreshExprMVar e
    try
      let some h ← g.mvarId!.falseOrByContra (useClassical := some false) | return none
      h.withContext do Omega.omega (← getLocalHyps).toList h
      instantiateMVars g
    catch _ => return none
  liftMetaTactic1 fun g => do pure (← simpTarget g ctx #[] dis false).1
  let mut todo : List Expr := (← getLocalHyps).toList
  let mut terms := [← getMainTarget]
  let mut out : Array Hypothesis := #[]
  let seen ← IO.mkRef (#[] : Array Expr)
  let mut k := 0
  let nat (t : Expr) := (t.getArg! 0).isConstOf ``Nat
  repeat
    if let p :: r := todo then
      todo := r
      let t := (← instantiateMVars (← inferType p)).cleanupAnnotations
      let u := t.not?.getD t
      if t.isAppOfArity ``And 2 then todo := (← mkAppM ``And.left #[p]) :: (← mkAppM ``And.right #[p]) :: r
      else if u.isAppOf ``LE.le || u.isAppOf ``LT.lt || t.isEq then
        if nat u then
          todo := (← mkAppM (if t != u then if u.isAppOf ``LE.le then ``Nat.lt_of_not_le else ``Nat.le_of_not_lt
            else if t.isEq then ``cast_eq_fact else if t.isAppOf ``LE.le then ``cast_le_fact else ``cast_lt_fact) #[p]) :: r
        else
          let (s, _) ← simp t ctx #[] dis
          terms := s.expr :: terms
          unless p.isFVar && s.expr == t do out := out.push ⟨`fact, s.expr, ← s.mkEqMP p, .default, .default⟩
    else if let t :: r := terms then
      terms := r
      t.forEach fun e => do
        if e.isAppOfArity ``Nat.cast 3 && !e.hasLooseBVars then seen.modify fun s => if s.contains e.appArg! then s else s.push e.appArg!
    else if let some n := (← seen.get)[k]? then
      k := k + 1
      todo := (← mkAppM ``cast_le_fact #[mkApp (mkConst ``Nat.zero_le) n]) :: todo
      let ap c := mkApp2 (mkConst c) (n.getArg! 4) (n.getArg! 5)
      if n.isAppOfArity ``HDiv.hDiv 6 then todo := ap ``cast_div_facts :: todo
      if n.isAppOfArity ``HSub.hSub 6 then todo := ap ``cast_sub_facts :: todo
    else break
  let old ← (← getLocalHyps).filterM fun p => do
    let t := (← instantiateMVars (← inferType p)).cleanupAnnotations; let u := t.not?.getD t
    pure ((u.isAppOf ``LE.le || u.isAppOf ``LT.lt || t.isEq) && nat u)
  liftMetaTactic1 fun g => do (← g.assertHypotheses out).2.tryClearMany (old.map (·.fvarId!))
syntax "haves" term,* : tactic
macro_rules
  | `(tactic| haves) => `(tactic| skip)
  | `(tactic| haves $t) => `(tactic| have := $t)
  | `(tactic| haves $t, $ts,*) => `(tactic| (have := $t; haves $ts,*))

end
end

section -- L.Post


/-! States, and the enclosure of the posterior mean. -/
noncomputable section
set_option maxHeartbeats 400000
open MeasureTheory Real Finset Numerics
notation "𝐒" => 1048576
notation "𝐎" => 2147483648
notation "𝐖" => 4294967296
notation "𝐕" => 1099511627776
notation "𝐈" => 2199023255552
notation "𝐁" => 562949953421312
macro "reals" ts:term,* : tactic => `(tactic| (haves $ts,*; (try simp only [place, hsq, umul] at *) <;> facts))
macro "lin" "[" ts:term,* "]" : tactic => `(tactic| (reals $ts,*) <;> linarith)
macro "om" "[" ts:term,* "]" : tactic => `(tactic| (haves $ts,*; omega))

class Eng : Prop where
  et : ∀ i : ℕ, i < 8192 → ET i ≤ 68719476736 * exp (-(i / 256)) ∧ 68719476736 * exp (-(i / 256)) ≤ (ET i + 1 : ℕ)
  last : ET 8191 = 0
  n0 : exp (-(963577 / 𝐒)) ≤ nrm
  n1 : nrm ≤ exp (-(963576 / 𝐒))
  n2 : 13.5 * 262144 ≤ exp 16 / √(2 * π)
  even : nAtom % 2 = 0
  spec : ∀ q < nSpec, specok q = 1

def Wd.F (w : Wd) (x : ℝ) := w.f ((x - 𝐎) / 𝐒) * 𝐒 + 𝐎
@[simp] lemma Wd.F_m (w : Wd) (x) : w.m.F x = 𝐖 - w.F (𝐖 - x) := by simp [F]; /-> ⊢ -(w.f (-((x - 2147483648) / 1048576)) * 1048576) + 2147483648 = 4294967296 - (w.f ((4294967296 - x - 2147483648) / 1048576) * 1048576 + 2147483648) -/ ring_nf
@[gcongr] lemma Wd.F_mono (w : Wd) {x y} (h : x ≤ y) : w.F x ≤ w.F y := by unfold F; gcongr; apply w.best.mono; /-> ⊢ (x - 2147483648) / 1048576 ≤ (y - 2147483648) / 1048576 -/ gcongr
@[fun_prop] lemma Wd.pF (w : Wd) : PG w.F := by unfold F; /-> ⊢ PG fun x => w.f ((x - 2147483648) / 1048576) * 1048576 + 2147483648 -/ fun_prop
def Wd.sc (w : Wd) (i : ℕ) := [w.μ, DD1 w.g 0, DD w.g 0, -DD w.g 0].getD i w.Dp
def UB (n : ℕ) (v : ℝ) := n < 𝐖 → v ≤ place n
def Seg (w : Wd) (x1 a1 x2 a2 : ℕ) := ∀ x a : ℝ, x ≤ x2 → a1 ≤ a → (x - x1) * (a2 - a1 : ℕ) ≤ (a - a1) * (x2 - x1 : ℕ) → w.F x ≤ a
def Hole (w : Wd) (a b : ℝ) := ∀ x, a ≤ w.F x → b < w.F x
def Line (w : Wd) (h : ℕ) := ∀ i, PO h 0 ≤ i → i < PO h 1 → 0 < PX i → Seg w (PX i) (PA i) (PX (min (i + 1) (PO h 1 - 1))) (PA (min (i + 1) (PO h 1 - 1)))
structure St (w : Wd) (h : ℕ) : Prop where
  sc : ∀ i < 5, UB (SC h i) (w.sc i)
  seg : Line w h
  hole : ∀ i, so (HL h) ≤ i → i < so (HL h + 1) → Hole w (sx i) (sa i)
structure Sp (w : Wd) (q : ℕ) : Prop where
  lt : q < nSpec
  a : St w (QH q)
  b : St w.m (mir (QH q))
@[simp] lemma mir_mir (h) : mir (mir h) = h := by unfold mir; omega
variable {w : Wd} {h q x1 a1 x2 a2 x a b : ℕ}
lemma shade_ok (k : shade x1 a1 x2 a2 x a = 1) : (x : ℝ) ≤ x2 ∧ (a1 : ℝ) ≤ a ∧ (x - x1 : ℝ) * (a2 - a1 : ℕ) ≤ (a - a1) * (x2 - x1 : ℕ) := by
  rw [shade, flag_eq] at k; grw [cast_sub_facts x, ← Nat.cast_sub k.2.1]; /-> k : x ≤ x2 ∧ a1 ≤ a ∧ (x - x1) * (a2 - a1) ≤ (a - a1) * (x2 - x1)  ⊢ ↑x ≤ ↑x2 ∧ ↑a1 ≤ ↑a ∧ ↑(x - x1) * ↑(a2 - a1) ≤ ↑(a - a1) * ↑(x2 - x1) -/ exact mod_cast k
lemma Line.on (s : Line w h) (k : onseg h x1 a1 x2 a2 = 1) (t : ℝ) (p : 0 ≤ t) (q : t ≤ 1) : w.F (x1 + t * (x2 - x1)) ≤ a1 + t * (a2 - a1) := by
  simp only [onseg, flag_eq] at k; obtain ⟨a, b, c, d, e⟩ := k
  --> a : PO h 0 ≤ pseg h x2;  b : pseg h x2 < PO h 1;  c : 0 < PX (pseg h x2)
  --> d : shade (PX (pseg h x2)) (PA (pseg h x2)) (PX (min (pseg h x2 + 1) (PO h 1 - 1))) (PA (min (pseg h x2 + 1) (PO h 1 - 1))) x1 a1 = 1
  --> e : shade (PX (pseg h x2)) (PA (pseg h x2)) (PX (min (pseg h x2 + 1) (PO h 1 - 1))) (PA (min (pseg h x2 + 1) (PO h 1 - 1))) x2 a2 = 1
  obtain ⟨⟨d1, d2, d3⟩, e1, e2, e3⟩ := shade_ok d, shade_ok e; have := sub_nonneg.2 q
  --> d1 : ↑x1 ≤ ↑(PX (min (pseg h x2 + 1) (PO h 1 - 1)));  d2 : ↑(PA (pseg h x2)) ≤ ↑a1
  --> d3 : (↑x1 - ↑(PX (pseg h x2))) * ↑(PA (min (pseg h x2 + 1) (PO h 1 - 1)) - PA (pseg h x2)) ≤ (↑a1 - ↑(PA (pseg h x2))) * ↑(PX (min (pseg h x2 + 1) (PO h 1 - 1)) - PX (pseg h x2))
  --> e1 : ↑x2 ≤ ↑(PX (min (pseg h x2 + 1) (PO h 1 - 1)));  e2 : ↑(PA (pseg h x2)) ≤ ↑a2
  --> e3 : (↑x2 - ↑(PX (pseg h x2))) * ↑(PA (min (pseg h x2 + 1) (PO h 1 - 1)) - PA (pseg h x2)) ≤ (↑a2 - ↑(PA (pseg h x2))) * ↑(PX (min (pseg h x2 + 1) (PO h 1 - 1)) - PX (pseg h x2))
  --> this : 0 ≤ 1 - t
  apply s _ a b c
  --> ⊢ ↑x1 + t * (↑x2 - ↑x1) ≤ ↑(PX (min (pseg h x2 + 1) (PO h 1 - 1)))
  · linear_combination (1 - t) * d1 + t * e1
  --> ⊢ ↑(PA (pseg h x2)) ≤ ↑a1 + t * (↑a2 - ↑a1)
  · linear_combination (1 - t) * d2 + t * e2
  --> ⊢ (↑x1 + t * (↑x2 - ↑x1) - ↑(PX (pseg h x2))) * ↑(PA (min (pseg h x2 + 1) (PO h 1 - 1)) - PA (pseg h x2)) ≤ (↑a1 + t * (↑a2 - ↑a1) - ↑(PA (pseg h x2))) * ↑(PX (min (pseg h x2 + 1) (PO h 1 - 1)) - PX (pseg h x2))
  · linear_combination (1 - t) * d3 + t * e3
lemma Line.pt (s : Line w h) (k : point h x a = 1) : w.F x ≤ a := by rw [point] at k; /-> k : onseg h x a x a = 1 -/ simpa using s.on k 0
lemma St.pt (s : St w h) (k : point h x a = 1) : w.F x ≤ a := s.seg.pt k
lemma St.at {i} (s : St w h) (k : holeat (HL h) i a b = 1) : Hole w (sx i) (sa i) ∧ sx i ≤ a ∧ b ≤ sa i := by
  rw [holeat, flag_eq] at k; /-> k : so (HL h) ≤ i ∧ i < so (HL h + 1) ∧ sx i ≤ a ∧ b ≤ sa i -/ exact ⟨s.hole i k.1 k.2.1, k.2.2⟩
lemma St.inh (s : St w h) (k : inhole (HL h) a b = 1) : Hole w a b := fun x p => by
  --> ⊢ ↑b < w.F x
  rw [inhole] at k; obtain ⟨c, d, e⟩ := s.at k; /-> k : holeat (HL h) (hfind (HL h) a) a b = 1;  c : Hole w ↑(sx (hfind (HL h) a)) ↑(sa (hfind (HL h) a));  d : sx (hfind (HL h) a) ≤ a;  e : b ≤ sa (hfind (HL h) a) -/ lin[c x (by lin[])]

lemma ite_ok {α : Type} (P : α → Prop) {c : Prop} [Decidable c] {a b : α} (h : c → P a) (k : ¬c → P b) : P (if c then a else b) := by grind
lemma min_ok (P : ℕ → Prop) (h : P a) (k : P b) : P (min a b) := min_rec' P h k
lemma exp_le {a b : ℝ} (h : a ≤ b) : exp a ≤ exp b := exp_le_exp.2 h
lemma sqle {a b : ℝ} (h : |a| ≤ b) : a ^ 2 ≤ b ^ 2 := by grw [← h, sq_abs]
lemma le_sq {a : ℝ} {n : ℕ} (h : n ≤ |a|) : (n : ℝ) ^ 2 ≤ a ^ 2 := by grw [h, sq_abs]
lemma mul_facts {a b c d : ℝ} (h : a ≤ b) (k : c ≤ d) : 0 ≤ (b - a) * (d - c) := by nlinarith
lemma nn (n : ℕ) : (0 : ℝ) ≤ n := n.cast_nonneg

def psi (z d : ℝ) := exp (-z ^ 2 / 2 ^ 41) * max d 0
lemma psi_pos (z d) : 0 ≤ psi z d := by unfold psi; /-> ⊢ 0 ≤ rexp (-z ^ 2 / 2 ^ 41) * max d 0 -/ positivity
lemma psi_inc {z d Z D : ℝ} (k : max Z 0 * max D 0 ≤ 2 ^ 40) (h : z ≤ Z) (e : z - d = Z - D := by ring) : psi z d ≤ psi Z D := by
  rcases le_or_gt d 0 with p | p
  --> p : d ≤ 0
  · simpa [psi, p] using psi_pos Z D
  --> p : 0 < d
  have q : 0 < D := by linarith
  grw [max_eq_left q.le, ← le_max_left Z] at k
  --> k : Z * D ≤ 2 ^ 40
  grw [psi, psi, max_eq_left p.le, max_eq_left q.le, ← add_sub_cancel (-z ^ 2 / 2 ^ 41) (-Z ^ 2 / 2 ^ 41), exp_add, mul_assoc, ← add_one_le_exp (_ - _)]
  --> ⊢ rexp (-z ^ 2 / 2 ^ 41) * d ≤ rexp (-z ^ 2 / 2 ^ 41) * ((-Z ^ 2 / 2 ^ 41 - -z ^ 2 / 2 ^ 41 + 1) * D)
  gcongr; /-> ⊢ d ≤ (-Z ^ 2 / 2 ^ 41 - -z ^ 2 / 2 ^ 41 + 1) * D -/ nlinarith [mul_facts h k, mul_nonneg q.le (sq_nonneg (z - Z))]
lemma psi_dec {z d Z D : ℝ} (k : 2 ^ 40 ≤ max z 0 * max d 0) (h : z ≤ Z) (e : z - d = Z - D := by ring) : psi Z D ≤ psi z d := by
  obtain ⟨p, q⟩ : 0 < z ∧ 0 < d := by constructor <;> contrapose! k <;> simp [k]
  simp only [psi, max_eq_left, p.le, q.le, show 0 ≤ D by linarith] at k ⊢
  --> k : 2 ^ 40 ≤ z * d  ⊢ rexp (-Z ^ 2 / 2 ^ 41) * D ≤ rexp (-z ^ 2 / 2 ^ 41) * d
  grw [← add_sub_cancel (-Z ^ 2 / 2 ^ 41) (-z ^ 2 / 2 ^ 41), exp_add, mul_assoc, ← add_one_le_exp (_ - _)]
  --> ⊢ rexp (-Z ^ 2 / 2 ^ 41) * D ≤ rexp (-Z ^ 2 / 2 ^ 41) * ((-z ^ 2 / 2 ^ 41 - -Z ^ 2 / 2 ^ 41 + 1) * d)
  gcongr; /-> ⊢ D ≤ (-z ^ 2 / 2 ^ 41 - -Z ^ 2 / 2 ^ 41 + 1) * d -/ nlinarith [mul_facts h k, mul_nonneg q.le (sq_nonneg (z - Z))]
def wt (ref : ℕ) (x : ℝ) := 16 * exp (ref / 𝐒 - 10 - x ^ 2 / 2 ^ 45)
lemma wt_pos (r x) : 0 < wt r x := by unfold wt; /-> ⊢ 0 < 16 * rexp (↑r / 1048576 - 10 - x ^ 2 / 2 ^ 45) -/ positivity
lemma wt_eq (r x) : wt r x = 64 / nrm * exp (r / 𝐒 - 10) * rho (x / 𝐒) := by rw [wt, rho_eq, sub_eq_add_neg, exp_add]; field_simp; /-> ⊢ 16 * rexp (-(x ^ 2 / 2 ^ 45)) * 4 = 64 * rexp (-(x ^ 2 / (1048576 ^ 2 * 32))) -/ ring_nf
lemma psi_eq (z d) : psi z d = ph (z / 𝐒) / nrm * max d 0 := by rw [psi, ph]; field_simp; /-> ⊢ rexp (-(z ^ 2 / 2 ^ 41)) * max d 0 = max d 0 * rexp (-(z ^ 2 / (2 * 1048576 ^ 2))) -/ ring_nf
lemma wt_psi (r x z d) : wt r x * psi z d = 16 * exp (r / 𝐒 - 10 - (x ^ 2 / 2 ^ 45 + z ^ 2 / 2 ^ 41)) * max d 0 := by
  rw [wt, psi, ← mul_assoc, mul_assoc 16, ← exp_add]; /-> ⊢ 16 * rexp (↑r / 1048576 - 10 - x ^ 2 / 2 ^ 45 + -z ^ 2 / 2 ^ 41) * max d 0 = … -/ ring_nf
/-- The sum of `F` at two symmetric points of `[0, 1]`, times half of `u`. -/
def sy (u : ℕ) (F : ℝ → ℝ) (s : ℝ) := u * (F ((1 + s) / 2) + F ((1 + -s) / 2)) / 2
lemma sy_mono {u F G s} (hs : |s| ≤ 1) (h : ∀ t, 0 ≤ t → t ≤ 1 → F t ≤ G t) : sy u F s ≤ sy u G s := by
  unfold sy; /-> ⊢ ↑u * (F ((1 + s) / 2) + F ((1 + -s) / 2)) / 2 ≤ ↑u * (G ((1 + s) / 2) + G ((1 + -s) / 2)) / 2 -/ gcongr <;> apply h <;> linarith [abs_le.1 hs]
lemma sy_int {F : ℝ → ℝ} (d : Dec F) (x : ℝ) (u : ℕ) {B : ℝ} (h : ∀ s, |s| ≤ 1 → sy u (fun t => F (x + t * u)) s ≤ B) : ∫ t in x..x + u, F t ≤ B := by
  rcases u.eq_zero_or_pos with rfl | p; /-> h : ∀ (s : ℝ), |s| ≤ 1 → sy 0 (fun t => F (x + t * ↑0)) s ≤ B  ⊢ ∫ (t : ℝ) in x..x + ↑0, F t ≤ B -/ simpa [sy] using h 0
  --> p : u > 0
  have i := (d.i.comp_sub_left (x + (x + u))).intervalIntegrable (a := x) (b := x + u)
  --> i : IntervalIntegrable (fun t => F (x + (x + ↑u) - t)) volume x (x + ↑u)
  have := intervalIntegral.integral_mono_on (g := fun _ => 2 * B / u) (by simp) (i.add d.i.intervalIntegrable) (by simp) fun t k => by
    --> t : ℝ;  k : t ∈ Set.Icc x (x + ↑u)  ⊢ F (x + (x + ↑u) - t) + F t ≤ 2 * B / ↑u
    grw [← h ((2 * (t - x) - u) / u) (by rw [abs_div, div_le_one (by positivity)]; grind)]; unfold sy; field_simp; ring_nf; /-> ⊢ F (x * 2 + ↑u - t) + F t ≤ F (x * 2 + ↑u - t) + F t -/ rfl
  --> this : ∫ (u_1 : ℝ) in x..x + ↑u, F (x + (x + ↑u) - u_1) + F u_1 ≤ ∫ (u_1 : ℝ) in x..x + ↑u, 2 * B / ↑u
  rw [intervalIntegral.integral_add i d.i.intervalIntegrable] at this; simp at this; field_simp at this; /-> this : (∫ (x : ℝ) in x..x + ↑u, F x) * (1 + 1) ≤ 2 * B -/ linarith
def Sat (v : ℝ) (n : ℕ) := n < 𝐁 → v ≤ n
lemma Sat.mono {v u n} (h : Sat v n) (k : u ≤ v) : Sat u n := fun p => k.trans (h p)
lemma Sat.sum {n} {v : ℕ → ℝ} {m : ℕ → ℕ} (h : ∀ i < n, Sat (v i) (m i)) : Sat (∑ i ∈ range n, v i) (∑ i ∈ range n, m i) := fun p => by
  --> ⊢ ∑ i ∈ range n, v i ≤ ↑(∑ i ∈ range n, m i)
  push_cast; /-> ⊢ ∑ i ∈ range n, v i ≤ ∑ x ∈ range n, ↑(m x) -/ exact sum_le_sum fun i k => h i (mem_range.1 k) ((single_le_sum (by simp) k).trans_lt p)
lemma exp_diff (a b : ℝ) : |exp a - exp b| ≤ |a - b| / 2 * (exp a + exp b) := by
  wlog h : b ≤ a generalizing a b
  --> this : ∀ (a b : ℝ), b ≤ a → |rexp a - rexp b| ≤ |a - b| / 2 * (rexp a + rexp b);  h : ¬b ≤ a
  · rw [abs_sub_comm, abs_sub_comm a, add_comm]; /-> ⊢ |rexp b - rexp a| ≤ |b - a| / 2 * (rexp b + rexp a) -/ exact this _ _ (by linarith)
  --> h : b ≤ a
  obtain ⟨t, p, rfl⟩ := exists_nonneg_add_of_le h
  --> t : ℝ;  p : 0 ≤ t;  h : b ≤ b + t
  --> ⊢ |rexp (b + t) - rexp b| ≤ |b + t - b| / 2 * (rexp (b + t) + rexp b)
  have := le_log_one_add_of_nonneg (sub_nonneg.2 (one_le_exp p)); rw [div_le_iff₀ (by linarith [exp_pos t])] at this
  --> this : 2 * (rexp t - 1) ≤ log (1 + (rexp t - 1)) * (rexp t - 1 + 2)
  rw [abs_of_nonneg (by simpa)]; simp [abs_of_nonneg p, exp_add] at this ⊢; /-> this : 2 * (rexp t - 1) ≤ t * (rexp t - 1 + 2)  ⊢ rexp b * rexp t ≤ t / 2 * (rexp b * rexp t + rexp b) + rexp b -/ nlinarith [exp_pos b]
def gs2 (C Z u r s : ℝ) := exp (-((C + s * u) ^ 2 / 2 ^ 47 + (Z + s * r) ^ 2 / 2 ^ 43))
lemma expo {c z : ℕ} {C Z s : ℝ} (hc : c = |C|) (hz : z = |Z|) (u r : ℕ) (hs : |s| ≤ 1) : ∃ A B, gs2 C Z u r s = A + B ∧ gs2 C Z u r (-s) = A - B ∧
    exp (-(xhi c u z r / 𝐒)) ≤ A ∧ A ≤ exp (-(xlo c u z r (bend c u z r) / 𝐒)) ∧ |B| ≤ min (bend c u z r) 𝐒 / 𝐒 * A := by
  obtain ⟨k, ek⟩ : ∃ k, k = s * (C * u / 2 ^ 46 + Z * r / 2 ^ 42) := ⟨_, rfl⟩
  have hk : |k| ≤ bend c u z r / 𝐒 := by grw [ek, abs_mul, hs, abs_add_le]; simp [abs_div, ← hc, ← hz, bend]; /-> ⊢ ↑c * ↑u / 2 ^ 46 + ↑z * ↑r / 2 ^ 42 ≤ (↑(c * u / 67108864) + ↑(z * r / 4194304) + 2) / 1048576 -/ lin[]
  generalize bend c u z r = n at *
  --> n : ℕ;  hk : |k| ≤ ↑n / 1048576
  --> ⊢ ∃ A B, gs2 C Z (↑u) (↑r) s = A + B ∧ gs2 C Z (↑u) (↑r) (-s) = A - B ∧ … ∧ A ≤ rexp (-(↑(xlo c u z r n) / 1048576)) ∧ |B| ≤ ↑(min n 1048576) / 1048576 * A
  have c2 := hc ▸ sq_abs C; have z2 := hz ▸ sq_abs Z
  --> c2 : ↑c ^ 2 = C ^ 2;  z2 : ↑z ^ 2 = Z ^ 2
  have e : (gs2 C Z u r s + gs2 C Z u r (-s)) / 2 = cosh k * exp (-((C ^ 2 + (s * u) ^ 2) / 2 ^ 47 + (Z ^ 2 + (s * r) ^ 2) / 2 ^ 43)) := by
    rw [cosh_eq, div_mul_eq_mul_div, add_mul, ← exp_add, ← exp_add, gs2, gs2, ek]; /-> ⊢ (rexp (-((C + s * ↑u) ^ 2 / 2 ^ 47 + (Z + s * ↑r) ^ 2 / 2 ^ 43)) + rexp (-((C + -s * ↑u) ^ 2 / 2 ^ 47 + (Z + -s * ↑r) ^ 2 / 2 ^ 43))) / 2 = (rexp (s * (C * ↑u / 2 ^ 46 + Z * ↑r / 2 ^ 42) + -…) + rexp (-(s * (C * ↑u / 2 ^ 46 + Z * ↑r / 2 ^ 42)) + -((C ^ 2 + (s * ↑u) ^ 2) / 2 ^ 47 + (Z ^ 2 + (s * ↑r) ^ 2) / 2 ^ 43))) / 2 -/ ring_nf
  refine ⟨(gs2 C Z u r s + gs2 C Z u r (-s)) / 2, (gs2 C Z u r s - gs2 C Z u r (-s)) / 2, by ring, by ring, ?_, ?_, ?_⟩
  --> ⊢ rexp (-(↑(xhi c u z r) / 1048576)) ≤ (gs2 C Z (↑u) (↑r) s + gs2 C Z (↑u) (↑r) (-s)) / 2
  · grw [e, ← one_le_cosh, one_mul, exp_le_exp, xhi]; /-> ⊢ -(↑((c * c + u * u) / 134217728 + (z * z + r * r) / 8388608 + 2) / 1048576) ≤ -((C ^ 2 + (s * ↑u) ^ 2) / 2 ^ 47 + (Z ^ 2 + (s * ↑r) ^ 2) / 2 ^ 43) -/ lin[mul_facts (sqle hs) (sq_nonneg (u : ℝ)), mul_facts (sqle hs) (sq_nonneg (r : ℝ))]
  --> ⊢ (gs2 C Z (↑u) (↑r) s + gs2 C Z (↑u) (↑r) (-s)) / 2 ≤ rexp (-(↑(xlo c u z r n) / 1048576))
  · have l {m : ℕ} (h : m ≤ (c - u) * (c - u) / 134217728 + (z - r) * (z - r) / 8388608) : (gs2 C Z u r s + gs2 C Z u r (-s)) / 2 ≤ exp (-(m / 𝐒)) := by
      suffices ∀ s, |s| ≤ 1 → gs2 C Z u r s ≤ exp (-(m / 𝐒)) by linarith only [this s hs, this (-s) (by simpa)]
      intro s hs
      --> hs✝ : |s✝| ≤ 1;  ek : k = s✝ * (C * ↑u / 2 ^ 46 + Z * ↑r / 2 ^ 42)
      --> e : (gs2 C Z (↑u) (↑r) s✝ + gs2 C Z (↑u) (↑r) (-s✝)) / 2 = cosh k * rexp (-((C ^ 2 + (s✝ * ↑u) ^ 2) / 2 ^ 47 + (Z ^ 2 + (s✝ * ↑r) ^ 2) / 2 ^ 43))
      have l {c : ℕ} {C : ℝ} (hc : c = |C|) (u : ℕ) := le_sq (n := c - u) (a := C + s * u) (by
        --> hc✝ : ↑c✝ = |C✝|;  ek : k = s✝ * (C✝ * ↑u✝ / 2 ^ 46 + Z * ↑r / 2 ^ 42);  c2 : ↑c✝ ^ 2 = C✝ ^ 2
        --> e : (gs2 C✝ Z (↑u✝) (↑r) s✝ + gs2 C✝ Z (↑u✝) (↑r) (-s✝)) / 2 = cosh k * rexp (-((C✝ ^ 2 + (s✝ * ↑u✝) ^ 2) / 2 ^ 47 + (Z ^ 2 + (s✝ * ↑r) ^ 2) / 2 ^ 43))
        --> h : m ≤ (c✝ - u✝) * (c✝ - u✝) / 134217728 + (z - r) * (z - r) / 8388608  ⊢ ↑(c - u) ≤ |C + s * ↑u|
        grw [cast_tsub, max_le_iff, and_iff_left (abs_nonneg _), ← abs_sub_abs_le_abs_add, abs_mul, hs, hc]; /-> ⊢ |C| - ↑u ≤ |C| - 1 * |↑u| -/ simp)
      --> l : ∀ {c : ℕ} {C : ℝ}, ↑c = |C| → ∀ (u : ℕ), ↑(c - u) ^ 2 ≤ (C + s * ↑u) ^ 2
      apply exp_le; /-> ⊢ -((C + s * ↑u) ^ 2 / 2 ^ 47 + (Z + s * ↑r) ^ 2 / 2 ^ 43) ≤ -(↑m / 1048576) -/ lin[l hc u, l hz r]
    rw [xlo]; split; swap; /-> h✝ : ¬n < 1048576  ⊢ … ≤ rexp (-(↑((c - u) * (c - u) / 134217728 + (z - r) * (z - r) / 8388608) / 1048576)) -/ exact l le_rfl
    --> h✝ : n < 1048576  ⊢ … ≤ rexp (-(↑(c * c / 134217728 + z * z / 8388608 - (hsq n + 1)) / 1048576))
    rcases le_total (c * c / 134217728 + z * z / 8388608) (hsq n + 1) with p | p; /-> p : c * c / 134217728 + z * z / 8388608 ≤ hsq n + 1 -/ exact l (by omega)
    --> p : hsq n + 1 ≤ c * c / 134217728 + z * z / 8388608
    grw [e, cosh_le_exp_half_sq, ← exp_add, exp_le_exp]; /-> ⊢ k ^ 2 / 2 + -((C ^ 2 + (s * ↑u) ^ 2) / 2 ^ 47 + (Z ^ 2 + (s * ↑r) ^ 2) / 2 ^ 43) ≤ -… -/ lin[sqle hk, sq_nonneg (s * u), sq_nonneg (s * r)]
  --> ⊢ |(gs2 C Z (↑u) (↑r) s - gs2 C Z (↑u) (↑r) (-s)) / 2| ≤ ↑(min n 1048576) / 1048576 * ((gs2 C Z (↑u) (↑r) s + gs2 C Z (↑u) (↑r) (-s)) / 2)
  rw [abs_div, abs_two]; rcases min_choice n 𝐒 with p | p <;> rw [p]
  --> p : min n 1048576 = n  ⊢ |gs2 C Z (↑u) (↑r) s - gs2 C Z (↑u) (↑r) (-s)| / 2 ≤ ↑n / 1048576 * …
  · grw [← hk, gs2, gs2, exp_diff, show ∀ a, a = -2 * k → |a| = 2 * |k| by simp]; linarith; linarith; unfold gs2; /-> ⊢ 0 ≤ (rexp (-((C + s * ↑u) ^ 2 / 2 ^ 47 + (Z + s * ↑r) ^ 2 / 2 ^ 43)) + rexp (-((C + -s * ↑u) ^ 2 / 2 ^ 47 + (Z + -s * ↑r) ^ 2 / 2 ^ 43))) / 2 -/ positivity
  --> p : min n 1048576 = 1048576
  --> ⊢ |gs2 C Z (↑u) (↑r) s - gs2 C Z (↑u) (↑r) (-s)| / 2 ≤ ↑1048576 / 1048576 * …
  · grw [abs_sub]; /-> ⊢ (|gs2 C Z (↑u) (↑r) s| + |gs2 C Z (↑u) (↑r) (-s)|) / 2 ≤ … -/ simp [gs2]
def lineP (ref mu x u t r : ℕ) (G : ℝ → ℝ) (θ : ℝ) := wt ref (x + θ * u - mu) * G (t + θ * r)
lemma line_sy (ref mu x u t r y b : ℕ) {s e : ℝ} (hs : |s| ≤ 1) (he : e = 1 ∨ e = -1) {c z} (hc : c = dst (2 * x + u) (2 * mu)) (hz : z = dst (2 * t + r) (2 * y)) :
    ∃ A, exp (-(xhi c u z r / 𝐒)) ≤ A ∧ A ≤ exp (-(xlo c u z r (bend c u z r) / 𝐒)) ∧ ∃ d : ℝ, 0 ≤ d ∧
    sy u (lineP ref mu x u t r fun a => psi (e * (a - y)) (e * (a - b))) s = 16 * u * (exp (ref / 𝐒 - 10) * A) * d / 2 ∧
    e * (2 * t + r - 2 * b) - bend c u z r * r / 𝐒 ≤ d ∧ d ≤ max (e * (t - b)) 0 + max (e * (t + r - b)) 0 + min (bend c u z r) 𝐒 * r / 𝐒 := by
  obtain ⟨A, B, e1, e2, l, h, k⟩ := expo (c := c) (z := z) (C := 2 * x + u - 2 * mu) (Z := 2 * t + r - 2 * y) (by simp [hc]) (by simp [hz]) u r hs
  --> A B : ℝ;  e1 : gs2 (2 * ↑x + ↑u - 2 * ↑mu) (2 * ↑t + ↑r - 2 * ↑y) (↑u) (↑r) s = A + B
  --> e2 : gs2 (2 * ↑x + ↑u - 2 * ↑mu) (2 * ↑t + ↑r - 2 * ↑y) (↑u) (↑r) (-s) = A - B
  --> l : rexp (-(↑(xhi c u z r) / 1048576)) ≤ A;  h : A ≤ rexp (-(↑(xlo c u z r (bend c u z r)) / 1048576))
  --> k : |B| ≤ ↑(min (bend c u z r) 1048576) / 1048576 * A
  have p := (exp_pos _).trans_le l
  --> p : 0 < A
  let m (s : ℝ) := max (e * (t + (1 + s) / 2 * r - b)) 0
  have v : |B / A * (m s - m (-s))| ≤ min (bend c u z r) 𝐒 * r / 𝐒 := by
    have : |m s - m (-s)| ≤ r := (abs_max_sub_max_le_abs ..).trans (by rw [abs_le] at hs ⊢; /-> hs : -1 ≤ s ∧ s ≤ 1  ⊢ -↑r ≤ e * (↑t + (1 + s) / 2 * ↑r - ↑b) - e * (↑t + (1 + -s) / 2 * ↑r - ↑b) ∧ e * (↑t + (1 + s) / 2 * ↑r - ↑b) - e * (↑t + (1 + -s) / 2 * ↑r - ↑b) ≤ ↑r -/ rcases he with rfl | rfl <;> constructor <;> nlinarith only [hs, nn r])
    grw [abs_mul, this, abs_div, k, abs_of_pos p]; field_simp; /-> ⊢ ↑(min (bend c u z r) 1048576) * ↑r ≤ ↑(min (bend c u z r) 1048576) * ↑r -/ rfl
  have i : m s + m (-s) + B / A * (m s - m (-s)) = ((A + B) * m s + (A - B) * m (-s)) / A := by field_simp; /-> ⊢ (m s + m (-s)) * A + B * (m s - m (-s)) = m s * (A + B) + m (-s) * (A - B) -/ ring
  rw [← e1, ← e2] at i; rw [abs_le] at v hs
  --> hs : -1 ≤ s ∧ s ≤ 1
  --> v : -(↑(min (bend c u z r) 1048576) * ↑r / 1048576) ≤ B / A * (m s - m (-s)) ∧ B / A * (m s - m (-s)) ≤ …
  --> i : … = (gs2 (2 * ↑x + ↑u - 2 * ↑mu) (2 * ↑t + ↑r - 2 * ↑y) (↑u) (↑r) s * m s + gs2 (2 * ↑x + ↑u - 2 * ↑mu) (2 * ↑t + ↑r - 2 * ↑y) (↑u) (↑r) (-s) * m (-s)) / A
  refine ⟨A, l, h, _, le_of_le_of_eq (by unfold gs2; positivity) i.symm, ?_, ?_, ?_⟩
  --> ⊢ … = … * (m s + m (-s) + B / A * (m s - m (-s))) / 2
  · have (s : ℝ) : lineP ref mu x u t r (fun a => psi (e * (a - y)) (e * (a - b))) ((1 + s) / 2) =
        16 * (exp (ref / 𝐒 - 10) * gs2 (2 * x + u - 2 * mu) (2 * t + r - 2 * y) u r s) * m s := by
      rw [lineP, wt_psi, gs2, ← exp_add]; congr 3; /-> ⊢ ↑ref / 1048576 - 10 - ((↑x + (1 + s) / 2 * ↑u - ↑mu) ^ 2 / 2 ^ 45 + (e * (↑t + (1 + s) / 2 * ↑r - ↑y)) ^ 2 / 2 ^ 41) = ↑ref / 1048576 - 10 + -((2 * ↑x + ↑u - 2 * ↑mu + s * ↑u) ^ 2 / 2 ^ 47 + (2 * ↑t + ↑r - 2 * ↑y + s * ↑r) ^ 2 / 2 ^ 43) -/ rcases he with rfl | rfl <;> ring
    rw [i, sy, this, this]; /-> ⊢ ↑u * (16 * (rexp (↑ref / 1048576 - 10) * gs2 (2 * ↑x + ↑u - 2 * ↑mu) (2 * ↑t + ↑r - 2 * ↑y) (↑u) (↑r) s) * m s + 16 * (rexp (↑ref / 1048576 - 10) * gs2 (2 * ↑x + ↑u - 2 * ↑mu) (2 * ↑t + ↑r - 2 * ↑y) (↑u) (↑r) (-s)) * m (-s)) / 2 = … * ((gs2 (2 * ↑x + ↑u - 2 * ↑mu) (2 * ↑t + ↑r - 2 * ↑y) (↑u) (↑r) s * m s + gs2 (2 * ↑x + ↑u - 2 * ↑mu) (2 * ↑t + ↑r - 2 * ↑y) (↑u) (↑r) (-s) * m (-s)) / A) / 2 -/ field_simp
  --> ⊢ e * (2 * ↑t + ↑r - 2 * ↑b) - ↑(bend c u z r) * ↑r / 1048576 ≤ m s + m (-s) + B / A * (m s - m (-s))
  · grw [← v.1, min_le_left]; unfold m; grw [← le_max_left, ← le_max_left]; /-> ⊢ … ≤ e * (↑t + (1 + s) / 2 * ↑r - ↑b) + e * (↑t + (1 + -s) / 2 * ↑r - ↑b) + -(↑(bend c u z r) * ↑r / 1048576) -/ linarith
  --> ⊢ m s + m (-s) + B / A * (m s - m (-s)) ≤ …
  have (s : ℝ) (h : -1 ≤ s) (k : s ≤ 1) : m s ≤ (1 - s) / 2 * max (e * (t - b)) 0 + (s - -1) / 2 * max (e * (t + r - b)) 0 := by
    rw [← sub_nonneg] at h k; refine max_le ?_ (by positivity); grw [← le_max_left, ← le_max_left]; /-> h : 0 ≤ s - -1;  k : 0 ≤ 1 - s  ⊢ e * (↑t + (1 + s) / 2 * ↑r - ↑b) ≤ (1 - s) / 2 * (e * (↑t - ↑b)) + (s - -1) / 2 * (e * (↑t + ↑r - ↑b)) -/ linarith
  linarith only [v.2, this s hs.1 hs.2, this (-s) (by linarith) (by linarith)]

variable [Eng]
lemma exl_ok (t : ℕ) : exl t ≤ 2 ^ 36 * exp (-(t / 𝐒)) ∧ 2 ^ 36 * exp (-(t / 𝐒)) ≤ exu t := by
  simp only [exu, exl]; rcases le_total 8191 (t / 4096) with p | p
  --> p : 8191 ≤ t / 4096
  --> ⊢ ↑(ET (min (t / 4096) 8191) * (1048576 - t % 4096) / 1048576) ≤ 2 ^ 36 * rexp (-(↑t / 1048576)) ∧ 2 ^ 36 * rexp (-(↑t / 1048576)) ≤ ↑(ET (min (t / 4096) 8191) * (1048576 - t % 4096) / 1048576 + ET (min (t / 4096) 8191) * (1048576 - t % 4096) / 1048576 / 32768 + 3)
  · have := (Eng.et 8191 (by simp)).2; rw [min_eq_right p]; rw [Eng.last] at *; simp only [zero_mul, Nat.zero_div]
    --> this : 68719476736 * rexp (-(↑8191 / 256)) ≤ ↑(0 + 1)
    --> ⊢ ↑0 ≤ 2 ^ 36 * rexp (-(↑t / 1048576)) ∧ 2 ^ 36 * rexp (-(↑t / 1048576)) ≤ ↑(0 + 0 + 3)
    constructor <;> lin[exp_pos (-(t / 𝐒)), exp_le (a := -(t / 𝐒)) (b := -(8191 / 256)) (by lin[])]
  --> p : t / 4096 ≤ 8191
  --> ⊢ ↑(ET (min (t / 4096) 8191) * (1048576 - t % 4096) / 1048576) ≤ 2 ^ 36 * rexp (-(↑t / 1048576)) ∧ 2 ^ 36 * rexp (-(↑t / 1048576)) ≤ ↑(ET (min (t / 4096) 8191) * (1048576 - t % 4096) / 1048576 + ET (min (t / 4096) 8191) * (1048576 - t % 4096) / 1048576 / 32768 + 3)
  obtain ⟨a, b⟩ := Eng.et (t / 4096) (by omega)
  --> a : ↑(ET (t / 4096)) ≤ 68719476736 * rexp (-(↑(t / 4096) / 256))
  --> b : 68719476736 * rexp (-(↑(t / 4096) / 256)) ≤ ↑(ET (t / 4096) + 1)
  have d := t.div_add_mod 4096; have m : t % 4096 ≤ 4096 := by omega
  --> d : 4096 * (t / 4096) + t % 4096 = t
  rw [min_eq_left p]; generalize t / 4096 = i, t % 4096 = j at *
  --> i j : ℕ;  p : i ≤ 8191;  a : ↑(ET i) ≤ 68719476736 * rexp (-(↑i / 256))
  --> b : 68719476736 * rexp (-(↑i / 256)) ≤ ↑(ET i + 1);  d : 4096 * i + j = t;  m : j ≤ 4096
  --> ⊢ ↑(ET i * (1048576 - j) / 1048576) ≤ 2 ^ 36 * rexp (-(↑t / 1048576)) ∧ 2 ^ 36 * rexp (-(↑t / 1048576)) ≤ ↑(ET i * (1048576 - j) / 1048576 + ET i * (1048576 - j) / 1048576 / 32768 + 3)
  rw [show -(t / 𝐒 : ℝ) = -(i / 256) + -(j / 𝐒) by lin[], exp_add, ← mul_assoc, show (2 : ℝ) ^ 36 = 68719476736 by norm_num]
  --> ⊢ ↑(ET i * (1048576 - j) / 1048576) ≤ 68719476736 * rexp (-(↑i / 256)) * rexp (-(↑j / 1048576)) ∧ 68719476736 * rexp (-(↑i / 256)) * rexp (-(↑j / 1048576)) ≤ …
  have k : |-(j / 𝐒 : ℝ)| ≤ 1 / 256 := by rw [abs_le]; /-> ⊢ -(1 / 256) ≤ -(↑j / 1048576) ∧ -(↑j / 1048576) ≤ 1 / 256 -/ constructor <;> lin[]
  constructor
  --> ⊢ ↑(ET i * (1048576 - j) / 1048576) ≤ 68719476736 * rexp (-(↑i / 256)) * rexp (-(↑j / 1048576))
  · grw [← a, ← add_one_le_exp]; /-> ⊢ ↑(ET i * (1048576 - j) / 1048576) ≤ ↑(ET i) * (-(↑j / 1048576) + 1) -/ lin[]
  --> ⊢ 68719476736 * rexp (-(↑i / 256)) * rexp (-(↑j / 1048576)) ≤ ↑(ET i * (1048576 - j) / 1048576 + ET i * (1048576 - j) / 1048576 / 32768 + 3)
  grw [b, Nat.cast_add_one, add_one_mul]; nth_grw 2 [exp_le_one_iff.2 (by lin[] : -(j / 𝐒 : ℝ) ≤ 0)]
  --> ⊢ ↑(ET i) * rexp (-(↑j / 1048576)) + 1 ≤ …
  grw [show exp (-(j / 𝐒)) ≤ 1 - j / 𝐒 + 1 / 65536 by linarith [sqle k, le_of_abs_le (abs_exp_sub_one_sub_id_le (k.trans (by norm_num)))]]; /-> ⊢ ↑(ET i) * (1 - ↑j / 1048576 + 1 / 65536) + 1 ≤ … -/ lin[mul_facts (cast_le_fact m) (nn (ET i))]
lemma exl_le {x : ℝ} (t : ℕ) (h : -(t / 𝐒) ≤ x) : exl t ≤ 2 ^ 36 * exp x := by grw [(exl_ok t).1, h]
lemma le_exu {x : ℝ} (t : ℕ) (h : x ≤ -(t / 𝐒)) : exp x ≤ exu t / 2 ^ 36 := by linarith [(exl_ok t).2, exp_le h]
lemma tmul_ok (e u d ref : ℕ) : Sat (16 * u * (exp (ref / 𝐒 - 10) * exp (-(e / 𝐒))) * d) (tmul (e + 10 * 𝐒) u d ref) := by
  generalize he : e + 10 * 𝐒 = e
  --> he : e✝ + 10 * 1048576 = e
  --> ⊢ Sat (16 * ↑u * (rexp (↑ref / 1048576 - 10) * rexp (-(↑e✝ / 1048576))) * ↑d) (tmul e u d ref)
  rw [tmul, tsat, ← exp_add]; split_ifs <;> intro p <;> try omega
  --> h✝ : ref + 50 * 1048576 ≤ e;  p : u * d / 72057594037927936 + 1 < 562949953421312
  --> ⊢ 16 * ↑u * rexp (↑ref / 1048576 - 10 + -(↑e✝ / 1048576)) * ↑d ≤ ↑(u * d / 72057594037927936 + 1)
  · grw [exp_le_half 60 (by lin[])]; /-> ⊢ 16 * ↑u * (1 / 2 ^ 60) * ↑d ≤ ↑(u * d / 72057594037927936 + 1) -/ lin[]
  --> h✝² : ¬ref + 50 * 1048576 ≤ e;  h✝¹ : ¬e < ref;  h✝ : exu (e - ref) * u / 1048576 + 1 < 34359738368
  --> p : min 562949953421312 ((exu (e - ref) * u / 1048576 + 1) * d / 4096 + 1) < 562949953421312
  --> ⊢ 16 * ↑u * rexp (↑ref / 1048576 - 10 + -(↑e✝ / 1048576)) * ↑d ≤ ↑(min 562949953421312 ((exu (e - ref) * u / 1048576 + 1) * d / 4096 + 1))
  rw [min_eq_right (by omega)]; clear p
  --> ⊢ 16 * ↑u * rexp (↑ref / 1048576 - 10 + -(↑e✝ / 1048576)) * ↑d ≤ ↑((exu (e - ref) * u / 1048576 + 1) * d / 4096 + 1)
  trans (exu (e - ref) * u / 𝐒 + 1 : ℕ) / 4096 * d; swap; /-> ⊢ ↑(exu (e - ref) * u / 1048576 + 1) / 4096 * ↑d ≤ ↑((exu (e - ref) * u / 1048576 + 1) * d / 4096 + 1) -/ lin[]
  --> ⊢ 16 * ↑u * rexp (↑ref / 1048576 - 10 + -(↑e✝ / 1048576)) * ↑d ≤ ↑(exu (e - ref) * u / 1048576 + 1) / 4096 * ↑d
  gcongr ?_ * _; grw [le_exu (e - ref) (by lin[])]; /-> ⊢ 16 * ↑u * (↑(exu (e - ref)) / 2 ^ 36) ≤ ↑(exu (e - ref) * u / 1048576 + 1) / 4096 -/ lin[]
variable {ref mu u t r y c : ℕ} {s : ℝ}
lemma tpos_ok (hs : |s| ≤ 1) {F : ℝ → ℝ} (hF : ∀ θ : ℝ, 0 ≤ θ → θ ≤ 1 → F θ ≤ psi (t + θ * r - y) (t + θ * r - b)) :
    Sat (sy u (fun θ => wt ref (x + θ * u - mu) * F θ) s) (tpos (dst (2 * x + u) (2 * mu)) u t r y b ref) := by
  refine .mono ?_ (sy_mono (G := lineP ref mu x u t r fun a => psi (a - y) (a - b)) hs fun θ p q => mul_le_mul_of_nonneg_left (hF θ p q) (wt_pos ..).le)
  --> ⊢ Sat (sy u (lineP ref mu x u t r fun a => psi (a - ↑y) (a - ↑b)) s) …
  simp only [tpos]; split
  --> h✝ : t + r ≤ b  ⊢ Sat (sy u (lineP ref mu x u t r fun a => psi (a - ↑y) (a - ↑b)) s) 0
  · refine fun _ => (sy_mono (G := 0) hs fun θ p q => ?_).trans (by simp [sy])
    --> x✝ : 0 < 562949953421312;  θ : ℝ;  p : 0 ≤ θ;  q : θ ≤ 1
    --> ⊢ lineP ref mu x u t r (fun a => psi (a - ↑y) (a - ↑b)) θ ≤ 0 θ
    rw [lineP, psi, max_eq_right (by lin[mul_facts q (nn r)])]; /-> ⊢ wt ref (↑x + θ * ↑u - ↑mu) * (rexp (-(↑t + θ * ↑r - ↑y) ^ 2 / 2 ^ 41) * 0) ≤ 0 θ -/ simp
  --> h✝ : ¬t + r ≤ b
  --> ⊢ Sat … (tmul (xlo (dst (2 * x + u) (2 * mu)) u (dst (2 * t + r) (2 * y)) r (bend (dst (2 * x + u) (2 * mu)) u (dst (2 * t + r) (2 * y)) r) + 10 * 1048576) u ((t - b + (t + r - b) + min (bend (dst (2 * x + u) (2 * mu)) u (dst (2 * t + r) (2 * y)) r) 1048576 * r / 1048576) / 2 + 1) ref)
  obtain ⟨A, -, h, d, p, e, -, k⟩ := line_sy ref mu x u t r y b hs (.inl rfl) rfl rfl
  --> A : ℝ
  --> h : A ≤ rexp (-(↑(xlo (dst (2 * x + u) (2 * mu)) u (dst (2 * t + r) (2 * y)) r (bend (dst (2 * x + u) (2 * mu)) u (dst (2 * t + r) (2 * y)) r)) / 1048576))
  --> d : ℝ;  p : 0 ≤ d
  --> e : sy u (lineP ref mu x u t r fun a => psi (1 * (a - ↑y)) (1 * (a - ↑b))) s = 16 * ↑u * (rexp (↑ref / 1048576 - 10) * A) * d / 2
  --> k : d ≤ max (1 * (↑t - ↑b)) 0 + max (1 * (↑t + ↑r - ↑b)) 0 + ↑(min (bend (dst (2 * x + u) (2 * mu)) u (dst (2 * t + r) (2 * y)) r) 1048576) * ↑r / 1048576
  simp only [one_mul, ← Nat.cast_add, ← cast_tsub] at e k; refine (tmul_ok _ _ _ _).mono ?_
  --> e : sy u (lineP ref mu x u t r fun a => psi (a - ↑y) (a - ↑b)) s = …
  --> k : d ≤ ↑(t - b + (t + r - b)) + …
  --> ⊢ sy u … s ≤ 16 * ↑u * (rexp (↑ref / 1048576 - 10) * rexp (-(↑(xlo (dst (2 * x + u) (2 * mu)) u (dst (2 * t + r) (2 * y)) r …) / 1048576))) * ↑…
  grw [e, h, mul_div_assoc]; gcongr; clear e h; /-> ⊢ d / 2 ≤ ↑((t - b + (t + r - b) + min (bend (dst (2 * x + u) (2 * mu)) u (dst (2 * t + r) (2 * y)) r) 1048576 * r / 1048576) / 2 + 1) -/ lin[]
lemma tneg_ok (hs : |s| ≤ 1) {F : ℝ → ℝ} (hF : ∀ θ : ℝ, 0 ≤ θ → θ ≤ 1 → psi (y - (t + θ * r)) (b - (t + θ * r)) ≤ F θ) :
    tneg (dst (2 * x + u) (2 * mu)) u t r y b ref ≤ sy u (fun θ => wt ref (x + θ * u - mu) * F θ) s := by
  refine (sy_mono (F := lineP ref mu x u t r fun a => psi (y - a) (b - a)) hs fun θ p q => mul_le_mul_of_nonneg_left (hF θ p q) (wt_pos ..).le).trans' ?_
  --> ⊢ … ≤ sy u (lineP ref mu x u t r fun a => psi (↑y - a) (↑b - a)) s
  obtain ⟨A, h, -, d, p, e, k, -⟩ := line_sy ref mu x u t r y b hs (.inr rfl) rfl rfl
  --> A : ℝ;  h : rexp (-(↑(xhi (dst (2 * x + u) (2 * mu)) u (dst (2 * t + r) (2 * y)) r) / 1048576)) ≤ A
  --> d : ℝ;  p : 0 ≤ d
  --> e : sy u (lineP ref mu x u t r fun a => psi (-1 * (a - ↑y)) (-1 * (a - ↑b))) s = 16 * ↑u * (rexp (↑ref / 1048576 - 10) * A) * d / 2
  --> k : -1 * (2 * ↑t + ↑r - 2 * ↑b) - ↑(bend (dst (2 * x + u) (2 * mu)) u (dst (2 * t + r) (2 * y)) r) * ↑r / 1048576 ≤ d
  simp only [neg_one_mul, neg_sub] at e; grw [e, ← h, ← exp_add]; simp only [tneg]; clear e h
  generalize xhi .. = e, bend .. = n at *; split; rw [Nat.cast_zero]; /-> e n : ℕ;  k : -1 * (2 * ↑t + ↑r - 2 * ↑b) - ↑n * ↑r / 1048576 ≤ d;  h✝ : 268435456 ≤ dst (2 * t + r) (2 * y)  ⊢ 0 ≤ 16 * ↑u * rexp (↑ref / 1048576 - 10 + -(↑e / 1048576)) * d / 2 -/ positivity
  --> e n : ℕ;  k : -1 * (2 * ↑t + ↑r - 2 * ↑b) - ↑n * ↑r / 1048576 ≤ d
  --> h✝ : ¬268435456 ≤ dst (2 * t + r) (2 * y)
  --> ⊢ ↑(min (exl (e + 10 * 1048576 - ref) * u / 1048576) 34359738368 * min ((2 * b - (2 * t + r + n * r / 1048576 + 1)) / 2) 67108864 / 4096) ≤ 16 * ↑u * rexp (↑ref / 1048576 - 10 + -(↑e / 1048576)) * d / 2
  grw [min_le_left, min_le_left, Nat.cast_div_le, Nat.cast_mul, Nat.cast_div_le, Nat.cast_div_le, Nat.cast_mul, exl_le (x := ref / 𝐒 - 10 + -(e / 𝐒)) _ (by lin[]),
    cast_tsub, max_le (by lin[]) p]; push_cast; /-> ⊢ 2 ^ 36 * … * ↑u / 1048576 * (d / 2) / 4096 ≤ 16 * ↑u * rexp (↑ref / 1048576 - 10 + -(↑e / 1048576)) * d / 2 -/ linarith
lemma Sat.max {v} (h : Sat v a ∨ Sat v b) : Sat v (max a b) := fun p => by push_cast; /-> ⊢ v ≤ Max.max ↑a ↑b -/ grind [Sat]
lemma psub_ok (hs : |s| ≤ 1) {F : ℝ → ℝ} {l k pk ga de : ℕ} {B : ℝ} (hb : b ≤ B) (e : max (pk - y : ℝ) 0 * max (pk - B) 0 = 2 ^ 40) (g1 : ga ≤ pk) (g2 : pk ≤ de)
    (o : ∀ θ, F θ ≤ ga ∨ de ≤ F θ) (hF : ∀ θ : ℝ, 0 ≤ θ → θ ≤ 1 → l + θ * r ≤ F θ ∧ F θ ≤ h + θ * k) :
    Sat (sy u (fun θ => wt ref (x + θ * u - mu) * psi (F θ - y) (F θ - B)) s) (psub (dst (2 * x + u) (2 * mu)) u l r h k y b pk ga de ref) := by
  have I {a c : ℝ} (p : a ≤ c) (q : c ≤ ga) : psi (a - y) (a - B) ≤ psi (c - y) (c - b) :=
    (psi_inc (Z := c - y) (D := c - B) (by rw [← e]; gcongr <;> lin[]) (by linarith)).trans (by unfold psi; /-> a c : ℝ;  p : a ≤ c;  q : c ≤ ↑ga  ⊢ rexp (-(c - ↑y) ^ 2 / 2 ^ 41) * max (c - B) 0 ≤ rexp (-(c - ↑y) ^ 2 / 2 ^ 41) * max (c - ↑b) 0 -/ gcongr)
  have D {a c : ℝ} (p : c ≤ a) (q : de ≤ c) : psi (a - y) (a - B) ≤ psi (c - y) (c - b) :=
    (psi_dec (z := c - y) (d := c - B) (by rw [← e]; gcongr <;> lin[]) (by linarith)).trans (by unfold psi; /-> a c : ℝ;  p : c ≤ a;  q : ↑de ≤ c  ⊢ rexp (-(c - ↑y) ^ 2 / 2 ^ 41) * max (c - B) 0 ≤ rexp (-(c - ↑y) ^ 2 / 2 ^ 41) * max (c - ↑b) 0 -/ gcongr)
  have R (θ : ℝ) (p : 0 ≤ θ) (q : θ ≤ 1) : l ≤ F θ ∧ F θ ≤ h + k := by constructor <;> nlinarith only [hF θ p q, p, q, nn r, nn k]
  rw [psub]; refine ite_ok _ (fun c => tpos_ok hs fun θ p q => I (hF θ p q).2 (by lin[mul_facts q (nn k)])) fun c =>
    ite_ok _ (fun c => tpos_ok hs fun θ p q => D (hF θ p q).1 (by lin[mul_facts p (nn r)])) fun d => .max ?_
  --> c : ¬h + k ≤ ga;  d : ¬de ≤ l
  --> ⊢ Sat … (if l ≤ ga ∧ ga < de then tpos (dst (2 * x + u) (2 * mu)) u ga 0 y b ref else 0) ∨ Sat (sy u (fun θ => wt ref (↑x + θ * ↑u - ↑mu) * psi (F θ - ↑y) (F θ - B)) s) (if de ≤ h + k then tpos (dst (2 * x + u) (2 * mu)) u de 0 y b ref else 0)
  have C (θ : ℝ) (p : 0 ≤ θ) (q : θ ≤ 1) : (l ≤ ga ∧ ga < de) ∧ psi (F θ - y) (F θ - B) ≤ psi (ga - y) (ga - b) ∨ de ≤ h + k ∧ psi (F θ - y) (F θ - B) ≤ psi (de - y) (de - b) := by
    rcases o θ with o | o
    --> o : F θ ≤ ↑ga
    · have : l ≤ ga := mod_cast (R θ p q).1.trans o
      rcases (g1.trans g2).eq_or_lt with v | v; /-> v : ga = de -/ exacts [.inr ⟨by omega, v ▸ I o le_rfl⟩, .inl ⟨by omega, I o le_rfl⟩]
    --> o : ↑de ≤ F θ
    · exact .inr ⟨mod_cast o.trans (R θ p q).2, D o le_rfl⟩
  clear I D R hF o e
  by_cases v : (l ≤ ga ∧ ga < de) ∧ (de ≤ h + k → psi (de - y) (de - b) ≤ psi (ga - y) (ga - b))
  --> v : (l ≤ ga ∧ ga < de) ∧ (de ≤ h + k → psi (↑de - ↑y) (↑de - ↑b) ≤ psi (↑ga - ↑y) (↑ga - ↑b))
  · left; rw [if_pos v.1]; /-> ⊢ Sat … (tpos (dst (2 * x + u) (2 * mu)) u ga 0 y b ref) -/ exact tpos_ok hs fun θ p q => by have := C θ p q; simp; /-> θ : ℝ;  p : 0 ≤ θ;  q : θ ≤ 1;  this : (l ≤ ga ∧ ga < de) ∧ psi (F θ - ↑y) (F θ - B) ≤ psi (↑ga - ↑y) (↑ga - ↑b) ∨ de ≤ h + k ∧ psi (F θ - ↑y) (F θ - B) ≤ psi (↑de - ↑y) (↑de - ↑b)  ⊢ psi (F θ - ↑y) (F θ - B) ≤ psi (↑ga - ↑y) (↑ga - ↑b) -/ grind
  --> v : ¬((l ≤ ga ∧ ga < de) ∧ (de ≤ h + k → psi (↑de - ↑y) (↑de - ↑b) ≤ psi (↑ga - ↑y) (↑ga - ↑b)))
  · right; have := C 0 le_rfl zero_le_one; rw [if_pos (by tauto)]; /-> this : (l ≤ ga ∧ ga < de) ∧ psi (F 0 - ↑y) (F 0 - B) ≤ psi (↑ga - ↑y) (↑ga - ↑b) ∨ de ≤ h + k ∧ psi (F 0 - ↑y) (F 0 - B) ≤ psi (↑de - ↑y) (↑de - ↑b)  ⊢ Sat … (tpos (dst (2 * x + u) (2 * mu)) u de 0 y b ref) -/ exact tpos_ok hs fun θ p q => by have := C θ p q; simp; /-> θ : ℝ;  p : 0 ≤ θ;  q : θ ≤ 1;  this : (l ≤ ga ∧ ga < de) ∧ psi (F θ - ↑y) (F θ - B) ≤ psi (↑ga - ↑y) (↑ga - ↑b) ∨ de ≤ h + k ∧ psi (F θ - ↑y) (F θ - B) ≤ psi (↑de - ↑y) (↑de - ↑b)  ⊢ psi (F θ - ↑y) (F θ - B) ≤ psi (↑de - ↑y) (↑de - ↑b) -/ grind
lemma nsub_ok (hs : |s| ≤ 1) {F : ℝ → ℝ} {l k : ℕ} (hF : ∀ θ : ℝ, 0 ≤ θ → θ ≤ 1 → l + θ * r ≤ F θ ∧ F θ ≤ h + θ * k) :
    nsub (dst (2 * x + u) (2 * mu)) u l r h k y b ref ≤ sy u (fun θ => wt ref (x + θ * u - mu) * psi (y - F θ) (b - F θ)) s := by
  have I {a c : ℝ} (d : ℝ) (e : max (y - d) 0 * max (b - d) 0 ≤ 2 ^ 40) (p : d ≤ a) (q : a ≤ c) : psi (y - c) (b - c) ≤ psi (y - a) (b - a) :=
    psi_inc (by grw [← e]; gcongr) (by linarith)
  have D {a c : ℝ} (d : ℝ) (e : 2 ^ 40 ≤ max (y - d) 0 * max (b - d) 0) (p : a ≤ d) (q : c ≤ a) : psi (y - c) (b - c) ≤ psi (y - a) (b - a) :=
    psi_dec (by grw [e]; gcongr) (by linarith)
  have R (θ : ℝ) (p : 0 ≤ θ) (q : θ ≤ 1) : l ≤ F θ ∧ F θ ≤ (h + k : ℕ) := by push_cast; /-> ⊢ ↑l ≤ F θ ∧ F θ ≤ ↑h + ↑k -/ constructor <;> nlinarith only [hF θ p q, p, q, nn r, nn k]
  rw [nsub]; split_ifs with c d e
  --> c : b ≤ h  ⊢ ↑0 ≤ sy u (fun θ => wt ref (↑x + θ * ↑u - ↑mu) * psi (↑y - F θ) (↑b - F θ)) s
  · rw [Nat.cast_zero]; unfold sy wt psi; /-> ⊢ 0 ≤ ↑u * ((fun θ => 16 * rexp (↑ref / 1048576 - 10 - (↑x + θ * ↑u - ↑mu) ^ 2 / 2 ^ 45) * (rexp (-(↑y - F θ) ^ 2 / 2 ^ 41) * max (↑b - F θ) 0)) ((1 + s) / 2) + (fun θ => 16 * rexp (↑ref / 1048576 - 10 - (↑x + θ * ↑u - ↑mu) ^ 2 / 2 ^ 45) * (rexp (-(↑y - F θ) ^ 2 / 2 ^ 41) * max (↑b - F θ) 0)) ((1 + -s) / 2)) / 2 -/ positivity
  --> c : ¬b ≤ h;  d : (y - l) * (b - l) ≤ 1099511627776
  --> ⊢ ↑(tneg (dst (2 * x + u) (2 * mu)) u h k y b ref) ≤ …
  · exact tneg_ok hs fun θ p q => I l (by simp only [← cast_tsub]; exact mod_cast d) (R θ p q).1 (hF θ p q).2
  --> c : ¬b ≤ h;  d : ¬(y - l) * (b - l) ≤ 1099511627776
  --> e : 1099511627776 ≤ (y - (h + k)) * (b - (h + k))
  --> ⊢ ↑(tneg (dst (2 * x + u) (2 * mu)) u l r y b ref) ≤ …
  · exact tneg_ok hs fun θ p q => D (h + k : ℕ) (by simp only [← cast_tsub]; exact mod_cast e) (R θ p q).2 (hF θ p q).1
  --> c : ¬b ≤ h;  d : ¬(y - l) * (b - l) ≤ 1099511627776
  --> e : ¬1099511627776 ≤ (y - (h + k)) * (b - (h + k))
  --> ⊢ ↑(min (tneg (dst (2 * x + u) (2 * mu)) u l 0 y b ref) (tneg (dst (2 * x + u) (2 * mu)) u (h + k) 0 y b ref)) ≤ …
  have C (θ p q) := (le_total _ _).imp (I (F θ) · le_rfl (R θ p q).2) (D (F θ) · le_rfl (R θ p q).1)
  --> C : ∀ (θ : ℝ), 0 ≤ θ → θ ≤ 1 → psi (↑y - ↑(h + k)) (↑b - ↑(h + k)) ≤ psi (↑y - F θ) (↑b - F θ) ∨ psi (↑y - ↑l) (↑b - ↑l) ≤ psi (↑y - F θ) (↑b - F θ)
  rw [Nat.cast_min, min_le_iff]
  --> ⊢ ↑… ≤ … ∨ ↑(tneg (dst (2 * x + u) (2 * mu)) u (h + k) 0 y b ref) ≤ sy u (fun θ => wt ref (↑x + θ * ↑u - ↑mu) * psi (↑y - F θ) (↑b - F θ)) s
  refine (le_total (psi (y - l) (b - l)) (psi (y - (h + k : ℕ)) (b - (h + k : ℕ)))).imp ?_ ?_ <;>
    exact fun v => tneg_ok hs fun θ p q => by rw [Nat.cast_zero, mul_zero, add_zero]; rcases C θ p q with c | c <;> linarith

structure Spec (q : ℕ) : Prop where
  lt : mir q < nSpec
  qh : QH (mir q) = mir (QH q)
  mu : dst (QS q 0) 𝐎 ≤ 200 * 𝐒
  sc : ∀ i < 5, QS q i = SC (QH q) i
  co : CO q + 1 < CO (q + 1)
  gx : GX (CO q) < GX (CO (q + 1) - 1)
  gm : GX (CO q) + GX (CO (mir q + 1) - 1) = 𝐖
  cell : ∀ i < CO (q + 1) - 1 - CO q, gcellok (QH q) (CO q + i) = 1
  node : ∀ i < LO (q + 1) - LO q, ynodeok q (LO q + i) = 1
lemma Sp.o (s : Sp w q) : Spec q := by
  have := Eng.spec q s.lt; rw [specok, flag_eq] at this; obtain ⟨a, -, b, c, d, e, f, g, h, i⟩ := this; /-> a : mir q < nSpec;  b : QH (mir q) = mir (QH q);  c : dst (QS q 0) 2147483648 ≤ 200 * 1048576;  d : ∀ i < 5, QS q i = SC (QH q) i;  e : CO q + 1 < CO (q + 1);  f : GX (CO q) < GX (CO (q + 1) - 1);  g : GX (CO q) + GX (CO (mir q + 1) - 1) = 4294967296;  h : ∀ i < CO (q + 1) - 1 - CO q, gcellok (QH q) (CO q + i) = 1;  i : ∀ i < LO (q + 1) - LO q, ynodeok q (LO q + i) = 1 -/ exact ⟨a, b, c, d, e, f, g, h, i⟩
lemma Sp.m (s : Sp w q) : Sp w.m (mir q) := ⟨s.o.lt, s.o.qh ▸ s.b, by simpa [s.o.qh] using s.a⟩
lemma Sp.sc (s : Sp w q) (i) (h : i < 5 := by omega) : UB (QS q i) (w.sc i) := s.o.sc i h ▸ s.a.sc i h
omit [Eng] in lemma dst_le : dst a b ≤ c ↔ a ≤ b + c ∧ b ≤ a + c := by grind [dst]
lemma Sp.mean (s : Sp w q) : w.μ ≤ place (QS q 0) ∧ -200 ≤ place (QS q 0) ∧ place (QS q 0) ≤ 200 :=
  have := dst_le.1 s.o.mu; ⟨s.sc 0 (by simp) (by omega), by lin[], by lin[]⟩
lemma Sp.abs (s : Sp w q) : |w.μ| ≤ 200 := by rw [abs_le]; /-> ⊢ -200 ≤ w.μ ∧ w.μ ≤ 200 -/ constructor <;> linarith [s.mean, s.m.mean, w.m_eq.1]
lemma Sp.F (s : Sp w q) (x) : w.F x ≤ 𝐎 + 250 * 𝐒 + 2 * |x - 𝐎| := by haves s.abs, w.f_le ((x - 𝐎) / 𝐒); rw [Wd.F]; /-> this✝¹ : |w.μ| ≤ 200;  this✝ : |w.f ((x - 2147483648) / 1048576) - (x - 2147483648) / 1048576| ≤ |(x - 2147483648) / 1048576 - w.μ| + 8  ⊢ w.f ((x - 2147483648) / 1048576) * 1048576 + 2147483648 ≤ 2147483648 + 250 * 1048576 + 2 * |x - 2147483648| -/ grind
lemma Sp.top (p : Sp w q) (h : s ≤ 𝐎 + 512 * 𝐒) : w.F s ≤ 𝐎 + 1274 * 𝐒 := by grw [h, p.F]; /-> ⊢ 2147483648 + 250 * 1048576 + 2 * |2147483648 + 512 * 1048576 - 2147483648| ≤ 2147483648 + 1274 * 1048576 -/ norm_num
lemma Sp.aff (p : Sp w q) (k : affok (QH q) x u a r = 1) (l : x + u ≤ 𝐎 + 512 * 𝐒) (h0 : 0 ≤ s) (h1 : s ≤ u) :
    w.F (x + s) ≤ a + r * s / 𝐒 ∧ w.F (x + s) ≤ 𝐖 ∧ (r = 0 ∨ a + r * u / 𝐒 + 2 ≤ 𝐖) := by
  have := p.top (s := x + s) (by lin[]); rw [affok, flag_eq] at k; refine ⟨?_, by linarith, by omega⟩
  --> k : 4294967296 ≤ a ∧ r = 0 ∨ a + r * u / 1048576 + 2 ≤ 4294967296 ∧ onseg (QH q) x a (x + u) (a + r * u / 1048576) = 1
  --> this : w.F (↑x + s) ≤ 2147483648 + 1274 * 1048576  ⊢ w.F (↑x + s) ≤ ↑a + ↑r * s / 1048576
  obtain ⟨k, rfl⟩ | ⟨-, k⟩ := k; /-> k : 4294967296 ≤ a  ⊢ w.F (↑x + s) ≤ ↑a + ↑0 * s / 1048576 -/ lin[]
  --> k : onseg (QH q) x a (x + u) (a + r * u / 1048576) = 1
  obtain ⟨θ, a, b, rfl⟩ : ∃ θ : ℝ, 0 ≤ θ ∧ θ ≤ 1 ∧ θ * u = s := ⟨s / u, by positivity, by bound, div_mul_cancel_of_imp (by grind)⟩
  --> ⊢ w.F (↑x + θ * ↑u) ≤ ↑a✝ + ↑r * (θ * ↑u) / 1048576
  have := p.a.seg.on k θ a b; simp at this; grw [this, Nat.cast_div_le]; push_cast; /-> this : w.F (↑x + θ * ↑u) ≤ ↑a✝ + θ * ↑(r * u / 1048576)  ⊢ ↑a✝ + θ * (↑r * ↑u / 1048576) ≤ ↑a✝ + ↑r * (θ * ↑u) / 1048576 -/ linarith
lemma Sp.cell (p : Sp w q) (k : gcellok (QH q) c = 1) (l : t + u ≤ GX (c + 1) - GX c) (θ : ℝ) (h0 : 0 ≤ θ) (h1 : θ ≤ 1) :
    (𝐖 - Numerics.aff (Numerics.GL c) (GLS c) (GX (c + 1) - GX c - t) : ℕ) + θ * (GLS c * u / 𝐒 : ℕ) ≤ w.F ((GX c + t : ℕ) + θ * u) ∧
    w.F ((GX c + t : ℕ) + θ * u) ≤ Numerics.aff (GU c) (GUS c) t + θ * (GUS c * u / 𝐒 : ℕ) := by
  rw [gcellok, flag_eq, ← p.o.qh] at k; obtain ⟨a, b, d, e, f⟩ := k
  --> a : 2147483648 - 512 * 1048576 ≤ GX c;  b : GX c ≤ GX (c + 1)
  --> d : GX (c + 1) ≤ 2147483648 + 512 * 1048576
  --> e : affok (QH q) (GX c) (GX (c + 1) - GX c) (GU c) (GUS c) = 1
  --> f : affok (QH (mir q)) (4294967296 - GX (c + 1)) (GX (c + 1) - GX c) («GL» c) (GLS c) = 1
  haves mul_facts h0 (nn u), mul_facts h1 (nn u)
  --> this✝¹ : 0 ≤ (θ - 0) * (↑u - 0);  this✝ : 0 ≤ (1 - θ) * (↑u - 0)
  have m (r : ℕ) : θ * (r * u) / 𝐒 - 1 ≤ θ * (r * u / 𝐒 : ℕ) := by lin[mul_facts h0 (cast_div_facts (r * u) 𝐒).2]
  replace e := (p.aff (s := t + θ * u) e (by omega) (by positivity) (by lin[])).1
  --> e : w.F (↑(GX c) + (↑t + θ * ↑u)) ≤ ↑(GU c) + ↑(GUS c) * (↑t + θ * ↑u) / 1048576
  replace f := p.m.aff (s := GX (c + 1) - GX c - t - θ * u) f (by omega) (by lin[]) (by lin[])
  --> f : w.m.F (↑(4294967296 - GX (c + 1)) + (↑(GX (c + 1)) - ↑(GX c) - ↑t - θ * ↑u)) ≤ ↑(«GL» c) + ↑(GLS c) * (↑(GX (c + 1)) - ↑(GX c) - ↑t - θ * ↑u) / 1048576 ∧ w.m.F (↑(4294967296 - GX (c + 1)) + (↑(GX (c + 1)) - ↑(GX c) - ↑t - θ * ↑u)) ≤ 4294967296 ∧ (GLS c = 0 ∨ «GL» c + GLS c * (GX (c + 1) - GX c) / 1048576 + 2 ≤ 4294967296)
  rw [w.F_m, show 𝐖 - (_ + _) = GX c + (t + θ * u) by lin[]] at f; rw [Nat.cast_add, add_assoc]; unfold Numerics.aff
  --> f : 4294967296 - w.F (↑(GX c) + (↑t + θ * ↑u)) ≤ … ∧ 4294967296 - w.F (↑(GX c) + (↑t + θ * ↑u)) ≤ 4294967296 ∧ …
  --> ⊢ ↑(4294967296 - («GL» c + GLS c * (GX (c + 1) - GX c - t) / 1048576 + 2)) + θ * ↑(GLS c * u / 1048576) ≤ w.F (↑(GX c) + (↑t + θ * ↑u)) ∧ w.F (↑(GX c) + (↑t + θ * ↑u)) ≤ ↑(GU c + GUS c * t / 1048576 + 2) + θ * ↑(GUS c * u / 1048576)
  refine ⟨?_, by lin[m (GUS c)]⟩
  --> ⊢ ↑(4294967296 - («GL» c + GLS c * (GX (c + 1) - GX c - t) / 1048576 + 2)) + θ * ↑(GLS c * u / 1048576) ≤ w.F (↑(GX c) + (↑t + θ * ↑u))
  obtain ⟨f, g, k | k⟩ := f
  --> f : 4294967296 - w.F (↑(GX c) + (↑t + θ * ↑u)) ≤ ↑(«GL» c) + ↑(GLS c) * (↑(GX (c + 1)) - ↑(GX c) - ↑t - θ * ↑u) / 1048576
  --> g : 4294967296 - w.F (↑(GX c) + (↑t + θ * ↑u)) ≤ 4294967296;  k : GLS c = 0
  · simp [k, cast_tsub] at f g ⊢; /-> f : 4294967296 ≤ ↑(«GL» c) + w.F (↑(GX c) + (↑t + θ * ↑u));  g : 0 ≤ w.F (↑(GX c) + (↑t + θ * ↑u))  ⊢ 4294967294 ≤ w.F (↑(GX c) + (↑t + θ * ↑u)) + ↑(«GL» c) ∧ 0 ≤ w.F (↑(GX c) + (↑t + θ * ↑u)) -/ exact ⟨by linarith, g⟩
  --> f : 4294967296 - w.F (↑(GX c) + (↑t + θ * ↑u)) ≤ ↑(«GL» c) + ↑(GLS c) * (↑(GX (c + 1)) - ↑(GX c) - ↑t - θ * ↑u) / 1048576
  --> g : 4294967296 - w.F (↑(GX c) + (↑t + θ * ↑u)) ≤ 4294967296
  --> k : «GL» c + GLS c * (GX (c + 1) - GX c) / 1048576 + 2 ≤ 4294967296
  have := Nat.mul_le_mul_left (GLS c) ((GX (c + 1) - GX c).sub_le t)
  --> this : GLS c * (GX (c + 1) - GX c - t) ≤ GLS c * (GX (c + 1) - GX c)
  grw [Nat.cast_div_le]; /-> ⊢ … + θ * (↑(GLS c * u) / ↑1048576) ≤ w.F (↑(GX c) + (↑t + θ * ↑u)) -/ lin[]
lemma Sp.cell' (p : Sp w q) (k : gcellok (QH q) c = 1) (h0 : GX c < s) (h1 : s < GX (c + 1)) :
    (𝐖 - Numerics.aff (Numerics.GL c) (GLS c) (GX (c + 1) - GX c) : ℕ) ≤ w.F s ∧ w.F s ≤ Numerics.aff (GU c) (GUS c) (GX (c + 1) - GX c) := by
  constructor
  --> ⊢ ↑(4294967296 - Numerics.aff («GL» c) (GLS c) (GX (c + 1) - GX c)) ≤ w.F s
  · grw [← h0]; /-> ⊢ ↑(4294967296 - Numerics.aff («GL» c) (GLS c) (GX (c + 1) - GX c)) ≤ w.F ↑(GX c) -/ simpa using (p.cell (t := 0) (u := 0) k (by simp) 0 le_rfl zero_le_one).1
  --> ⊢ w.F s ≤ ↑(Numerics.aff (GU c) (GUS c) (GX (c + 1) - GX c))
  · grw [show s ≤ GX c + (GX (c + 1) - GX c : ℕ) by lin[]]; /-> ⊢ w.F (↑(GX c) + ↑(GX (c + 1) - GX c)) ≤ ↑(Numerics.aff (GU c) (GUS c) (GX (c + 1) - GX c)) -/ simpa using (p.cell (u := 0) k le_rfl 0 le_rfl zero_le_one).2
def IP (w : Wd) (ref mu : ℕ) (y b x : ℝ) := wt ref (x - mu) * psi (w.F x - y) (w.F x - b)
def IN (w : Wd) (ref mu : ℕ) (y b x : ℝ) := wt ref (x - mu) * psi (y - w.F x) (b - w.F x)
lemma dec_wt (mu : ℝ) : Dec fun x => wt ref (x - mu) := by
  simp only [wt_eq, rho, div_div]; /-> ⊢ Dec fun x => 64 / nrm * rexp (↑ref / 1048576 - 10) * (ph ((x - mu) / (1048576 * 4)) / 4) -/ exact ((dec_gauss _ _ (by simp)).div _).mul' (.const _)
lemma dec_IP {y b} : Dec (IP w ref mu y b) := (dec_wt _).mul (by simp only [psi_eq]; /-> ⊢ PG fun x => ph ((w.F x - y) / 1048576) / nrm * max (w.F x - b) 0 -/ fun_prop)
lemma dec_IN {y b} : Dec (IN w ref mu y b) := (dec_wt _).mul (by simp only [psi_eq]; /-> ⊢ PG fun x => ph ((y - w.F x) / 1048576) / nrm * max (b - w.F x) 0 -/ fun_prop)
lemma Dec.cut {F} (h : Dec F) (l : x ≤ a) (d : ℕ) : ∫ t in x..a, F t =
    ∑ i ∈ range ((a - x) / (d + 1) + 1), ∫ t in (x + i * (d + 1) : ℕ)..(x + i * (d + 1) : ℕ) + (min (d + 1) (a - x - i * (d + 1)) : ℕ), F t := by
  trans ∑ i ∈ range ((a - x) / (d + 1) + 1), ∫ t in (min a (x + i * (d + 1)) : ℕ)..(min a (x + (i + 1) * (d + 1)) : ℕ), F t
  --> ⊢ ∫ (t : ℝ) in ↑x..↑a, F t = ∑ i ∈ range ((a - x) / (d + 1) + 1), ∫ (t : ℝ) in ↑(min a (x + i * (d + 1)))..↑(min a (x + (i + 1) * (d + 1))), F t
  · rw [h.pieces fun i => (min a (x + i * (d + 1)) : ℕ), add_mul]; have := Nat.lt_div_mul_add (a := a - x) d.add_one_pos; /-> this : a - x < (a - x) / (d + 1) * (d + 1) + (d + 1)  ⊢ ∫ (t : ℝ) in ↑x..↑a, F t = ∫ (x : ℝ) in ↑(min a (x + 0 * (d + 1)))..↑(min a (x + ((a - x) / (d + 1) * (d + 1) + 1 * (d + 1)))), F x -/ congr 2 <;> omega
  --> ⊢ ∑ i ∈ range ((a - x) / (d + 1) + 1), ∫ (t : ℝ) in ↑(min a (x + i * (d + 1)))..↑(min a (x + (i + 1) * (d + 1))), F t = …
  refine sum_congr rfl fun i p => ?_
  --> i : ℕ;  p : i ∈ range ((a - x) / (d + 1) + 1)
  --> ⊢ ∫ (t : ℝ) in ↑(min a (x + i * (d + 1)))..↑(min a (x + (i + 1) * (d + 1))), F t = ∫ (t : ℝ) in ↑(x + i * (d + 1))..↑(x + i * (d + 1)) + ↑(min (d + 1) (a - x - i * (d + 1))), F t
  have := Nat.mul_le_of_le_div _ _ _ (mem_range_succ_iff.1 p); rw [add_mul, ← Nat.cast_add]; /-> this : i * (d + 1) ≤ a - x  ⊢ ∫ (t : ℝ) in ↑(min a (x + i * (d + 1)))..↑(min a (x + (i * (d + 1) + 1 * (d + 1)))), F t = ∫ (t : ℝ) in ↑(x + i * (d + 1))..↑(x + i * (d + 1) + min (d + 1) (a - x - i * (d + 1))), F t -/ congr 2 <;> omega
lemma pskip_ok (p : Sp w q) (k : gcellok (QH q) c = 1) {pk ga de res : ℕ} {B : ℝ} (hb : b ≤ B) (e : max (pk - y : ℝ) 0 * max (pk - B) 0 = 2 ^ 40)
    (g1 : ga ≤ pk) (g2 : pk ≤ de) (o : ∀ θ, w.F θ ≤ ga ∨ de ≤ w.F θ) : Sat (∫ x in GX c..GX (c + 1), IP w ref mu y B x) (pskip c y b pk ga de mu ref res) := by
  have l := k; rw [gcellok, flag_eq] at l; obtain ⟨l0, l, l1, -⟩ := l
  --> l0 : 2147483648 - 512 * 1048576 ≤ GX c;  l : GX c ≤ GX (c + 1)
  --> l1 : GX (c + 1) ≤ 2147483648 + 512 * 1048576
  have P (t u) (v : t + u ≤ _) := fun z => sy_int (F := IP w ref mu y B) dec_IP _ u fun s hs => psub_ok hs hb e g1 g2 (fun _ => o _) (p.cell k v) z
  simp only [pskip, GA, GB, GC, un_pack]; split_ifs with d
  --> d : 50 * 1048576 ≤ depth (GX c) (GX (c + 1) - GX c) (4294967296 - aff («GL» c) (GLS c) (GX (c + 1) - GX c)) (aff (GU c) (GUS c) (GX (c + 1) - GX c)) y mu ref
  --> ⊢ Sat (∫ (x : ℝ) in ↑(GX c)..↑(GX (c + 1)), IP w ref mu (↑y) B x) 1
  · refine fun _ => (jmono (g := fun _ => 1 / 2 ^ 30) (mod_cast l) (fun x a b => ?_) (.inl dec_IP)).trans (by simp; /-> x✝ : 1 < 562949953421312  ⊢ (↑(GX (c + 1)) - ↑(GX c)) * (2 ^ 30)⁻¹ ≤ 1 -/ lin[])
    --> hb : ↑b✝ ≤ B;  x✝ : 1 < 562949953421312;  x : ℝ;  a : ↑(GX c) < x;  b : x < ↑(GX (c + 1))
    --> ⊢ IP w ref mu (↑y) B x ≤ 1 / 2 ^ 30
    have v := p.cell' k a b; generalize 𝐖 - aff .. = L at v d; generalize aff .. = H at v d
    --> L H : ℕ;  v : ↑L ≤ w.F x ∧ w.F x ≤ ↑H
    --> d : 50 * 1048576 ≤ depth (GX c) (GX (c + 1) - GX c) L H y mu ref
    have D {l h : ℕ} {x : ℝ} (y : ℕ) (v : l ≤ x ∧ x ≤ h) := le_sq (n := l - y + (y - h)) (a := x - y) (by push_cast [cast_tsub]; clear * - v; /-> b l h : ℕ;  v : ↑l ≤ x ∧ x ≤ ↑h  ⊢ max (↑l - ↑y) 0 + max (↑y - ↑h) 0 ≤ |x - ↑y| -/ grind)
    --> D : ∀ {l h : ℕ} {x : ℝ} (y : ℕ), ↑l ≤ x ∧ x ≤ ↑h → ↑(l - y + (y - h)) ^ 2 ≤ (x - ↑y) ^ 2
    rw [depth, Nat.add_sub_cancel' l] at d
    --> d : 50 * 1048576 ≤ hsq (GX c - mu + (mu - GX (c + 1))) / 16 + hsq (L - y + (y - H)) + 10 * 1048576 - ref
    grw [IP, wt_psi, exp_le_half 70 (by lin[D y v, D mu ⟨a.le, b.le⟩]), p.top (by lin[]), ← hb, ← nn]; /-> ⊢ 16 * (1 / 2 ^ 70) * max (2147483648 + 1274 * 1048576 - 0) 0 ≤ 1 / 2 ^ 30 -/ norm_num
  --> d : ¬50 * 1048576 ≤ depth (GX c) (GX (c + 1) - GX c) (4294967296 - aff («GL» c) (GLS c) (GX (c + 1) - GX c)) (aff (GU c) (GUS c) (GX (c + 1) - GX c)) y mu ref
  --> h✝ : pieces (depth (GX c) (GX (c + 1) - GX c) (4294967296 - aff («GL» c) (GLS c) (GX (c + 1) - GX c)) (aff (GU c) (GUS c) (GX (c + 1) - GX c)) y mu ref) (GX c) (GX (c + 1) - GX c) (max (GLS c) (GUS c)) mu res = 1
  --> ⊢ Sat … (psub (dst (2 * (GX c + 0) + (GX (c + 1) - GX c)) (2 * mu)) (GX (c + 1) - GX c) (4294967296 - aff («GL» c) (GLS c) (GX (c + 1) - GX c - 0)) (GLS c * (GX (c + 1) - GX c) / 1048576) (aff (GU c) (GUS c) 0) (GUS c * (GX (c + 1) - GX c) / 1048576) y b pk ga de ref)
  · simpa [l, Sat] using P 0 (GX (c + 1) - GX c) (by simp)
  --> d : ¬50 * 1048576 ≤ depth (GX c) (GX (c + 1) - GX c) (4294967296 - aff («GL» c) (GLS c) (GX (c + 1) - GX c)) (aff (GU c) (GUS c) (GX (c + 1) - GX c)) y mu ref
  --> h✝ : ¬pieces (depth (GX c) (GX (c + 1) - GX c) (4294967296 - aff («GL» c) (GLS c) (GX (c + 1) - GX c)) (aff (GU c) (GUS c) (GX (c + 1) - GX c)) y mu ref) (GX c) (GX (c + 1) - GX c) (max (GLS c) (GUS c)) mu res = 1
  --> ⊢ (long)
  rw [dec_IP.cut l]; generalize _ / pieces .. + 1 = d; /-> d : ℕ  ⊢ (long) -/ exact .sum fun i p => P _ _ (by om[Nat.mul_le_of_le_div _ _ _ (Nat.lt_add_one_iff.1 p)])
lemma IN_pos (y b x) : 0 ≤ IN w ref mu y b x := by unfold IN wt psi; /-> ⊢ 0 ≤ 16 * rexp (↑ref / 1048576 - 10 - (x - ↑mu) ^ 2 / 2 ^ 45) * (rexp (-(y - w.F x) ^ 2 / 2 ^ 41) * max (b - w.F x) 0) -/ positivity
lemma nskip_ok (p : Sp w q) (k : gcellok (QH q) c = 1) (res) : nskip c y b mu ref res ≤ ∫ x in GX c..GX (c + 1), IN w ref mu y b x := by
  have l := k; rw [gcellok, flag_eq] at l; obtain ⟨-, l, -⟩ := l
  --> l : GX c ≤ GX (c + 1)
  have P (t u) (v : t + u ≤ _) := sy_int (dec_IN (w := w) (ref := ref) (mu := mu) (y := y) (b := b)).neg (GX c + t : ℕ) u fun s hs =>
    (neg_le_neg (nsub_ok (x := GX c + t) (u := u) (mu := mu) (y := y) (b := b) (ref := ref) hs (p.cell k v))).trans' (by simp only [sy, IN]; /-> t u : ℕ;  v : t + u ≤ GX (c + 1) - GX c;  s : ℝ;  hs : |s| ≤ 1  ⊢ (long) -/ linarith)
  --> P : ∀ (t u : ℕ), t + u ≤ GX (c + 1) - GX c → ∫ (t : ℝ) in ↑(GX c + t)..↑(GX c + t) + ↑u, -IN w ref mu (↑y) (↑b) t ≤ -↑(nsub (dst (2 * (GX c + t) + u) (2 * mu)) u (4294967296 - aff («GL» c) (GLS c) (GX (c + 1) - GX c - t)) (GLS c * u / 1048576) (aff (GU c) (GUS c) t) (GUS c * u / 1048576) y b ref)
  simp only [intervalIntegral.integral_neg, neg_le_neg_iff] at P
  --> P : ∀ (t u : ℕ), t + u ≤ GX (c + 1) - GX c → … ≤ ∫ (x : ℝ) in ↑(GX c + t)..↑(GX c + t) + ↑u, IN w ref mu (↑y) (↑b) x
  simp only [nskip, GA, GB, GC, un_pack]; split_ifs with d
  --> d : 24 * 1048576 ≤ depth (GX c) (GX (c + 1) - GX c) (4294967296 - aff («GL» c) (GLS c) (GX (c + 1) - GX c)) (aff (GU c) (GUS c) (GX (c + 1) - GX c)) y mu ref
  --> ⊢ ↑0 ≤ ∫ (x : ℝ) in ↑(GX c)..↑(GX (c + 1)), IN w ref mu (↑y) (↑b) x
  · rw [Nat.cast_zero]; /-> ⊢ 0 ≤ ∫ (x : ℝ) in ↑(GX c)..↑(GX (c + 1)), IN w ref mu (↑y) (↑b) x -/ exact intervalIntegral.integral_nonneg_of_forall (mod_cast l) (IN_pos _ _)
  --> d : ¬24 * 1048576 ≤ depth (GX c) (GX (c + 1) - GX c) (4294967296 - aff («GL» c) (GLS c) (GX (c + 1) - GX c)) (aff (GU c) (GUS c) (GX (c + 1) - GX c)) y mu ref
  --> h✝ : pieces (depth (GX c) (GX (c + 1) - GX c) (4294967296 - aff («GL» c) (GLS c) (GX (c + 1) - GX c)) (aff (GU c) (GUS c) (GX (c + 1) - GX c)) y mu ref) (GX c) (GX (c + 1) - GX c) (max (GLS c) (GUS c)) mu res = 1
  --> ⊢ ↑(nsub (dst (2 * (GX c + 0) + (GX (c + 1) - GX c)) (2 * mu)) (GX (c + 1) - GX c) (4294967296 - aff («GL» c) (GLS c) (GX (c + 1) - GX c - 0)) (GLS c * (GX (c + 1) - GX c) / 1048576) (aff (GU c) (GUS c) 0) (GUS c * (GX (c + 1) - GX c) / 1048576) y b ref) ≤ …
  · simpa [l, Sat] using P 0 (GX (c + 1) - GX c) (by simp)
  --> d : ¬24 * 1048576 ≤ depth (GX c) (GX (c + 1) - GX c) (4294967296 - aff («GL» c) (GLS c) (GX (c + 1) - GX c)) (aff (GU c) (GUS c) (GX (c + 1) - GX c)) y mu ref
  --> h✝ : ¬pieces (depth (GX c) (GX (c + 1) - GX c) (4294967296 - aff («GL» c) (GLS c) (GX (c + 1) - GX c)) (aff (GU c) (GUS c) (GX (c + 1) - GX c)) y mu ref) (GX c) (GX (c + 1) - GX c) (max (GLS c) (GUS c)) mu res = 1
  --> ⊢ (long)
  rw [dec_IN.cut l, Nat.cast_sum]; exact sum_le_sum fun i p => P _ _ (by om[Nat.mul_le_of_le_div _ _ _ (mem_range_succ_iff.1 p)])
lemma Sp.pieces (p : Sp w q) {F} (d : Dec F) : ∫ x in GX (CO q)..cut q, F x = ∑ i ∈ range (CO (q + 1) - 1 - CO q), ∫ x in GX (CO q + i)..GX (CO q + i + 1), F x := by
  simp only [add_assoc]; /-> ⊢ … = ∑ x ∈ range (CO (q + 1) - 1 - CO q), ∫ (x : ℝ) in ↑(GX (CO q + x))..↑(GX (CO q + (x + 1))), F x -/ rw [d.pieces fun i => GX (CO q + i), Nat.add_sub_cancel' (by om[p.o.co]), cut, add_zero]
lemma Pos_ok (p : Sp w q) (res) : Sat (∫ x in GX (CO q)..cut q, IP w ref mu y b x) (Pos q y b mu ref res) := by
  simp only [Pos, GD_eq]; generalize max y b + _ = pk; generalize hk : 𝐕 / (pk - y) = k; generalize hfind .. = i
  --> pk k : ℕ;  hk : 1099511627776 / (pk - y) = k;  i : ℕ
  --> ⊢ Sat … (if y < pk ∧ k + 1 ≤ pk ∧ (pk - y) * (pk - b) ≤ 1099511627776 then ∑ x ∈ range (CO (q + 1) - 1 - CO q), if aff (GU (CO q + x)) (GUS (CO q + x)) (GX (CO q + x + 1) - GX (CO q + x)) ≤ b then 0 else pskip (CO q + x) y (min b (pk - (k + 1))) pk (if holeat (HL (QH q)) i pk pk = 1 then sx i else pk) (if holeat (HL (QH q)) i pk pk = 1 then sa i else pk) mu ref res else 562949953421312)
  split; swap; /-> h✝ : ¬(y < pk ∧ k + 1 ≤ pk ∧ (pk - y) * (pk - b) ≤ 1099511627776)  ⊢ Sat (∫ (x : ℝ) in ↑(GX (CO q))..↑(cut q), IP w ref mu (↑y) (↑b) x) 562949953421312 -/ simp [Sat]
  --> h✝ : y < pk ∧ k + 1 ≤ pk ∧ (pk - y) * (pk - b) ≤ 1099511627776
  --> ⊢ Sat … (∑ x ∈ range (CO (q + 1) - 1 - CO q), …)
  rename_i c; obtain ⟨c1, c2, c3⟩ := c; have d : 0 < (pk - y : ℝ) := by lin[]
  --> c1 : y < pk;  c2 : k + 1 ≤ pk;  c3 : (pk - y) * (pk - b) ≤ 1099511627776
  have z := p.a.at (i := i) (a := pk) (b := pk)
  --> z : holeat (HL (QH q)) i pk pk = 1 → Hole w ↑(sx i) ↑(sa i) ∧ sx i ≤ pk ∧ pk ≤ sa i
  rw [p.pieces dec_IP]; refine .sum fun n k => ?_
  --> hk : 1099511627776 / (pk - y) = k✝;  c2 : k✝ + 1 ≤ pk;  n : ℕ;  k : n < CO (q + 1) - 1 - CO q
  --> ⊢ Sat (∫ (x : ℝ) in ↑(GX (CO q + n))..↑(GX (CO q + n + 1)), IP w ref mu (↑y) (↑b) x) (if aff (GU (CO q + n)) (GUS (CO q + n)) (GX (CO q + n + 1) - GX (CO q + n)) ≤ b then 0 else pskip (CO q + n) y (min b (pk - (k✝ + 1))) pk … … mu ref res)
  replace k := p.o.cell n k; have l := k; rw [gcellok, flag_eq] at l; replace l := cast_le_fact l.2.1
  --> k : gcellok (QH q) (CO q + n) = 1;  l : ↑(GX (CO q + n)) ≤ ↑(GX (CO q + n + 1))
  refine ite_ok _ (fun c _ => (jmono (g := fun _ => 0) l (fun x a b => ?_) (.inl dec_IP)).trans (by simp)) fun _ => ?_
  --> c3 : (pk - y) * (pk - b✝) ≤ 1099511627776
  --> c : aff (GU (CO q + n)) (GUS (CO q + n)) (GX (CO q + n + 1) - GX (CO q + n)) ≤ b✝
  --> x✝ : 0 < 562949953421312;  x : ℝ;  a : ↑(GX (CO q + n)) < x;  b : x < ↑(GX (CO q + n + 1))
  --> ⊢ IP w ref mu (↑y) (↑b✝) x ≤ 0
  · rw [IP, psi, max_eq_right (by lin[(p.cell' k a b).2])]; /-> ⊢ wt ref (x - ↑mu) * (rexp (-(w.F x - ↑y) ^ 2 / 2 ^ 41) * 0) ≤ 0 -/ simp
  --> x✝ : ¬aff (GU (CO q + n)) (GUS (CO q + n)) (GX (CO q + n + 1) - GX (CO q + n)) ≤ b
  --> ⊢ Sat … (pskip (CO q + n) y (min b (pk - (k✝ + 1))) pk … … mu ref res)
  refine (pskip_ok (B := pk - 𝐕 / (pk - y)) p k ?_ ?_ (by grind) (by grind) fun x => ?_).mono (jmono l (fun x _ _ => ?_) (.inl dec_IP) (.inl dec_IP))
  --> ⊢ ↑(min b (pk - (k✝ + 1))) ≤ ↑pk - 1099511627776 / (↑pk - ↑y)
  · grw [min_le_right, ← Nat.cast_sub c1.le, show (𝐕 : ℝ) ≤ (𝐕 : ℕ) + 1 by simp, (cast_div_facts ..).2, hk]; /-> ⊢ ↑(pk - (k✝ + 1)) ≤ ↑pk - (↑k✝ + 1) -/ lin[]
  --> ⊢ max (↑pk - ↑y) 0 * max (↑pk - (↑pk - 1099511627776 / (↑pk - ↑y))) 0 = 2 ^ 40
  · rw [max_eq_left d.le, sub_sub_cancel, max_eq_left (by positivity)]; field_simp; /-> ⊢ 1099511627776 = 2 ^ 40 -/ norm_num
  --> x : ℝ  ⊢ w.F x ≤ ↑… ∨ ↑… ≤ w.F x
  · split; /-> h✝ : holeat (HL (QH q)) i pk pk = 1  ⊢ w.F x ≤ ↑(sx i) ∨ ↑(sa i) ≤ w.F x -/ exacts [(le_total ..).imp_right fun c => ((z ‹_›).1 x c).le, le_total ..]
  --> x : ℝ;  x✝¹ : ↑(GX (CO q + n)) < x;  x✝ : x < ↑(GX (CO q + n + 1))
  --> ⊢ IP w ref mu (↑y) (↑b) x ≤ IP w ref mu (↑y) (↑pk - 1099511627776 / (↑pk - ↑y)) x
  unfold IP psi wt; gcongr; grw [sub_le_comm, le_div_iff₀' d, cast_sub_facts pk b, cast_sub_facts pk y]; /-> ⊢ ↑(pk - y) * ↑(pk - b) ≤ 1099511627776 -/ exact mod_cast c3
lemma Neg_ok (p : Sp w q) (res) : Numerics.Neg q y b mu ref res ≤ ∫ x in GX (CO q)..cut q, IN w ref mu y b x := by
  simp only [Numerics.Neg]; grw [min_le_right, p.pieces dec_IN, Nat.cast_sum]; gcongr with i k
  --> i : ℕ;  k : i ∈ range (CO (q + 1) - 1 - CO q)
  --> ⊢ ↑(if b ≤ GU (CO q + i) then 0 else nskip (CO q + i) y b mu ref res) ≤ ∫ (x : ℝ) in ↑(GX (CO q + i))..↑(GX (CO q + i + 1)), IN w ref mu (↑y) (↑b) x
  grw [← nskip_ok p (p.o.cell i (mem_range.1 k)) res]; /-> ⊢ ↑(if b ≤ GU (CO q + i) then 0 else nskip (CO q + i) y b mu ref res) ≤ ↑(nskip (CO q + i) y b mu ref res) -/ split <;> simp

end
end

section -- L.Mean

/-! The enclosure of `g` at the nodes. -/
noncomputable section
set_option maxHeartbeats 400000
open MeasureTheory Real Finset Numerics
variable {w : Wd} {q l y b mu ref : ℕ} {χ : ℝ → ℝ}
structure Wt (q : ℕ) (χ : ℝ → ℝ) : Prop where
  pg : PG χ
  pos : ∀ x, 0 ≤ χ x
  le : ∀ x, χ x ≤ 1
  one : ∀ x, place (GX (CO q)) < x → x < place (cut q) → χ x = 1
  out : ∀ x, x ≤ place (GX (CO q)) ∨ place (cut q) ≤ x → χ x = 0 ∨ 512 ≤ |x|
def MM (w : Wd) (χ : ℝ → ℝ) (ν y : ℝ) (k : ℝ → ℝ) := ∫ x, χ x * (rho (x - ν) * (ph (y - w.f x) * k (w.f x)))
def KK (ref : ℕ) := 2 ^ 46 / nrm ^ 2 * exp (ref / 𝐒 - 10)
lemma iscale (F : ℝ → ℝ) : ∫ x, F x = ∫ x, 𝐒 * F (x * 𝐒 + 𝐎) := by
  rw [ishift 𝐎, integral_const_mul, Measure.integral_comp_mul_right fun x => F (x + 𝐎)]; /-> ⊢ ∫ (x : ℝ), F (x + 2147483648) = 1048576 * |1048576⁻¹| • ∫ (y : ℝ), F (y + 2147483648) -/ simp
lemma MM_scale (s : ℝ) (hs : s ^ 2 = 1) : KK ref * MM w χ (place mu) (place y) (fun a => max (s * (a - place b)) 0) =
    ∫ x, χ ((x - 𝐎) / 𝐒) * (wt ref (x - mu) * psi (s * (w.F x - y)) (s * (w.F x - b))) := by
  rw [iscale, MM]; iloc x; simp [wt_eq, psi_eq, KK, Wd.F, ph, div_pow, mul_pow, hs]
  --> x : ℝ
  --> ⊢ 2 ^ 46 / nrm ^ 2 * rexp (↑ref / 1048576 - 10) * (χ x * (rho (x - place mu) * (nrm * rexp (-(place y - w.f x) ^ 2 / 2) * max (s * (w.f x - place b)) 0))) = 1048576 * (χ x * (64 / nrm * rexp (↑ref / 1048576 - 10) * rho ((x * 1048576 + 2147483648 - ↑mu) / 1048576) * (nrm * rexp (-((w.f x * 1048576 + 2147483648 - ↑y) ^ 2 / 1048576 ^ 2) / 2) / nrm * max (s * (w.f x * 1048576 + 2147483648 - ↑b)) 0)))
  rw [show max (s * (w.f x * 𝐒 + 𝐎 - b)) 0 = max (s * (w.f x - place b)) 0 * 𝐒 by rw [max_mul_of_nonneg _ _ (by simp), place]; /-> ⊢ … = max (s * (w.f x - (↑b - 2147483648) / 1048576) * 1048576) (0 * 1048576) -/ ring_nf]
  --> ⊢ … = 1048576 * (χ x * (… * (… * (max (s * (w.f x - place b)) 0 * 1048576))))
  generalize max _ (0 : ℝ) = m; unfold place; field_simp; /-> m : ℝ  ⊢ 2 ^ 46 * χ x * rho ((1048576 * x - (↑mu - 2147483648)) / 1048576) * rexp (-((↑y - 2147483648 - 1048576 * w.f x) ^ 2 / (2 * 1048576 ^ 2))) * m = 1048576 ^ 2 * χ x * m * 64 * rho ((1048576 * x + 2147483648 - ↑mu) / 1048576) * rexp (-((1048576 * w.f x + 2147483648 - ↑y) ^ 2 / (2 * 1048576 ^ 2))) -/ ring_nf
lemma MM_m (ν y b) : MM w.m (fun x => χ (-x)) (-ν) (-y) (· - -b) = -MM w χ ν y (· - b) := by
  unfold MM; rw [iflip]; iloc x; simp [rho, ph]; /-> x : ℝ  ⊢ χ x * (nrm * rexp (-((-x + ν) / 4) ^ 2 / 2) / 4 * (nrm * rexp (-(-y + w.f x) ^ 2 / 2) * (-w.f x + b))) = -(χ x * (nrm * rexp (-((x - ν) / 4) ^ 2 / 2) / 4 * (nrm * rexp (-(y - w.f x) ^ 2 / 2) * (w.f x - b)))) -/ ring_nf
lemma MM_lin (h : PG χ) (ν y b c) : MM w χ ν y (· - b) = MM w χ ν y (· - c) + (c - b) * MM w χ ν y fun _ => 1 := by unfold MM; iloc x; /-> x : ℝ  ⊢ χ x * (rho (x - ν) * (ph (y - w.f x) * (w.f x - b))) = χ x * (rho (x - ν) * (ph (y - w.f x) * (w.f x - c))) + (c - b) * (χ x * (rho (x - ν) * (ph (y - w.f x) * 1))) -/ ring
lemma rho_tilt (x c μ ν : ℝ) : rho (x - μ) = rho (x - ν) * exp ((μ - ν) * (x - c) / 16) * exp ((μ - ν) * (c - (μ + ν) / 2) / 16) := by
  simp only [rho_eq, mul_assoc, ← exp_add]; /-> ⊢ nrm / 4 * rexp (-(x - μ) ^ 2 / 32) = nrm / 4 * rexp (-(x - ν) ^ 2 / 32 + (μ - ν) * (x - c) / 16 + (μ - ν) * (c - (μ + ν) / 2) / 16) -/ ring_nf
lemma sign_mono {F : ℝ → ℝ} (h : Monotone F) {t : ℝ} (p : 0 ≤ t) (x c) : 0 ≤ (exp (t * (x - c) / 16) - 1) * (F x - F c) := by
  rcases le_total x c with k | k
  --> k : x ≤ c
  · nlinarith [h k, (exp_le_one_iff (x := t * (x - c) / 16)).2 (by nlinarith)]
  --> k : c ≤ x
  · exact mul_facts (one_le_exp (by nlinarith)) (h k)
@[gcongr] lemma place_le {a b} (h : a ≤ b) : place a ≤ place b := by lin[]
lemma Wt.full (h : full q = 1) : Wt q fun _ => 1 := by
  rw [Numerics.full, flag_eq] at h; refine ⟨.const _, by simp, by simp, by simp, ?_⟩; norm_num [cut, h, place]; /-> h : q < nSpec ∧ GX (CO q) = 2147483648 - 512 * 1048576 ∧ GX (CO (q + 1) - 1) = 2147483648 + 512 * 1048576  ⊢ ∀ (x : ℝ), x ≤ -512 ∨ 512 ≤ x → 512 ≤ |x| -/ grind

variable [Eng]
lemma Wt.m (h : Wt q χ) (p : Sp w q) : Wt (mir q) fun x => χ (-x) := by
  have a := p.o.gm; have b := p.m.o.gm; rw [mir_mir, ← cut] at *
  --> a : GX (CO q) + cut (mir q) = 4294967296;  b : GX (CO (mir q)) + cut q = 4294967296
  exact ⟨h.pg.comp PG.id.neg, fun _ => h.pos _, fun _ => h.le _, fun x c d => h.one _ (by lin[]) (by lin[]),
    fun x c => abs_neg x ▸ h.out _ (c.symm.imp (fun _ => by lin[]) fun _ => by lin[])⟩
lemma MM_pos (p : Sp w q) (h : Wt q χ) (ν y) : 0 < MM w χ ν y fun _ => 1 := by
  have := h.pg; have l : place (GX (CO q)) < place (cut q) := by rw [cut]; /-> this : PG χ  ⊢ place (GX (CO q)) < place (GX (CO (q + 1) - 1)) -/ lin[p.o.gx]
  --> this : PG χ
  exact (intervalIntegral.intervalIntegral_pos_of_pos_on (Integrable.intervalIntegrable (by dec)) (fun x a => by simp only [h.one x a.1 a.2]; positivity) l).trans_le
    (int_part (by dec) l.le fun x => by have := h.pos x; /-> x : ℝ;  this : 0 ≤ χ x  ⊢ 0 ≤ χ x * (rho (x - ν) * (ph (y - w.f x) * (fun x => 1) (w.f x))) -/ positivity)
lemma MM_mono (p : Sp w q) (h : Wt q χ) {ν μ y b} (l : ν ≤ μ) (k : MM w χ μ y (· - b) ≤ 0) : MM w χ ν y (· - b) ≤ 0 := by
  rcases l.eq_or_lt with rfl | l; /-> l : ν ≤ ν;  k : (MM w χ ν y fun x => x - b) ≤ 0 -/ exact k
  --> l : ν < μ
  have a := MM_pos p h μ y; have d := MM_pos p h ν y; have g := h.pg; rw [← sub_pos] at l
  --> l : 0 < μ - ν;  a : 0 < MM w χ μ y fun x => 1;  d : 0 < MM w χ ν y fun x => 1;  g : PG χ
  obtain ⟨c, e⟩ : ∃ c, (μ - ν) * (c - (μ + ν) / 2) / 16 = log ((MM w χ μ y fun _ => 1) / MM w χ ν y fun _ => 1) := by
    generalize log _ = t; /-> t : ℝ  ⊢ ∃ c, (μ - ν) * (c - (μ + ν) / 2) / 16 = t -/ exact ⟨16 * t / (μ - ν) + (μ + ν) / 2, by field⟩
  --> c : ℝ;  e : (μ - ν) * (c - (μ + ν) / 2) / 16 = log ((MM w χ μ y fun x => 1) / MM w χ ν y fun x => 1)
  have : exp ((μ - ν) * (c - (μ + ν) / 2) / 16) * MM w χ ν y (· - w.f c) ≤ MM w χ μ y (· - w.f c) := by
    unfold MM; iloc x; rw [rho_tilt x c μ ν, mul_left_comm]; refine mul_le_mul_of_nonneg_left ?_ (h.pos x)
    --> x : ℝ
    --> ⊢ … * (rho (x - ν) * (ph (y - w.f x) * (w.f x - w.f c))) ≤ rho (x - ν) * rexp ((μ - ν) * (x - c) / 16) * rexp ((μ - ν) * (c - (μ + ν) / 2) / 16) * (ph (y - w.f x) * (w.f x - w.f c))
    have := sign_mono w.best.mono l.le x c; field_simp; /-> this : 0 ≤ (rexp ((μ - ν) * (x - c) / 16) - 1) * (w.f x - w.f c)  ⊢ w.f x - w.f c ≤ (w.f x - w.f c) * rexp ((μ - ν) * (x - c) / 16) -/ linarith
  rw [e, exp_log (by positivity), MM_lin g _ _ _ b, MM_lin g μ _ _ b] at this; field_simp at this; /-> this : (MM w χ μ y fun x => 1) * ((MM w χ ν y fun x => x - b) + (MM w χ ν y fun x => 1) * (b - w.f c)) ≤ (MM w χ ν y fun x => 1) * ((MM w χ μ y fun x => x - b) + (MM w χ μ y fun x => 1) * (b - w.f c)) -/ nlinarith
lemma Pos_all (p : Sp w q) (h : Wt q χ) (hr : ref ≤ 2900 * 𝐒) (hy : y ≤ 𝐖) (hm : dst mu 𝐎 ≤ 200 * 𝐒) {res} (k : Pos q y b mu ref res < 𝐁) :
    KK ref * MM w χ (place mu) (place y) (fun a => max (a - place b) 0) ≤ Pos q y b mu ref res + 1 := by
  have e := @MM_scale w y b mu ref χ 1 (by simp); simp only [one_mul] at e; grw [e, ← Pos_ok p res k]; clear e k
  --> ⊢ ∫ (x : ℝ), χ ((x - 2147483648) / 1048576) * (wt ref (x - ↑mu) * psi (w.F x - ↑y) (w.F x - ↑b)) ≤ (∫ (x : ℝ) in ↑(GX (CO q))..↑(cut q), IP w ref mu (↑y) (↑b) x) + 1
  have := h.pg; have := @dec_IP w _ ref mu y b; have := dec_wt (ref := ref) mu; rw [dst_le] at hm
  --> hm : mu ≤ 2147483648 + 200 * 1048576 ∧ 2147483648 ≤ mu + 200 * 1048576;  this✝¹ : PG χ
  --> this✝ : Dec (IP w ref mu ↑y ↑b);  this : Dec fun x => wt ref (x - ↑mu)
  have l : GX (CO q) ≤ (cut q : ℝ) := by rw [cut]; /-> ⊢ ↑(GX (CO q)) ≤ ↑(GX (CO (q + 1) - 1)) -/ lin[p.o.gx]
  refine (int_tails (f := fun x => χ ((x - 𝐎) / 𝐒) * IP w ref mu y b x) (g := fun x => ph ((x - mu) / 2 ^ 25) / 2 ^ 25 / nrm / 3) (by dec) l (fun _ => by positivity) (fun x k => ?_)
    ((((dec_gauss _ _ (by simp)).div _).div _).div _).i).trans (add_le_add (jmono l fun x a b => ?_) ?_)
  --> x : ℝ;  k : x ≤ ↑(GX (CO q)) ∨ ↑(cut q) < x
  --> ⊢ χ ((x - 2147483648) / 1048576) * IP w ref mu (↑y) (↑b) x ≤ ph ((x - ↑mu) / 2 ^ 25) / 2 ^ 25 / nrm / 3
  · rcases h.out ((x - 𝐎) / 𝐒) (k.imp (fun _ => by lin[]) fun _ => by lin[]) with k | k
    --> k : χ ((x - 2147483648) / 1048576) = 0
    · rw [k, zero_mul]; /-> ⊢ 0 ≤ ph ((x - ↑mu) / 2 ^ 25) / 2 ^ 25 / nrm / 3 -/ positivity
    --> k : 512 ≤ |(x - 2147483648) / 1048576|
    have a : (312 * 𝐒) ^ 2 ≤ (x - mu) ^ 2 := sq_le_sq.2 (by reals; rw [le_abs] at k ⊢; norm_num; rcases k with k | k; left; linarith; right; /-> fact✝⁷ : ↑ref ≤ 2900 * 1048576;  fact✝⁶ : ↑y ≤ 4294967296;  fact✝⁵ : ↑mu ≤ 2147483648 + 200 * 1048576;  fact✝⁴ : 2147483648 ≤ ↑mu + 200 * 1048576;  fact✝³ : 0 ≤ ↑(GX (CO q));  fact✝² : 0 ≤ ↑(cut q);  fact✝¹ : 0 ≤ ↑mu;  fact✝ : 0 ≤ ↑y;  fact : 0 ≤ ↑ref;  k : 512 ≤ -((x - 2147483648) / 1048576)  ⊢ 327155712 ≤ ↑mu - x -/ linarith)
    have P (z : ℝ) : psi (z - y) (z - b) ≤ 2 ^ 33 := by
      grw [psi, neg_div, exp_neg, inv_mul_le_iff₀ (exp_pos _), ← add_one_le_exp]; /-> ⊢ max (z - ↑b) 0 ≤ ((z - ↑y) ^ 2 / 2 ^ 41 + 1) * 2 ^ 33 -/ exact max_le (by lin[sq_nonneg (z - y - 128)]) (by positivity)
    have := psi_pos (w.F x - y) (w.F x - b)
    --> this : 0 ≤ psi (w.F x - ↑y) (w.F x - ↑b)
    grw [IP, wt, h.le, P, ← add_sub_cancel (-((x - mu) / 2 ^ 25) ^ 2 / 2) (_ - _ - _), exp_add, exp_le_half (x := _ - _) 70 (by lin[]), ph]; field_simp; /-> ⊢ 16 * 3 ≤ 2 ^ 12 -/ norm_num
  --> this✝ : Dec (IP w ref mu ↑y ↑b✝);  x : ℝ;  a : ↑(GX (CO q)) < x;  b : x < ↑(cut q)
  --> ⊢ χ ((x - 2147483648) / 1048576) * IP w ref mu (↑y) (↑b✝) x ≤ IP w ref mu (↑y) (↑b✝) x
  · rw [h.one _ (by lin[]) (by lin[]), one_mul]
  --> ⊢ ∫ (x : ℝ), ph ((x - ↑mu) / 2 ^ 25) / 2 ^ 25 / nrm / 3 ≤ 1
  have := int_ph 0; have n := (add_one_le_exp (-(1 / 8))); simp only [sub_zero] at this
  --> n : -(1 / 8) + 1 ≤ rexp (-(1 / 8));  this : ∫ (y : ℝ), ph y = 1
  simp [integral_div, integral_sub_right_eq_self fun x => ph (x / 2 ^ 25), Measure.integral_comp_div, this]
  --> ⊢ nrm⁻¹ / 3 ≤ 1
  grw [← Eng.n0, ← exp_neg, exp_le (b := 1) (by norm_num), exp_one_lt_three]; /-> ⊢ 3 / 3 ≤ 1 -/ simp
lemma Gap_ok (p : Sp w q) (h : Wt q χ) (hr : ref ≤ 2900 * 𝐒) (hy : y ≤ 𝐖) {res} (k : Gap q y b ref res < 𝐁) :
    KK ref * MM w χ (place (QS q 0)) (place y) (· - place b) ≤ Gap q y b ref res - 𝐁 := by
  have n : Numerics.Neg q y b (QS q 0) ref res ≤ 𝐁 := by simp only [Numerics.Neg, min_le_left]
  rw [Gap, PosF_eq, NegF_eq] at *; have a := Pos_all (b := b) (res := res) p h hr hy p.o.mu (by omega)
  --> k : 562949953421312 + min 562949953421312 (Pos q y b (QS q 0) ref res + 1) - Numerics.Neg q y b (QS q 0) ref res < 562949953421312
  --> a : (KK ref * MM w χ (place (QS q 0)) (place y) fun a => max (a - place b) 0) ≤ ↑(Pos q y b (QS q 0) ref res) + 1
  --> ⊢ … ≤ ↑(562949953421312 + min 562949953421312 (Pos q y b (QS q 0) ref res + 1) - Numerics.Neg q y b (QS q 0) ref res) - 562949953421312
  have e := @MM_scale w y b (QS q 0) ref χ (-1) (by simp); simp only [neg_one_mul, neg_sub] at e
  --> e : (KK ref * MM w χ (place (QS q 0)) (place y) fun a => max (place b - a) 0) = ∫ (x : ℝ), χ ((x - 2147483648) / 1048576) * (wt ref (x - ↑(QS q 0)) * psi (↑y - w.F x) (↑b - w.F x))
  have := h.pg; have := @dec_IN w _ ref (QS q 0) y b
  --> this✝ : PG χ;  this : Dec (IN w ref (QS q 0) ↑y ↑b)
  have l : GX (CO q) ≤ (cut q : ℝ) := by rw [cut]; lin[p.o.gx]
  have c := (int_part (f := fun x => χ ((x - 𝐎) / 𝐒) * IN w ref (QS q 0) y b x) (by dec) l fun x => mul_nonneg (h.pos _) (IN_pos ..)).trans'
    (jmono (f := IN w ref (QS q 0) y b) l fun x a b => by rw [h.one _ (by lin[]) (by lin[]), one_mul])
  --> c : ∫ (x : ℝ) in ↑(GX (CO q))..↑(cut q), IN w ref (QS q 0) (↑y) (↑b) x ≤ ∫ (x : ℝ), χ ((x - 2147483648) / 1048576) * IN w ref (QS q 0) (↑y) (↑b) x
  have d (ν y b) : MM w χ ν y (· - b) = MM w χ ν y (fun a => max (a - b) 0) - MM w χ ν y fun a => max (b - a) 0 := by
    unfold MM; iloc x; simp only [← mul_sub]; congr 3; clear * -; /-> y : ℕ;  x : ℝ  ⊢ w.f x - b = max (w.f x - b) 0 - max (b - w.f x) 0 -/ grind
  grw [← Neg_ok p res] at c; unfold IN at c; rw [d, min_eq_right (by omega)]; clear k; /-> c : ↑(Numerics.Neg q y b (QS q 0) ref res) ≤ ∫ (x : ℝ), χ ((x - 2147483648) / 1048576) * (wt ref (x - ↑(QS q 0)) * psi (↑y - w.F x) (↑b - w.F x))  ⊢ KK ref * ((MM w χ (place (QS q 0)) (place y) fun a => max (a - place b) 0) - MM w χ (place (QS q 0)) (place y) fun a => max (place b - a) 0) ≤ ↑(562949953421312 + (Pos q y b (QS q 0) ref res + 1) - Numerics.Neg q y b (QS q 0) ref res) - 562949953421312 -/ lin[]
structure Node (q l : ℕ) : Prop where
  a : LO q ≤ l
  b : l < LO (q + 1)
lemma Sp.node (p : Sp w q) (n : Node q l) : LQ l = q ∧ Node (mir q) (LM l) ∧ YY l + YY (LM l) = 𝐖 ∧ dst (YY l) 𝐎 ≤ 200 * 𝐒 ∧ (l + 1 = LO (q + 1) ∨ YY l ≤ YY (l + 1)) := by
  have := p.o.node (l - LO q) (by om[n.a, n.b]); rw [Nat.add_sub_cancel' n.a, ynodeok, flag_eq] at this
  --> this : LQ l = q ∧ LO (mir q) ≤ LM l ∧ LM l < LO (mir q + 1) ∧ YY l + YY (LM l) = 4294967296 ∧ dst (YY l) 2147483648 ≤ 200 * 1048576 ∧ (l + 1 = LO (q + 1) ∨ YY l ≤ YY (l + 1))
  exact ⟨this.1, ⟨this.2.1, this.2.2.1⟩, this.2.2.2⟩
lemma GH_ok (p : Sp w q) (h : Wt q χ) (n : Node q l) (k : GH l < 𝐖) {ν} (hν : ν ≤ place (QS q 0)) : MM w χ ν (place (YY l)) (· - place (GH l)) ≤ 0 := by
  rw [GH] at *; split_ifs at k ⊢ with c; swap; /-> c : ¬(hint l < 4294967296 ∧ (attempt l (guess2 l) (coarse l) < 562949953421312 ∨ attempt l (guess l) (YRes l) < 562949953421312));  k : 4294967296 < 4294967296  ⊢ (MM w χ ν (place (YY l)) fun x => x - place 4294967296) ≤ 0 -/ omega
  --> c : hint l < 4294967296 ∧ (attempt l (guess2 l) (coarse l) < 562949953421312 ∨ attempt l (guess l) (YRes l) < 562949953421312)
  --> k : hint l < 4294967296  ⊢ (MM w χ ν (place (YY l)) fun x => x - place (hint l)) ≤ 0
  obtain ⟨g, r, c⟩ : ∃ g r, attempt l g r < 𝐁 := c.2.elim (⟨_, _, ·⟩) (⟨_, _, ·⟩)
  clear ‹_ ∧ (_ ∨ _)›; rw [attempt, (p.node n).1] at c
  --> c : Gap q (YY l) (hint l) (min (refof g (YRes l)) (2900 * 1048576)) r < 562949953421312
  exact MM_mono p h hν (nonpos_of_mul_nonpos_right ((Gap_ok p h (min_le_right ..) (by om[p.node n]) c).trans (by lin[])) (by unfold KK; /-> ⊢ 0 < 2 ^ 46 / nrm ^ 2 * rexp (↑(min (refof g (YRes l)) (2900 * 1048576)) / 1048576 - 10) -/ positivity))
lemma BH_ok (p : Sp w q) (h : full q = 1) (n : Node q l) : w.g (place (YY l)) ≤ place (BH l) := by
  have : w.g (place (YY l)) ≤ 250 + 2 * (dst (YY l) 𝐎 / 𝐒) := by haves p.abs, w.g_le (place (YY l)); push_cast; unfold place at *; /-> this✝¹ : |w.μ| ≤ 200;  this✝ : |w.g ((↑(YY l) - 2147483648) / 1048576) - (↑(YY l) - 2147483648) / 1048576| ≤ |(↑(YY l) - 2147483648) / 1048576 - w.μ| + 25  ⊢ w.g ((↑(YY l) - 2147483648) / 1048576) ≤ 250 + 2 * (|↑(YY l) - 2147483648| / 1048576) -/ grind
  rw [BH, min_def]; split; swap; generalize dst .. = d at *; /-> d : ℕ;  this : w.g (place (YY l)) ≤ 250 + 2 * (↑d / 1048576);  h✝ : ¬GH l ≤ 2147483648 + 250 * 1048576 + 2 * d  ⊢ w.g (place (YY l)) ≤ place (2147483648 + 250 * 1048576 + 2 * d) -/ lin[]
  --> h✝ : GH l ≤ 2147483648 + 250 * 1048576 + 2 * dst (YY l) 2147483648
  --> ⊢ w.g (place (YY l)) ≤ place (GH l)
  rw [← w.g_eq, pm_le w.pf.m]; /-> ⊢ mom w.μ w.f 1 (place (YY l)) (place (GH l)) ≤ 0 -/ simpa [MM, mom] using GH_ok p (.full h) n (by om[p.node n]) p.mean.1
lemma Sp.full (p : Sp w q) (h : full q = 1) : full (mir q) = 1 := by
  have := p.m.o.gm; simp only [Numerics.full, flag_eq, mir_mir] at *; /-> h : q < nSpec ∧ GX (CO q) = 2147483648 - 512 * 1048576 ∧ GX (CO (q + 1) - 1) = 2147483648 + 512 * 1048576;  this : GX (CO (mir q)) + GX (CO (q + 1) - 1) = 4294967296  ⊢ mir q < nSpec ∧ GX (CO (mir q)) = 2147483648 - 512 * 1048576 ∧ GX (CO (mir q + 1) - 1) = 2147483648 + 512 * 1048576 -/ om[p.o.gm, p.o.lt]
lemma BL_ok (p : Sp w q) (h : full q = 1) (n : Node q l) : -place (BL l) ≤ w.g (place (YY l)) := by
  have := BH_ok p.m (p.full h) (p.node n).2.1
  --> this : w.m.g (place (YY (LM l))) ≤ place (BH (LM l))
  rw [show place (YY (LM l)) = -place (YY l) by lin[p.node n]] at this; /-> this : w.m.g (-place (YY l)) ≤ place (BH (LM l)) -/ simpa [BL, neg_le] using this
lemma calm_ok (p : Sp w q) (h : full q = 1) {r : ℕ} (hr : 0 < r) (k : calm q y r = 1) (a) :
    Maj (place y) (r / 𝐒) (fun t => a - w.g t) (|a - w.g (place y)| + 3 / (r / 𝐒)) := by
  simp only [calm, flag_eq] at k; generalize ynode q _ - 1 = l, ynode q (y + _) = m at k
  --> l m : ℕ
  --> k : LO q ≤ l ∧ l ≤ m ∧ m < LO (q + 1) ∧ YY l + 2 * r ≤ y ∧ y + 2 * r ≤ YY m ∧ 5 * r * (BH m + BL l - 4294967296) ≤ 4398046511104
  refine w.calm (by positivity) ?_ a
  --> ⊢ 5 * (↑r / 1048576) * (w.g (place y + 2 * (↑r / 1048576)) - w.g (place y - 2 * (↑r / 1048576))) ≤ 4
  have : w.g (place y + 2 * (r / 𝐒)) - w.g (place y - 2 * (r / 𝐒)) ≤ (BH m + BL l - 𝐖 : ℕ) / 𝐒 := by
    grw [w.g_mono (a := _ + _) (b := place (YY m)) (by lin[]), ← w.g_mono (b := _ - _) (a := place (YY l)) (by lin[]),
      BH_ok p h (l := m) ⟨by omega, by omega⟩, ← BL_ok p h ⟨by omega, by omega⟩]; /-> ⊢ place (BH m) - -place (BL l) ≤ ↑(BH m + BL l - 4294967296) / 1048576 -/ lin[]
  grw [this]; /-> ⊢ 5 * (↑r / 1048576) * (↑(BH m + BL l - 4294967296) / 1048576) ≤ 4 -/ lin[]
lemma ghi_ok (p : Sp w q) (h : full q = 1) (y) : w.g (place y) ≤ place (ghi q y) := by
  simp only [ghi]; split_ifs with c
  --> c : LO q ≤ ynode q y ∧ ynode q y < LO (q + 1) ∧ y ≤ YY (ynode q y)
  --> ⊢ w.g (place y) ≤ place (BH (ynode q y))
  · exact (w.g_mono (place_le c.2.2)).trans (BH_ok p h ⟨c.1, c.2.1⟩)
  --> c : ¬(LO q ≤ ynode q y ∧ ynode q y < LO (q + 1) ∧ y ≤ YY (ynode q y))
  --> ⊢ w.g (place y) ≤ place (2147483648 + 250 * 1048576 + 2 * dst y 2147483648)
  clear c h; haves p.abs, w.g_le (place y); unfold place at *; push_cast; /-> this✝¹ : |w.μ| ≤ 200;  this✝ : |w.g ((↑y - 2147483648) / 1048576) - (↑y - 2147483648) / 1048576| ≤ |(↑y - 2147483648) / 1048576 - w.μ| + 25  ⊢ w.g ((↑y - 2147483648) / 1048576) ≤ (2409627648 + 2 * |↑y - 2147483648| - 2147483648) / 1048576 -/ grind
lemma fhi_ok (p : Sp w q) (x : ℕ) : w.F x ≤ fhi q x := by
  simp only [fhi]; split_ifs with c; exact p.a.pt c; /-> c : ¬point (QH q) x (sval (QS q 5) x x) = 1  ⊢ w.F ↑x ≤ ↑(2147483648 + 250 * 1048576 + 2 * dst x 2147483648) -/ lin[p.F x]

end
end

section -- L.Fast

/-! The packed loop ksum2 equals ksum. -/
open Real Finset Numerics
variable [Eng] {t x n m a h o s nu lp lm l : ℕ}
lemma ph_small (a b) : phl a b < 𝐎 ∧ phu a b < 𝐎 := by
  have K (t) (h : 963576 ≤ t) : exl t ≤ 30000000000 := (Nat.cast_le (α := ℝ)).1 (by
    --> t : ℕ;  h : 963576 ≤ t  ⊢ ↑(exl t) ≤ ↑30000000000
    grw [exl_le (x := -0.9) t (by lin[]), exp_neg, ← quadratic_le_exp_of_nonneg] <;> norm_num)
  unfold phl phu exu; dsimp only; /-> ⊢ exl (hsq (max a b - 2147483648) + 963578) / 16 < 2147483648 ∧ (exl (hsq (2147483648 - min a b) + 963576) + exl (hsq (2147483648 - min a b) + 963576) / 32768 + 3) / 16 + 1 < 2147483648 -/ om[K (hsq (max a b - 𝐎) + 963578) (by omega), K (hsq (𝐎 - min a b) + 963576) (by omega)]
structure Packed (t x n m a h o s nu lp lm : ℕ) : Prop where
  e : x % 134217728 = a ∧ x / 137438953472 = h ∧ t / 2 % 4 = o ∧ t % 2 = s ∧ n % 536870912 + 1879048192 = nu ∧ m % 𝐎 + 1610612736 = lp ∧ m / 8589934592 + 1610612736 = lm
  u : t < 8 ↔ nu = 𝐎 ∧ lp = 𝐎 ∧ lm = 𝐎
def Fits (l : ℕ) := 1879048192 ≤ YY l ∧ YY l < 2415919104 ∧ BH l < 𝐖 ∧ BL l < 𝐖
lemma Packed.kp (P : Packed t x n m a h o s nu lp lm) {y b y1 y2 bl bh} (e : y % 536870912 + 1879048192 = y1 ∧ y / 34359738368 + 1879048192 = y2 ∧ b / 𝐖 = bl ∧ b % 𝐖 = bh) :
    kd t y b (if t < 8 then 0 else qpack y1 y2) x n m = kval y1 y2 bl bh a h o s nu lp lm := by
  have Q : qpack y1 y2 / 8589934592 = phl (𝐖 - y1) y2 ∧ qpack y1 y2 % 𝐎 = phu (𝐖 - y1) y2 := by clear e; delta qpack; /-> ⊢ (phu (4294967296 - y1) y2 + phl (4294967296 - y1) y2 * 8589934592) / 8589934592 = phl (4294967296 - y1) y2 ∧ (phu (4294967296 - y1) y2 + phl (4294967296 - y1) y2 * 8589934592) % 2147483648 = phu (4294967296 - y1) y2 -/ om[ph_small (𝐖 - y1) y2]
  rw [kd_eq]; delta Numerics.kp kval
  by_cases c : t < 8 <;> simp -implicitDefEqProofs only [↓ite_cif, ← P.u, c, cif_eq, P.e, e, Q, Nat.mod_eq_of_lt (ph_small _ _).1, Nat.mod_eq_of_lt (ph_small _ _).2]
lemma Fits.b (f : Fits l) : YB l / 𝐖 = BL l ∧ YB l % 𝐖 = BH l := by delta YB Fits at *; /-> f : 1879048192 ≤ YY l ∧ YY l < 2415919104 ∧ BH l < 4294967296 ∧ BL l < 4294967296  ⊢ (BH l % 4294967296 + BL l % 4294967296 * 4294967296) / 4294967296 = BL l ∧ (BH l % 4294967296 + BL l % 4294967296 * 4294967296) % 4294967296 = BH l -/ omega
lemma Packed.point (P : Packed t x n m a h o s nu lp lm) (f : Fits l) {y} (e : y + 1879048192 = YY l) :
    kpoint l y (YB l) t x n m = kval (YY l) (YY l) (BL l) (BH l) a h o s nu lp lm := by
  delta kpoint; have c : y < 536870912 := by om[f.2.1]
  --> ⊢ kd t (y % 536870912 * (34359738368 + 1)) (YB l) (if t < 8 then 0 else YQ l) x n m = …
  rw [Nat.mod_eq_of_lt c, Nat.mul_add_one]; generalize d : y * 34359738368 = z; replace d : ∃ u, z = 34359738368 * u ∧ u + 1879048192 = YY l := ⟨y, by omega, e⟩
  --> z : ℕ
  --> ⊢ kd t (z + y) (YB l) (if t < 8 then 0 else YQ l) x n m = kval (YY l) (YY l) (BL l) (BH l) a h o s nu lp lm
  obtain ⟨u, rfl, d⟩ := d; /-> u : ℕ;  d : u + 1879048192 = YY l  ⊢ kd t (34359738368 * u + y) (YB l) (if t < 8 then 0 else YQ l) x n m = … -/ exact P.kp ⟨.trans (by clear d e; omega) e, .trans (by clear d e; omega) d, f.b⟩
lemma Packed.box (P : Packed t x n m a h o s nu lp lm) (f : Fits l) (g : Fits (l + 1)) :
    kboxF l t x n m = (YY (l + 1) - YY l) * kval (YY l) (YY (l + 1)) (BL l) (BH (l + 1)) a h o s nu lp lm := by
  rw [kboxF_eq]; delta kbox ypack YI Fits at *; rw [P.kp]; omega
lemma YP_ok {p} (e : YP (l + 1) = p) (c : p ≠ 1) : (Fits l ∧ Fits (l + 1) ∧ Fits (l + 2)) ∧ (1 < p ↔ 6 * (YY (l + 1) - YY l) < YR (l + 1) ∧ YY (l + 2) - YY (l + 1) = YY (l + 1) - YY l) ∧ (1 < p →
    (p / 2 % 536870912 + 1879048192 = YY l ∧ YY l ≤ YY (l + 1) ∧ YY (l + 1) ≤ YY (l + 2)) ∧ ((p % 2 = 0 ↔ BL l ≤ 𝐎) ∧ p / 1073741824 % 262144 = YY (l + 1) - YY l ∧ p / 281474976710656 * 1024 = YR (l + 1)) ∧
    YF (l + 1) % 8589934592 = YE (l + 1) 1 ∧ YF (l + 1) / 8589934592 = YE (l + 1) 0) := by
  delta YP at e; obtain ⟨-, d⟩ | ⟨d, f⟩ := ite_eq_iff.1 e; /-> d : 1 = p -/ exact (c d.symm).elim
  --> f : (if 6 * (YY (l + 1) - YY (l + 1 - 1)) < YR (l + 1) ∧ YY (min (l + 1 + 1) (LO nSpec - 1)) = YY (l + 1 - 1) + 2 * (YY (l + 1) - YY (l + 1 - 1)) then (if BL (l + 1 - 1) ≤ 2147483648 then 0 else 1) + 2 * (YY (l + 1 - 1) - 1879048192) + 1073741824 * (YY (l + 1) - YY (l + 1 - 1)) + 281474976710656 * (YR (l + 1) / 1024) else 0) = p
  clear e c; simp only [not_or, Nat.add_sub_cancel, le_max_iff, not_le, not_lt] at d f; rw [show l + 1 + 1 = l + 2 from rfl, show min (l + 2) (LO nSpec - 1) = l + 2 by clear f; omega] at d f
  --> d : ¬(l + 1 - LO (LQ (l + 1))) % 2 = 0 ∧ l + 2 < LO nSpec ∧ 1879048192 ≤ YY l ∧ YY l ≤ YY (l + 1) ∧ YY l + (YY (l + 1) - YY l) ≤ YY (l + 2) ∧ YY (l + 2) < 2147483648 + 268435456 ∧ YR (l + 1) % 1024 ≤ 0 ∧ YR (l + 1) ≤ 1048576 ∧ YF (l + 1) < 9223372036854775808 ∧ (BH l < 4294967296 ∧ BL l < 4294967296) ∧ (BH (l + 1) < 4294967296 ∧ BL (l + 1) < 4294967296) ∧ BH (l + 2) < 4294967296 ∧ BL (l + 2) < 4294967296
  --> f : (if 6 * (YY (l + 1) - YY l) < YR (l + 1) ∧ YY (l + 2) = YY l + 2 * (YY (l + 1) - YY l) then (if BL l ≤ 2147483648 then 0 else 1) + 2 * (YY l - 1879048192) + 1073741824 * (YY (l + 1) - YY l) + … else 0) = p
  obtain ⟨-, -, a1, a2, a3, a4, a5, a6, F, a7⟩ := d
  --> a1 : 1879048192 ≤ YY l;  a2 : YY l ≤ YY (l + 1);  a3 : YY l + (YY (l + 1) - YY l) ≤ YY (l + 2)
  --> a4 : YY (l + 2) < 2147483648 + 268435456;  a5 : YR (l + 1) % 1024 ≤ 0;  a6 : YR (l + 1) ≤ 1048576
  --> F : YF (l + 1) < 9223372036854775808
  --> a7 : (BH l < 4294967296 ∧ BL l < 4294967296) ∧ (BH (l + 1) < 4294967296 ∧ BL (l + 1) < 4294967296) ∧ BH (l + 2) < 4294967296 ∧ BL (l + 2) < 4294967296
  refine ⟨by clear f; delta Fits; omega, ?_⟩; clear a7
  --> ⊢ (1 < p ↔ 6 * (YY (l + 1) - YY l) < YR (l + 1) ∧ YY (l + 2) - YY (l + 1) = YY (l + 1) - YY l) ∧ (1 < p → (p / 2 % 536870912 + 1879048192 = YY l ∧ YY l ≤ YY (l + 1) ∧ YY (l + 1) ≤ YY (l + 2)) ∧ ((p % 2 = 0 ↔ BL l ≤ 2147483648) ∧ p / 1073741824 % 262144 = YY (l + 1) - YY l ∧ p / 281474976710656 * 1024 = YR (l + 1)) ∧ YF (l + 1) % 8589934592 = YE (l + 1) 1 ∧ YF (l + 1) / 8589934592 = YE (l + 1) 0)
  obtain ⟨c, e⟩ | ⟨c, e⟩ := ite_eq_iff.1 f <;> clear f; swap; /-> c : ¬(6 * (YY (l + 1) - YY l) < YR (l + 1) ∧ YY (l + 2) = YY l + 2 * (YY (l + 1) - YY l));  e : 0 = p -/ exact ⟨by omega, fun _ => by exfalso; /-> x✝ : 1 < p  ⊢ False -/ omega⟩
  --> c : 6 * (YY (l + 1) - YY l) < YR (l + 1) ∧ YY (l + 2) = YY l + 2 * (YY (l + 1) - YY l)
  --> e : (if BL l ≤ 2147483648 then 0 else 1) + 2 * (YY l - 1879048192) + 1073741824 * (YY (l + 1) - YY l) + 281474976710656 * (YR (l + 1) / 1024) = p
  have : _ := ite_eq_iff.1 (rfl (a := if BL l ≤ 𝐎 then 0 else 1)); generalize (if BL l ≤ 𝐎 then 0 else 1) = z at *
  --> z : ℕ
  --> e : z + 2 * (YY l - 1879048192) + 1073741824 * (YY (l + 1) - YY l) + 281474976710656 * (YR (l + 1) / 1024) = p
  --> this : BL l ≤ 2147483648 ∧ 0 = z ∨ ¬BL l ≤ 2147483648 ∧ 1 = z
  obtain ⟨r, R⟩ : 1024 ∣ YR (l + 1) := by omega
  have E : z ≤ 1 ∧ YY (l + 1) - YY l < 262144 ∧ YY l - 1879048192 < 536870912 := by clear e; omega
  have U : p % 2 = z ∧ p / 2 % 536870912 = YY l - 1879048192 ∧ p / 1073741824 % 262144 = YY (l + 1) - YY l ∧ p / 281474976710656 = YR (l + 1) / 1024 := by
    clear * - e E; generalize YY (l + 1) - YY l = w, YY l - 1879048192 = y, YR (l + 1) / 1024 = k at *
    --> w y k : ℕ;  e : z + 2 * y + 1073741824 * w + 281474976710656 * k = p
    --> E : z ≤ 1 ∧ w < 262144 ∧ y < 536870912
    --> ⊢ p % 2 = z ∧ p / 2 % 536870912 = y ∧ p / 1073741824 % 262144 = w ∧ p / 281474976710656 = k
    have : p / 2 = y + 536870912 * (w + 262144 * k) ∧ p / 1073741824 = w + 262144 * k := by omega
    rw [this.1, this.2]; /-> ⊢ p % 2 = z ∧ (y + 536870912 * (w + 262144 * k)) % 536870912 = y ∧ (w + 262144 * k) % 262144 = w ∧ p / 281474976710656 = k -/ omega
  clear e; refine ⟨by omega, fun _ => ⟨by omega, by omega, ?_⟩⟩
  --> x✝ : 1 < p  ⊢ YF (l + 1) % 8589934592 = YE (l + 1) 1 ∧ YF (l + 1) / 8589934592 = YE (l + 1) 0
  clear * - F c; rw [YF, if_neg (by omega)] at F ⊢; delta pack at *; split_ifs at F ⊢ <;> omega
lemma Packed.loop (P : Packed t x n m a h o s nu lp lm) (k) {f} (F : f = 0 ∨ f = kval (YY l) (YY l) (BL l) (BH l) a h o s nu lp lm) :
    kloop k l f t x n m = ksum l (k + 1) a h o s nu lp lm := by
  induction k using Nat.strong_induction_on generalizing l f with | _ k ih
  --> ih : ∀ m_1 < k, ∀ {l f : ℕ}, f = 0 ∨ f = kval (YY l) (YY l) (BL l) (BH l) a h o s nu lp lm → kloop m_1 l f t x n m = ksum l (m_1 + 1) a h o s nu lp lm
  have K {r g} (e : r = panel l a h o s nu lp lm) (G : g = 0 ∨ g = kval (YY (l + 2)) (YY (l + 2)) (BL (l + 2)) (BH (l + 2)) a h o s nu lp lm) :
      (if k = 0 then r else r + kloop (k - 1) (l + 2) g t x n m) = ksum l (k + 1) a h o s nu lp lm := by
    rcases k with _ | k; /-> ih : ∀ m_1 < 0, …  ⊢ (if 0 = 0 then r else r + kloop (0 - 1) (l + 2) g t x n m) = ksum l (0 + 1) a h o s nu lp lm -/ simp [ksum, e]
    --> ih : ∀ m_1 < k + 1, …
    --> ⊢ (if k + 1 = 0 then r else r + kloop (k + 1 - 1) (l + 2) g t x n m) = ksum l (k + 1 + 1) a h o s nu lp lm
    rw [ih _ (by simp) G, e]; /-> ⊢ (if k + 1 = 0 then panel l a h o s nu lp lm else panel l a h o s nu lp lm + ksum (l + 2) (k + 1 - 1 + 1) a h o s nu lp lm) = ksum l (k + 1 + 1) a h o s nu lp lm -/ simp +arith [ksum, sum_range_succ' _ (k + 1)]
  clear ih; rw [kloop]; generalize e : YP (l + 1) = p; simp -implicitDefEqProofs only [flag_eq, kpointF_eq, ksimF_eq]
  --> p : ℕ;  e : YP (l + 1) = p  ⊢ (long)
  by_cases c : p = 1
  --> c : p = 1  ⊢ (long)
  · refine K ?_ (.inl (if_neg (by omega))); rw [if_neg (by omega), if_pos c]; delta kslow; /-> ⊢ panel l (x % 134217728) (x / 137438953472) (t / 2 % 4) (t % 2) (n % 536870912 + 1879048192) (m % 2147483648 + 1610612736) (m / 8589934592 + 1610612736) = panel l a h o s nu lp lm -/ simp only [P.e]
  --> c : ¬p = 1  ⊢ (long)
  obtain ⟨⟨f0, f1, f2⟩, I, J⟩ := YP_ok e c; clear e; rw [f2.b.2, P.e.2.1]
  --> f0 : Fits l;  f1 : Fits (l + 1);  f2 : Fits (l + 2)
  --> I : 1 < p ↔ 6 * (YY (l + 1) - YY l) < YR (l + 1) ∧ YY (l + 2) - YY (l + 1) = YY (l + 1) - YY l
  --> J : 1 < p → (p / 2 % 536870912 + 1879048192 = YY l ∧ YY l ≤ YY (l + 1) ∧ YY (l + 1) ≤ YY (l + 2)) ∧ ((p % 2 = 0 ↔ BL l ≤ 2147483648) ∧ p / 1073741824 % 262144 = YY (l + 1) - YY l ∧ p / 281474976710656 * 1024 = YR (l + 1)) ∧ YF (l + 1) % 8589934592 = YE (l + 1) 1 ∧ YF (l + 1) / 8589934592 = YE (l + 1) 0
  --> ⊢ (long)
  have C : (1 < p ∧ h ≤ 𝐒 ∧ (p % 2 = 0 ∨ m / 8589934592 = m % 𝐎 ∨ BH (l + 2) ≤ 𝐎)) ↔
      6 * (YY (l + 1) - YY l) < YR (l + 1) ∧ YY (l + 2) - YY (l + 1) = YY (l + 1) - YY l ∧ h ≤ 𝐒 ∧ ((if BL l ≤ 𝐎 then lp else lm) = lp ∨ BH (l + 2) ≤ 𝐎) := by
    rw [← and_assoc (a := _ < YR _), ← I]; refine and_congr_right fun d => ?_; haves (J d).2.1.1, P.e.2.2.2.2.2; clear J I K F; /-> d : 1 < p;  this✝¹ : p % 2 = 0 ↔ BL l ≤ 2147483648;  this✝ : m % 2147483648 + 1610612736 = lp ∧ m / 8589934592 + 1610612736 = lm  ⊢ h ≤ 1048576 ∧ (p % 2 = 0 ∨ m / 8589934592 = m % 2147483648 ∨ BH (l + 2) ≤ 2147483648) ↔ h ≤ 1048576 ∧ ((if BL l ≤ 2147483648 then lp else lm) = lp ∨ BH (l + 2) ≤ 2147483648) -/ split <;> omega
  by_cases d : 1 < p ∧ h ≤ 𝐒 ∧ (p % 2 = 0 ∨ m / 8589934592 = m % 𝐎 ∨ BH (l + 2) ≤ 𝐎); swap
  --> d : ¬(1 < p ∧ h ≤ 1048576 ∧ (p % 2 = 0 ∨ m / 8589934592 = m % 2147483648 ∨ BH (l + 2) ≤ 2147483648))
  --> ⊢ (long)
  · refine K ?_ (.inl (if_neg d)); rw [if_neg d, if_neg c, P.box f0 f1, P.box f1 f2]; delta panel; exact (if_neg (mt C.2 d)).symm
  --> d : 1 < p ∧ h ≤ 1048576 ∧ (p % 2 = 0 ∨ m / 8589934592 = m % 2147483648 ∨ BH (l + 2) ≤ 2147483648)
  --> ⊢ (long)
  obtain ⟨Y, U⟩ := J d.1; have V := (I.1 d.1).2; replace C := C.1 d; clear I J
  --> Y : p / 2 % 536870912 + 1879048192 = YY l ∧ YY l ≤ YY (l + 1) ∧ YY (l + 1) ≤ YY (l + 2)
  --> U : ((p % 2 = 0 ↔ BL l ≤ 2147483648) ∧ p / 1073741824 % 262144 = YY (l + 1) - YY l ∧ p / 281474976710656 * 1024 = YR (l + 1)) ∧ YF (l + 1) % 8589934592 = YE (l + 1) 1 ∧ YF (l + 1) / 8589934592 = YE (l + 1) 0
  --> V : YY (l + 2) - YY (l + 1) = YY (l + 1) - YY l
  --> C : 6 * (YY (l + 1) - YY l) < YR (l + 1) ∧ YY (l + 2) - YY (l + 1) = YY (l + 1) - YY l ∧ h ≤ 1048576 ∧ ((if BL l ≤ 2147483648 then lp else lm) = lp ∨ BH (l + 2) ≤ 2147483648)
  --> ⊢ (long)
  have y1 : p / 2 % 536870912 + (YY (l + 1) - YY l) + 1879048192 = YY (l + 1) := by clear * - Y; omega
  have G := P.point f2 (y := p / 2 % 536870912 + 2 * (YY (l + 1) - YY l)) (by clear * - Y V; /-> ⊢ p / 2 % 536870912 + 2 * (YY (l + 1) - YY l) + 1879048192 = YY (l + 2) -/ omega)
  --> G : kpoint (l + 2) (p / 2 % 536870912 + 2 * (YY (l + 1) - YY l)) (YB (l + 2)) t x n m = kval (YY (l + 2)) (YY (l + 2)) (BL (l + 2)) (BH (l + 2)) a h o s nu lp lm
  --> ⊢ (long)
  rw [if_pos d, if_pos d, U.1.2.1, G]; refine K ?_ (.inr rfl); delta panel; refine .trans ?_ (if_pos C).symm
  replace F := ite_eq_left_iff.2 F.resolve_left; delta ksim simq simerr
  --> F : (if f = 0 then … else f) = kval (YY l) (YY l) (BL l) (BH l) a h o s nu lp lm  ⊢ (long)
  simp -implicitDefEqProofs only [U, P.point f0 Y.1, P.point f1 y1, F, y1, f1.b, P.e]
  rw [apply_ite (· + 1610612736), P.e.2.2.2.2.2.1, P.e.2.2.2.2.2.2, add_assoc _ (umul (YE ..) _), (ite_eq_right_iff (p := t < 8)).2]
  --> ⊢ t < 8 → 2 = umul (YE (l + 1) 1) (dst nu 2147483648) + umul (YE (l + 1) 0) (dst (if BL l ≤ 2147483648 then lp else lm) 2147483648)
  intro c; /-> c : t < 8 -/ simp [P.u.1 c, dst, umul]
lemma ksum2_eq : ksum2 l n a h o s nu lp lm = ksum l n a h o s nu lp lm := by
  delta ksum2; refine ite_eq_right_iff.2 fun c => ?_
  --> c : 0 < n ∧ o < 4 ∧ s < 2 ∧ a < 134217728 ∧ 1879048192 ≤ nu ∧ nu < 2147483648 + 268435456 ∧ 1610612736 ≤ lp ∧ lp < 2147483648 + 1073741824 ∧ 1610612736 ≤ lm
  --> ⊢ kloop (n - 1) l 0 (2 * o + s + if nu = 2147483648 ∧ lp = 2147483648 ∧ lm = 2147483648 then 0 else 8) (a + h * 137438953472) (nu - 1879048192) (lp - 1610612736 + (lm - 1610612736) * 8589934592) = ksum l n a h o s nu lp lm
  rw [Packed.loop (a := a) (h := h) (o := o) (s := s) (nu := nu) (lp := lp) (lm := lm) _ _ (.inl rfl), Nat.sub_add_cancel c.1]
  --> ⊢ Packed … (a + h * 137438953472) (nu - 1879048192) … a h o s nu lp lm
  constructor <;> split <;> omega

end

section -- L.Kern

/-! Bounds for `D` and its derivatives. -/
noncomputable section
set_option maxHeartbeats 400000
open MeasureTheory Real Finset Numerics
variable {w : Wd} {q l a b c h o s zl zh nu lp lm : ℕ} {z t u A B G : ℝ}

def VB (v : ℝ) (n : ℕ) := n < 𝐈 → 𝐕 + v * 𝐖 ≤ n
lemma imul_ok (c : ℕ) {z m : ℕ} (v : ℝ) (hu : l ≤ u ∧ u ≤ h) (hv : z + v ≤ m) : c + v * u / 𝐒 ≤ imul c z m l h := by
  have := mul_facts hv ((nn _).trans hu.1); rw [imul]; split_ifs with k
  --> this : 0 ≤ (↑m - (↑z + v)) * (u - 0);  k : z < m
  --> ⊢ ↑c + v * u / 1048576 ≤ ↑(c + (m - z) * h / 1048576 + 1)
  · lin[mul_facts (cast_le_fact k.le) hu.2]
  --> this : 0 ≤ (↑m - (↑z + v)) * (u - 0);  k : ¬z < m
  --> ⊢ ↑c + v * u / 1048576 ≤ ↑(c - (z - m) * l / 1048576)
  · lin[mul_facts (cast_le_fact (not_lt.1 k)) hu.1]
def In (l h : ℕ) (z : ℝ) := -place l ≤ z ∧ z ≤ place h
lemma In.abs (k : In zl zh z) : (𝐎 - min zl zh : ℕ) ≤ |z * 𝐒| ∧ |z * 𝐒| ≤ (max zl zh - 𝐎 : ℕ) := by
  unfold In place at k; push_cast [cast_tsub]; /-> k : -((↑zl - 2147483648) / 1048576) ≤ z ∧ z ≤ (↑zh - 2147483648) / 1048576  ⊢ max (2147483648 - min ↑zl ↑zh) 0 ≤ |z * 1048576| ∧ |z * 1048576| ≤ max (max ↑zl ↑zh - 2147483648) 0 -/ grind
def sg (s : ℕ) : ℝ := if s = 0 then 1 else -1
def Hm (o : ℕ) (z : ℝ) := if o = 0 then 1 else if o = 1 then z else if o = 2 then z ^ 2 - 1 else 0
def Hl (o : ℕ) (z : ℝ) := if o = 1 then 2 else if o = 2 then 4 * z else 0
lemma herm_ok (k : In zl zh z) (o s) : 𝐎 + sg s * Hm o z * 𝐒 ≤ herm o s zl zh := by
  haves le_sq k.abs.1, sqle k.abs.2, k.1, k.2; unfold sg Hm herm; split_ifs <;> lin[]
lemma hlin_ok (k : In zl zh z) (ht : 0 ≤ t ∧ t ≤ h / 𝐒) (o s) : 𝐎 + sg s * (Hl o z + 2 * t * Hm o z) * 𝐒 ≤ hlin o s h zl zh := by
  grw [hlin, ← imul_ok (u := 2 * t * 𝐒) _ (sg s * Hm o z * 𝐒) ⟨by lin[], by lin[]⟩ (by lin[herm_ok k o s]), Hl]
  --> ⊢ 2147483648 + sg s * ((if o = 1 then 2 else if o = 2 then 4 * z else 0) + 2 * t * Hm o z) * 1048576 ≤ ↑(if o = 1 then 2 * herm 0 s zl zh - 2147483648 else if o = 2 then 4 * herm 1 s zl zh - 3 * 2147483648 else 2147483648) + sg s * Hm o z * 1048576 * (2 * t * 1048576) / 1048576
  have a := herm_ok k 0 s; have b := herm_ok k 1 s; simp [Hm] at a b; /-> a : 2147483648 + sg s * 1048576 ≤ ↑(herm 0 s zl zh);  b : 2147483648 + sg s * z * 1048576 ≤ ↑(herm 1 s zl zh) -/ split_ifs <;> lin[]
lemma quad_ok (a b u : ℕ) : 2 ^ 61 + (b - 𝐕 + (a - 𝐕) * u / 𝐒 : ℝ) * u ≤ quad a b u := by
  have := mul_facts (imul_ok b (z := 𝐕) (m := a) (u := u) (a - 𝐕) ⟨le_rfl, le_rfl⟩ (by simp)) (nn u); simp only [quad]; /-> this : 0 ≤ (↑(imul b 1099511627776 a u u) - (↑b + (↑a - 1099511627776) * ↑u / 1048576)) * (↑u - 0)  ⊢ … ≤ ↑(if 1099511627776 < imul b 1099511627776 a u u then 2305843009213693952 + (imul b 1099511627776 a u u - 1099511627776) * u else 2305843009213693952 - (1099511627776 - imul b 1099511627776 a u u) * u) -/ split <;> lin[]
lemma qmax_ok (A B : ℝ) (hu : l ≤ u ∧ u ≤ h) (ha : 𝐕 + A ≤ a) (hb : 𝐕 + B ≤ b) : 2 ^ 61 + (B + A * u / 𝐒) * u ≤ qmax a b l h := by
  have := (nn _).trans hu.1; grw [le_sub_iff_add_le'.2 ha, le_sub_iff_add_le'.2 hb, qmax]; clear ha hb; split_ifs with c
  --> this : 0 ≤ u;  c : 1099511627776 ≤ a
  --> ⊢ 2 ^ 61 + (↑b - 1099511627776 + (↑a - 1099511627776) * u / 1048576) * u ≤ ↑(max (quad a b l) (quad a b h))
  · replace c := cast_le_fact c; push_cast at c ⊢; grw [← quad_ok, ← quad_ok, le_max_iff]
    --> c : 1099511627776 ≤ ↑a
    --> ⊢ … ≤ 2 ^ 61 + (↑b - 1099511627776 + (↑a - 1099511627776) * ↑l / 1048576) * ↑l ∨ 2 ^ 61 + (↑b - 1099511627776 + (↑a - 1099511627776) * u / 1048576) * u ≤ 2 ^ 61 + (↑b - 1099511627776 + (↑a - 1099511627776) * ↑h / 1048576) * ↑h
    refine (le_total (b - 𝐕 + (a - 𝐕) * 2 * u / 𝐒) 0).imp (fun k => ?_) fun k => ?_
    --> k : ↑b - 1099511627776 + (↑a - 1099511627776) * 2 * u / 1048576 ≤ 0
    --> ⊢ 2 ^ 61 + (↑b - 1099511627776 + (↑a - 1099511627776) * u / 1048576) * u ≤ 2 ^ 61 + (↑b - 1099511627776 + (↑a - 1099511627776) * ↑l / 1048576) * ↑l
    · linarith [mul_facts k hu.1, mul_facts c (sq_nonneg (u - l))]
    --> k : 0 ≤ ↑b - 1099511627776 + (↑a - 1099511627776) * 2 * u / 1048576
    --> ⊢ 2 ^ 61 + (↑b - 1099511627776 + (↑a - 1099511627776) * u / 1048576) * u ≤ 2 ^ 61 + (↑b - 1099511627776 + (↑a - 1099511627776) * ↑h / 1048576) * ↑h
    · linarith [mul_facts k hu.2, mul_facts c (sq_nonneg (u - h))]
  --> this : 0 ≤ u;  c : ¬1099511627776 ≤ a
  --> ⊢ 2 ^ 61 + (↑b - 1099511627776 + (↑a - 1099511627776) * u / 1048576) * u ≤ ↑(quad a b (max l (min h ((b - 1099511627776) * 524288 / (1099511627776 - a)))) + 1048576)
  have p : (0 : ℝ) < 𝐕 - a := by lin[]
  obtain ⟨x, e, x1, x2⟩ : ∃ x : ℝ, x * (𝐕 - a) = (b - 𝐕) * 524288 ∧ ((b - 𝐕) * 524288 / (𝐕 - a) : ℕ) ≤ max x 0 ∧ x ≤ ((b - 𝐕) * 524288 / (𝐕 - a) : ℕ) + 1 := by
    refine ⟨_, div_mul_cancel₀ _ p.ne', ?_, ?_⟩
    --> ⊢ … ≤ max ((↑b - 1099511627776) * 524288 / (1099511627776 - ↑a)) 0
    · rcases le_total b 𝐕 with k | k; simp [k]; grw [← le_max_left]; /-> k : 1099511627776 ≤ b  ⊢ ↑((b - 1099511627776) * 524288 / (1099511627776 - a)) ≤ (↑b - 1099511627776) * 524288 / (1099511627776 - ↑a) -/ lin[]
    --> ⊢ (↑b - 1099511627776) * 524288 / (1099511627776 - ↑a) ≤ …
    · grw [← (cast_div_facts ..).2, Nat.cast_sub (by omega : a ≤ 𝐕)]; push_cast; gcongr; /-> ⊢ (↑b - 1099511627776) * 524288 ≤ ↑(b - 1099511627776) * 524288 + 1 -/ lin[]
  generalize _ / (𝐕 - a) = n at *
  --> n : ℕ;  x1 : ↑n ≤ max x 0;  x2 : x ≤ ↑n + 1  ⊢ … ≤ ↑(quad a b (max l (min h n)) + 1048576)
  have : ((max l (min h n) : ℕ) - x) ^ 2 ≤ (u - x) ^ 2 + 1 := by
    obtain k | k : |(max l (min h n) : ℕ) - x| ≤ |u - x| ∨ |(max l (min h n) : ℕ) - x| ≤ 1 := by clear e c p; push_cast; /-> ⊢ |max (↑l) (min ↑h ↑n) - x| ≤ |u - x| ∨ |max (↑l) (min ↑h ↑n) - x| ≤ 1 -/ grind
    exacts [by linarith [sq_le_sq.2 k], by linarith [sqle k, sq_nonneg (u - x)]]
  generalize max l _ = v at *; grw [Nat.cast_add, ← quad_ok]; /-> v : ℕ;  this : (↑v - x) ^ 2 ≤ (u - x) ^ 2 + 1  ⊢ … ≤ 2 ^ 61 + (↑b - 1099511627776 + (↑a - 1099511627776) * ↑v / 1048576) * ↑v + ↑1048576 -/ linear_combination (norm := lin[]) (𝐕 - a) / 𝐒 * this + (v - u) / 524288 * e
lemma pmax_ok {bl bh bp bm mp mm np nm : ℕ} {M M' N : ℝ} (k : In bl bh G) (hc : 𝐕 + A ≤ c) (h1 : 𝐕 + B ≤ bp) (h2 : 𝐕 - B ≤ bm)
    (h3 : 𝐕 + M ≤ mp) (h4 : 𝐕 + M' ≤ mm) (h5 : 𝐕 + N ≤ np) (h6 : 𝐕 - N ≤ nm) :
    2 ^ 62 + A * (G * 𝐒 - a) ^ 2 / 𝐒 + B * (G * 𝐒 - a) + (M * max G 0 ^ 2 + M' * max (-G) 0 ^ 2 + N * G) * 𝐒 ≤ pmax a bl bh c bp bm mp mm np nm := by
  obtain ⟨k1, k2⟩ := k; simp only [pmax, Nat.cast_max, le_max_iff]
  --> k1 : -place bl ≤ G;  k2 : G ≤ place bh  ⊢ (long)
  have i (x m v) := imul_ok x (z := 𝐕) (m := m) (u := (2 * a : ℕ)) v ⟨le_rfl, le_rfl⟩
  --> i : ∀ (x m : ℕ) (v : ℝ), ↑1099511627776 + v ≤ ↑m → ↑x + v * ↑(2 * a) / 1048576 ≤ ↑(imul x 1099511627776 m (2 * a) (2 * a))
  --> ⊢ (long)
  have j := i (np + 𝐕) (𝐈 - c) (𝐕 - c) (by lin[]); replace i := i (nm + bm - 𝐕) c (c - 𝐕) (by simp)
  --> j : ↑(np + 1099511627776) + (1099511627776 - ↑c) * ↑(2 * a) / 1048576 ≤ ↑(imul (np + 1099511627776) 1099511627776 (2199023255552 - c) (2 * a) (2 * a))
  --> i : ↑(nm + bm - 1099511627776) + (↑c - 1099511627776) * ↑(2 * a) / 1048576 ≤ ↑(imul (nm + bm - 1099511627776) 1099511627776 c (2 * a) (2 * a))
  --> ⊢ (long)
  have L {a b : ℕ} (h : (a : ℝ) < b) : a < b := mod_cast h
  have E {a b : ℕ} (h : (a : ℝ) ≤ b) : a ≤ b := mod_cast h
  have := mul_facts hc (sq_nonneg (G * 𝐒 - a))
  --> this : 0 ≤ (↑c - (1099511627776 + A)) * ((G * 1048576 - ↑a) ^ 2 - 0)  ⊢ (long)
  rcases lt_or_ge G 0 with g | g
  --> g : G < 0  ⊢ (long)
  · left; grw [if_pos (L (by lin[])), Nat.cast_add, ← quad_ok, ← qmax_ok (u := -G * 𝐒) (c - 𝐕 + M') (bm - 𝐕 - N + (c - 𝐕) * 2 * a / 𝐒) ⟨by rw [cast_tsub]; apply max_le <;> lin[], by lin[]⟩ (by lin[]) (by lin[]),
      max_eq_right g.le, max_eq_left (by linarith)]
    --> ⊢ … + (M * 0 ^ 2 + M' * (-G) ^ 2 + N * G) * 1048576 ≤ 2 ^ 61 + (↑bm - 1099511627776 - N + (↑c - 1099511627776) * 2 * ↑a / 1048576 + (↑c - 1099511627776 + M') * (-G * 1048576) / 1048576) * (-G * 1048576) + (2 ^ 61 + (↑bm - 1099511627776 + (↑c - 1099511627776) * ↑a / 1048576) * ↑a)
    linarith [mul_facts h2 g.le, mul_facts h2 (nn a)]
  --> g : 0 ≤ G  ⊢ (long)
  right; rw [max_eq_left g, max_eq_right (by linarith)]
  have l : (𝐎 - bl : ℕ) ≤ G * 𝐒 := by rw [cast_tsub]; /-> ⊢ max (↑2147483648 - ↑bl) 0 ≤ G * 1048576 -/ apply max_le <;> lin[]
  refine (lt_or_ge (G * 𝐒) a).imp (fun d => ?_) fun d => ?_
  --> d : G * 1048576 < ↑a
  --> ⊢ … + (M * G ^ 2 + M' * 0 ^ 2 + N * G) * 1048576 ≤ ↑(if 2147483648 ≤ bh ∧ 2147483648 < bl + a ∧ 0 < a then qmax (c + mp - 1099511627776) (imul (np + 1099511627776) 1099511627776 (2199023255552 - c) (2 * a) (2 * a) - bm) (2147483648 - bl) (min (bh - 2147483648) a) + quad c bm a else 0)
  · grw [if_pos ⟨E (by lin[]), L (by lin[]), L (by lin[])⟩, Nat.cast_add, ← quad_ok, ← qmax_ok (c - 𝐕 + M) (N - (bm - 𝐕) - (c - 𝐕) * 2 * a / 𝐒) ⟨l, by push_cast; apply le_min <;> lin[]⟩ (by lin[]) (by lin[])]
    --> ⊢ … ≤ 2 ^ 61 + (N - (↑bm - 1099511627776) - (↑c - 1099511627776) * 2 * ↑a / 1048576 + (↑c - 1099511627776 + M) * (G * 1048576) / 1048576) * (G * 1048576) + (2 ^ 61 + (↑bm - 1099511627776 + (↑c - 1099511627776) * ↑a / 1048576) * ↑a)
    linarith [mul_facts h2 d.le]
  --> d : ↑a ≤ G * 1048576
  --> ⊢ … + (M * G ^ 2 + M' * 0 ^ 2 + N * G) * 1048576 ≤ ↑(if 2147483648 + a ≤ bh then qmax (c + mp - 1099511627776) (imul (np + 1099511627776) 1099511627776 (2199023255552 - c) (2 * a) (2 * a) + bp - 2199023255552) (max (2147483648 - bl) a) (bh - 2147483648) + quad c (2199023255552 - bp) a else 0)
  · grw [if_pos (E (by lin[])), Nat.cast_add, ← quad_ok, ← qmax_ok (u := G * 𝐒) (c - 𝐕 + M) (N + (bp - 𝐕) - (c - 𝐕) * 2 * a / 𝐒) ⟨by push_cast; exact max_le l d, by lin[]⟩ (by lin[]) (by lin[]), ← cast_sub_facts]
    --> ⊢ … ≤ 2 ^ 61 + (N + (↑bp - 1099511627776) - (↑c - 1099511627776) * 2 * ↑a / 1048576 + (↑c - 1099511627776 + M) * (G * 1048576) / 1048576) * (G * 1048576) + (2 ^ 61 + (↑2199023255552 - ↑bp - 1099511627776 + (↑c - 1099511627776) * ↑a / 1048576) * ↑a)
    push_cast; /-> ⊢ … ≤ … + (2 ^ 61 + (2199023255552 - ↑bp - 1099511627776 + (↑c - 1099511627776) * ↑a / 1048576) * ↑a) -/ linarith [mul_facts h1 d]
def KA (o : ℕ) (a t y G : ℝ) := ph (y - (a + t)) * (Hm o (y - (a + t)) * (a - G) ^ 2 + (Hl o (y - (a + t)) + 2 * t * Hm o (y - (a + t))) * (a - G))
def KI (o s nu lp lm : ℕ) (a t y G : ℝ) := sg s * KA o a t y G - place nu * KA 1 0 0 y G - (place lp * (ph y * max G 0 ^ 2) + place lm * (ph y * max (-G) 0 ^ 2))
@[fun_prop] lemma PG.KA {g} (h : PG g) (o a t) : PG fun y => Hm o (y - a) * (u - g y) ^ 2 + (Hl o (y - a) + t * Hm o (y - a)) * (u - g y) := by
  unfold Hm Hl; /-> ⊢ PG fun y => (if o = 0 then 1 else if o = 1 then y - a else if o = 2 then (y - a) ^ 2 - 1 else 0) * (u - g y) ^ 2 + ((if o = 1 then 2 else if o = 2 then 4 * (y - a) else 0) + t * if o = 0 then 1 else if o = 1 then y - a else if o = 2 then (y - a) ^ 2 - 1 else 0) * (u - g y) -/ split_ifs <;> fun_prop
lemma dec_KA (w : Wd) (o a t) : Dec fun y => KA o a t y (w.g y) := (dec_ph _).mul (w.pg.KA ..)
macro_rules | `(tactic| dec) => `(tactic| with_reducible exact dec_KA _ _ _ _)
lemma KA_maj {c r Z U d a : ℝ} {g : ℝ → ℝ} (m : Maj c r (fun y => a - g y) U) (hr : 0 ≤ r) (ht : |t| ≤ 1) (hZ : |c - (a + t)| + r + 1 ≤ Z) (Z2 : 2 ≤ Z) (hd : d ≤ |c - (a + t)| - r) (o) :
    Maj c r (fun y => KA o a t y (g y)) (exp (r ^ 2 / 2) * (ph (max d 0) * Z ^ min o 2 * (U + 2) ^ 2)) := by
  have U0 := (abs_nonneg _).trans (m.le (t := c) (by simpa))
  --> U0 : 0 ≤ U
  have z : Maj c r (· - (a + t)) (Z - 1) := (Maj.lin _).mono (by linarith)
  have k : Maj c r (fun y => Hm o (y - (a + t))) (Z ^ min o 2) ∧ Maj c r (fun y => Hl o (y - (a + t))) (2 * Z ^ min o 2) := by
    rcases o with _ | _ | _ | o <;> simp [Hm, Hl] <;> constructor <;> try exact (Maj.const _).mono (by simp <;> nlinarith)
    --> ⊢ Maj c r (fun y => y - (a + t)) Z
    exacts [z.mono (by simp), ((z.pow 2).sub (.const _)).mono (by simp; linarith), ((Maj.const _).mul z).mono (by simp; /-> ⊢ 4 * (Z - 1) ≤ 2 * Z ^ 2 -/ nlinarith)]
  refine ((Maj.ph _ hd).mul ((k.1.mul (m.pow 2)).add ((k.2.add ((Maj.const _).mul k.1)).mul m))).mono ?_
  --> ⊢ nrm * rexp ((r ^ 2 - max d 0 ^ 2) / 2) * (Z ^ min o 2 * U ^ 2 + (2 * Z ^ min o 2 + |2 * t| * Z ^ min o 2) * U) ≤ rexp (r ^ 2 / 2) * …
  grw [abs_mul, ht, sub_eq_add_neg, add_div, exp_add, ph]; field_simp; simp; /-> ⊢ U * (U + (2 + 2)) ≤ (U + 2) ^ 2 -/ linarith

variable [Eng]
lemma ph_ok (k : In zl zh z) : phl zl zh ≤ ph z * 𝐖 ∧ ph z * 𝐖 ≤ phu zl zh := by
  constructor
  --> ⊢ ↑(phl zl zh) ≤ ph z * 4294967296
  · grw [ph, ← Eng.n0, ← exp_add, phl, Nat.cast_div_le, exl_le (x := -(963577 / 𝐒) + -z ^ 2 / 2) _ (by lin[sqle k.abs.2])]; /-> ⊢ 2 ^ 36 * rexp (-(963577 / 1048576) + -z ^ 2 / 2) / ↑16 ≤ rexp (-(963577 / 1048576) + -z ^ 2 / 2) * 4294967296 -/ lin[]
  --> ⊢ ph z * 4294967296 ≤ ↑(phu zl zh)
  · grw [ph, Eng.n1, ← exp_add, phu, le_exu (hsq (𝐎 - min zl zh) + 963576) (by lin[le_sq k.abs.1])]; /-> ⊢ ↑(exu (hsq (2147483648 - min zl zh) + 963576)) / 2 ^ 36 * 4294967296 ≤ ↑(exu (hsq (2147483648 - min zl zh) + 963576) / 16 + 1) -/ lin[]
lemma kval_ok {y1 y2 bl bh : ℕ} {y} (p : place y1 ≤ y) (q : y ≤ place y2) (k : In bl bh G) (ht : 0 ≤ t ∧ t ≤ h / 𝐒) :
    (KI o s nu lp lm (a / 𝐒) t y G + 512) * 2 ^ 28 ≤ kval y1 y2 bl bh a h o s nu lp lm := by
  have z : In (𝐖 + a + h - y1) (y2 - a) (y - (a / 𝐒 + t)) := ⟨by lin[], by lin[]⟩
  have Y : In (𝐖 - y1) y2 y := ⟨by lin[], q⟩
  have I {l h m : ℕ} {z v} (p : In l h z) (k : 𝐎 + v * 𝐒 ≤ (m : ℝ)) : 𝐕 + v * ph z * 𝐖 ≤ imul 𝐕 𝐎 m (phl l h) (phu l h) := by
    lin[imul_ok (z := 𝐎) 𝐕 _ (ph_ok p) k]
  have F {mp mm np nm M M' N} := @pmax_ok a _ _ _ _ _ _ _ _ mp mm np nm M M' N k (I z (herm_ok z o s)) (I z (hlin_ok z ht o (1 - s)))
    ((I z (hlin_ok z ht o s)).trans' (by rw [show sg (1 - s) = -sg s by cases s <;> simp [sg]]; /-> mp mm np nm : ℕ;  M M' N : ℝ  ⊢ 1099511627776 - -sg s * (Hl o (y - (↑a / 1048576 + t)) + 2 * t * Hm o (y - (↑a / 1048576 + t))) * ph (y - (↑a / 1048576 + t)) * 4294967296 ≤ 1099511627776 + sg s * (Hl o (y - (↑a / 1048576 + t)) + 2 * t * Hm o (y - (↑a / 1048576 + t))) * ph (y - (↑a / 1048576 + t)) * 4294967296 -/ linarith))
  rw [show sg (1 - s) = -sg s by cases s <;> simp [sg]] at F
  have D {n : ℕ} {u v : ℝ} (h : u ≤ n) (k : (v + 2 ^ 37) * 2 ^ 24 = u) : v ≤ (n / 16777216 + 1 - 137438953472 : ℕ) := by clear * - h k; lin[]
  simp only [kval]; refine ite_ok (fun n : ℕ => _ ≤ (n : ℝ)) (fun c => D (F (M := 0) (M' := 0) (N := 0) (by simp) (by simp) (by simp) (by simp)) ?_) fun c => ?_
  --> c : nu = 2147483648 ∧ lp = 2147483648 ∧ lm = 2147483648
  --> ⊢ (… + 2 ^ 37) * 2 ^ 24 = 2 ^ 62 + sg s * Hm o (y - (↑a / 1048576 + t)) * ph (y - (↑a / 1048576 + t)) * 4294967296 * (G * 1048576 - ↑a) ^ 2 / 1048576 + -sg s * (Hl o (y - (↑a / 1048576 + t)) + 2 * t * Hm o (y - (↑a / 1048576 + t))) * ph (y - (↑a / 1048576 + t)) * 4294967296 * (G * 1048576 - ↑a) + (0 * max G 0 ^ 2 + 0 * max (-G) 0 ^ 2 + 0 * G) * 1048576
  · simp [KI, c, place, KA]; ring
  --> c : ¬(nu = 2147483648 ∧ lp = 2147483648 ∧ lm = 2147483648)  ⊢ (long)
  have M (l) : 𝐎 + (-place nu * y - place l) * 𝐒 ≤ (imul 𝐖 𝐎 (if nu < 𝐎 then y2 else 𝐖 - y1) (dst nu 𝐎) (dst nu 𝐎) - l : ℕ) := by
    grw [← cast_sub_facts, ← imul_ok _ ((if nu < 𝐎 then y else -y) * 𝐒) ⟨le_rfl, le_rfl⟩ (by split <;> lin[]), dst]; /-> ⊢ … ≤ ↑4294967296 + (if nu < 2147483648 then y else -y) * 1048576 * ↑(if nu < 2147483648 then 2147483648 - nu else nu - 2147483648) / 1048576 - ↑l -/ split <;> lin[]
  refine D (F (I Y (M _)) (I Y (M _)) (I (v := 2 * place nu) Y (by lin[])) ((I (v := -2 * place nu) Y (by lin[])).trans' (by linarith))) ?_
  simp only [KI, KA, Hm.eq_1 1, Hl.eq_1 1]; rcases le_total G 0 with g | g <;> simp [g] <;> ring
lemma simerr_ok {r v : ℕ} (m : ∀ a, Maj (place (YY l)) (r / 𝐒) (fun t => a - w.g t) (|a - w.g (place (YY l))| + 3 / (r / 𝐒))) (r0 : 0 < r) (r1 : r ≤ 𝐒)
    (k : In (BL l) (BH l) (w.g (place (YY l)))) (ht : 0 ≤ t ∧ t ≤ h / 𝐒) (h1 : h ≤ 𝐒) (a o : ℕ) :
    ∃ A, Maj (place (YY l)) (r / 𝐒) (fun y => KA o (a / 𝐒) t y (w.g y)) A ∧ A * (v / r) ^ 4 * 2 ^ 28 ≤ simerr l v r a h o := by
  have z : In (𝐖 + a + h - YY l) (YY l - a) (place (YY l) - (a / 𝐒 + t)) := ⟨by lin[], by lin[]⟩
  have g : In (BL l + a) (BH l - a) (w.g (place (YY l)) - a / 𝐒) := ⟨by lin[k.1], by lin[k.2]⟩
  replace z := z.abs.2; replace g := g.abs.2; rw [max_comm] at g; simp only [abs_mul, Nat.abs_ofNat, abs_sub_comm (w.g _)] at z g
  --> z : |place (YY l) - (↑a / 1048576 + t)| * 1048576 ≤ ↑(max (4294967296 + a + h - YY l) (YY l - a) - 2147483648)
  --> g : |↑a / 1048576 - w.g (place (YY l))| * 1048576 ≤ ↑(max (BH l - a) (BL l + a) - 2147483648)
  obtain ⟨Z, U, e1, e2⟩ : ∃ Z U, max (𝐖 + a + h - YY l) (YY l - a) - 𝐎 = Z ∧ max (BH l - a) (BL l + a) - 𝐎 = U := ⟨_, _, rfl, rfl⟩
  simp only [simerr, e1, e2] at z g ⊢; clear e1 e2
  --> z : |place (YY l) - (↑a / 1048576 + t)| * 1048576 ≤ ↑Z
  --> g : |↑a / 1048576 - w.g (place (YY l))| * 1048576 ≤ ↑U  ⊢ (long)
  have p : ph (max (|place (YY l) - (a / 𝐒 + t)| - r / 𝐒) 0) * 𝐖 ≤ phu (𝐖 + a + h + r - YY l) (YY l + r - a) := by
    obtain ⟨x, e, f⟩ : ∃ x, |x| ≤ max (|place (YY l) - (a / 𝐒 + t)| - r / 𝐒) 0 ∧ |place (YY l) - (a / 𝐒 + t) - x| ≤ r / 𝐒 := by
      generalize place _ - _ = z; clear * -; have := nn r; /-> z : ℝ;  this : 0 ≤ ↑r  ⊢ ∃ x, |x| ≤ max (|z| - ↑r / 1048576) 0 ∧ |z - x| ≤ ↑r / 1048576 -/ exact ⟨max (z - r / 𝐒) (min (z + r / 𝐒) 0), by grind⟩
    rw [abs_le] at f; grw [ph_mono (e.trans (le_abs_self _))]; /-> f : -(↑r / 1048576) ≤ place (YY l) - (↑a / 1048576 + t) - x ∧ place (YY l) - (↑a / 1048576 + t) - x ≤ ↑r / 1048576  ⊢ ph x * 4294967296 ≤ ↑(phu (4294967296 + a + h + r - YY l) (YY l + r - a)) -/ exact (ph_ok ⟨by lin[], by lin[]⟩).2
  refine ⟨_, KA_maj (Z := Z / 𝐒 + 2) (m _) (by positivity) (abs_le.2 ⟨by linarith, by lin[]⟩) (by lin[]) (by lin[]) le_rfl o, ?_⟩
  have M {a b : ℕ} {x y : ℝ} (p : x ≤ a) (q : y * 𝐒 ≤ b) (y0 : 0 ≤ y := by positivity) : x * y ≤ umul a b := by
    clear * - p q y0; grw [p]; /-> ⊢ ↑a * y ≤ ↑(umul a b) -/ lin[mul_facts q (nn a)]
  have T : v / r * 𝐒 ≤ ((v * 𝐒 / r + 1 : ℕ) : ℝ) := by grw [Nat.cast_add_one, ← (cast_div_facts ..).2]; push_cast; field_simp; /-> ⊢ ↑v * 1048576 ≤ ↑v * 1048576 + 1 -/ simp
  generalize v * 𝐒 / r + 1 = n at *
  --> n : ℕ;  T : ↑v / ↑r * 1048576 ≤ ↑n  ⊢ (long)
  have V := M (M (x := (U / 𝐒 + 2.4 / (r / 𝐒) + 3) * 𝐒) (a := U + 2638827906663 / r + 3 * 𝐒 + 1) (by
    --> ⊢ (↑U / 1048576 + 2.4 / (↑r / 1048576) + 3) * 1048576 ≤ ↑(U + 2638827906663 / r + 3 * 1048576 + 1)
    have := (cast_div_facts 2638827906663 r).2; generalize 2638827906663 / r = k at this; clear * - this; push_cast at *
    --> k : ℕ;  this : (2638827906663 + 1) / ↑r ≤ ↑k + 1
    --> ⊢ (↑U / 1048576 + 2.4 / (↑r / 1048576) + 3) * 1048576 ≤ ↑U + ↑k + 3145728 + 1
    rw [div_div_eq_mul_div]; linear_combination this + 1.6 * inv_nonneg.2 (nn r)) T) T
  --> V : (↑U / 1048576 + 2.4 / (↑r / 1048576) + 3) * 1048576 * (↑v / ↑r) * (↑v / ↑r) ≤ ↑(umul (umul (U + 2638827906663 / r + 3 * 1048576 + 1) n) n)
  --> ⊢ (long)
  rw [mul_right_comm _ 𝐒, mul_right_comm _ 𝐒] at V; generalize umul (umul _ n) n = V' at *; generalize phu .. = P at *
  --> V' : ℕ;  V : (↑U / 1048576 + 2.4 / (↑r / 1048576) + 3) * (↑v / ↑r) * (↑v / ↑r) * 1048576 ≤ ↑V';  P : ℕ
  --> p : ph (max (|place (YY l) - (↑a / 1048576 + t)| - ↑r / 1048576) 0) * 4294967296 ≤ ↑P
  --> ⊢ rexp ((↑r / 1048576) ^ 2 / 2) * (ph (max (|place (YY l) - (↑a / 1048576 + t)| - ↑r / 1048576) 0) * (↑Z / 1048576 + 2) ^ min o 2 * (|↑a / 1048576 - w.g (place (YY l))| + 3 / (↑r / 1048576) + 2) ^ 2) * (↑v / ↑r) ^ 4 * 2 ^ 28 ≤ ↑(umul (umul (umul P (if o = 0 then 1048576 else if o = 1 then Z + 2 * 1048576 else umul (Z + 2 * 1048576) (Z + 2 * 1048576))) V') V' / 8 + 1)
  have := M (M (M (y := (Z / 𝐒 + 2) ^ min o 2) (b := if o = 0 then 𝐒 else if o = 1 then Z + 2 * 𝐒 else umul (Z + 2 * 𝐒) (Z + 2 * 𝐒)) p
    (by clear * -; rcases o with _ | _ | o <;> simp <;> lin[])) V) V
  --> this : ph (max (|place (YY l) - (↑a / 1048576 + t)| - ↑r / 1048576) 0) * 4294967296 * (↑Z / 1048576 + 2) ^ min o 2 * ((↑U / 1048576 + 2.4 / (↑r / 1048576) + 3) * (↑v / ↑r) * (↑v / ↑r)) * ((↑U / 1048576 + 2.4 / (↑r / 1048576) + 3) * (↑v / ↑r) * (↑v / ↑r)) ≤ ↑(umul (umul (umul P (if o = 0 then 1048576 else if o = 1 then Z + 2 * 1048576 else umul (Z + 2 * 1048576) (Z + 2 * 1048576))) V') V')
  grw [Nat.cast_add_one, ← (cast_div_facts ..).2, ← this, ← le_add_of_nonneg_right zero_le_one, show |a / 𝐒 - w.g (place (YY l))| ≤ U / 𝐒 by linarith]
  --> ⊢ rexp ((↑r / 1048576) ^ 2 / 2) * (… * (↑U / 1048576 + 3 / (↑r / 1048576) + 2) ^ 2) * (↑v / ↑r) ^ 4 * 2 ^ 28 ≤ ph (max (|place (YY l) - (↑a / 1048576 + t)| - ↑r / 1048576) 0) * 4294967296 * (↑Z / 1048576 + 2) ^ min o 2 * ((↑U / 1048576 + 2.4 / (↑r / 1048576) + 3) * (↑v / ↑r) * (↑v / ↑r)) * ((↑U / 1048576 + 2.4 / (↑r / 1048576) + 3) * (↑v / ↑r) * (↑v / ↑r)) / ↑8
  have E (r U : ℝ) (a : 0 < r) (b : r ≤ 1) (c : 0 ≤ U) : exp (r ^ 2 / 2) ≤ 2 * (U + 2.4 / r + 3) ^ 2 / (U + 3 / r + 2) ^ 2 := by
    trans 1 + r
    --> ⊢ rexp (r ^ 2 / 2) ≤ 1 + r
    · grw [exp_bound_div_one_sub_of_interval (by positivity) (by nlinarith), div_le_iff₀] <;> nlinarith [mul_pos a a]
    --> ⊢ 1 + r ≤ 2 * (U + 2.4 / r + 3) ^ 2 / (U + 3 / r + 2) ^ 2
    field_simp; have k := mul_nonneg a.le c; generalize r * U = u at *; /-> u : ℝ;  k : 0 ≤ u  ⊢ (1 + r) * (u + 3 + r * 2) ^ 2 ≤ 2 * (u + 2.4 + r * 3) ^ 2 -/ nlinarith only [mul_facts b (sq_nonneg (u + 2 * r)), mul_facts b k, a, k, mul_facts b a.le, mul_pos a a]
  grw [E _ (U / 𝐒) (by positivity) (by grw [r1]; simp) (by positivity)]; clear * - r0; push_cast; field_simp; /-> ⊢ 2 ^ 29 * ↑v ^ 4 * 8 ≤ ↑v ^ 4 * 4294967296 -/ linarith
lemma dec_KI (a) : Dec fun y => KI o s nu lp lm a t y (w.g y) := by unfold KI; /-> ⊢ Dec fun y => sg s * KA o a t y (w.g y) - place nu * KA 1 0 0 y (w.g y) - (place lp * (ph y * max (w.g y) 0 ^ 2) + place lm * (ph y * max (-w.g y) 0 ^ 2)) -/ dec
lemma panel_ok (p : Sp w q) (f : full q = 1) (l0 : LO q ≤ l) (l1 : l + 2 < LO (q + 1)) (ht : 0 ≤ t ∧ t ≤ h / 𝐒) :
    ((∫ y in place (YY l)..place (YY (l + 2)), KI o s nu lp lm (a / 𝐒) t y (w.g y)) + 512 * (place (YY (l + 2)) - place (YY l))) * 2 ^ 48 ≤ panel l a h o s nu lp lm := by
  have N (i) (k : l ≤ i ∧ i ≤ l + 2 := by omega) : Node q i := ⟨by omega, by omega⟩
  have y1 : YY l ≤ YY (l + 1) := by om[p.node (N l)]
  have y2 : YY (l + 1) ≤ YY (l + 2) := (p.node (N (l + 1))).2.2.2.2.resolve_left (by omega)
  have G {i j y} (n : Node q i) (m : Node q j) (a : place (YY i) ≤ y) (b : y ≤ place (YY j)) : In (BL i) (BH j) (w.g y) :=
    ⟨(BL_ok p f n).trans (w.g_mono a), (w.g_mono b).trans (BH_ok p f m)⟩
  have K {i j y} (n m u v) := @kval_ok a h o s nu lp lm t _ _ _ _ _ _ _ u v (@G i j y n m u v) ht
  --> K : ∀ {i j : ℕ} {y : ℝ}, Node q i → Node q j → place (YY i) ≤ y → y ≤ place (YY j) → (KI o s nu lp lm (↑a / 1048576) t y (w.g y) + 512) * 2 ^ 28 ≤ ↑(kval (YY i) (YY j) (BL i) (BH j) a h o s nu lp lm)
  simp only [panel]; generalize hm : (if BL l ≤ 𝐎 then lp else lm) = m; split_ifs with c; swap
  --> m : ℕ;  hm : (if BL l ≤ 2147483648 then lp else lm) = m
  --> c : ¬(6 * (YY (l + 1) - YY l) < YR (l + 1) ∧ YY (l + 2) - YY (l + 1) = YY (l + 1) - YY l ∧ h ≤ 1048576 ∧ (m = lp ∨ BH (l + 2) ≤ 2147483648))
  --> ⊢ … ≤ ↑((YY (l + 1) - YY l) * kval (YY l) (YY (l + 1)) (BL l) (BH (l + 1)) a h o s nu lp lm + (YY (l + 2) - YY (l + 1)) * kval (YY (l + 1)) (YY (l + 2)) (BL (l + 1)) (BH (l + 2)) a h o s nu lp lm)
  · have I {i j} (n m) (k : YY i ≤ YY j) := jmono (place_le k) (fun y u v => le_sub_iff_add_le.2 ((le_div_iff₀ (by simp)).2 (K n m u.le v.le))) (.inl (dec_KI _))
    --> I : ∀ {i j : ℕ}, Node q i → Node q j → YY i ≤ YY j → ∫ (x : ℝ) in place (YY i)..place (YY j), KI o s nu lp lm (↑a / 1048576) t x (w.g x) ≤ ∫ (x : ℝ) in place (YY i)..place (YY j), ↑(kval (YY i) (YY j) (BL i) (BH j) a h o s nu lp lm) / 2 ^ 28 - 512
    grw [← intervalIntegral.integral_add_adjacent_intervals (b := place (YY (l + 1))) (dec_KI _).i.intervalIntegrable (dec_KI _).i.intervalIntegrable,
      I (N l) (N (l + 1)) y1, I (N (l + 1)) (N (l + 2)) y2]; simp; lin[]
  --> m : ℕ;  hm : (if BL l ≤ 2147483648 then lp else lm) = m
  --> c : 6 * (YY (l + 1) - YY l) < YR (l + 1) ∧ YY (l + 2) - YY (l + 1) = YY (l + 1) - YY l ∧ h ≤ 1048576 ∧ (m = lp ∨ BH (l + 2) ≤ 2147483648)
  --> ⊢ … ≤ ↑((YY (l + 1) - YY l) * ((kval (YY l) (YY l) (BL l) (BH l) a h o s nu lp lm + 4 * kval (YY (l + 1)) (YY (l + 1)) (BL (l + 1)) (BH (l + 1)) a h o s nu lp lm + kval (YY (l + 2)) (YY (l + 2)) (BL (l + 2)) (BH (l + 2)) a h o s nu lp lm + simerr (l + 1) (YY (l + 1) - YY l) (YR (l + 1)) a h o + umul (YE (l + 1) 1) (dst nu 2147483648) + umul (YE (l + 1) 0) (dst m 2147483648)) / 3 + 1))
  obtain ⟨c1, c2, c3, c4⟩ := c
  --> c1 : 6 * (YY (l + 1) - YY l) < YR (l + 1);  c2 : YY (l + 2) - YY (l + 1) = YY (l + 1) - YY l
  --> c3 : h ≤ 1048576;  c4 : m = lp ∨ BH (l + 2) ≤ 2147483648
  have R : YR (l + 1) ≤ 𝐒 ∧ calm q (YY (l + 1)) (YR (l + 1)) = 1 := by
    rw [YR, (p.node (N (l + 1))).1] at c1 ⊢; /-> c1 : 6 * (YY (l + 1) - YY l) < rdown (if (l + 1 - LO q) % 2 = 1 then rup (31 - YK ((l + 1) / 32)) q (YY (l + 1)) else 0) q (YY (l + 1))  ⊢ rdown (if (l + 1 - LO q) % 2 = 1 then rup (31 - YK ((l + 1) / 32)) q (YY (l + 1)) else 0) q (YY (l + 1)) ≤ 1048576 ∧ calm q (YY (l + 1)) (rdown (if (l + 1 - LO q) % 2 = 1 then rup (31 - YK ((l + 1) / 32)) q (YY (l + 1)) else 0) q (YY (l + 1))) = 1 -/ exact rdown_ok _ c1.pos
  have r0 : 0 < YR (l + 1) := by omega
  generalize hv : YY (l + 1) - YY l = v at *
  --> v : ℕ;  hv : YY (l + 1) - YY l = v;  c1 : 6 * v < YR (l + 1);  c2 : YY (l + 2) - YY (l + 1) = v
  --> ⊢ … ≤ ↑(v * ((… + simerr (l + 1) v (YR (l + 1)) a h o + … + …) / 3 + 1))
  have E {h t} := @simerr_ok w (l + 1) h t _ _ v (calm_ok p f r0 R.2) r0 R.1 (G (N (l + 1)) (N (l + 1)) le_rfl le_rfl)
  --> E : ∀ {h : ℕ} {t : ℝ}, 0 ≤ t ∧ t ≤ ↑h / 1048576 → h ≤ 1048576 → ∀ (a o : ℕ), ∃ A, Maj (place (YY (l + 1))) (↑(YR (l + 1)) / 1048576) (fun y => KA o (↑a / 1048576) t y (w.g y)) A ∧ A * (↑v / ↑(YR (l + 1))) ^ 4 * 2 ^ 28 ≤ ↑(simerr (l + 1) v (YR (l + 1)) a h o)
  obtain ⟨⟨A, a1, a2⟩, ⟨B, b1, b2⟩, C, d1, d2⟩ := E ht c3 a o, @E 0 0 (by simp) (by simp) 0 1, @E 0 0 (by simp) (by simp) 0 0
  --> A : ℝ
  --> a1 : Maj (place (YY (l + 1))) (↑(YR (l + 1)) / 1048576) (fun y => KA o (↑a / 1048576) t y (w.g y)) A
  --> a2 : A * (↑v / ↑(YR (l + 1))) ^ 4 * 2 ^ 28 ≤ ↑(simerr (l + 1) v (YR (l + 1)) a h o);  B : ℝ
  --> b1 : Maj (place (YY (l + 1))) (↑(YR (l + 1)) / 1048576) (fun y => KA 1 (↑0 / 1048576) 0 y (w.g y)) B
  --> b2 : B * (↑v / ↑(YR (l + 1))) ^ 4 * 2 ^ 28 ≤ ↑(simerr (l + 1) v (YR (l + 1)) 0 0 1);  C : ℝ
  --> d1 : Maj (place (YY (l + 1))) (↑(YR (l + 1)) / 1048576) (fun y => KA 0 (↑0 / 1048576) 0 y (w.g y)) C
  --> d2 : C * (↑v / ↑(YR (l + 1))) ^ 4 * 2 ^ 28 ≤ ↑(simerr (l + 1) v (YR (l + 1)) 0 0 0)
  have S := ((((Maj.const (sg s)).mul a1).sub ((Maj.const (place nu)).mul b1)).sub ((Maj.const (place m)).mul d1)).simpson (w := v / 𝐒) (by positivity) (by lin[])
  have Q (y) (u : place (YY l) ≤ y) (v : y ≤ place (YY (l + 2))) : place m * KA 0 0 0 y (w.g y) = place lp * (ph y * max (w.g y) 0 ^ 2) + place lm * (ph y * max (-w.g y) 0 ^ 2) := by
    obtain ⟨u, v⟩ := G (N l) (N (l + 2)) u v; clear * - u v hm c4
    --> u : -place (BL l) ≤ w.g y;  v : w.g y ≤ place (BH (l + 2))
    rcases lt_trichotomy (w.g y) 0 with g | g | g
    --> g : w.g y < 0
    · rw [if_neg fun _ => by lin[]] at hm; /-> hm : lm = m -/ simp [KA, Hm, Hl, g.le, hm]
    --> g : w.g y = 0
    · simp [KA, g]
    --> g : 0 < w.g y
    · simp [KA, Hm, Hl, g.le, c4.resolve_right fun _ => by lin[]]
  rw [show place (YY (l + 1)) - v / 𝐒 = place (YY l) by lin[], show place (YY (l + 1)) + v / 𝐒 = place (YY (l + 2)) by lin[], Nat.cast_zero, zero_div,
    div_div_div_cancel_right₀ (by simp), show |sg s| = 1 by cases s <;> simp [sg]] at S
  have y1 := place_le y1; have y2 := place_le y2; have y3 := y1.trans y2
  --> y1 : place (YY l) ≤ place (YY (l + 1));  y2 : place (YY (l + 1)) ≤ place (YY (l + 2))
  --> y3 : place (YY l) ≤ place (YY (l + 2))
  rw [Q _ le_rfl y3, Q _ y1 y2, Q _ y3 le_rfl, intervalIntegral.integral_congr (g := fun y => KI o s nu lp lm (a / 𝐒) t y (w.g y)) fun y k => by
    --> y : ℝ;  k : y ∈ Set.uIcc (place (YY l)) (place (YY (l + 2)))
    --> ⊢ sg s * KA o (↑a / 1048576) t y (w.g y) - place nu * KA 1 0 0 y (w.g y) - place m * KA 0 0 0 y (w.g y) = (fun y => …) y
    rw [Set.uIcc_of_le y3] at k; simp only [Q y k.1 k.2, KI], ← KI, ← KI, ← KI] at S
  have U {x : ℝ} {n : ℕ} (k : x ≤ n) (m) : x * |place m| ≤ umul n (dst m 𝐎) := by grw [k, place, abs_div, Nat.abs_ofNat]; clear * -; /-> ⊢ ↑n * (|↑m - 2147483648| / 1048576) ≤ ↑(umul n (dst m 2147483648)) -/ lin[]
  simp only [YE, Nat.add_sub_cancel, hv, c1, if_true]
  --> ⊢ … ≤ ↑(v * ((… + umul (simerr (l + 1) v (YR (l + 1)) 0 0 1) (dst nu 2147483648) + umul (simerr (l + 1) v (YR (l + 1)) 0 0 0) (dst m 2147483648)) / 3 + 1))
  grw [S, Nat.cast_mul, Nat.cast_add_one, ← (cast_div_facts ..).2, show place (YY (l + 2)) - place (YY l) = 2 * v / 𝐒 by clear S; lin[]]; push_cast
  grw [← a2, ← U b2, ← U d2, ← K (N l) (N l) le_rfl le_rfl, ← K (N (l + 1)) (N (l + 1)) le_rfl le_rfl, ← K (N (l + 2)) (N (l + 2)) le_rfl le_rfl]
  linarith only [nn v]

def tl (z : ℝ) := (Set.Ici 8).indicator (fun z => exp 56 * exp (-7 * z)) z
lemma tl_pos (z) : 0 ≤ tl z := Set.indicator_nonneg (fun _ _ => by positivity) _
lemma tl_int (a) : ∫ y, tl |y - a| = 2 / 7 := by
  rw [ishift a]; simp only [add_sub_cancel_right, integral_comp_abs]
  --> ⊢ 2 * ∫ (x : ℝ) in Set.Ioi 0, tl x = 2 / 7
  simp only [tl]; rw [setIntegral_indicator measurableSet_Ici, Set.inter_eq_right.2 (by simp), integral_Ici_eq_integral_Ioi, integral_const_mul, integral_exp_mul_Ioi (by simp)]
  --> ⊢ 2 * (rexp 56 * (-rexp (-7 * 8) / -7)) = 2 / 7
  norm_num [exp_neg]; /-> ⊢ 2 * (rexp 56 * ((rexp 56)⁻¹ / 7)) = 2 / 7 -/ field_simp
lemma tl_le (k : 8 ≤ |z|) : ph z * |z| ^ 4 ≤ tl |z| / 2 ^ 35 := by
  rw [tl, Set.indicator_of_mem (Set.mem_Ici.2 k), ← exp_add]; nth_grw 1 [show |z| ≤ 8 * exp (|z| / 8 - 1) by linarith [add_one_le_exp (|z| / 8 - 1)]]
  --> ⊢ ph z * (8 * rexp (|z| / 8 - 1)) ^ 4 ≤ rexp (56 + -7 * |z|) / 2 ^ 35
  grw [ph, nrm_le, mul_pow, mul_mul_mul_comm, ← exp_nat_mul, ← exp_add, exp_le (b := -32 + (56 + -7 * |z|)) (by push_cast; nlinarith [sq_abs z]), exp_add, exp_le_half (x := -32) 46 (by norm_num)]
  --> ⊢ 0.4 * 8 ^ 4 * (1 / 2 ^ 46 * rexp (56 + -7 * |z|)) ≤ rexp (56 + -7 * |z|) / 2 ^ 35
  linarith [exp_pos (56 + -7 * |z|)]
lemma KA_tail {a y : ℝ} (k : 8 ≤ |y - (a + t)|) (u : |a - G| ≤ 60 * |y - (a + t)|) (ht : |t| ≤ 64) : |KA o a t y G| ≤ tl |y - (a + t)| / 2 ^ 35 * 5000 := by
  grw [← tl_le k, KA]; generalize y - _ = z at *
  --> z : ℝ;  k : 8 ≤ |z|;  u : |a - G| ≤ 60 * |z|
  --> ⊢ |ph z * (Hm o z * (a - G) ^ 2 + (Hl o z + 2 * t * Hm o z) * (a - G))| ≤ ph z * |z| ^ 4 * 5000
  have : |Hm o z| ≤ |z| ^ 2 ∧ |Hl o z| ≤ |z| ^ 2 := by
    have := abs_le.1 (le_refl |z|); unfold Hm Hl; /-> this : -|z| ≤ z ∧ z ≤ |z|  ⊢ |if o = 0 then 1 else if o = 1 then z else if o = 2 then z ^ 2 - 1 else 0| ≤ |z| ^ 2 ∧ |if o = 1 then 2 else if o = 2 then 4 * z else 0| ≤ |z| ^ 2 -/ constructor <;> split_ifs <;> rw [abs_le] <;> constructor <;> nlinarith only [this, k, sq_abs z]
  grw [abs_mul, abs_ph, abs_add_le, abs_mul, abs_mul, abs_add_le]; simp only [abs_mul, abs_pow, mul_assoc, abs_two]; grw [this.1, this.2, u, ht]
  --> ⊢ ph z * (|z| ^ 2 * (60 * |z|) ^ 2 + (|z| ^ 2 + 2 * (64 * |z| ^ 2)) * (60 * |z|)) ≤ ph z * (|z| ^ 4 * 5000)
  gcongr; /-> ⊢ |z| ^ 2 * (60 * |z|) ^ 2 + (|z| ^ 2 + 2 * (64 * |z| ^ 2)) * (60 * |z|) ≤ |z| ^ 4 * 5000 -/ nlinarith only [k, pow_nonneg (abs_nonneg z) 3]
def Dn (w : Wd) (o : ℕ) (a : ℝ) := if o = 0 then DD w.g a else if o = 1 then DD1 w.g a else if o = 2 then DD2 w.g a else 0
lemma KA_int (a) : ∫ y, KA o a t y (w.g y) = Dn w o (a + t) - if o = 0 then t ^ 2 else if o = 1 then 2 * t else if o = 2 then 2 else 0 := by
  have E (A B C) : A = A * (∫ y, ph (y - (a + t))) + B * (∫ y, ph (y - (a + t)) * (y - (a + t))) + C * ((∫ y, ph (y - (a + t)) * (y - (a + t)) ^ 2) - ∫ y, ph (y - (a + t))) := by
    simp [int_ph1, int_ph2]
  rcases o with _ | _ | _ | o <;> simp [KA, Hm, Hl, Dn, DD, DD1, DD2] <;> [rw [E (t ^ 2) 0 0]; (conv_rhs => arg 2; rw [E (2 * t) (t ^ 2) 0]); (conv_rhs => arg 2; rw [E 2 (4 * t) (t ^ 2)])] <;> iloc y <;> ring
lemma ksum_ok {n} (p : Sp w q) (f : full q = 1) (l0 : LO q ≤ l) (l1 : l + 2 * n < LO (q + 1)) (ht : 0 ≤ t ∧ t ≤ h / 𝐒) :
    ∫ y in place (YY l)..place (YY (l + 2 * n)), KI o s nu lp lm (a / 𝐒) t y (w.g y) ≤ ksum l n a h o s nu lp lm / 2 ^ 48 - 512 * (place (YY (l + 2 * n)) - place (YY l)) := by
  have S := sum_le_sum (s := range n) fun i k => @panel_ok w q (l + 2 * i) a h o s nu lp lm t _ p f (by omega) (by om[mem_range.1 k]) ht
  --> S : ∑ i ∈ range n, ((∫ (y : ℝ) in place (YY (l + 2 * i))..place (YY (l + 2 * i + 2)), KI o s nu lp lm (↑a / 1048576) t y (w.g y)) + 512 * (place (YY (l + 2 * i + 2)) - place (YY (l + 2 * i)))) * 2 ^ 48 ≤ ∑ i ∈ range n, ↑(panel (l + 2 * i) a h o s nu lp lm)
  simp only [← sum_mul, sum_add_distrib, ← mul_sum, add_assoc, ← Nat.mul_add_one] at S
  --> S : ((∑ x ∈ range n, ∫ (y : ℝ) in place (YY (l + 2 * x))..place (YY (l + 2 * (x + 1))), …) + 512 * ∑ i ∈ range n, (place (YY (l + 2 * (i + 1))) - place (YY (l + 2 * i)))) * 2 ^ 48 ≤ …
  rw [(dec_KI _).pieces fun i => place (YY (l + 2 * i)), sum_range_sub fun i => place (YY (l + 2 * i)), ← Nat.cast_sum, ← ksum, mul_zero, add_zero] at S; /-> S : ((∫ (x : ℝ) in place (YY l)..place (YY (l + 2 * n)), KI o s nu lp lm (↑a / 1048576) t x (w.g x)) + 512 * (place (YY (l + 2 * n)) - place (YY l))) * 2 ^ 48 ≤ ↑(ksum l n a h o s nu lp lm) -/ linarith only [S]
lemma ktail (p : Sp w q) (ht : 0 ≤ t ∧ t ≤ h / 𝐒) (c2 : A ≤ -8) (c3 : 8 + (a + h) / 𝐒 ≤ B) (c4 : a + h ≤ 64 * 𝐒) (c5 : dst nu 𝐎 ≤ 32 * 𝐒 ∧ dst lp 𝐎 ≤ 512 * 𝐒 ∧ dst lm 𝐎 ≤ 512 * 𝐒) :
    sg s * (∫ y, KA o (a / 𝐒) t y (w.g y)) - place nu * DD1 w.g 0 - (place lp * w.Dp + place lm * w.m.Dp) ≤ (∫ y in A..B, KI o s nu lp lm (a / 𝐒) t y (w.g y)) + 1 / 𝐒 := by
  have i (a) (c : ℝ) : Integrable fun y => tl |y - a| / 2 ^ 35 * c := ((Integrable.of_integral_ne_zero (by simp [tl_int])).div_const _).mul_const _
  have T := int_tails (@dec_KI w o s nu lp lm t _ (a / 𝐒)) (by lin[] : A ≤ B) (fun y => by grw [← tl_pos, ← tl_pos]; /-> y : ℝ  ⊢ 0 ≤ 0 / 2 ^ 35 * 5000 + 0 / 2 ^ 35 * 40000 -/ simp)
    (fun y k => ?_) ((i (a / 𝐒 + t) 5000).fun_add (i 0 40000))
  --> T : ∫ (x : ℝ), KI o s nu lp lm (↑a / 1048576) t x (w.g x) ≤ (∫ (x : ℝ) in A..B, KI o s nu lp lm (↑a / 1048576) t x (w.g x)) + ∫ (x : ℝ), tl |x - (↑a / 1048576 + t)| / 2 ^ 35 * 5000 + tl |x - 0| / 2 ^ 35 * 40000
  · rw [integral_add (i ..) (i ..)] at T; simp only [KI] at T ⊢; isplit at T; simp only [tl_int, @KA_int w 1, Dn.eq_1 w 1] at T; norm_num at T
    --> T : sg s * ∫ (a_1 : ℝ), KA o (↑a / 1048576) t a_1 (w.g a_1) ≤ (∫ (x : ℝ) in A..B, sg s * KA o (↑a / 1048576) t x (w.g x) - place nu * KA 1 0 0 x (w.g x) - (place lp * (ph x * max (w.g x) 0 ^ 2) + place lm * (ph x * max (-w.g x) 0 ^ 2))) + 5625 / 15032385536 + ((place lp * ∫ (a : ℝ), ph a * max (w.g a) 0 ^ 2) + place lm * ∫ (a : ℝ), ph a * max (-w.g a) 0 ^ 2) + place nu * DD1 w.g 0
    --> ⊢ … ≤ (∫ (y : ℝ) in A..B, sg s * KA o (↑a / 1048576) t y (w.g y) - place nu * KA 1 0 0 y (w.g y) - (place lp * (ph y * max (w.g y) 0 ^ 2) + place lm * (ph y * max (-w.g y) 0 ^ 2))) + 1 / 1048576
    rw [w.Dp_m, Wd.Dp]; /-> ⊢ … - ((place lp * ∫ (y : ℝ), ph y * max (w.g y) 0 ^ 2) + place lm * ∫ (y : ℝ), ph y * max (-w.g y) 0 ^ 2) ≤ … -/ linarith only [T]
  --> y : ℝ;  k : y ≤ A ∨ B < y
  --> ⊢ … ≤ tl |y - (↑a / 1048576 + t)| / 2 ^ 35 * 5000 + tl |y - 0| / 2 ^ 35 * 40000
  have k : 8 ≤ |y| ∧ 8 ≤ |y - (a / 𝐒 + t)| := by rcases k with k | k <;> simp only [le_abs]; /-> k : y ≤ A  ⊢ (8 ≤ y ∨ 8 ≤ -y) ∧ (8 ≤ y - (↑a / 1048576 + t) ∨ 8 ≤ -(y - (↑a / 1048576 + t))) -/ exacts [⟨.inr (by lin[]), .inr (by lin[])⟩, ⟨.inl (by lin[]), .inl (by lin[])⟩]
  have g : |w.g y| ≤ 250 + 2 * |y| := by have a := w.g_le y; have b := p.abs; clear * - a b; /-> a : |w.g y - y| ≤ |y - w.μ| + 25;  b : |w.μ| ≤ 200 -/ grind
  have b : a / 𝐒 + t ≤ 64 := by lin[]
  have D {n} {c : ℕ} (k : dst n 𝐎 ≤ c * 𝐒) : |place n| ≤ c := by rw [dst_le] at k; rw [abs_le]; clear * - k; /-> k : n ≤ 2147483648 + c * 1048576 ∧ 2147483648 ≤ n + c * 1048576  ⊢ -↑c ≤ place n ∧ place n ≤ ↑c -/ constructor <;> lin[]
  obtain ⟨d1, d2, d3⟩ := c5; apply D at d1; apply D at d2; apply D at d3; clear * - k g b d1 d2 d3 ht; have := nn a
  --> d1 : |place nu| ≤ ↑32;  d2 : |place lp| ≤ ↑512;  d3 : |place lm| ≤ ↑512;  this : 0 ≤ ↑a
  have m (x : ℝ) : |max x 0| ≤ |x| := by grind
  have G : |w.g y| ≤ 34 * |y| := by linarith
  grw [le_abs_self (KI ..), KI, abs_sub, abs_sub, abs_mul, KA_tail k.2 (by grind) (by grind), sub_zero, ← tl_le k.1, add_assoc]; gcongr ?_ + ?_
  --> ⊢ |sg s| * (tl |y - (↑a / 1048576 + t)| / 2 ^ 35 * 5000) ≤ tl |y - (↑a / 1048576 + t)| / 2 ^ 35 * 5000
  · cases s <;> simp [sg]
  --> ⊢ |place nu * KA 1 0 0 y (w.g y)| + |place lp * (ph y * max (w.g y) 0 ^ 2) + place lm * (ph y * max (-w.g y) 0 ^ 2)| ≤ ph y * |y| ^ 4 * 40000
  simp [KA, Hm, Hl]; grw [abs_add_le, abs_add_le]; simp only [abs_mul, abs_pow, abs_ph, abs_neg]; grw [m, m, abs_neg, G, d1, d2, d3]; field_simp; norm_num
  --> ⊢ |y| * 34 * (32 * (y ^ 2 * 34 + 2) + |y| * 34 * 512 * 2) ≤ |y| ^ 4 * 40000
  nlinarith only [k.1, mul_facts k.1 (sq_nonneg |y|), congr(|y| * $(sq_abs y)), mul_facts k.1 (pow_nonneg (abs_nonneg y) 3)]
lemma kraw_ok (p : Sp w q) (f : full q = 1) (ht : 0 ≤ t ∧ t ≤ h / 𝐒) :
    VB (sg s * Dn w o (a / 𝐒 + t) - place nu * DD1 w.g 0 - (place lp * w.Dp + place lm * w.m.Dp)) (kraw q a h o s nu lp lm) := by
  simp only [kraw, ksum2_eq]; generalize hl : LO q + _ = l; generalize (_ - l) / 2 = n
  --> l : ℕ;  hl : LO q + (ynode q (2147483648 - 8 * 1048576 + 1) - 1 - LO q) / 2 * 2 = l;  n : ℕ  ⊢ (long)
  refine ite_ok _ (fun ⟨c1, c2, c3, c4, c5⟩ _ => ?_) (by simp [VB]); rename_i x; clear x; replace hl : LO q ≤ l := by omega
  --> x✝ : l + 2 * n < LO (q + 1) ∧ YY l ≤ 2147483648 - 8 * 1048576 ∧ 2147483648 + 8 * 1048576 + a + h ≤ YY (l + 2 * n) ∧ a + h ≤ 64 * 1048576 ∧ dst nu 2147483648 ≤ 32 * 1048576 ∧ dst lp 2147483648 ≤ 512 * 1048576 ∧ dst lm 2147483648 ≤ 512 * 1048576
  --> c1 : l + 2 * n < LO (q + 1);  c2 : YY l ≤ 2147483648 - 8 * 1048576
  --> c3 : 2147483648 + 8 * 1048576 + a + h ≤ YY (l + 2 * n);  c4 : a + h ≤ 64 * 1048576
  --> c5 : dst nu 2147483648 ≤ 32 * 1048576 ∧ dst lp 2147483648 ≤ 512 * 1048576 ∧ dst lm 2147483648 ≤ 512 * 1048576
  --> ⊢ 1099511627776 + … * 4294967296 ≤ ↑((ksum l n a h o s nu lp lm / 65536 + if o = 2 then if s = 0 then 1099511627776 + 8589934592 else 1099511627776 - 8589934592 else if s = 1 then 1099511627776 else if o = 1 then 1099511627776 + 8192 * h else 1099511627776 + h * h / 256 + 1) + 4097 - (YY (l + 2 * n) - YY l) * 2097152)
  have T := (ktail (o := o) (s := s) p ht (by lin[]) (by lin[]) c4 c5).trans (add_le_add (ksum_ok p f hl c1 ht) le_rfl)
  --> T : (sg s * ∫ (y : ℝ), KA o (↑a / 1048576) t y (w.g y)) - place nu * DD1 w.g 0 - (place lp * w.Dp + place lm * w.m.Dp) ≤ ↑(ksum l n a h o s nu lp lm) / 2 ^ 48 - 512 * (place (YY (l + 2 * n)) - place (YY l)) + 1 / 1048576
  rw [KA_int] at T; have := mul_self_le_mul_self ht.1 ht.2; have := sq_nonneg t; clear c5; clear ‹_ ∧ _ ∧ _›
  --> T : sg s * (Dn w o (↑a / 1048576 + t) - if o = 0 then t ^ 2 else if o = 1 then 2 * t else if o = 2 then 2 else 0) - place nu * DD1 w.g 0 - … ≤ …
  --> this✝ : t * t ≤ ↑h / 1048576 * (↑h / 1048576);  this : 0 ≤ t ^ 2
  generalize Dn .. = D, ksum .. = K at *
  --> D : ℝ;  K : ℕ;  T : sg s * (D - …) - place nu * DD1 w.g 0 - … ≤ ↑K / 2 ^ 48 - … + 1 / 1048576
  --> ⊢ 1099511627776 + (sg s * D - place nu * DD1 w.g 0 - …) * 4294967296 ≤ ↑((K / 65536 + …) + 4097 - (YY (l + 2 * n) - YY l) * 2097152)
  rcases o with _ | _ | _ | o <;> rcases s with _ | _ | s <;> simp [sg] at T ⊢ <;> lin[]
lemma VB.mono {v} (h : VB v c) (k : u ≤ v) : VB u c := fun p => by linarith [h p]
lemma VB.spend {v e} (h : VB v c) (m) (k : UB b e) : VB (v + (m : ℕ) * e / 𝐒) (spend c m b) := by
  rw [Numerics.spend]; split_ifs with a d; simpa [a]; swap; /-> a : ¬m = 0;  d : ¬(b < 2147483648 + 4 * 1048576 ∧ c < 2199023255552)  ⊢ VB (v + ↑m * e / 1048576) 2199023255552 -/ simp [VB]
  --> a : ¬m = 0;  d : b < 2147483648 + 4 * 1048576 ∧ c < 2199023255552
  --> ⊢ VB (v + ↑m * e / 1048576) (imul c 2147483648 b (4096 * m) (4096 * m))
  intro _; grw [← imul_ok _ (e * 𝐒) ⟨le_rfl, le_rfl⟩ (by lin[k (by omega)]), ← h d.2]; push_cast; /-> a✝ : imul c 2147483648 b (4096 * m) (4096 * m) < 2199023255552  ⊢ 1099511627776 + (v + ↑m * e / 1048576) * 4294967296 ≤ 1099511627776 + v * 4294967296 + e * 1048576 * (4096 * ↑m) / 1048576 -/ linarith
lemma kern_ok (p : Sp w q) (f : full q = 1) (ht : 0 ≤ t ∧ t ≤ h / 𝐒) (a i k) :
    VB (if k = 6 then w.Dp else sg (k % 2) * Dn w (k / 2) ((a : ℕ) / 𝐒 + t)) (kseg q a h i k) := by
  rw [kseg]; generalize mult i k 0 = nu, mult i k 1 = lp, mult i k 2 = lm
  --> nu lp lm : ℕ
  --> ⊢ VB (if k = 6 then w.Dp else sg (k % 2) * Dn w (k / 2) (↑a / 1048576 + t)) (kern q a h k nu lp lm)
  rw [kern]; refine ite_ok _ (by simp [VB]) fun c => ?_
  --> c : ¬lp < 1048576
  --> ⊢ VB … (pay (spend (spend (kraw q a h (k / 2) (k % 2) nu (if k = 6 then lp - 1048576 else lp) lm) (nu - 2147483648) (QS q 1)) (2147483648 - nu) (QS (mir q) 1)) lp lm (QS q 2) (QS q 3) (QS q 4) (QS (mir q) 4))
  have M {v c a b d e} (k : ∀ t, VB v (payat c t lp lm a b d e)) : VB v (pay c lp lm a b d e) := by rw [pay]; /-> ⊢ VB v (min (payat c 2147483648 lp lm a b d e) (min (payat c lp lp lm a b d e) (payat c lm lp lm a b d e))) -/ exact min_ok _ (k _) (min_ok _ (k _) (k _))
  refine M fun m => ?_; clear M; rw [payat]
  --> m : ℕ
  --> ⊢ VB … (spend (spend (spend (spend … (m - 2147483648) (QS q 2)) (2147483648 - m) (QS q 3)) (lp - m) (QS q 4)) (lm - m) (QS (mir q) 4))
  refine (((((((kraw_ok p f ht).spend _ (p.sc 1)).spend _ (p.m.sc 1)).spend _ (p.sc 2)).spend _ (p.sc 3)).spend _ (p.sc 4)).spend _ (p.m.sc 4)).mono ?_
  --> ⊢ … ≤ sg (k % 2) * Dn w (k / 2) (↑a / 1048576 + t) - place nu * DD1 w.g 0 - (place … * w.Dp + place lm * w.m.Dp) + ↑(nu - 2147483648) * w.sc 1 / 1048576 + ↑(2147483648 - nu) * w.m.sc 1 / 1048576 + ↑(m - 2147483648) * w.sc 2 / 1048576 + ↑(2147483648 - m) * w.sc 3 / 1048576 + ↑(lp - m) * w.sc 4 / 1048576 + ↑(lm - m) * w.m.sc 4 / 1048576
  have E (a b : ℕ) : (a - b : ℕ) = (a - b + (b - a : ℕ) : ℝ) := by rcases le_total a b with k | k <;> simp [k]
  haves w.Dp_pos, w.m.Dp_pos; rw [E nu, E m]; simp [Wd.sc, w.Dp_add]; grw [← cast_sub_facts lp, ← cast_sub_facts lm]; split_ifs with d
  --> this✝¹ : 0 ≤ w.Dp;  this✝ : 0 ≤ w.m.Dp;  d : k = 6
  --> ⊢ w.Dp ≤ … - (place (lp - 1048576) * w.Dp + place lm * w.m.Dp) + (↑nu - 2147483648 + ↑(2147483648 - nu)) * DD1 w.g 0 / 1048576 + -(↑(2147483648 - nu) * DD1 w.g 0) / 1048576 + (↑m - 2147483648 + ↑(2147483648 - m)) * (w.Dp + w.m.Dp) / 1048576 + ↑(2147483648 - m) * (-w.m.Dp + -w.Dp) / 1048576 + (↑lp - ↑m) * w.Dp / 1048576 + (↑lm - ↑m) * w.m.Dp / 1048576
  · simp [d, Dn]; /-> ⊢ w.Dp ≤ -(place nu * DD1 w.g 0) - … + … + … + … + … + (↑lp - ↑m) * w.Dp / 1048576 + (↑lm - ↑m) * w.m.Dp / 1048576 -/ lin[]
  --> this✝¹ : 0 ≤ w.Dp;  this✝ : 0 ≤ w.m.Dp;  d : ¬k = 6
  --> ⊢ … ≤ … - (place lp * w.Dp + place lm * w.m.Dp) + (↑nu - 2147483648 + ↑(2147483648 - nu)) * DD1 w.g 0 / 1048576 + -(↑(2147483648 - nu) * DD1 w.g 0) / 1048576 + (↑m - 2147483648 + ↑(2147483648 - m)) * (w.Dp + w.m.Dp) / 1048576 + ↑(2147483648 - m) * (-w.m.Dp + -w.Dp) / 1048576 + (↑lp - ↑m) * w.Dp / 1048576 + (↑lm - ↑m) * w.m.Dp / 1048576
  · lin[]

end
end

section -- L.Cells

/-! One step of the engine, and inclusions of states. -/
noncomputable section
set_option maxHeartbeats 400000
open MeasureTheory Real Finset Numerics
variable {w : Wd} {q j k n c s h a b o l x1 a1 x2 a2 : ℕ} {v X : ℝ}

lemma VB.inf : VB v 𝐈 := by simp [VB]
def On (w : Wd) (j o s n : ℕ) := ∀ t : ℝ, 0 ≤ t ∧ t ≤ AH j / 𝐒 → VB (sg s * Dn w o (AA j / 𝐒 + t)) n
lemma On.zero (k : On w j o s n) : VB (sg s * Dn w o (AA j / 𝐒)) n := by simpa using k 0 ⟨le_rfl, by positivity⟩
section
variable (K : On w j (o + 1) s c) (ho : o < 2) (p : VB (sg s * Dn w o (AA j / 𝐒)) n)
include K ho p
lemma On.slope (l : n < 𝐈 ∧ c < 𝐈) (ht : 0 ≤ v ∧ v ≤ AH j / 𝐒) : 𝐕 + sg s * Dn w o (AA j / 𝐒 + v) * 𝐖 ≤ n + (c - 𝐕) * v := by
  rcases ht.1.eq_or_lt with rfl | t; /-> ht : 0 ≤ 0 ∧ 0 ≤ ↑(AH j) / 1048576  ⊢ 1099511627776 + sg s * Dn w o (↑(AA j) / 1048576 + 0) * 4294967296 ≤ ↑n + (↑c - 1099511627776) * 0 -/ simpa using p l.1
  --> t : 0 < v
  have d (a b) : HasDerivAt (fun t => Dn w o (a + t)) (Dn w (o + 1) (a + b)) b := by
    refine .comp_const_add _ _ ?_; interval_cases o; /-> K : On w j (0 + 1) s c;  ho : 0 < 2;  p : VB (sg s * Dn w 0 (↑(AA j) / 1048576)) n  ⊢ HasDerivAt (Dn w 0) (Dn w (0 + 1) (a + b)) (a + b) -/ exacts [DD_deriv w.pg _, DD1_deriv w.pg _]
  obtain ⟨u, i, e⟩ := exists_hasDerivAt_eq_slope _ _ t (HasDerivAt.continuousOn fun x _ => d (AA j / 𝐒) x) fun x _ => d _ x
  --> u : ℝ;  i : u ∈ Set.Ioo 0 v
  --> e : Dn w (o + 1) (↑(AA j) / 1048576 + u) = (Dn w o (↑(AA j) / 1048576 + v) - Dn w o (↑(AA j) / 1048576 + 0)) / (v - 0)
  grw [← p l.1, ← K u ⟨i.1.le, i.2.le.trans ht.2⟩ l.2, e, sub_zero, add_zero]; apply le_of_eq; /-> ⊢ … = 1099511627776 + sg s * Dn w o (↑(AA j) / 1048576) * 4294967296 + (1099511627776 + sg s * ((Dn w o (↑(AA j) / 1048576 + v) - Dn w o (↑(AA j) / 1048576)) / v) * 4294967296 - 1099511627776) * v -/ field
lemma On.line (a : l / 𝐒 ≤ v) (b : v ≤ AH j / 𝐒) : VB (sg s * Dn w o (AA j / 𝐒 + v)) (line n c l (AH j)) := by
  rw [Numerics.line]; refine ite_ok _ (fun c => by rwa [show v = 0 by lin[], add_zero]) fun _ => ite_ok _ (fun d _ => ?_) fun _ => .inf
  --> x✝¹ : ¬AH j = 0;  d : n < 2199023255552 ∧ c < 2199023255552
  --> x✝ : imul n 1099511627776 c l (AH j) < 2199023255552
  --> ⊢ 1099511627776 + sg s * Dn w o (↑(AA j) / 1048576 + v) * 4294967296 ≤ ↑(imul n 1099511627776 c l (AH j))
  grw [K.slope ho p d ⟨by lin[], b⟩, ← imul_ok (u := v * 𝐒) _ (c - 𝐕) ⟨by linarith, by linarith⟩ (by simp)]; /-> ⊢ ↑n + (↑c - 1099511627776) * v ≤ ↑n + (↑c - 1099511627776) * (v * 1048576) / 1048576 -/ linarith
end
structure Fu (w : Wd) (q : ℕ) : Prop extends Sp w q where f : full q = 1
def Wd.D (w : Wd) (A : ℝ) := DD w.g ((A - 𝐎) / 𝐒)
@[simp] lemma Wd.D_m (w : Wd) (A) : w.m.D A = w.D (𝐖 - A) := by simp [D]; /-> ⊢ DD w.g (-((A - 2147483648) / 1048576)) = DD w.g ((4294967296 - A - 2147483648) / 1048576) -/ ring_nf
lemma Wd.best_F (w : Wd) (X A : ℝ) : (w.F X - X) ^ 2 + 2 ^ 44 * w.D (w.F X) ≤ (A - X) ^ 2 + 2 ^ 44 * w.D A := by
  have := w.best ((X - 𝐎) / 𝐒) ((A - 𝐎) / 𝐒); simp [CC, D, F] at *; /-> this : (w.f ((X - 2147483648) / 1048576) - (X - 2147483648) / 1048576) ^ 2 / 16 + DD w.g (w.f ((X - 2147483648) / 1048576)) ≤ ((A - 2147483648) / 1048576 - (X - 2147483648) / 1048576) ^ 2 / 16 + DD w.g ((A - 2147483648) / 1048576)  ⊢ (w.f ((X - 2147483648) / 1048576) * 1048576 + 2147483648 - X) ^ 2 + 2 ^ 44 * DD w.g (w.f ((X - 2147483648) / 1048576)) ≤ (A - X) ^ 2 + 2 ^ 44 * DD w.g ((A - 2147483648) / 1048576) -/ linarith
def XU (X : ℝ) (n : ℕ) := n < 𝐖 → X ≤ n
lemma XU.inf : XU X 𝐖 := by simp [XU]
def sd (s : ℕ) (X : ℝ) := 𝐎 + sg s * (X - 𝐎)
@[simp] lemma sd_eq : sd 0 X = X ∧ sd 1 X = 𝐖 - X := by simp [sd, sg]; /-> ⊢ 2147483648 + (2147483648 - X) = 4294967296 - X -/ ring
lemma rival_ok (p : l ≤ w.F X) (q : w.F X ≤ h) (k : 𝐈 + (w.D a - w.D (w.F X)) * 𝐖 ≤ n) : XU X (rival l h a n) := by
  rw [rival]; refine ite_ok _ (fun _ => .inf) fun c x => ?_; clear x
  --> c : ¬a ≤ h
  --> ⊢ X ≤ ↑((h + a) / 2 + 2 + (n - 2199023255552) * 2048 / (a - h) - (2199023255552 - n) * 2048 / (a - l))
  have d : 0 < a - w.F X := by lin[]
  have e : l ≤ h := mod_cast p.trans q
  have u := Nat.lt_mul_div_succ ((n - 𝐈) * 2048) (show 0 < a - h by omega); have v := Nat.mul_div_le ((𝐈 - n) * 2048) (a - l)
  --> u : (n - 2199023255552) * 2048 < (a - h) * ((n - 2199023255552) * 2048 / (a - h) + 1)
  --> v : (a - l) * ((2199023255552 - n) * 2048 / (a - l)) ≤ (2199023255552 - n) * 2048
  obtain ⟨x, y, e1, e2⟩ : ∃ x y, (n - 𝐈) * 2048 / (a - h) = x ∧ (𝐈 - n) * 2048 / (a - l) = y := ⟨_, _, rfl, rfl⟩
  simp only [e1, e2] at u v ⊢; clear e1 e2
  --> u : (n - 2199023255552) * 2048 < (a - h) * (x + 1);  v : (a - l) * y ≤ (2199023255552 - n) * 2048
  --> ⊢ X ≤ ↑((h + a) / 2 + 2 + x - y)
  replace u : n * 2048 + (a - l) * y ≤ (a - h) * (x + 1) + 𝐈 * 2048 := by omega
  clear v; have : X ≤ (a + w.F X) / 2 + x + 1 - y := le_of_mul_le_mul_left (by lin[w.best_F X a, mul_facts p (nn y), mul_facts q (nn x)]) d
  lin[]
structure Cell (w : Wd) (j : ℕ) (X : ℝ) : Prop where
  p : Fu w (JQ j)
  le : AA j + AH j ≤ 𝐎
  lo : 𝐎 + AA j ≤ w.F X
  hi : w.F X ≤ 𝐎 + AA j + AH j
lemma Cell.t (k : Cell w j X) : ∃ t : ℝ, (0 ≤ t ∧ t ≤ AH j / 𝐒) ∧ w.F X = 𝐎 + AA j + t * 𝐒 ∧ w.D (w.F X) = Dn w 0 (AA j / 𝐒 + t) ∧ X = w.F X + 8 * 𝐒 * Dn w 1 (AA j / 𝐒 + t) := by
  haves k.lo, k.hi; unfold Wd.F at *
  --> this✝¹ : 2147483648 + ↑(AA j) ≤ w.f ((X - 2147483648) / 1048576) * 1048576 + 2147483648
  --> this✝ : w.f ((X - 2147483648) / 1048576) * 1048576 + 2147483648 ≤ 2147483648 + ↑(AA j) + ↑(AH j)
  --> ⊢ ∃ t, (0 ≤ t ∧ t ≤ ↑(AH j) / 1048576) ∧ w.f ((X - 2147483648) / 1048576) * 1048576 + 2147483648 = 2147483648 + ↑(AA j) + t * 1048576 ∧ w.D (w.f ((X - 2147483648) / 1048576) * 1048576 + 2147483648) = Dn w 0 (↑(AA j) / 1048576 + t) ∧ X = w.f ((X - 2147483648) / 1048576) * 1048576 + 2147483648 + …
  exact ⟨w.f ((X - 𝐎) / 𝐒) - AA j / 𝐒, ⟨by linarith, by linarith⟩, by ring, by simp [Dn, Wd.D], by simp [Dn]; /-> ⊢ X = … + 8 * 1048576 * DD1 w.g (w.f ((X - 2147483648) / 1048576)) -/ linarith [w.euler ((X - 𝐎) / 𝐒)]⟩
lemma euler_ok (k : euler a s n < 𝐖) : n < 𝐈 ∧ n / 512 + sg s * a ≤ euler a s n := by
  unfold euler sg at *; /-> k : (if 2199023255552 ≤ n then 4294967296 else if s = 0 then n / 512 + 1 + a else n / 512 + 1 - a) < 4294967296  ⊢ n < 2199023255552 ∧ ↑n / 512 + (if s = 0 then 1 else -1) * ↑a ≤ ↑(if 2199023255552 ≤ n then 4294967296 else if s = 0 then n / 512 + 1 + a else n / 512 + 1 - a) -/ split_ifs at * <;> first | omega | exact ⟨by omega, by clear k; lin[]⟩

variable [Eng]
lemma Fu.m (p : Fu w q) : Fu w.m (mir q) := ⟨p.1.m, p.full p.f⟩
lemma KS_ok (p : Fu w q) (i) (h : i < 5 := by omega) : VB (w.sc i) (KS q i) := by
  rw [KS]; refine min_ok _ ?_ (ite_ok _ (fun _ => .inf) fun c => (kern_ok (t := 0) p.1 p.f (by simp) _ _ _).mono ?_)
  --> ⊢ VB (w.sc i) (toval (QS q i))
  · generalize e : QS q i = n; delta toval; intro k; have := (e ▸ p.sc i h) ((Nat.cast_lt (α := ℝ)).1 (by clear e; lin[])); clear k e; /-> n : ℕ;  this : w.sc i ≤ place n  ⊢ 1099511627776 + w.sc i * 4294967296 ≤ ↑(n * 4096 + 1099511627776 - 2147483648 * 4096) -/ lin[]
  --> c : ¬i = 0
  --> ⊢ w.sc i ≤ if (if i = 1 then 2 else if i = 4 then 6 else i - 2) = 6 then w.Dp else sg ((if i = 1 then 2 else if i = 4 then 6 else i - 2) % 2) * Dn w ((if i = 1 then 2 else if i = 4 then 6 else i - 2) / 2) (↑0 / 1048576 + 0)
  · interval_cases i <;> simp [Wd.sc, sg, Dn] at c ⊢
lemma KD_ok (p : Fu w (JQ j)) (hs : s < 2) (o) (e : k = 2 * o + s ∧ o < 3 := by omega) : On w j o s (KD j k) := fun t ht => by
  --> ⊢ VB (sg s * Dn w o (↑(AA j) / 1048576 + t)) (KD j k)
  rw [KD]; /-> ⊢ VB (sg s * Dn w o (↑(AA j) / 1048576 + t)) (kseg (JQ j) (AA j) (AH j) (ASeg j) k) -/ exact (kern_ok p.1 p.f ht _ _ _).mono (by rw [if_neg (by omega), show k % 2 = s by omega, show k / 2 = o by omega])
lemma chain_ok {N C B : ℕ → ℕ} (e : ∀ j, N j = min (KD j k) (if 0 < j ∧ follows j = 1 then min (KD (j - 1) k) (line (N (j - 1)) (C (j - 1)) (AH (j - 1)) (AH (j - 1)))
    else if AA j = 0 then B j else 𝐈)) (hk : k = 2 * o + s) (ho : o < 2) (hs : s < 2) (H : ∀ j, Fu w (JQ j) → On w j (o + 1) s (C j) ∧ VB (sg s * Dn w o 0) (B j)) (p : Fu w (JQ j)) :
    VB (sg s * Dn w o (AA j / 𝐒)) (N j) := by
  induction j using Nat.strong_induction_on with | _ j ih
  --> ih : ∀ m < j, Fu w (JQ m) → VB (sg s * Dn w o (↑(AA m) / 1048576)) (N m)
  rw [e]; clear e; refine min_ok _ (KD_ok p hs o).zero (ite_ok _ (fun ⟨c, d⟩ => ?_) fun _ => ite_ok _ (fun c => by simpa [c] using (H j p).2) fun _ => .inf)
  --> x✝ : 0 < j ∧ follows j = 1;  c : 0 < j;  d : follows j = 1
  --> ⊢ VB (sg s * Dn w o (↑(AA j) / 1048576)) (min (KD (j - 1) k) (line (N (j - 1)) (C (j - 1)) (AH (j - 1)) (AH (j - 1))))
  rw [follows, flag_eq] at d; rw [← d.1] at p; rw [← d.2, Nat.cast_add, add_div]
  --> p : Fu w (JQ (j - 1));  d : JQ (j - 1) = JQ j ∧ AA (j - 1) + AH (j - 1) = AA j
  --> ⊢ VB (sg s * Dn w o (↑(AA (j - 1)) / 1048576 + ↑(AH (j - 1)) / 1048576)) …
  exact min_ok _ (KD_ok p hs o (by omega) _ ⟨by positivity, le_rfl⟩) ((H _ p).1.line ho (ih _ (by omega) p) le_rfl le_rfl)
lemma N1_ok (p : Fu w (JQ j)) (hs : s < 2) : VB (sg s * Dn w 1 (AA j / 𝐒)) (N1 j s) := by
  refine chain_ok (C := (KD · (4 + s))) (N1.eq_1 · s) rfl one_lt_two hs (fun j p => ⟨KD_ok p hs 2, ?_⟩) p
  --> p✝ : Fu w (JQ j✝)  ⊢ VB (sg s * Dn w 1 0) (KS (if s = 0 then JQ j else mir (JQ j)) 1)
  split; simpa [*, sg, Dn, Wd.sc] using KS_ok p 1; /-> h✝ : ¬s = 0  ⊢ VB (sg s * Dn w 1 0) (KS (mir (JQ j)) 1) -/ simpa [*, sg, Dn, Wd.sc] using KS_ok p.m 1
lemma C1_ok (p : Fu w (JQ j)) (hs : s < 2) : On w j 1 s (C1 j s) := fun t ht => by
  --> ⊢ VB (sg s * Dn w 1 (↑(AA j) / 1048576 + t)) (C1 j s)
  rw [C1]; /-> ⊢ VB (sg s * Dn w 1 (↑(AA j) / 1048576 + t)) (min (KD j (2 + s)) (line (N1 j s) (KD j (4 + s)) 0 (AH j))) -/ exact min_ok _ (KD_ok p hs 1 (by omega) t ht) ((KD_ok (k := 4 + s) p hs 2).line one_lt_two (N1_ok p hs) (by simp [ht]) ht.2)
lemma N0_ok (p : Fu w (JQ j)) (hs : s < 2) : VB (sg s * Dn w 0 (AA j / 𝐒)) (N0 j s) := by
  refine chain_ok (C := (C1 · s)) (N0.eq_1 · s) (by simp) two_pos hs (fun j p => ⟨C1_ok p hs, ?_⟩) p
  --> p✝ : Fu w (JQ j✝)  ⊢ VB (sg s * Dn w 0 0) (KE (JQ j) s)
  rw [KE]; /-> ⊢ VB (sg s * Dn w 0 0) (min (KS (JQ j) (2 + s)) (KS (mir (JQ j)) (2 + s))) -/ refine min_ok _ ((KS_ok p _).mono ?_) ((KS_ok p.m _).mono ?_) <;> interval_cases s <;> simp [sg, Dn, Wd.sc]
lemma Cell.c0 (k : Cell w j X) : 𝐕 - w.D (w.F X) * 𝐖 ≤ C0 j := by
  obtain ⟨t, ht, -, e, -⟩ := k.t; have p : 0 ≤ w.D (w.F X) := DD_pos ..
  --> t : ℝ;  ht : 0 ≤ t ∧ t ≤ ↑(AH j) / 1048576;  e : w.D (w.F X) = Dn w 0 (↑(AA j) / 1048576 + t)
  have : VB (sg 1 * w.D (w.F X)) (C0 j) := by
    rw [C0]; refine min_ok _ (by simpa [VB, sg]) ?_; rw [e]
    --> ⊢ VB (sg 1 * Dn w 0 (↑(AA j) / 1048576 + t)) (min (KD j 1) (line (N0 j 1) (C1 j 1) 0 (AH j)))
    exact min_ok _ (KD_ok k.p one_lt_two 0 (by omega) t ht) ((C1_ok k.p one_lt_two).line two_pos (N0_ok k.p one_lt_two) (by simp [ht]) ht.2)
  grw [← this (by rw [C0]; omega)]; /-> ⊢ 1099511627776 - w.D (w.F X) * 4294967296 ≤ 1099511627776 + sg 1 * w.D (w.F X) * 4294967296 -/ simp [sg]
lemma Cell.xc (k : Cell w j X) (hs : s < 2) : XU (sd s X) (XC j s) := by
  simp only [XC]; refine min_ok _ (fun c => ?_) ?_
  --> c : euler (AA j + (1 - s) * AH j) s (C1 j s) < 4294967296
  --> ⊢ sd s X ≤ ↑(euler (AA j + (1 - s) * AH j) s (C1 j s))
  · obtain ⟨⟨t, ht, a, -, b⟩, d, e⟩ := k.t, euler_ok c
    --> t : ℝ;  ht : 0 ≤ t ∧ t ≤ ↑(AH j) / 1048576;  a : w.F X = 2147483648 + ↑(AA j) + t * 1048576
    --> b : X = w.F X + 8 * 1048576 * Dn w 1 (↑(AA j) / 1048576 + t);  d : C1 j s < 2199023255552
    --> e : ↑(C1 j s) / 512 + sg s * ↑(AA j + (1 - s) * AH j) ≤ ↑(euler (AA j + (1 - s) * AH j) s (C1 j s))
    grw [← e, ← C1_ok k.p hs t ht d]; clear c d e; /-> ⊢ sd s X ≤ (1099511627776 + sg s * Dn w 1 (↑(AA j) / 1048576 + t) * 4294967296) / 512 + sg s * ↑(AA j + (1 - s) * AH j) -/ interval_cases s <;> simp [sg] <;> linarith
  --> ⊢ XU (sd s X) (rivals (ao (JQ j / 2 * 2 + 2) - ao (JQ j / 2 * 2) - 1) (ao (JQ j / 2 * 2)) (if s = 0 then JQ j else mir (JQ j)) (if s = 0 then 2147483648 + AA j else 2147483648 - AA j - AH j) ((if s = 0 then 2147483648 + AA j else 2147483648 - AA j - AH j) + AH j) (C0 j))
  refine rivals_ok _ .inf (fun m => ?_) _
  --> m : ℕ
  --> ⊢ XU (sd s X) (if m < nCell ∧ N0 m 0 < 2199023255552 ∧ JQ m / 2 = … / 2 then rival … … (if JQ m = if s = 0 then JQ j else mir (JQ j) then 2147483648 + AA m else 2147483648 - AA m) (N0 m 0 + C0 j) else 4294967296)
  have K {w q X} {l : ℕ} (p : Fu w q) (a : l ≤ w.F X) (b : w.F X ≤ l + AH j) (c : 𝐕 - w.D (w.F X) * 𝐖 ≤ C0 j) : XU X
      (if m < nCell ∧ N0 m 0 < 𝐈 ∧ JQ m / 2 = q / 2 then rival l (l + AH j) (if JQ m = q then 𝐎 + AA m else 𝐎 - AA m) (N0 m 0 + C0 j) else 𝐖) := by
    refine ite_ok _ (fun d => ?_) fun _ => .inf; split_ifs with e
    --> d : m < nCell ∧ N0 m 0 < 2199023255552 ∧ JQ m / 2 = q / 2;  e : JQ m = q
    --> ⊢ XU X (rival l (l + AH j) (2147483648 + AA m) (N0 m 0 + C0 j))
    · refine rival_ok a (mod_cast b) ?_; have := N0_ok (e ▸ p) two_pos d.2.1; simp [sg, Dn, Wd.D] at this c ⊢; /-> this : 1099511627776 + DD w.g (↑(AA m) / 1048576) * 4294967296 ≤ ↑(N0 m 0);  c : 1099511627776 ≤ ↑(C0 j) + DD w.g ((w.F X - 2147483648) / 1048576) * 4294967296  ⊢ 2199023255552 + (DD w.g (↑(AA m) / 1048576) - DD w.g ((w.F X - 2147483648) / 1048576)) * 4294967296 ≤ ↑(N0 m 0) + ↑(C0 j) -/ linarith
    --> d : m < nCell ∧ N0 m 0 < 2199023255552 ∧ JQ m / 2 = q / 2;  e : ¬JQ m = q
    --> ⊢ XU X (rival l (l + AH j) (2147483648 - AA m) (N0 m 0 + C0 j))
    rcases le_total 𝐎 (AA m) with o | o; /-> o : 2147483648 ≤ AA m -/ simp [o, rival, XU]
    --> o : AA m ≤ 2147483648
    refine rival_ok a (mod_cast b) ?_; have := N0_ok ((show mir q = JQ m by unfold mir; omega) ▸ p.m) two_pos d.2.1; simp [sg, Dn, Wd.D, o, neg_div] at this c ⊢; /-> this : 1099511627776 + DD w.g (-(↑(AA m) / 1048576)) * 4294967296 ≤ ↑(N0 m 0);  c : 1099511627776 ≤ ↑(C0 j) + DD w.g ((w.F X - 2147483648) / 1048576) * 4294967296  ⊢ 2199023255552 + (DD w.g (-(↑(AA m) / 1048576)) - DD w.g ((w.F X - 2147483648) / 1048576)) * 4294967296 ≤ ↑(N0 m 0) + ↑(C0 j) -/ linarith
  haves k.le, k.lo, k.hi
  --> this✝² : AA j + AH j ≤ 2147483648;  this✝¹ : 2147483648 + ↑(AA j) ≤ w.F X
  --> this✝ : w.F X ≤ 2147483648 + ↑(AA j) + ↑(AH j)
  interval_cases s <;> simp only [sd_eq, if_true, one_ne_zero, if_false]
  --> hs : 0 < 2
  --> ⊢ XU X (if m < nCell ∧ N0 m 0 < 2199023255552 ∧ JQ m / 2 = JQ j / 2 then rival (2147483648 + AA j) (2147483648 + AA j + AH j) (if JQ m = JQ j then 2147483648 + AA m else 2147483648 - AA m) (N0 m 0 + C0 j) else 4294967296)
  · exact K k.p (by lin[]) (by lin[]) k.c0
  --> hs : 1 < 2
  --> ⊢ XU (4294967296 - X) (if m < nCell ∧ N0 m 0 < 2199023255552 ∧ JQ m / 2 = mir (JQ j) / 2 then rival (2147483648 - AA j - AH j) (2147483648 - AA j - AH j + AH j) (if JQ m = mir (JQ j) then 2147483648 + AA m else 2147483648 - AA m) (N0 m 0 + C0 j) else 4294967296)
  · apply K k.p.m <;> simp only [w.F_m, w.D_m, sub_sub_cancel, k.c0] <;> lin[]
lemma Cell.xb (k : Cell w j X) (hs : s < 2) (u : XB j s 0 < 𝐖) (v : XB j s 1 < 𝐖) : (sd s X - XB j s 0) * AH j ≤ (w.F X - 𝐎 - AA j) * (XB j s 1 - XB j s 0) := by
  simp only [XB, if_true, one_ne_zero, if_false] at *; split_ifs at * with c <;> clear c; swap; /-> u v : XC j s < 4294967296  ⊢ (sd s X - ↑(XC j s)) * ↑(AH j) ≤ (w.F X - 2147483648 - ↑(AA j)) * (↑(XC j s) - ↑(XC j s)) -/ linarith [mul_facts (k.xc hs u) (nn (AH j))]
  --> u : euler (AA j) s (N1 j s) < 4294967296
  --> v : euler (AA j + AH j) s (line (N1 j s) (KD j (4 + s)) (AH j) (AH j)) < 4294967296
  --> ⊢ (sd s X - ↑(euler (AA j) s (N1 j s))) * ↑(AH j) ≤ (w.F X - 2147483648 - ↑(AA j)) * (↑(euler (AA j + AH j) s (line (N1 j s) (KD j (4 + s)) (AH j) (AH j))) - ↑(euler (AA j) s (N1 j s)))
  obtain ⟨⟨t, ht, a, -, b⟩, ⟨c, d⟩, e, f⟩ := k.t, euler_ok u, euler_ok v; clear u v
  --> t : ℝ;  ht : 0 ≤ t ∧ t ≤ ↑(AH j) / 1048576;  a : w.F X = 2147483648 + ↑(AA j) + t * 1048576
  --> b : X = w.F X + 8 * 1048576 * Dn w 1 (↑(AA j) / 1048576 + t);  c : N1 j s < 2199023255552
  --> d : ↑(N1 j s) / 512 + sg s * ↑(AA j) ≤ ↑(euler (AA j) s (N1 j s))
  --> e : line (N1 j s) (KD j (4 + s)) (AH j) (AH j) < 2199023255552
  --> f : ↑(line (N1 j s) (KD j (4 + s)) (AH j) (AH j)) / 512 + sg s * ↑(AA j + AH j) ≤ ↑(euler (AA j + AH j) s (line (N1 j s) (KD j (4 + s)) (AH j) (AH j)))
  generalize euler _ _ (N1 ..) = u, euler _ _ (line ..) = v at *; rw [line] at e f; split_ifs at e f with o l <;> try omega
  --> u v : ℕ;  d : ↑(N1 j s) / 512 + sg s * ↑(AA j) ≤ ↑u;  o : AH j = 0;  e : N1 j s < 2199023255552
  --> f : ↑(N1 j s) / 512 + sg s * ↑(AA j + AH j) ≤ ↑v
  --> ⊢ (sd s X - ↑u) * ↑(AH j) ≤ (w.F X - 2147483648 - ↑(AA j)) * (↑v - ↑u)
  · simp [a, o, show t = 0 by lin[]]
  --> u v : ℕ;  d : ↑(N1 j s) / 512 + sg s * ↑(AA j) ≤ ↑u;  o : ¬AH j = 0
  --> l : N1 j s < 2199023255552 ∧ KD j (4 + s) < 2199023255552
  --> e : imul (N1 j s) 1099511627776 (KD j (4 + s)) (AH j) (AH j) < 2199023255552
  --> f : ↑(imul (N1 j s) 1099511627776 (KD j (4 + s)) (AH j) (AH j)) / 512 + sg s * ↑(AA j + AH j) ≤ ↑v
  --> ⊢ (sd s X - ↑u) * ↑(AH j) ≤ (w.F X - 2147483648 - ↑(AA j)) * (↑v - ↑u)
  grw [← imul_ok _ (KD j (4 + s) - 𝐕) ⟨le_rfl, le_rfl⟩ (by simp)] at f; clear e
  --> f : (↑(N1 j s) + (↑(KD j (4 + s)) - 1099511627776) * ↑(AH j) / 1048576) / 512 + sg s * ↑(AA j + AH j) ≤ ↑v
  have := mul_facts ((KD_ok (k := 4 + s) k.p hs 2).slope one_lt_two (N1_ok k.p hs) l ht) (nn (AH j)); push_cast at f; rw [a] at b ⊢; rw [b, sd]
  --> b : X = 2147483648 + ↑(AA j) + t * 1048576 + 8 * 1048576 * Dn w 1 (↑(AA j) / 1048576 + t)
  --> this : 0 ≤ (↑(N1 j s) + (↑(KD j (4 + s)) - 1099511627776) * t - (1099511627776 + sg s * Dn w 1 (↑(AA j) / 1048576 + t) * 4294967296)) * (↑(AH j) - 0)
  --> f : (↑(N1 j s) + (↑(KD j (4 + s)) - 1099511627776) * ↑(AH j) / 1048576) / 512 + sg s * (↑(AA j) + ↑(AH j)) ≤ ↑v
  --> ⊢ (2147483648 + sg s * (2147483648 + ↑(AA j) + t * 1048576 + 8 * 1048576 * Dn w 1 (↑(AA j) / 1048576 + t) - 2147483648) - ↑u) * ↑(AH j) ≤ (2147483648 + ↑(AA j) + t * 1048576 - 2147483648 - ↑(AA j)) * (↑v - ↑u)
  linarith only [this, mul_facts f ht.1, mul_facts d ht.2]
lemma Cell.absent (k : Cell w j X) (p : Line w h) (q : Line w.m (mir h)) : absent h j ≠ 1 := by
  simp only [Numerics.absent, ne_eq, flag_eq]; haves k.lo, k.hi; rintro (c | c | ⟨c, d⟩ | ⟨c, e, d⟩)
  --> this✝¹ : 2147483648 + ↑(AA j) ≤ w.F X;  this✝ : w.F X ≤ 2147483648 + ↑(AA j) + ↑(AH j)
  --> c : XC j 0 + XC j 1 < 4294967296  ⊢ False
  · haves k.xc two_pos (by omega), k.xc one_lt_two (by omega); simp only [sd_eq] at *; /-> this✝¹ : X ≤ ↑(XC j 0);  this✝ : 4294967296 - X ≤ ↑(XC j 1) -/ lin[]
  --> this✝¹ : 2147483648 + ↑(AA j) ≤ w.F X;  this✝ : w.F X ≤ 2147483648 + ↑(AA j) + ↑(AH j)
  --> c : inhole (HL (QH (JQ j))) (2147483648 + AA j) (2147483648 + AA j + AH j) = 1  ⊢ False
  · lin[k.p.a.inh c X (by lin[])]
  --> this✝¹ : 2147483648 + ↑(AA j) ≤ w.F X;  this✝ : w.F X ≤ 2147483648 + ↑(AA j) + ↑(AH j)
  --> c : XC j 0 < 4294967296;  d : point h (XC j 0 + 1) (2147483648 + AA j + AH j) = 1  ⊢ False
  · have a := k.xc two_pos c; rw [sd_eq.1] at a
    --> a : X ≤ ↑(XC j 0)
    have := Cell.xc (X := XC j 0 + 1) ⟨k.p, k.le, k.lo.trans (w.F_mono (by linarith)), by lin[p.pt d]⟩ two_pos c; /-> this : sd 0 (↑(XC j 0) + 1) ≤ ↑(XC j 0) -/ norm_num at this
  --> this✝¹ : 2147483648 + ↑(AA j) ≤ w.F X;  this✝ : w.F X ≤ 2147483648 + ↑(AA j) + ↑(AH j)
  --> c : XC j 1 < 4294967296;  e : 2147483648 + AA j ≤ 4294967296
  --> d : point (mir h) (XC j 1 + 1) (4294967296 - (2147483648 + AA j)) = 1  ⊢ False
  · have a := k.xc one_lt_two c; have b := q.pt d; rw [sd_eq.2] at a; rw [w.F_m] at b
    --> a : 4294967296 - X ≤ ↑(XC j 1)
    --> b : 4294967296 - w.F (4294967296 - ↑(XC j 1 + 1)) ≤ ↑(4294967296 - (2147483648 + AA j))
    have := Cell.xc (X := 𝐖 - (XC j 1 + 1)) ⟨k.p, k.le, by lin[], k.hi.trans' (w.F_mono (by linarith))⟩ one_lt_two c; /-> this : sd 1 (4294967296 - (↑(XC j 1) + 1)) ≤ ↑(XC j 1) -/ norm_num at this
structure Within (w : Wd) (q j s : ℕ) (X : ℝ) : Prop where
  c0 : 𝐕 - w.D (w.F X) * 𝐖 ≤ C0 j
  e0 : Numerics.Empty j 0 ≠ 1
  e1 : Line w (nHalf + q) → Line w.m (nHalf + mir q) → Numerics.Empty j 1 ≠ 1
  hi : XU X (XC j (1 - s))
  lo : XU (𝐖 - X) (XC j s)
lemma mir_add (q) : mir (nHalf + q) = nHalf + mir q := by
  have := fun h => (flag_eq.1 ((specok.eq_1 _).symm.trans (Eng.spec (nSpec - 1) h))).1
  --> this : nSpec - 1 < nSpec → mir (nSpec - 1) < nSpec
  have := Eng.even; unfold mir nAtom at *; /-> this✝ : nSpec - 1 < nSpec → nSpec - 1 + 1 - (nSpec - 1) % 2 * 2 < nSpec;  this : (nHalf + nSpec) % 2 = 0  ⊢ nHalf + q + 1 - (nHalf + q) % 2 * 2 = nHalf + (q + 1 - q % 2 * 2) -/ omega
lemma within_cell (p : Fu w q) (k : within q j a b = 1) (l : a ≤ w.F X) (h : w.F X ≤ b) :
    JQ j = q ∧ Cell w j X ∧ (b = a + AH j → a = 𝐎 + AA j) ∨ JQ j ≠ q ∧ JQ j = mir q ∧ Cell w.m j (𝐖 - X) ∧ (b = a + AH j → b + AA j = 𝐎) := by
  rw [within, flag_eq] at k; obtain ⟨-, c, d | d⟩ := k
  --> c : AA j + AH j ≤ 2147483648;  d : JQ j = q ∧ 2147483648 + AA j ≤ a ∧ b ≤ 2147483648 + AA j + AH j
  · exact .inl ⟨d.1, ⟨d.1 ▸ p, c, by lin[], by lin[]⟩, by omega⟩
  --> c : AA j + AH j ≤ 2147483648;  d : JQ j = mir q ∧ 2147483648 ≤ a + AA j + AH j ∧ b + AA j ≤ 2147483648
  · refine .inr ⟨by unfold mir at d; omega, d.1, ⟨d.1 ▸ p.m, c, ?_, ?_⟩, by omega⟩ <;> rw [w.F_m, sub_sub_cancel] <;> lin[]
lemma within_ok (p : Fu w q) (k : within q j a b = 1) (l : a ≤ w.F X) (h : w.F X ≤ b) : Within w q j (if JQ j = q then 1 else 0) X := by
  obtain ⟨e, c, -⟩ | ⟨n, e, c, -⟩ := within_cell p k l h <;> [rw [if_pos e]; rw [if_neg n]] <;>
    refine ⟨by simpa using c.c0, by simpa [Numerics.Empty] using c.absent c.p.a.seg c.p.b.seg, fun u v => ?_, ?_, ?_⟩ <;>
    first | (rw [Numerics.Empty]; apply c.absent <;> simpa [e, mir_add]) | (have u := c.xc two_pos; have v := c.xc one_lt_two; simp at u v; simp [u, v])
lemma Seg.pt (k : Seg w x1 a1 x2 a2) (l : x1 ≤ x2) : w.F x1 ≤ a1 := k _ _ (mod_cast l) le_rfl (by simp)
lemma Seg.of (k : w.F x2 ≤ a1) : Seg w x1 a1 x2 a2 := fun x a p q _ => by grw [p, k, q]
lemma band_ok (p : Fu w q) (k : band q j x1 a1 x2 a2 = 1) (x0 : 0 < x1) (h : 0 < x2 → w.F x2 ≤ a2) : Seg w x1 a1 x2 a2 ∧ x1 ≤ x2 := by
  simp only [band, flag_eq] at k; obtain ⟨l, m, k⟩ := k; refine ⟨?_, l⟩; replace h := h (x0.trans_le l)
  --> l : x1 ≤ x2;  m : x2 ≤ 4294967296
  --> k : x1 = 0 ∨ a2 ≤ a1 ∨ within q j a1 a2 = 1 ∧ a2 = a1 + AH j ∧ (Numerics.Empty j 0 = 1 ∨ XC j (1 - if JQ j = q then 1 else 0) < x2 ∨ x1 + XB j (if JQ j = q then 1 else 0) (1 - if JQ j = q then 1 else 0) < 4294967296 ∧ x2 + XB j (if JQ j = q then 1 else 0) (if JQ j = q then 1 else 0) < 4294967296) ∨ point (QH q) x2 a1 = 1
  --> h : w.F ↑x2 ≤ ↑a2  ⊢ Seg w x1 a1 x2 a2
  obtain k | k | ⟨k, e, o⟩ | k := k; omega; exact .of (by lin[]); swap; /-> k : point (QH q) x2 a1 = 1 -/ exact .of (p.a.pt k)
  --> k : within q j a1 a2 = 1;  e : a2 = a1 + AH j
  --> o : Numerics.Empty j 0 = 1 ∨ XC j (1 - if JQ j = q then 1 else 0) < x2 ∨ x1 + XB j (if JQ j = q then 1 else 0) (1 - if JQ j = q then 1 else 0) < 4294967296 ∧ x2 + XB j (if JQ j = q then 1 else 0) (if JQ j = q then 1 else 0) < 4294967296
  intro x a u v z; contrapose! z; have i := w.F_mono u; have K := within_ok p k (by linarith) h
  --> x a : ℝ;  u : x ≤ ↑x2;  v : ↑a1 ≤ a;  z : a < w.F x;  i : w.F x ≤ w.F ↑x2
  --> K : Within w q j (if JQ j = q then 1 else 0) ↑x2  ⊢ (a - ↑a1) * ↑(x2 - x1) < (x - ↑x1) * ↑(a2 - a1)
  obtain o | o | o := o; exact (K.e0 o).elim; /-> o : XC j (1 - if JQ j = q then 1 else 0) < x2 -/ exact absurd (K.hi (by omega)) (not_le.2 (mod_cast o))
  --> o : x1 + XB j (if JQ j = q then 1 else 0) (1 - if JQ j = q then 1 else 0) < 4294967296 ∧ x2 + XB j (if JQ j = q then 1 else 0) (if JQ j = q then 1 else 0) < 4294967296
  clear K; have A : (0 : ℝ) < AH j := by clear o; lin[]
  have B := mul_facts z.le (cast_le_fact l); replace v := v.trans z.le; replace i := i.trans h
  --> B : 0 ≤ (w.F x - a) * (↑x2 - ↑x1);  v : ↑a1 ≤ w.F x;  i : w.F x ≤ ↑a2
  obtain ⟨n, c, d⟩ | ⟨n, -, c, d⟩ := within_cell p k v i <;> simp only [n, if_true, if_false, tsub_self, tsub_zero] at o <;>
    [have := c.xb one_lt_two (by omega) (by omega); have := c.xb two_pos (by omega) (by omega)] <;> simp only [sd_eq, w.F_m, sub_sub_cancel] at this <;>
    have d := cast_eq_fact (d e) <;> subst e <;> clear n k <;> [rw [show (AA j : ℝ) = a1 - 𝐎 by lin[]] at this; rw [show (AA j : ℝ) = 𝐎 - a1 - AH j by lin[]] at this] <;>
    lin[mul_facts (cast_lt_fact o.1) i, mul_facts (cast_lt_fact o.2) v]
lemma step_line (p : Sp w q) (k : stepok q h = 1) : Line w h := by
  simp only [stepok, flag_eq] at k; obtain ⟨f, -, a, b, k, -⟩ := k; intro i l u x
  --> f : full q = 1;  a : PX (PO h 0 + (PO h 1 - 1 - PO h 0)) ≤ 2147483648 + 512 * 1048576
  --> b : 2147483648 + 1280 * 1048576 ≤ PA (PO h 0 + (PO h 1 - 1 - PO h 0))
  --> k : ∀ i < PO h 1 - 1 - PO h 0, band q (PJ (PO h 0 + i)) (PX (PO h 0 + i)) (PA (PO h 0 + i)) (PX (PO h 0 + i + 1)) (PA (PO h 0 + i + 1)) = 1
  --> i : ℕ;  l : PO h 0 ≤ i;  u : i < PO h 1;  x : 0 < PX i
  --> ⊢ Seg w (PX i) (PA i) (PX (min (i + 1) (PO h 1 - 1))) (PA (min (i + 1) (PO h 1 - 1)))
  rw [Nat.add_sub_cancel' (by omega)] at a b; generalize e : PO h 1 - 1 = n at *
  --> n : ℕ;  e : PO h 1 - 1 = n;  a : PX n ≤ 2147483648 + 512 * 1048576
  --> b : 2147483648 + 1280 * 1048576 ≤ PA n;  k : ∀ i < n - PO h 0, …
  --> ⊢ Seg w (PX i) (PA i) (PX (min (i + 1) n)) (PA (min (i + 1) n))
  have t : w.F (PX n) ≤ PA n := (p.top (by lin[])).trans (by lin[])
  have B (i) (l : PO h 0 ≤ i ∧ i < n) := band_ok ⟨p, f⟩ (Nat.add_sub_cancel' l.1 ▸ k (i - PO h 0) (by omega))
  --> B : ∀ (i : ℕ), PO h 0 ≤ i ∧ i < n → 0 < PX i → (0 < PX (i + 1) → w.F ↑(PX (i + 1)) ≤ ↑(PA (i + 1))) → Seg w (PX i) (PA i) (PX (i + 1)) (PA (i + 1)) ∧ PX i ≤ PX (i + 1)
  rcases le_or_gt n i with c | c
  --> c : n ≤ i
  · rw [min_eq_right (by omega), show i = n by omega]; /-> ⊢ Seg w (PX n) (PA n) (PX n) (PA n) -/ exact .of t
  --> c : i < n
  rw [min_eq_left c]; refine (B i ⟨l, c⟩ x ?_).1
  --> ⊢ 0 < PX (i + 1) → w.F ↑(PX (i + 1)) ≤ ↑(PA (i + 1))
  exact Nat.decreasingInduction' (P := fun i => 0 < PX i → w.F (PX i) ≤ PA i) (fun j u v z x => (B j (by omega) x z).elim Seg.pt) c fun _ => t
lemma step_ok (p : Sp w q) (k : stepok q (nHalf + q) = 1) (m : Line w.m (nHalf + mir q)) : St w (nHalf + q) := by
  have L := step_line p k; simp only [stepok, flag_eq] at k; obtain ⟨f, s, -, -, -, k⟩ := k; replace p : Fu w q := ⟨p, f⟩
  --> L : Line w (nHalf + q);  f : full q = 1
  --> s : ∀ i < 5, 4294967296 ≤ SC (nHalf + q) i ∨ KS q i < 2199023255552 ∧ KS q i + 2147483648 * 4096 ≤ SC (nHalf + q) i * 4096 + 1099511627776 ∨ i / 2 = 1 ∧ KS (mir q) i < 2199023255552 ∧ KS (mir q) i + 2147483648 * 4096 ≤ SC (nHalf + q) i * 4096 + 1099511627776
  --> k : ∀ i < so (HL (nHalf + q) + 1) - so (HL (nHalf + q)), newhole q (PO (nHalf + q) 0) (PO (nHalf + q) 1 - 1 - PO (nHalf + q) 0) (sx (so (HL (nHalf + q)) + i)) (sa (so (HL (nHalf + q)) + i)) = 1
  refine ⟨fun i l c => ?_, L, fun i a b x u => ?_⟩
  --> i : ℕ;  l : i < 5;  c : SC (nHalf + q) i < 4294967296  ⊢ w.sc i ≤ place (SC (nHalf + q) i)
  · clear k; obtain s | s | s := s i l; omega; /-> s : KS q i < 2199023255552 ∧ KS q i + 2147483648 * 4096 ≤ SC (nHalf + q) i * 4096 + 1099511627776 -/ lin[KS_ok p i l s.1]
    --> s : i / 2 = 1 ∧ KS (mir q) i < 2199023255552 ∧ KS (mir q) i + 2147483648 * 4096 ≤ SC (nHalf + q) i * 4096 + 1099511627776
    rw [show w.sc i = w.m.sc i by rcases (by omega : i = 2 ∨ i = 3) with rfl | rfl <;> simp [Wd.sc]]; /-> ⊢ w.m.sc i ≤ place (SC (nHalf + q) i) -/ lin[KS_ok p.m i l s.2.1]
  --> i : ℕ;  a : so (HL (nHalf + q)) ≤ i;  b : i < so (HL (nHalf + q) + 1);  x : ℝ;  u : ↑(sx i) ≤ w.F x
  --> ⊢ ↑(sa i) < w.F x
  replace k := k (i - so (HL (nHalf + q))) (by omega); rw [Nat.add_sub_cancel' a, newhole, flag_eq] at k; clear s a b
  --> k : sx i < sa i ∧ PA (PO (nHalf + q) 0) ≤ sx i ∧ sa i ≤ PA (PO (nHalf + q) 0 + …) ∧ ∀ i_1 < PO (nHalf + q) 1 - 1 - PO (nHalf + q) 0, void q (PJ (PO (nHalf + q) 0 + i_1)) (max (sx i) (PA (PO (nHalf + q) 0 + i_1))) (min (sa i) (PA (PO (nHalf + q) 0 + i_1 + 1))) = 1
  generalize _ - PO _ 0 = n at k; generalize PO _ 0 = r, sx i = a, sa i = b at *; obtain ⟨c, d, e, k⟩ := k; by_contra! v
  --> n r a b : ℕ;  u : ↑a ≤ w.F x;  c : a < b;  d : PA r ≤ a;  e : b ≤ PA (r + n)
  --> k : ∀ i < n, void q (PJ (r + i)) (max a (PA (r + i))) (min b (PA (r + i + 1))) = 1;  v : w.F x ≤ ↑b
  --> ⊢ False
  obtain ⟨t, t1, t2, t3, t4⟩ : ∃ t : ℕ, a ≤ t ∧ t < b ∧ t ≤ w.F x ∧ w.F x ≤ t + 1 := by
    have z := (nn a).trans u; rcases v.eq_or_lt with v | v
    --> z : 0 ≤ w.F x;  v : w.F x = ↑b
    exacts [⟨b - 1, by omega, by omega, by lin[], by lin[]⟩, ⟨_, Nat.le_floor u, (Nat.floor_lt z).2 v, Nat.floor_le z, (Nat.lt_floor_add_one _).le⟩]
  suffices ∀ i ≤ n, PA (r + i) ≤ t by om[this n le_rfl]
  intro i l; induction i with | zero => exact d.trans t1 | succ i ih
  --> ih : i ≤ n → PA (r + i) ≤ t;  l : i + 1 ≤ n  ⊢ PA (r + (i + 1)) ≤ t
  replace k := k i l; rw [void, flag_eq] at k; rw [← add_assoc]; by_contra z
  --> k : min b (PA (r + i + 1)) ≤ max a (PA (r + i)) ∨ within q (PJ (r + i)) (max a (PA (r + i))) (min b (PA (r + i + 1))) = 1 ∧ Numerics.Empty (PJ (r + i)) 1 = 1 ∨ inhole (HL (QH q)) (max a (PA (r + i))) (min b (PA (r + i + 1))) = 1
  --> z : ¬PA (r + i + 1) ≤ t  ⊢ False
  replace t3 := t3.trans' (cast_le_fact (a := max a (PA (r + i))) (by omega)); replace t4 := t4.trans (cast_lt_fact (b := min b (PA (r + i + 1))) (by omega))
  --> t3 : ↑(max a (PA (r + i))) ≤ w.F x;  t4 : w.F x ≤ ↑(min b (PA (r + i + 1)))
  obtain k | k | k := k; omega; /-> k : within q (PJ (r + i)) (max a (PA (r + i))) (min b (PA (r + i + 1))) = 1 ∧ Numerics.Empty (PJ (r + i)) 1 = 1 -/ exacts [(within_ok p k.1 t3 t4).e1 L m k.2, (p.a.inh k x t3).not_ge t4]

lemma Wd.F_sh (w : Wd) (v X) : w.F X = (w.sh v).F (X - v * 𝐒) + v * 𝐒 := by simp [F]; /-> ⊢ w.f ((X - 2147483648) / 1048576) * 1048576 + 2147483648 = (w.f ((X - v * 1048576 - 2147483648) / 1048576 + v) - v) * 1048576 + 2147483648 + v * 1048576 -/ ring_nf
lemma meeth_ok {cl ch t u : ℕ} (p : St w s) (q : St (w.sh v) t) (c : In cl ch v) (k : meeth u s t cl ch = 1) : St w u := by
  rw [meeth, flag_eq] at k; obtain ⟨c1, c2⟩ := c; refine ⟨fun i l c => ?_, fun i a b _ => ?_, fun i a b => ?_⟩
  --> k : (∀ i < 5, min 4294967296 (SC s i) ≤ SC u i ∨ cl = 2147483648 ∧ ch = 2147483648 ∧ SC t i ≤ SC u i ∨ i = 0 ∧ SC t 0 < 4294967296 ∧ SC t 0 + ch ≤ SC u 0 + 2147483648) ∧ (∀ i < PO u 1 - PO u 0, cseg s t cl ch (PO u 0 + i) (min (PO u 0 + i + 1) (PO u 1 - 1)) = 1) ∧ ∀ i < so (HL u + 1) - so (HL u), chole s t cl ch (sx (so (HL u) + i)) (sa (so (HL u) + i)) = 1
  --> c1 : -place cl ≤ v;  c2 : v ≤ place ch;  i : ℕ;  l : i < 5;  c : SC u i < 4294967296
  --> ⊢ w.sc i ≤ place (SC u i)
  · replace k := k.1 i l; obtain k | k | ⟨rfl, k⟩ := k
    --> k : min 4294967296 (SC s i) ≤ SC u i
    · exact (p.sc i l (by omega)).trans (place_le (by omega))
    --> k : cl = 2147483648 ∧ ch = 2147483648 ∧ SC t i ≤ SC u i
    · rw [show v = 0 by lin[], w.sh_zero] at q; /-> q : St w t -/ exact (q.sc i l (by omega)).trans (place_le k.2.2)
    --> k : SC t 0 < 4294967296 ∧ SC t 0 + ch ≤ SC u 0 + 2147483648;  l : 0 < 5;  c : SC u 0 < 4294967296
    --> ⊢ w.sc 0 ≤ place (SC u 0)
    · have := q.sc 0 l k.1; simp [Wd.sc] at this ⊢; /-> this : w.μ ≤ place (SC t 0) + v  ⊢ w.μ ≤ place (SC u 0) -/ lin[]
  --> k : (∀ i < 5, min 4294967296 (SC s i) ≤ SC u i ∨ cl = 2147483648 ∧ ch = 2147483648 ∧ SC t i ≤ SC u i ∨ i = 0 ∧ SC t 0 < 4294967296 ∧ SC t 0 + ch ≤ SC u 0 + 2147483648) ∧ (∀ i < PO u 1 - PO u 0, cseg s t cl ch (PO u 0 + i) (min (PO u 0 + i + 1) (PO u 1 - 1)) = 1) ∧ ∀ i < so (HL u + 1) - so (HL u), chole s t cl ch (sx (so (HL u) + i)) (sa (so (HL u) + i)) = 1
  --> c1 : -place cl ≤ v;  c2 : v ≤ place ch;  i : ℕ;  a : PO u 0 ≤ i;  b : i < PO u 1;  x✝ : 0 < PX i
  --> ⊢ Seg w (PX i) (PA i) (PX (min (i + 1) (PO u 1 - 1))) (PA (min (i + 1) (PO u 1 - 1)))
  · replace k := k.2.1 (i - PO u 0) (by omega); rw [Nat.add_sub_cancel' a, cseg] at k; generalize min (i + 1) _ = j at *; split_ifs at k with c
    --> j : ℕ;  c : PX i ≤ PX j ∧ PA i ≤ PA j
    --> k : cover (PX j - PX i) 0 s t cl ch (PX i) (PA i) (PX j - PX i) (PA j - PA i) = 1
    --> ⊢ Seg w (PX i) (PA i) (PX j) (PA j)
    have E {x1 a1 x2 a2} (k : either s t cl ch x1 a1 x2 a2 = 1) (θ : ℝ) (a : 0 ≤ θ) (b : θ ≤ 1) : w.F (x1 + θ * (x2 - x1)) ≤ a1 + θ * (a2 - a1) := by
      clear * - k a b p q c1 c2; rw [either, flag_eq] at k; obtain ⟨l, k⟩ | k := k; swap; /-> k : onseg s x1 a1 x2 a2 = 1 -/ exact p.seg.on k θ a b
      --> l : ch ≤ min a1 a2 + 2147483648
      --> k : onseg t (x1 + cl - 2147483648) (a1 + 2147483648 - ch) (x2 + cl - 2147483648) (a2 + 2147483648 - ch) = 1
      grw [w.F_sh v, (Wd.F_mono _ ?_).trans (q.seg.on k θ a b)] <;> clear k; /-> ⊢ ↑(a1 + 2147483648 - ch) + θ * (↑(a2 + 2147483648 - ch) - ↑(a1 + 2147483648 - ch)) + v * 1048576 ≤ ↑a1 + θ * (↑a2 - ↑a1) -/ lin[]
      --> ⊢ ↑x1 + θ * (↑x2 - ↑x1) - v * 1048576 ≤ ↑(x1 + cl - 2147483648) + θ * (↑(x2 + cl - 2147483648) - ↑(x1 + cl - 2147483648))
      lin[mul_facts (cast_sub_facts (x1 + cl) 𝐎) b, mul_facts (cast_sub_facts (x2 + cl) 𝐎) a]
    have C {n u x a d r} (k : cover n u s t cl ch x a d r = 1) (θ : ℝ) (l : u ≤ θ) (h : θ ≤ u + n) : w.F (x + θ) ≤ a + r * θ / d := by
      clear * - k l h E; induction n using Nat.strong_induction_on generalizing u with | _ n ih
      --> ih : ∀ m < n, ∀ {u : ℕ}, cover m u s t cl ch x a d r = 1 → ↑u ≤ θ → θ ≤ ↑u + ↑m → w.F (↑x + θ) ≤ ↑a + ↑r * θ / ↑d
      rw [cover] at k; split_ifs at k with c o e
      --> c : either s t cl ch (x + u) (a + r * u / d) (x + (u + n)) (a + r * (u + n) / d) = 1;  k : 1 = 1
      · obtain ⟨t, ⟨a, b⟩, rfl⟩ := (segment_eq_image' ℝ _ _).subset (Icc_subset_segment ⟨l, h⟩)
        --> E : ∀ {x1 a1 x2 a2 : ℕ}, either s t✝ cl ch x1 a1 x2 a2 = 1 → …
        --> c : either s t✝ cl ch (x + u) (a✝ + r * u / d) (x + (u + n)) (a✝ + r * (u + n) / d) = 1;  t : ℝ
        --> a : 0 ≤ t;  b : t ≤ 1
        --> ih : ∀ m < n, ∀ {u_1 : ℕ}, cover m u_1 s t✝ cl ch x a✝ d r = 1 → ↑u_1 ≤ (fun θ => ↑u + θ • (↑u + ↑n - ↑u)) t → (fun θ => ↑u + θ • (↑u + ↑n - ↑u)) t ≤ ↑u_1 + ↑m → w.F (↑x + (fun θ => ↑u + θ • (↑u + ↑n - ↑u)) t) ≤ ↑a✝ + ↑r * (fun θ => ↑u + θ • (↑u + ↑n - ↑u)) t / ↑d
        --> l : ↑u ≤ (fun θ => ↑u + θ • (↑u + ↑n - ↑u)) t;  h : (fun θ => ↑u + θ • (↑u + ↑n - ↑u)) t ≤ ↑u + ↑n
        --> ⊢ w.F (↑x + (fun θ => ↑u + θ • (↑u + ↑n - ↑u)) t) ≤ ↑a✝ + ↑r * (fun θ => ↑u + θ • (↑u + ↑n - ↑u)) t / ↑d
        refine (E c t a b).trans' (by simp [add_assoc]) |>.trans ?_
        --> ⊢ ↑(a✝ + r * u / d) + t * (↑(a✝ + r * (u + n) / d) - ↑(a✝ + r * u / d)) ≤ …
        linear_combination (norm := (push_cast; ring_nf; rfl)) mul_facts (cast_div_facts (r * u) d).1 b + mul_facts (cast_div_facts (r * (u + n)) d).1 a
      --> c : ¬either s t cl ch (x + u) (a + r * u / d) (x + (u + n)) (a + r * (u + n) / d) = 1;  o : ¬n < 2
      --> e : cover (n / 2) u s t cl ch x a d r = 1;  k : cover (n - n / 2) (u + n / 2) s t cl ch x a d r = 1
      rcases le_total θ (u + (n / 2 : ℕ)) with z | z; /-> z : θ ≤ ↑u + ↑(n / 2) -/ exacts [ih _ (by omega) e l z, ih _ (by omega) k (mod_cast z) (by clear k e; /-> z : ↑u + ↑(n / 2) ≤ θ  ⊢ θ ≤ ↑(u + n / 2) + ↑(n - n / 2) -/ lin[])]
    intro x a u v z; rcases le_or_gt x (PX i) with o | o
    --> q : St (w.sh v✝) t;  c1 : -place cl ≤ v✝;  c2 : v✝ ≤ place ch;  a✝ : PO u✝ 0 ≤ i;  b : i < PO u✝ 1
    --> x a : ℝ;  u : x ≤ ↑(PX j);  v : ↑(PA i) ≤ a
    --> z : (x - ↑(PX i)) * ↑(PA j - PA i) ≤ (a - ↑(PA i)) * ↑(PX j - PX i);  o : x ≤ ↑(PX i)  ⊢ w.F x ≤ a
    · grw [o, ← v]; /-> ⊢ w.F ↑(PX i) ≤ ↑(PA i) -/ simpa using C k 0
    --> q : St (w.sh v✝) t;  c1 : -place cl ≤ v✝;  c2 : v✝ ≤ place ch;  a✝ : PO u✝ 0 ≤ i;  b : i < PO u✝ 1
    --> x a : ℝ;  u : x ≤ ↑(PX j);  v : ↑(PA i) ≤ a
    --> z : (x - ↑(PX i)) * ↑(PA j - PA i) ≤ (a - ↑(PA i)) * ↑(PX j - PX i);  o : ↑(PX i) < x  ⊢ w.F x ≤ a
    have := C k (x - PX i) (by lin[]) (by lin[]); rw [add_sub_cancel] at this
    --> this : w.F x ≤ ↑(PA i) + ↑(PA j - PA i) * (x - ↑(PX i)) / ↑(PX j - PX i)
    grw [this, mul_comm, z, mul_div_cancel_right₀ _ (ne_of_gt (by lin[]))]; /-> ⊢ ↑(PA i) + (a - ↑(PA i)) ≤ a -/ simp
  --> k : (∀ i < 5, min 4294967296 (SC s i) ≤ SC u i ∨ cl = 2147483648 ∧ ch = 2147483648 ∧ SC t i ≤ SC u i ∨ i = 0 ∧ SC t 0 < 4294967296 ∧ SC t 0 + ch ≤ SC u 0 + 2147483648) ∧ (∀ i < PO u 1 - PO u 0, cseg s t cl ch (PO u 0 + i) (min (PO u 0 + i + 1) (PO u 1 - 1)) = 1) ∧ ∀ i < so (HL u + 1) - so (HL u), chole s t cl ch (sx (so (HL u) + i)) (sa (so (HL u) + i)) = 1
  --> c1 : -place cl ≤ v;  c2 : v ≤ place ch;  i : ℕ;  a : so (HL u) ≤ i;  b : i < so (HL u + 1)
  --> ⊢ Hole w ↑(sx i) ↑(sa i)
  replace k := k.2.2 (i - so (HL u)) (by omega); simp only [Nat.add_sub_cancel' a, chole, flag_eq] at k
  --> k : ehole s t cl ch (sx i) (min (sa i) (max (hend (HL s) (sx i)) (hend (HL t) (sx i + 2147483648 - ch) + 2147483648 - cl))) = 1 ∧ ehole s t cl ch (min (sa i) (max (hend (HL s) (sx i)) (hend (HL t) (sx i + 2147483648 - ch) + 2147483648 - cl))) (sa i) = 1
  have E {a b} (k : ehole s t cl ch a b = 1) : Hole w a b := by
    clear * - k p q c1 c2; rw [ehole, flag_eq] at k; obtain k | ⟨l, k⟩ := k; /-> k : inhole (HL s) a b = 1 -/ exact p.inh k
    --> l : ch ≤ a + 2147483648;  k : inhole (HL t) (a + 2147483648 - ch) (b + cl - 2147483648) = 1
    intro x; replace k := q.inh k (x - v * 𝐒); rw [w.F_sh v]; intro h; /-> x : ℝ;  k : ↑(a + 2147483648 - ch) ≤ (w.sh v).F (x - v * 1048576) → ↑(b + cl - 2147483648) < (w.sh v).F (x - v * 1048576);  h : ↑a ≤ (w.sh v).F (x - v * 1048576) + v * 1048576  ⊢ ↑b < (w.sh v).F (x - v * 1048576) + v * 1048576 -/ lin[k (by lin[])]
  exact fun x h => E k.2 x (E k.1 x h).le
lemma UB.inf : UB 𝐖 v := by simp [UB]
lemma UB.neg (g a) : UB 𝐎 (-DD g a) := by simp [UB, place, DD_pos]
lemma bare_ok {mu d e ne ep x : ℕ} (k : bare h mu d e ne ep x a = 1) (h0 : UB mu w.μ) (h1 : UB d (DD1 w.g 0)) (h2 : UB e (DD w.g 0)) (h3 : UB ne (-DD w.g 0)) (h4 : UB ep w.Dp)
    (h5 : 0 < x → w.F x ≤ a := by simp) : h < nAtom ∧ St w h := by
  rw [bare, flag_eq] at k; obtain ⟨l, k0, k1, k2, k3, k4, k5, k⟩ := k
  --> l : h < nAtom;  k0 : mu ≤ SC h 0;  k1 : d ≤ SC h 1;  k2 : e ≤ SC h 2;  k3 : ne ≤ SC h 3
  --> k4 : ep ≤ SC h 4;  k5 : so (HL h + 1) ≤ so (HL h)
  --> k : PO h 1 ≤ PO h 0 ∨ PO h 1 = PO h 0 + 1 ∧ PX (PO h 0) = x ∧ PA (PO h 0) = a
  have M {a b v} (h : UB a v) (l : a ≤ b) : UB b v := fun c => (h (l.trans_lt c)).trans (place_le l)
  refine ⟨l, fun i c => ?_, fun i u v c => ?_, by omega⟩
  --> i : ℕ;  c : i < 5  ⊢ UB (SC h i) (w.sc i)
  · interval_cases i; /-> c : 0 < 5  ⊢ UB (SC h 0) (w.sc 0) -/ exacts [M h0 k0, M h1 k1, M h2 k2, M h3 k3, M h4 k4]
  --> i : ℕ;  u : PO h 0 ≤ i;  v : i < PO h 1;  c : 0 < PX i
  --> ⊢ Seg w (PX i) (PA i) (PX (min (i + 1) (PO h 1 - 1))) (PA (min (i + 1) (PO h 1 - 1)))
  obtain k | ⟨k, rfl, rfl⟩ := k; /-> k : PO h 1 ≤ PO h 0 -/ omega
  --> k : PO h 1 = PO h 0 + 1;  h5 : 0 < PX (PO h 0) → w.F ↑(PX (PO h 0)) ≤ ↑(PA (PO h 0))
  obtain rfl : i = PO h 0 := by omega
  --> ⊢ Seg w (PX (PO h 0)) (PA (PO h 0)) (PX (min (PO h 0 + 1) (PO h 1 - 1))) (PA (min (PO h 0 + 1) (PO h 1 - 1)))
  exact .of (by simpa [k] using h5 c)

/-- The meaning of a formula. -/
inductive Tr : Wd → ℕ → Prop
  | atom {w f} : f < nAtom → St w f → St w.m (mir f) → Tr w f
  | and {w f} : kind f = 1 → Tr w (arg f 1) → Tr w (arg f 2) → Tr w f
  | inl {w f} : kind f = 2 → Tr w (arg f 1) → Tr w f
  | inr {w f} : kind f = 2 → Tr w (arg f 2) → Tr w f
  | link {w : Wd} {f c} : kind f = 3 → In (reach (mir f)) (reach f) c → Tr (w.sh c) (arg f 1) → Tr w f
lemma mir_div : mir a / 2 = a / 2 := by unfold mir; /-> ⊢ (a + 1 - a % 2 * 2) / 2 = a / 2 -/ omega
@[simp] lemma mir_lt : mir a < nAtom ↔ a < nAtom := by unfold mir; /-> ⊢ a + 1 - a % 2 * 2 < nAtom ↔ a < nAtom -/ om[Eng.even]
@[simp] lemma kind_mir : kind (mir a) = kind a := by simp [kind, mir_div]
@[simp] lemma arg_mir : arg (mir a) j = mir (arg a j) := by simp only [arg, mir_div, Numerics.flip]; unfold mir; /-> ⊢ (if (a + 1 - a % 2 * 2) % 2 = 0 then field (a / 2) j else field (a / 2) j + 1 - field (a / 2) j % 2 * 2) = (if a % 2 = 0 then field (a / 2) j else field (a / 2) j + 1 - field (a / 2) j % 2 * 2) + 1 - (if a % 2 = 0 then field (a / 2) j else field (a / 2) j + 1 - field (a / 2) j % 2 * 2) % 2 * 2 -/ split_ifs <;> omega
lemma In.neg (k : In a b v) : In b a (-v) := ⟨neg_le_neg k.2, neg_le.1 k.1⟩
lemma Tr.m (t : Tr w a) : Tr w.m (mir a) := by
  induction t with
  --> a✝² : f✝ < nAtom;  a✝¹ : St w✝ f✝;  a✝ : St w✝.m (mir f✝)  ⊢ Tr w✝.m (mir f✝)
  | atom => apply atom <;> simp [*]
  --> a✝² : kind f✝ = 1;  a✝¹ : Tr w✝ (arg f✝ 1);  a✝ : Tr w✝ (arg f✝ 2);  a_ih✝¹ : Tr w✝.m (mir (arg f✝ 1))
  --> a_ih✝ : Tr w✝.m (mir (arg f✝ 2))  ⊢ Tr w✝.m (mir f✝)
  | and => apply and <;> simp [*]
  --> a✝¹ : kind f✝ = 2;  a✝ : Tr w✝ (arg f✝ 1);  a_ih✝ : Tr w✝.m (mir (arg f✝ 1))  ⊢ Tr w✝.m (mir f✝)
  | inl => apply inl <;> simp [*]
  --> a✝¹ : kind f✝ = 2;  a✝ : Tr w✝ (arg f✝ 2);  a_ih✝ : Tr w✝.m (mir (arg f✝ 2))  ⊢ Tr w✝.m (mir f✝)
  | inr => apply inr <;> simp [*]
  --> c✝ : ℝ;  a : kind f✝ = 3;  b : In (reach (mir f✝)) (reach f✝) c✝;  a✝ : Tr (w✝.sh c✝) (arg f✝ 1)
  --> c : Tr (w✝.sh c✝).m (mir (arg f✝ 1))  ⊢ Tr w✝.m (mir f✝)
  | link a b _ c => exact link (by simpa) (by rw [mir_mir]; exact b.neg) (by simpa using c)
lemma Tr.inv (t : Tr w a) : kind a ≠ 0 ∧ (a < nAtom → St w a ∧ St w.m (mir a)) ∧ (kind a = 1 → Tr w (arg a 1) ∧ Tr w (arg a 2)) ∧ (kind a = 2 → Tr w (arg a 1) ∨ Tr w (arg a 2)) ∧
    (kind a = 3 → ∃ c, In (reach (mir a)) (reach a) c ∧ Tr (w.sh c) (arg a 1)) := by
  have : a < nAtom ↔ kind a = 4 := by unfold kind; split_ifs <;> simp [*]; /-> h✝¹ : ¬a < nAtom;  h✝ : field (a / 2) 0 < 4  ⊢ ¬field (a / 2) 0 = 4 -/ omega
  cases t <;> simp_all; /-> c✝ : ℝ;  this : nAtom ≤ a;  a✝² : kind a = 3;  a✝¹ : In (reach (mir a)) (reach a) c✝;  a✝ : Tr (w.sh c✝) (arg a 1)  ⊢ ∃ c, In (reach (mir a)) (reach a) c ∧ Tr (w.sh c) (arg a 1) -/ tauto
lemma Tr.st (t : Tr w a) (l : a < nAtom) : St w a := (t.inv.2.1 l).1
lemma Tr.sm (t : Tr w a) (l : a < nAtom) : St w.m (mir a) := (t.inv.2.1 l).2
lemma Tr.bare (p : h < nAtom ∧ St w h) (q : mir h < nAtom ∧ St w.m (mir h)) : Tr w h := .atom p.1 p.2 q.2
lemma meet_ok {cl ch t u : ℕ} (p : Tr w s) (q : Tr (w.sh v) t) (c : In cl ch v) (k : meet u s t cl ch = 1) : Tr w u := by
  rw [meet, flag_eq] at k; obtain ⟨a, b, d, e, f⟩ := k
  --> a : u < nAtom;  b : s < nAtom;  d : t < nAtom;  e : meeth u s t cl ch = 1
  --> f : meeth (mir u) (mir s) (mir t) ch cl = 1
  exact .atom a (meeth_ok (p.st b) (q.st d) c e) (meeth_ok (p.sm b) (w.sh_m v ▸ q.sm d) c.neg f)
lemma meet_here {t u : ℕ} (p : Tr w s) (q : Tr w t) (k : meet u s t 𝐎 𝐎 = 1) : Tr w u := meet_ok (v := 0) p (by simpa) (by simp [In, place]) k
lemma QH_lt (l : q < nSpec) : QH q < nAtom := (flag_eq.1 ((specok.eq_1 _).symm.trans (Eng.spec q l))).2.1
lemma Tr.sp (t : Tr w (QH q)) (l : q < nSpec) : Sp w q := ⟨l, t.st (QH_lt l), t.sm (QH_lt l)⟩
lemma Tr.fu (t : Tr w (QH q)) (f : full q = 1) : Fu w q := ⟨t.sp (flag_eq.1 ((full.eq_1 _).symm.trans f)).1, f⟩

end
end

section -- L.Energy

/-! The local energy rule. -/
noncomputable section
set_option maxHeartbeats 400000
open MeasureTheory Real Finset Numerics
variable {w : Wd} {q l e f n s k : ℕ} {χ F g : ℝ → ℝ} {x y z ι : ℝ}

lemma int_cells (d : Dec F) {E : ℕ → ℝ} (m : ∀ i < n, E i ≤ E (i + 1)) (hg : Integrable g) (p : ∀ x, 0 ≤ g x) (k : ∀ x, x < E 0 ∨ E n < x → F x ≤ g x) :
    ∫ x, F x ≤ (∑ i ∈ range n, ∫ x in E i..E (i + 1), F x) + ∫ x, g x := by
  have l := mono_upto m 0 n; rw [d.pieces, ioc_eq l, ← sub_le_iff_le_add']; imerge
  --> l : E 0 ≤ E n  ⊢ ∫ (x : ℝ), F x - F x * (ind x (E n) - ind x (E 0)) ≤ ∫ (x : ℝ), g x
  refine integral_mono_ae (by dec) hg ((volume.ae_ne (E 0)).mono fun x c => ?_)
  --> x : ℝ;  c : x ≠ E 0  ⊢ (fun x => F x - F x * (ind x (E n) - ind x (E 0))) x ≤ g x
  replace k := k x; replace p := p x; clear m; simp only [ind]; /-> k : x < E 0 ∨ E n < x → F x ≤ g x;  p : 0 ≤ g x  ⊢ F x - F x * ((if x ≤ E n then 1 else 0) - if x ≤ E 0 then 1 else 0) ≤ g x -/ split_ifs <;> grind
lemma int_cells0 (d : Dec F) {E : ℕ → ℝ} (m : ∀ i < n, E i ≤ E (i + 1)) (k : ∀ x, x < E 0 ∨ E n < x → F x ≤ 0) :
    ∫ x, F x ≤ ∑ i ∈ range n, ∫ x in E i..E (i + 1), F x := by simpa using int_cells d m dec_zero.i (by simp) k
lemma cells_le (d : Dec F) {E : ℕ → ℝ} (m : ∀ i < n, E i ≤ E (i + 1)) (k : ∀ x, 0 ≤ F x) : ∑ i ∈ range n, ∫ x in E i..E (i + 1), F x ≤ ∫ x, F x :=
  (d.pieces ..).trans_le (int_part d (mono_upto m 0 n) k)
lemma jle (d : Dec F) (l : x ≤ y) (k : ∀ t, x < t → t < y → F t ≤ z) : ∫ t in x..y, F t ≤ (y - x) * z := by simpa using jmono l k
lemma jge (d : Dec F) (l : x ≤ y) (k : ∀ t, x < t → t < y → z ≤ F t) : (y - x) * z ≤ ∫ t in x..y, F t := by simpa using jmono l k
lemma sumle {A B : ℕ → ℝ} (k : ∀ i < n, A i ≤ B i) : ∑ i ∈ range n, A i ≤ ∑ i ∈ range n, B i := sum_le_sum (by simpa)
lemma patch {E : ℕ → ℝ} (m : ∀ i < n, E i ≤ E (i + 1)) (p : PG g) (G : ℕ → ℝ → ℝ) (k : ∀ i, PG (G i)) :
    ∃ F, PG F ∧ (∀ y, y < E 0 ∨ E n < y → F y = g y) ∧ ∀ i < n, ∀ y, E i < y → y < E (i + 1) → F y = G i y := by
  induction n with | zero => exact ⟨g, p, by simp⟩ | succ n ih
  --> ih : (∀ i < n, E i ≤ E (i + 1)) → ∃ F, PG F ∧ (∀ (y : ℝ), y < E 0 ∨ E n < y → F y = g y) ∧ ∀ i < n, ∀ (y : ℝ), E i < y → y < E (i + 1) → F y = G i y
  --> m : ∀ i < n + 1, E i ≤ E (i + 1)
  --> ⊢ ∃ F, PG F ∧ (∀ (y : ℝ), y < E 0 ∨ E (n + 1) < y → F y = g y) ∧ ∀ i < n + 1, …
  obtain ⟨F, a, b, c⟩ := ih fun i h => m i (by omega); haves mono_upto m 0 n, m n (by omega)
  --> F : ℝ → ℝ;  a : PG F;  b : ∀ (y : ℝ), y < E 0 ∨ E n < y → F y = g y
  --> c : ∀ i < n, ∀ (y : ℝ), E i < y → y < E (i + 1) → F y = G i y;  this✝¹ : E 0 ≤ E n
  --> this✝ : E n ≤ E (n + 1)
  refine ⟨fun y => if y ∈ Set.Ioo (E n) (E (n + 1)) then G n y else F y, .ite measurableSet_Ioo (k n) a, by clear m c ih; grind, fun i h y u v => ?_⟩
  --> i : ℕ;  h : i < n + 1;  y : ℝ;  u : E i < y;  v : y < E (i + 1)
  --> ⊢ (fun y => if y ∈ Set.Ioo (E n) (E (n + 1)) then G n y else F y) y = G i y
  rcases Nat.lt_succ_iff_lt_or_eq.1 h with h | rfl; simp [(v.trans_le (mono_upto m _ n)).not_gt, c i h y u v]; simp [u, v]
lemma harm_ok {a b d : ℕ} {P Q u v : ℝ} (p : a ≤ P * 𝐖) (q : b ≤ Q * 𝐖) (k : d = 0 ∨ d ≤ (u + v) * 𝐒) : harm a b d / 𝐖 ≤ P * max u 0 ^ 2 + Q * max v 0 ^ 2 := by
  replace k : d ≤ (max u 0 + max v 0) * 𝐒 := by rcases k with rfl | k; (rw [Nat.cast_zero]; positivity); /-> k : ↑d ≤ (u + v) * 1048576 -/ grw [k, ← le_max_left, ← le_max_left]
  rw [← div_le_iff₀ (by simp)] at p q; grw [← p, ← q, harm, Nat.cast_div_le, Nat.cast_mul, Nat.cast_div_le, Nat.cast_mul, Nat.cast_div_le, k, k]
  --> p : ↑a / 4294967296 ≤ P;  q : ↑b / 4294967296 ≤ Q
  --> ⊢ ↑(a * b) / ↑(a + b) * ((max u 0 + max v 0) * 1048576) / ↑1048576 * ((max u 0 + max v 0) * 1048576) / ↑1048576 / 4294967296 ≤ ↑a / 4294967296 * max u 0 ^ 2 + ↑b / 4294967296 * max v 0 ^ 2
  rcases (nn (a + b)).eq_or_lt with e | e; /-> e : 0 = ↑(a + b) -/ (simp [← e]; /-> ⊢ 0 ≤ ↑a / 4294967296 * max u 0 ^ 2 + ↑b / 4294967296 * max v 0 ^ 2 -/ positivity)
  --> e : 0 < ↑(a + b)
  push_cast at *; field_simp; /-> e : 0 < ↑a + ↑b  ⊢ ↑a * ↑b * (max u 0 + max v 0) ^ 2 ≤ (↑a + ↑b) * (↑a * max u 0 ^ 2 + ↑b * max v 0 ^ 2) -/ linarith [sq_nonneg (a * max u 0 - b * max v 0)]
lemma Wd.Dm_sh (w : Wd) (c) : (w.sh c).m.Dp = ∫ y, ph (y - c) * max (c - w.g y) 0 ^ 2 := by rw [Wd.Dp_m, eq_comm, ishift c]; /-> ⊢ ∫ (x : ℝ), ph (x + c - c) * max (c - w.g (x + c)) 0 ^ 2 = ∫ (y : ℝ), ph y * max (-(w.sh c).g y) 0 ^ 2 -/ simp
def Wd.C (w : Wd) (x : ℝ) := CC w.g x (w.f x)
@[fun_prop] lemma Wd.pC (w : Wd) : PG w.C := by unfold C; /-> ⊢ PG fun x => CC w.g x (w.f x) -/ fun_prop
lemma Wd.C_pos (w : Wd) (x) : 0 ≤ w.C x := CC_pos ..
lemma Wd.C_le (w : Wd) (x y) : w.C y ≤ w.C x + (y - x) * (x + y - 2 * w.f x) / 16 := by have := w.best y (w.f x); unfold C CC at *; /-> this : (w.f y - y) ^ 2 / 16 + DD w.g (w.f y) ≤ (w.f x - y) ^ 2 / 16 + DD w.g (w.f x)  ⊢ (w.f y - y) ^ 2 / 16 + DD w.g (w.f y) ≤ (w.f x - x) ^ 2 / 16 + DD w.g (w.f x) + (y - x) * (x + y - 2 * w.f x) / 16 -/ linarith
lemma Wd.F_eq (w : Wd) (n : ℕ) : w.F n = w.f (place n) * 𝐒 + 𝐎 := rfl
lemma comparison {x c V : ℕ → ℝ} (h0 : c 0 ≤ w.f (x 0)) (hn : V n ≤ ι) (k : ∀ i < n, x i ≤ x (i + 1) ∧
    (V (i + 1) ≤ ι ∨ V (i + 1) ≤ V i + (x (i + 1) - x i) * (x i + x (i + 1) - 2 * c (i + 1)) / 16) ∧ V i + (x (i + 1) - x i) * (x i + x (i + 1) - 2 * c (i + 1)) / 16 ≤ V (i + 1) ∧
    (c i ≤ w.f (x i) → w.f (x i) ≤ c (i + 1) → V i ≤ w.C (x i) + ι)) (i) (l : i ≤ n) : V i ≤ w.C (x i) + ι := by
  have B (i) (l : i ≤ n) : c i ≤ w.f (x i) → V i ≤ w.C (x i) + ι := by
    induction l using Nat.decreasingInduction with | self => intro; linarith [w.C_pos (x n)] | of_succ i l ih
    --> l✝ : i✝¹ ≤ n;  l : i < n;  ih : c (i + 1) ≤ w.f (x (i + 1)) → V (i + 1) ≤ w.C (x (i + 1)) + ι
    obtain ⟨a, -, b, d⟩ := k i l; refine fun h => (le_total ..).elim (d h) fun h => ?_
    --> a : x i ≤ x (i + 1);  b : V i + (x (i + 1) - x i) * (x i + x (i + 1) - 2 * c (i + 1)) / 16 ≤ V (i + 1)
    --> d : c i ≤ w.f (x i) → w.f (x i) ≤ c (i + 1) → V i ≤ w.C (x i) + ι;  h✝ : c i ≤ w.f (x i)
    --> h : c (i + 1) ≤ w.f (x i)
    linarith [ih (h.trans (w.best.mono a)), w.C_le (x i) (x (i + 1)), mul_facts a h]
  induction i with | zero => exact B 0 l h0 | succ i ih
  --> ih : i ≤ n → V i ≤ w.C (x i) + ι;  l : i + 1 ≤ n  ⊢ V (i + 1) ≤ w.C (x (i + 1)) + ι
  obtain ⟨a, b | b, -⟩ := k i l; /-> a : x i ≤ x (i + 1);  b : V (i + 1) ≤ ι -/ linarith [w.C_pos (x (i + 1))]
  --> a : x i ≤ x (i + 1);  b : V (i + 1) ≤ V i + (x (i + 1) - x i) * (x i + x (i + 1) - 2 * c (i + 1)) / 16
  exact (le_total ..).elim (B _ l) fun h => by linarith [ih (by omega), w.C_le (x (i + 1)) (x i), mul_facts a h]
lemma mass_ok [Eng] (mu a u : ℕ) (t B : ℝ) (k : ∀ A, exp (-(xhi (dst (2 * a + u) (2 * mu)) u 0 0 / 𝐒)) ≤ A → A ≤ exp (-(xlo (dst (2 * a + u) (2 * mu)) u 0 0 (bend (dst (2 * a + u) (2 * mu)) u 0 0) / 𝐒)) → t * A ≤ B) :
    t * ∫ y in place a..place (a + u), exp (-(y - place mu) ^ 2 / 32) ≤ u / 𝐒 * B := by
  refine (sy_int ((dec_wt (ref := 10 * 𝐒) mu).mul (.const (t / 16 / 𝐒))) a u fun s hs => ?_).trans' (le_of_eq ?_)
  --> s : ℝ;  hs : |s| ≤ 1
  --> ⊢ sy u (fun t_1 => wt (10 * 1048576) (↑a + t_1 * ↑u - ↑mu) * (t / 16 / 1048576)) s ≤ ↑u / 1048576 * B
  · obtain ⟨A, C, b, c, d, e, -⟩ := expo (c := dst (2 * a + u) (2 * mu)) (C := 2 * a + u - 2 * mu) (z := 0) (Z := 0) (by simp) (by simp) u 0 hs
    --> A C : ℝ;  b : gs2 (2 * ↑a + ↑u - 2 * ↑mu) 0 (↑u) (↑0) s = A + C
    --> c : gs2 (2 * ↑a + ↑u - 2 * ↑mu) 0 (↑u) (↑0) (-s) = A - C
    --> d : rexp (-(↑(xhi (dst (2 * a + u) (2 * mu)) u 0 0) / 1048576)) ≤ A
    --> e : A ≤ rexp (-(↑(xlo (dst (2 * a + u) (2 * mu)) u 0 0 (bend (dst (2 * a + u) (2 * mu)) u 0 0)) / 1048576))
    grw [← k A d e, show A = ((A + C) + (A - C)) / 2 by ring, ← b, ← c]; simp only [sy, wt, gs2]; push_cast; ring_nf; rfl
  --> ⊢ … = ∫ (t_1 : ℝ) in ↑a..↑a + ↑u, wt (10 * 1048576) (t_1 - ↑mu) * (t / 16 / 1048576)
  have := intervalIntegral.integral_comp_div_sub (a := a) (b := a + u) (c := 𝐒) (fun y => exp (-(y - place mu) ^ 2 / 32) * t / 𝐒) (by simp) (𝐎 / 𝐒)
  --> this : ∫ (x : ℝ) in ↑a..↑a + ↑u, rexp (-(x / 1048576 - 2147483648 / 1048576 - place mu) ^ 2 / 32) * t / 1048576 = 1048576 • ∫ (x : ℝ) in ↑a / 1048576 - 2147483648 / 1048576..(↑a + ↑u) / 1048576 - 2147483648 / 1048576, rexp (-(x - place mu) ^ 2 / 32) * t / 1048576
  refine .trans (by simp [place, sub_div]; ring) (this.symm.trans ?_); congr! 2; rw [wt, place]; push_cast; /-> ⊢ rexp (-(x✝ / 1048576 - 2147483648 / 1048576 - (↑mu - 2147483648) / 1048576) ^ 2 / 32) * t / 1048576 = 16 * rexp (10485760 / 1048576 - 10 - (x✝ - ↑mu) ^ 2 / 2 ^ 45) * (t / 16 / 1048576) -/ ring_nf
def inn (q : ℕ) (x : ℝ) := 1 - ind (place (cut q)) x
@[fun_prop] lemma inn_pg : PG (inn q) := by unfold inn; /-> ⊢ PG fun x => 1 - ind (place (cut q)) x -/ fun_prop
def TT (q : ℕ) (ν : ℝ) := 4 / nrm * exp ((place (cut q) - ν) ^ 2 / 32)
lemma TT_rho (ν) : TT q ν * rho (x - ν) = exp ((place (cut q) - ν) ^ 2 / 32 + -(x - ν) ^ 2 / 32) := by rw [TT, rho_eq, exp_add]; /-> ⊢ 4 / nrm * rexp ((place (cut q) - ν) ^ 2 / 32) * (nrm / 4 * rexp (-(x - ν) ^ 2 / 32)) = rexp ((place (cut q) - ν) ^ 2 / 32) * rexp (-(x - ν) ^ 2 / 32) -/ field_simp
lemma tilt_eq (q mu t) : tilt q mu t = exp ((place (cut q) - place mu) ^ 2 / 32) * exp (-(t / 𝐒)) := by simp [tilt, ← exp_add, place]; /-> ⊢ (↑(cut q) - ↑mu) ^ 2 / 35184372088832 - ↑t / 1048576 = ((↑(cut q) - 2147483648) / 1048576 - (↑mu - 2147483648) / 1048576) ^ 2 / 32 + -(↑t / 1048576) -/ ring
def dn (w : Wd) (q : ℕ) (ν y : ℝ) := TT q ν * MM w (inn q) ν y fun _ => 1
def mi (w : Wd) (q : ℕ) (y : ℝ) := MM w (inn q) w.μ y (· - 0) / MM w (inn q) w.μ y fun _ => 1
lemma dec_MM (w q ν) (H : ℝ → ℝ → ℝ) (h : PG fun p : ℝ × ℝ => H (w.f p.1) p.2 := by fun_prop) : Dec fun y => MM w (inn q) ν y (H · y) := ⟨fun k hk => by
  --> ⊢ Integrable (fun x => (MM w (inn q) ν x fun x_1 => H x_1 x) * k x) volume
  refine (int_pair ν w.pf (fun x y => H (w.f x) y * (inn q x * k y)) (h.mul (by fun_prop))).integral_prod_right.congr (.of_forall fun y => ?_)
  --> y : ℝ
  --> ⊢ (fun y => ∫ (x : ℝ), rho ((x, y).1 - ν) * (ph ((x, y).2 - w.f (x, y).1) * (H (w.f (x, y).1) (x, y).2 * (inn q (x, y).1 * k (x, y).2)))) y = … y
  simp only [MM, ← integral_mul_const]; iloc x; /-> x : ℝ  ⊢ rho (x - ν) * (ph (y - w.f x) * (H (w.f x) y * (inn q x * k y))) = inn q x * (rho (x - ν) * (ph (y - w.f x) * H (w.f x) y)) * k y -/ ring⟩
lemma dn_mono {ν μ} (l : ν ≤ μ) (a : w.f (place (cut q)) ≤ y) (b : y ≤ z) : dn w q μ z ≤ dn w q ν y := by
  unfold dn MM; iloc x; unfold inn ind; split_ifs with c <;> simp [← mul_assoc, TT_rho]
  --> x : ℝ;  c : ¬place (cut q) ≤ x
  --> ⊢ rexp ((place (cut q) - μ) ^ 2 / 32 + -(x - μ) ^ 2 / 32) * ph (z - w.f x) ≤ rexp ((place (cut q) - ν) ^ 2 / 32 + -(x - ν) ^ 2 / 32) * ph (y - w.f x)
  have := w.best.mono (not_le.1 c).le; gcongr exp ?_ * ?_; nlinarith; /-> this : w.f x ≤ w.f (place (cut q))  ⊢ ph (z - w.f x) ≤ ph (y - w.f x) -/ exact ph_mono (by grind)
structure Inn (w : Wd) (q : ℕ) : Prop extends Sp w q where
  gx : GX (CO q) = 𝐎 - 512 * 𝐒
  gh : ∀ l, Node q l → GH l ≤ 𝐎 + 256 * 𝐒 ∧ GH (LM l) ≤ 𝐎 + 256 * 𝐒 ∧ 𝐎 ≤ GH (LM l) + 256 * 𝐒
lemma Inn.wt (p : Inn w q) : Wt q (inn q) := by
  refine ⟨inn_pg, ?_, ?_, ?_, ?_⟩ <;> norm_num [inn, ind, p.gx, place] <;> grind

variable [Eng]
lemma accept_ok {c1 c2 dh dl ep} (k : accept n f c1 c2 dh dl e ep = 1) (a : place c1 ≤ x) (b : x ≤ place c2) (c : DD1 w.g x ≤ place dh) (d : -DD1 w.g x ≤ place dl)
    (u : DD w.g x ≤ place e) (v : (w.sh x).Dp ≤ place ep) : Tr w f := by
  induction n generalizing f with | zero => rw [accept] at k; simp at k | succ n ih
  --> ih : ∀ {f : ℕ}, accept n f c1 c2 dh dl e ep = 1 → Tr w f;  k : accept (n + 1) f c1 c2 dh dl e ep = 1
  rw [accept, if_neg (by simp)] at k; split_ifs at k with i j j; exact .inl i (ih j); /-> i : kind f = 2;  j : ¬accept (n + 1 - 1) (arg f 1) c1 c2 dh dl e ep = 1;  k : accept (n + 1 - 1) (arg f 2) c1 c2 dh dl e ep = 1 -/ exact .inr i (ih k)
  --> i : ¬kind f = 2;  j : kind f = 3 ∧ c2 ≤ reach f ∧ 4294967296 ≤ c1 + reach (mir f)
  --> k : seeded (arg f 1) dh dl e ep = 1
  rw [seeded, flag_eq] at k; have := (w.sh x).Dp_add; simp at this
  --> k : bare (arg f 1) 4294967296 dh e 2147483648 ep 0 0 = 1 ∧ bare (mir (arg f 1)) 4294967296 dl e 2147483648 e 0 0 = 1
  --> this : DD w.g x = (w.sh x).Dp + (w.m.sh (-x)).Dp
  refine .link (c := x) j.1 ⟨by clear k; lin[], b.trans (place_le j.2.1)⟩ (.bare (bare_ok k.1 .inf ?_ ?_ (.neg _ _) ?_) (bare_ok k.2 .inf ?_ ?_ (.neg _ _) ?_)) <;>
    rintro - <;> simp [c, d, u, v]
  --> ⊢ (w.m.sh (-x)).Dp ≤ place e
  linarith [(w.sh x).Dp_pos]
lemma seed_ok {x c1 c2 b : ℕ} (p : Fu w q) (nt : ¬Tr w f) (i0 : 0 ≤ ι) (hx : x ≤ 𝐖) (k : seedout q n x c1 c2 b = 1 ∨ seedrest e f x c1 c2 b = 1) (l : c1 ≤ w.F x) (h : w.F x ≤ c2)
    (H : ∀ c, place c1 ≤ c → c ≤ place c2 → (∑ i ∈ range (LO (en e 0 + 1) - 1 - LO (en e 0)), twop (LO (en e 0) + i) (en e 3) c1 c2 : ℕ) / 2 ^ 52 ≤ (w.sh c).m.Dp + ι) :
    b / 𝐒 ≤ DD w.g (w.f (place x)) + ι := by
  by_contra! z; have := DD_pos w.g (w.f (place x)); rcases k with k | k
  --> z : DD w.g (w.f (place x)) + ι < ↑b / 1048576;  this : 0 ≤ DD w.g (w.f (place x))
  --> k : seedout q n x c1 c2 b = 1  ⊢ False
  · simp only [seedout, flag_eq] at k; obtain k | k | ⟨k, o⟩ | ⟨o, k⟩ | ⟨o, k⟩ := k; lin[]; /-> k : c2 < c1 -/ lin[]
    --> k : within q n c1 c2 = 1
    --> o : b * 4096 + C0 n ≤ 1099511627776 ∨ Numerics.Empty n 0 = 1 ∨ XC n (1 - if JQ n = q then 1 else 0) < x ∨ XC n (if JQ n = q then 1 else 0) + x < 4294967296
    · replace k := within_ok p k l h; generalize (if JQ n = q then 1 else 0) = s at k o; obtain o | o | o | o := o
      --> s : ℕ;  k : Within w q n s ↑x;  o : b * 4096 + C0 n ≤ 1099511627776
      · have := k.c0; simp [Wd.D, Wd.F] at this; /-> this : 1099511627776 ≤ ↑(C0 n) + DD w.g (w.f ((↑x - 2147483648) / 1048576)) * 4294967296 -/ lin[]
      --> s : ℕ;  k : Within w q n s ↑x;  o : Numerics.Empty n 0 = 1
      · exact k.e0 o
      --> s : ℕ;  k : Within w q n s ↑x;  o : XC n (1 - s) < x
      · lin[k.hi (by omega)]
      --> s : ℕ;  k : Within w q n s ↑x;  o : XC n s + x < 4294967296
      · lin[k.lo (by omega)]
    --> o : 0 < c1;  k : point (QH q) x (c1 - 1) = 1
    · replace k := p.a.pt k; /-> k : w.F ↑x ≤ ↑(c1 - 1) -/ lin[]
    --> o : c2 < 4294967296;  k : point (mir (QH q)) (4294967296 - x) (4294967296 - 1 - c2) = 1
    · replace k := (w.m.F_mono (cast_sub_facts ..)).trans (p.b.pt k); simp only [w.F_m, Nat.cast_ofNat, sub_sub_cancel] at k; /-> k : 4294967296 - w.F ↑x ≤ ↑(4294967296 - 1 - c2) -/ lin[]
  --> z : DD w.g (w.f (place x)) + ι < ↑b / 1048576;  this : 0 ≤ DD w.g (w.f (place x))
  --> k : seedrest e f x c1 c2 b = 1  ⊢ False
  have a := (w.sh (w.f (place x))).Dp_add; simp only [w.sh_eq, zero_add] at a
  --> a : DD w.g (w.f (place x)) = (w.sh (w.f (place x))).Dp + (w.sh (w.f (place x))).m.Dp
  rw [w.F_eq] at l h; replace H := H (w.f (place x)) (by clear k; lin[]) (by clear k; lin[]); haves w.euler (place x), (w.sh (w.f (place x))).Dp_pos
  --> l : ↑c1 ≤ w.f (place x) * 1048576 + 2147483648;  h : w.f (place x) * 1048576 + 2147483648 ≤ ↑c2
  --> H : … ≤ (w.sh (w.f (place x))).m.Dp + ι
  --> this✝¹ : place x = w.f (place x) + 8 * DD1 w.g (w.f (place x));  this✝ : 0 ≤ (w.sh (w.f (place x))).Dp
  simp only [seedrest] at k; generalize Finset.sum (M := ℕ) .. = m at k H; split_ifs at k with c; /-> m : ℕ;  H : ↑m / 2 ^ 52 ≤ (w.sh (w.f (place x))).m.Dp + ι;  c : b ≤ m / 4294967296;  k : 1 = 1 -/ lin[]
  --> m : ℕ;  H : ↑m / 2 ^ 52 ≤ (w.sh (w.f (place x))).m.Dp + ι;  c : ¬b ≤ m / 4294967296
  --> k : accept 999 f c1 c2 ((x + 8 * 2147483648 + 7 - c1) / 8) ((c2 + 8 * 2147483648 + 7 - x) / 8) (2147483648 + b) (2147483648 + (b - m / 4294967296)) = 1
  refine nt (accept_ok (x := w.f (place x)) k ?_ ?_ ?_ ?_ ?_ ?_) <;> clear k <;> lin[]
lemma Inn.eq (p : Inn w q) (y b) : MM w (inn q) w.μ y (· - b) = (MM w (inn q) w.μ y fun _ => 1) * (mi w q y - b) := by
  have := MM_pos p.1 p.wt w.μ y; rw [MM_lin inn_pg _ _ b 0, mi]; /-> this : 0 < MM w (inn q) w.μ y fun x => 1  ⊢ ((MM w (inn q) w.μ y fun x => x - 0) + (0 - b) * MM w (inn q) w.μ y fun x => 1) = (MM w (inn q) w.μ y fun x => 1) * (((MM w (inn q) w.μ y fun x => x - 0) / MM w (inn q) w.μ y fun x => 1) - b) -/ field
lemma Inn.mono (p : Inn w q) : Monotone (mi w q) := fun y z l => by
  --> ⊢ mi w q y ≤ mi w q z
  obtain ⟨t, ht, rfl⟩ := exists_nonneg_add_of_le l
  --> t : ℝ;  ht : 0 ≤ t;  l : y ≤ y + t  ⊢ mi w q y ≤ mi w q (y + t)
  have (b : ℝ) : exp (t * (b - y) - t ^ 2 / 2) * MM w (inn q) w.μ y (· - b) ≤ MM w (inn q) w.μ (y + t) (· - b) := by
    unfold MM; iloc x; rw [ph_tilt y t _ b, mul_left_comm]; refine mul_le_mul_of_nonneg_left ?_ (p.wt.pos x)
    --> x : ℝ
    --> ⊢ rexp (t * (b - y) - t ^ 2 / 2) * (rho (x - w.μ) * (ph (y - w.f x) * (w.f x - b))) ≤ rho (x - w.μ) * (rexp (t * (b - y) - t ^ 2 / 2) * ph (y - w.f x) * rexp (t * (w.f x - b)) * (w.f x - b))
    have := sign_mono (t := 16 * t) monotone_id (by positivity) (w.f x) b; simp [mul_assoc] at this; field_simp; /-> this : 0 ≤ (rexp (t * (w.f x - b)) - 1) * (w.f x - b)  ⊢ w.f x - b ≤ (w.f x - b) * rexp (t * (w.f x - b)) -/ linarith
  have := this (mi w q (y + t)); simp only [p.eq] at this; /-> this : rexp (t * (mi w q (y + t) - y) - t ^ 2 / 2) * ((MM w (inn q) w.μ y fun x => 1) * (mi w q y - mi w q (y + t))) ≤ (MM w (inn q) w.μ (y + t) fun x => 1) * (mi w q (y + t) - mi w q (y + t)) -/ nlinarith [mul_pos (exp_pos (t * (mi w q (y + t) - y) - t ^ 2 / 2)) (MM_pos p.1 p.wt w.μ y)]
lemma Sp.low (p : Sp w q) : place (𝐖 - QS (mir q) 0) = -place (QS (mir q) 0) ∧ place (𝐖 - QS (mir q) 0) ≤ w.μ := by
  have := dst_le.1 p.m.o.mu; /-> this : QS (mir q) 0 ≤ 2147483648 + 200 * 1048576 ∧ 2147483648 ≤ QS (mir q) 0 + 200 * 1048576 -/ constructor <;> lin[p.m.mean, w.m_eq.1]
lemma Inn.lo (p : Inn w q) (n : Node q l) {ν} (h : place (𝐖 - QS (mir q) 0) ≤ ν) (b) :
    (-place (GH (LM l)) - b) * (MM w (inn q) ν (place (YY l)) fun _ => 1) ≤ MM w (inn q) ν (place (YY l)) (· - b) := by
  have := GH_ok (ν := -ν) p.m (p.wt.m p.1) (p.node n).2.1 (by om[p.gh l n]) (by linarith [p.low])
  --> this : (MM w.m (fun x => inn q (-x)) (-ν) (place (YY (LM l))) fun x => x - place (GH (LM l))) ≤ 0
  rw [show place (YY (LM l)) = -place (YY l) by lin[p.node n], ← neg_neg (place (GH _)), MM_m] at this
  --> this : (-MM w (inn q) ν (place (YY l)) fun x => x - -place (GH (LM l))) ≤ 0
  rw [MM_lin inn_pg _ _ b (-place (GH (LM l)))]; /-> ⊢ … ≤ (MM w (inn q) ν (place (YY l)) fun x => x - -place (GH (LM l))) + (-place (GH (LM l)) - b) * MM w (inn q) ν (place (YY l)) fun x => 1 -/ linarith
lemma Inn.box (p : Inn w q) (n : Node q l) (m : Node q (l + 1)) (a : place (YY l) < y) (b : y < place (YY (l + 1))) : In (GH (LM l)) (GH (l + 1)) (mi w q y) := by
  have u := p.lo n p.low.2 0; have v := GH_ok p.1 p.wt m (by om[p.gh _ m]) p.mean.1; rw [p.eq] at u v; have P (l) := MM_pos p.1 p.wt w.μ (place (YY l))
  --> u : ((-place (GH (LM l)) - 0) * MM w (inn q) w.μ (place (YY l)) fun x => 1) ≤ (MM w (inn q) w.μ (place (YY l)) fun x => 1) * (mi w q (place (YY l)) - 0)
  --> v : (MM w (inn q) w.μ (place (YY (l + 1))) fun x => 1) * (mi w q (place (YY (l + 1))) - place (GH (l + 1))) ≤ 0
  --> P : ∀ (l : ℕ), 0 < MM w (inn q) w.μ (place (YY l)) fun x => 1
  exact ⟨(p.mono a.le).trans' (by nlinarith only [u, P l]), (p.mono b.le).trans (by nlinarith only [v, P (l + 1)])⟩
lemma Inn.pos (p : Inn w q) (ν y) : 0 < dn w q ν y := by have := MM_pos p.1 p.wt ν y; unfold dn TT; /-> this : 0 < MM w (inn q) ν y fun x => 1  ⊢ 0 < 4 / nrm * rexp ((place (cut q) - ν) ^ 2 / 32) * MM w (inn q) ν y fun x => 1 -/ positivity
lemma Inn.wl (p : Inn w q) (n : Node q l) : WL l * (13.5 * tilt q (QS q 0) (QM q)) ≤ dn w q (place (QS q 0)) (place (YY l)) * 𝐖 := by
  have P := (p.pos (place (QS q 0)) (place (YY l))).le
  --> P : 0 ≤ dn w q (place (QS q 0)) (place (YY l))
  simp only [WL, (p.node n).1]; split; /-> h✝ : QM q = 0  ⊢ ↑0 * (13.5 * tilt q (QS q 0) (QM q)) ≤ dn w q (place (QS q 0)) (place (YY l)) * 4294967296 -/ simpa
  --> h✝ : ¬QM q = 0
  --> ⊢ ↑(min 8589934592 ((562949953421312 - Gap q (YY l) (4294967296 + 16 * 1048576 - GH (LM l)) (min (refof (guess l) (YRes l)) (2900 * 1048576)) (YRes l)) / 4194304 * exl (min (refof (guess l) (YRes l)) (2900 * 1048576) + 6 * 1048576 - QM q) / 4096)) * (13.5 * tilt q (QS q 0) (QM q)) ≤ …
  have G := @Gap_ok w q (YY l) (𝐖 + 16 * 𝐒 - GH (LM l)) _ _ _ p.1 p.wt (min_le_right (refof (guess l) (YRes l)) _) (by om[p.node n]) (YRes l)
  generalize min (refof ..) _ = ref at *; generalize Gap .. = g at *; have : 0 < tilt q (QS q 0) (QM q) := exp_pos _
  --> ref g : ℕ
  --> G : g < 562949953421312 → (KK ref * MM w (inn q) (place (QS q 0)) (place (YY l)) fun x => x - place (4294967296 + 16 * 1048576 - GH (LM l))) ≤ ↑g - 562949953421312
  --> ⊢ ↑(min 8589934592 ((562949953421312 - g) / 4194304 * exl (ref + 6 * 1048576 - QM q) / 4096)) * (13.5 * tilt q (QS q 0) (QM q)) ≤ …
  rcases le_or_gt 𝐁 g with c | c; /-> c : 562949953421312 ≤ g -/ simpa [c]
  --> c : g < 562949953421312
  replace G := G c; rw [KK] at G; grw [← p.lo n (p.low.2.trans p.mean.1), show -place (GH (LM l)) - _ = -16 by clear G; lin[p.gh l n]] at G
  --> G : 2 ^ 46 / nrm ^ 2 * rexp (↑ref / 1048576 - 10) * (-16 * MM w (inn q) (place (QS q 0)) (place (YY l)) fun x => 1) ≤ ↑g - 562949953421312
  grw [min_le_right, Nat.cast_div_le, Nat.cast_mul, Nat.cast_div_le, exl_le (x := QM q / 𝐒 - (ref / 𝐒 - 10) - 16) _ (by clear G; lin[]), tilt_eq, Nat.cast_sub c.le, ← neg_sub]; push_cast
  --> ⊢ -(↑g - 562949953421312) / 4194304 * (2 ^ 36 * rexp (↑(QM q) / 1048576 - (↑ref / 1048576 - 10) - 16)) / 4096 * (13.5 * (rexp ((place (cut q) - place (QS q 0)) ^ 2 / 32) * rexp (-(↑(QM q) / 1048576)))) ≤ …
  have := MM_pos p.1 p.wt (place (QS q 0)) (place (YY l)); have N : 13.5 * 262144 ≤ exp 16 * nrm := by simpa [nrm, div_eq_mul_inv] using Eng.n2
  --> this : 0 < MM w (inn q) (place (QS q 0)) (place (YY l)) fun x => 1
  grw [← G, dn, TT, exp_sub _ 16, exp_sub (QM q / 𝐒), exp_neg]; field_simp; /-> ⊢ 2 ^ 82 * 16 * 13.5 ≤ nrm * 4194304 * rexp 16 * 4096 * 4 * 4294967296 -/ linarith only [N]
lemma In.sq {a b c : ℕ} (k : In a b x) : (place c - x) ^ 2 ≤ (max (b - c) (c + a - 𝐖) : ℕ) ^ 2 / 2 ^ 40 := by
  haves k.1, k.2, le_max_left (b - c) (c + a - 𝐖), le_max_right (b - c) (c + a - 𝐖); generalize max (b - c) _ = n at *
  --> this✝³ : -place a ≤ x;  this✝² : x ≤ place b;  n : ℕ;  this✝¹ : b - c ≤ n
  --> this✝ : c + a - 4294967296 ≤ n  ⊢ (place c - x) ^ 2 ≤ ↑n ^ 2 / 2 ^ 40
  linarith [sq_le_sq' (a := place c - x) (b := n / 𝐒) (by lin[]) (by lin[])]
lemma Inn.exc (p : Inn w (en e 0)) (n : Node (en e 0) l) (h : YY l ≤ YY (l + 1)) {c} (hc : c = kmean e ((YY l + YY (l + 1)) / 2)) :
    (place (YY (l + 1)) - place (YY l)) * (dn w (en e 0) (place (𝐖 - QS (mir (en e 0)) 0)) (place (YY l)) * ((max (GH (l + 1) - c) (c + GH (LM l) - 𝐖) : ℕ) ^ 2 / 2 ^ 40)) ≤
    excess e l * tilt (en e 0) (𝐖 - QS (mir (en e 0)) 0) 0 := by
  simp only [excess, ← hc]; clear hc; generalize en e 0 = q at *; generalize lowref .. = r; have R := min_le_right r (2900 * 𝐒); generalize min r _ = r at *
  --> q : ℕ;  p : Inn w q;  n : Node q l;  r : ℕ;  R : r ≤ 2900 * 1048576  ⊢ (long)
  have L := p.lo n le_rfl (place (𝐖 - 16 * 𝐒 - GH (LM l))); rw [show -place (GH (LM l)) - _ = 16 by clear L; lin[p.gh l n]] at L
  --> L : (16 * MM w (inn q) (place (4294967296 - QS (mir q) 0)) (place (YY l)) fun x => 1) ≤ MM w (inn q) (place (4294967296 - QS (mir q) 0)) (place (YY l)) fun x => x - place (4294967296 - 16 * 1048576 - GH (LM l))
  --> ⊢ (long)
  have D : dst (𝐖 - QS (mir q) 0) 𝐎 ≤ 200 * 𝐒 := dst_le.2 (by om[dst_le.1 p.m.o.mu])
  obtain ⟨mu, b, e1, e2⟩ : ∃ mu b, 𝐖 - QS (mir q) 0 = mu ∧ 𝐖 - 16 * 𝐒 - GH (LM l) = b := ⟨_, _, rfl, rfl⟩
  simp only [e1, e2] at L D ⊢; clear e1 e2; generalize hP : @ite ℝ _ (_) _ _ = P
  --> L : (16 * MM w (inn q) (place mu) (place (YY l)) fun x => 1) ≤ MM w (inn q) (place mu) (place (YY l)) fun x => x - place b
  --> D : dst mu 2147483648 ≤ 200 * 1048576;  P : ℝ
  --> hP : (if Pos q (YY l) b mu r (YRes l) < 562949953421312 then ↑(Pos q (YY l) b mu r (YRes l) + 1) / 281474976710656 * rexp (10 - ↑r / 1048576) * 0.4 else 5) = P
  --> ⊢ (place (YY (l + 1)) - place (YY l)) * (dn w q (place mu) (place (YY l)) * …) ≤ ↑(YY (l + 1) - YY l) * ↑(max (GH (l + 1) - c) (c + GH (LM l) - 4294967296)) ^ 2 / 1152921504606846976 * P * tilt q mu 0
  have : 4 / nrm * (MM w (inn q) (place mu) (place (YY l)) fun _ => 1) ≤ P := by
    subst P; split_ifs with c
    --> c : Pos q (YY l) b mu r (YRes l) < 562949953421312
    --> ⊢ … ≤ ↑(Pos q (YY l) b mu r (YRes l) + 1) / 281474976710656 * rexp (10 - ↑r / 1048576) * 0.4
    · grw [Nat.cast_add_one, ← Pos_all p.1 p.wt R (by om[p.node n]) D c, KK, ← L.trans (c := MM _ _ _ _ fun a => max _ 0) (by unfold MM; iloc x; have := p.wt.pos x; gcongr; /-> x : ℝ;  this : 0 ≤ inn q x  ⊢ w.f x - place b ≤ max (w.f x - place b) 0 -/ simp)]
      --> ⊢ … ≤ 2 ^ 46 / nrm ^ 2 * rexp (↑r / 1048576 - 10) * (16 * MM w (inn q) (place mu) (place (YY l)) fun x => 1) / 281474976710656 * rexp (10 - ↑r / 1048576) * 0.4
      have := MM_pos p.1 p.wt (place mu) (place (YY l)); grw [← nrm_le]; simp only [exp_sub]; field_simp; /-> this : 0 < MM w (inn q) (place mu) (place (YY l)) fun x => 1  ⊢ 4 * 281474976710656 ≤ 2 ^ 46 * 16 -/ norm_num
    --> c : ¬Pos q (YY l) b mu r (YRes l) < 562949953421312
    --> ⊢ (4 / nrm * MM w (inn q) (place mu) (place (YY l)) fun x => 1) ≤ 5
    · trans 4 / nrm * ∫ x, rho (x - place mu) * ph 0
      --> ⊢ (4 / nrm * MM w (inn q) (place mu) (place (YY l)) fun x => 1) ≤ 4 / nrm * ∫ (x : ℝ), rho (x - place mu) * ph 0
      · unfold MM; gcongr _ * ?_; iloc x; grw [p.wt.le, ph_mono (w := 0) (by simp)]; /-> x : ℝ  ⊢ 1 * (rho (x - place mu) * (ph 0 * 1)) ≤ rho (x - place mu) * ph 0 -/ simp
      --> ⊢ 4 / nrm * ∫ (x : ℝ), rho (x - place mu) * ph 0 ≤ 5
      · rw [integral_mul_const, int_rho, ph]; field_simp; /-> ⊢ 4 * rexp (-(0 ^ 2 / 2)) ≤ 5 -/ norm_num
  --> this : (4 / nrm * MM w (inn q) (place mu) (place (YY l)) fun x => 1) ≤ P
  grw [tilt_eq, ← this, dn, TT, Nat.cast_sub h]; generalize max (GH _ - c) _ = d; simp [place]; ring_nf; rfl
lemma vterm_ok (p : Sp w (en e 0)) (l : cut (en e 0) ≤ ex s) (h : ex s ≤ ex (s + 1)) : ∃ m, ∫ x in place (ex s)..place (ex (s + 1)), TT (en e 0) w.μ * rho (x - w.μ) = m ∧
    m ≤ masshi (en e 0) s ∧ vterm e s ≤ min (vgap s (SK e s)) (vgap (s + 1) (SK e s)) * m := by
  simp only [vterm, masshi, masslo, tilt_eq, TT_rho]; generalize en e 0 = q, min (vgap ..) _ = t at *; obtain ⟨u, e⟩ := exists_add_of_le h; rw [e] at h ⊢; rw [Nat.add_sub_cancel_left]
  --> q : ℕ;  t : ℝ;  p : Sp w q;  l : cut q ≤ ex s;  u : ℕ;  h : ex s ≤ ex s + u
  --> e : ex (s + 1) = ex s + u  ⊢ (long)
  have M {ν μ} (k : ν ≤ μ) := jmono (f := fun x => exp ((place (cut q) - ν) ^ 2 / 32 + -(x - ν) ^ 2 / 32)) (g := fun x => exp ((place (cut q) - μ) ^ 2 / 32 + -(x - μ) ^ 2 / 32))
    (place_le h) fun x a _ => exp_le (by linarith [mul_facts k ((place_le l).trans a.le)])
  --> M : ∀ {ν μ : ℝ}, ν ≤ μ → ∫ (x : ℝ) in place (ex s)..place (ex s + u), rexp ((place (cut q) - ν) ^ 2 / 32 + -(x - ν) ^ 2 / 32) ≤ ∫ (x : ℝ) in place (ex s)..place (ex s + u), rexp ((place (cut q) - μ) ^ 2 / 32 + -(x - μ) ^ 2 / 32)
  --> ⊢ (long)
  have a := M p.low.2; have b := M p.mean.1; clear M; generalize ∫ x in _.._, exp (_ + -(x - w.μ) ^ 2 / 32) = m at *
  --> m : ℝ
  --> a : ∫ (x : ℝ) in place (ex s)..place (ex s + u), rexp ((place (cut q) - place (4294967296 - QS (mir q) 0)) ^ 2 / 32 + -(x - place (4294967296 - QS (mir q) 0)) ^ 2 / 32) ≤ m
  --> b : m ≤ ∫ (x : ℝ) in place (ex s)..place (ex s + u), rexp ((place (cut q) - place (QS q 0)) ^ 2 / 32 + -(x - place (QS q 0)) ^ 2 / 32)
  --> ⊢ (long)
  simp only [exp_add, intervalIntegral.integral_const_mul] at a b
  --> a : rexp (… / 32) * ∫ (x : ℝ) in place (ex s)..place (ex s + u), rexp (… / 32) ≤ m
  --> b : m ≤ rexp (… / 32) * ∫ (x : ℝ) in place (ex s)..place (ex s + u), rexp (-(x - place (QS q 0)) ^ 2 / 32)
  --> ⊢ (long)
  have c := mass_ok (QS q 0) (ex s) u 1 _ fun _ _ h => (one_mul _).trans_le h
  --> c : 1 * ∫ (y : ℝ) in place (ex s)..place (ex s + u), rexp (-(y - place (QS q 0)) ^ 2 / 32) ≤ ↑u / 1048576 * rexp (-(↑(xlo (dst (2 * ex s + u) (2 * QS q 0)) u 0 0 (bend (dst (2 * ex s + u) (2 * QS q 0)) u 0 0)) / 1048576))
  --> ⊢ (long)
  have d := mass_ok (𝐖 - QS (mir q) 0) (ex s) u (-1) _ fun _ h _ => (neg_one_mul _).trans_le (neg_le_neg h)
  --> d : -1 * ∫ (y : ℝ) in place (ex s)..place (ex s + u), rexp (-(y - place (4294967296 - QS (mir q) 0)) ^ 2 / 32) ≤ ↑u / 1048576 * -rexp (-(↑(xhi (dst (2 * ex s + u) (2 * (4294967296 - QS (mir q) 0))) u 0 0) / 1048576))
  --> ⊢ (long)
  simp only [one_mul, neg_mul, mul_neg, neg_le_neg_iff] at c d; grw [← d, mul_left_comm] at a; grw [c, mul_left_comm] at b
  --> a : ↑u / 1048576 * (… * rexp (-(↑(xhi (dst (2 * ex s + u) (2 * (4294967296 - QS (mir q) 0))) u 0 0) / 1048576))) ≤ m
  --> b : m ≤ ↑u / 1048576 * (… * rexp (-(↑(xlo (dst (2 * ex s + u) (2 * QS q 0)) u 0 0 (bend (dst (2 * ex s + u) (2 * QS q 0)) u 0 0)) / 1048576)))
  --> c : ∫ (y : ℝ) in place (ex s)..place (ex s + u), rexp (-(y - place (QS q 0)) ^ 2 / 32) ≤ ↑u / 1048576 * rexp (-(↑(xlo (dst (2 * ex s + u) (2 * QS q 0)) u 0 0 (bend (dst (2 * ex s + u) (2 * QS q 0)) u 0 0)) / 1048576))
  --> d : ↑u / 1048576 * … ≤ ∫ (y : ℝ) in place (ex s)..place (ex s + u), rexp (-(y - place (4294967296 - QS (mir q) 0)) ^ 2 / 32)
  --> ⊢ (long)
  exact ⟨m, rfl, b, min_le_iff.2 ((le_total t 0).imp (mul_le_mul_of_nonpos_left b) (mul_le_mul_of_nonneg_left a))⟩
lemma rival_g (p : Inn w (en e 0)) (ya : w.f (place (cut (en e 0))) ≤ place (en e 3)) (yg : en e 3 ≤ en e 4) (lo : LO (en e 0) < LO (en e 0 + 1)) : ∃ G ι, PG G ∧ 0 ≤ ι ∧
    TT (en e 0) w.μ * (∫ y, MM w (inn (en e 0)) w.μ y fun a => (a - G y) ^ 2 - (a - w.g y) ^ 2) + ι * (13.5 * tilt (en e 0) (QS (en e 0) 0) (QM (en e 0))) ≤ ecost e ∧
    (∀ k, atomok e k = 1 → DD G (place (kc k)) ≤ KV k) ∧ ∀ c1 c2 c, place c1 ≤ c → c ≤ place c2 →
    (∑ i ∈ range (LO (en e 0 + 1) - 1 - LO (en e 0)), twop (LO (en e 0) + i) (en e 3) c1 c2 : ℕ) / 2 ^ 52 ≤ (w.sh c).m.Dp + ι := by
  simp only [ecost]; generalize hq : en e 0 = q at *; generalize hn : LO (q + 1) - 1 - LO q = n
  --> q : ℕ;  hq : en e 0 = q;  p : Inn w q;  ya : w.f (place (cut q)) ≤ place (en e 3)
  --> lo : LO q < LO (q + 1);  n : ℕ;  hn : LO (q + 1) - 1 - LO q = n
  --> ⊢ ∃ G ι, PG G ∧ 0 ≤ ι ∧ (TT q w.μ * ∫ (y : ℝ), MM w (inn q) w.μ y …) + ι * (13.5 * tilt q (QS q 0) (QM q)) ≤ (∑ i ∈ range n, if YY (LO q + i) < en e 4 then 0 else excess e (LO q + i)) * tilt q (4294967296 - QS (mir q) 0) 0 ∧ … ∧ ∀ (c1 c2 : ℕ) (c : ℝ), place c1 ≤ c → c ≤ place c2 → ↑(∑ i ∈ range n, twop (LO q + i) (en e 3) c1 c2) / 2 ^ 52 ≤ (w.sh c).m.Dp + ι
  have N (i) (h : i ≤ n := by omega) : Node q (LO q + i) := ⟨by omega, by omega⟩
  have Y (i) (h : i < n) : YY (LO q + i) ≤ YY (LO q + i + 1) := by om[p.node (N i)]
  let E i := place (YY (LO q + i)); have m (i) (h : i < n) : E i ≤ E (i + 1) := place_le (Y i h)
  have B (i) (h : i < n) (y) (a : E i < y) (b : y < E (i + 1)) := p.box (N i) (N (i + 1)) a b
  --> B : ∀ i < n, ∀ (y : ℝ), E i < y → y < E (i + 1) → In (GH (LM (LO q + i))) (GH (LO q + i + 1)) (mi w q y)
  obtain ⟨g, pg, g0, g1⟩ := patch m w.pg (fun _ y => max (-256) (min 256 (mi w q y))) fun _ => have := p.mono.measurable; .of 256 0 (by simp [abs_le])
  --> g : ℝ → ℝ;  pg : PG g;  g0 : ∀ (y : ℝ), y < E 0 ∨ E n < y → g y = w.g y
  --> g1 : ∀ i < n, ∀ (y : ℝ), E i < y → y < E (i + 1) → g y = max (-256) (min 256 (mi w q y))
  replace g1 (i) (h : i < n) (y) (a : E i < y) (b : y < E (i + 1)) : g y = mi w q y := by
    obtain ⟨u, v⟩ := B i h y a b; haves p.gh _ (N i), p.gh (LO q + i + 1) (N (i + 1)); /-> u : -place (GH (LM (LO q + i))) ≤ mi w q y;  v : mi w q y ≤ place (GH (LO q + i + 1));  this✝¹ : GH (LO q + i) ≤ 2147483648 + 256 * 1048576 ∧ GH (LM (LO q + i)) ≤ 2147483648 + 256 * 1048576 ∧ 2147483648 ≤ GH (LM (LO q + i)) + 256 * 1048576;  this✝ : GH (LO q + i + 1) ≤ 2147483648 + 256 * 1048576 ∧ GH (LM (LO q + i + 1)) ≤ 2147483648 + 256 * 1048576 ∧ 2147483648 ≤ GH (LM (LO q + i + 1)) + 256 * 1048576 -/ rw [g1 i h y a b, min_eq_right, max_eq_right] <;> lin[]
  obtain ⟨G, pG, G0, G1⟩ := patch m w.pg (fun i y => if YY (LO q + i) < en e 4 then g y else place (kmean e ((YY (LO q + i) + YY (LO q + i + 1)) / 2))) fun _ => by split_ifs <;> fun_prop
  --> G : ℝ → ℝ;  pG : PG G;  G0 : ∀ (y : ℝ), y < E 0 ∨ E n < y → G y = w.g y
  --> G1 : ∀ i < n, ∀ (y : ℝ), E i < y → y < E (i + 1) → G y = if YY (LO q + i) < en e 4 then g y else place (kmean e ((YY (LO q + i) + YY (LO q + i + 1)) / 2))
  have d : Dec fun y => dn w q w.μ y := (dec_MM w q _ fun _ _ => 1).mul' (.const _)
  have P := p.pos w.μ; have W (i) (h : i < n) := p.wl (l := LO q + i + 1) (N (i + 1))
  --> P : ∀ (y : ℝ), 0 < dn w q w.μ y
  --> W : ∀ i < n, ↑(WL (LO q + i + 1)) * (13.5 * tilt q (QS q 0) (QM q)) ≤ dn w q (place (QS q 0)) (place (YY (LO q + i + 1))) * 4294967296
  have M0 : 0 < 13.5 * tilt q (QS q 0) (QM q) := by unfold tilt; /-> ⊢ 0 < 13.5 * rexp (↑(dst (cut q) (QS q 0)) ^ 2 / 35184372088832 - ↑(QM q) / 1048576) -/ positivity
  generalize 13.5 * tilt .. = M at *
  --> M : ℝ
  --> W : ∀ i < n, ↑(WL (LO q + i + 1)) * M ≤ dn w q (place (QS q 0)) (place (YY (LO q + i + 1))) * 4294967296
  --> M0 : 0 < M  ⊢ ∃ G ι, PG G ∧ 0 ≤ ι ∧ … + ι * M ≤ … ∧ …
  refine ⟨G, (∫ y, dn w q w.μ y * (w.g y - g y) ^ 2) / M, pG, by iloc y; have := P y; positivity, ?_, fun k h => ?_, fun c1 c2 c a b => ?_⟩
  --> ⊢ … + (∫ (y : ℝ), dn w q w.μ y * (w.g y - g y) ^ 2) / M * M ≤ …
  · have := dec_MM w q w.μ fun a y => (a - G y) ^ 2 - (a - w.g y) ^ 2
    --> this : Dec fun y => MM w (inn q) w.μ y fun x => (x - G y) ^ 2 - (x - w.g y) ^ 2
    rw [div_mul_cancel₀ _ M0.ne', sum_mul]; imerge
    --> ⊢ ∫ (x : ℝ), (TT q w.μ * MM w (inn q) w.μ x fun a => (a - G x) ^ 2 - (a - w.g x) ^ 2) + dn w q w.μ x * (w.g x - g x) ^ 2 ≤ ∑ i ∈ range n, (if YY (LO q + i) < en e 4 then 0 else excess e (LO q + i)) * …
    refine (int_cells0 (by dec) m fun y k => by simp [g0 y k, G0 y k, MM]).trans (sumle fun i h => ?_)
    --> i : ℕ;  h : i < n  ⊢ ∫ (x : ℝ) in E i..E (i + 1), … ≤ …
    have Q (y u v) : TT q w.μ * (MM w (inn q) w.μ y fun a => (a - u) ^ 2 - (a - v) ^ 2) + dn w q w.μ y * (v - mi w q y) ^ 2 = dn w q w.μ y * (u - mi w q y) ^ 2 := by
      rw [show MM .. = 2 * (v - u) * MM w (inn q) w.μ y (· - (u + v) / 2) by unfold MM; iloc x; ring, p.eq, dn]; /-> ⊢ TT q w.μ * (2 * (v - u) * ((MM w (inn q) w.μ y fun x => 1) * (mi w q y - (u + v) / 2))) + (TT q w.μ * MM w (inn q) w.μ y fun x => 1) * (v - mi w q y) ^ 2 = (TT q w.μ * MM w (inn q) w.μ y fun x => 1) * (u - mi w q y) ^ 2 -/ ring
    split_ifs with c
    --> c : YY (LO q + i) < en e 4
    --> ⊢ ∫ (x : ℝ) in E i..E (i + 1), (TT q w.μ * MM w (inn q) w.μ x fun a => (a - G x) ^ 2 - (a - w.g x) ^ 2) + dn w q w.μ x * (w.g x - g x) ^ 2 ≤ 0 * tilt q (4294967296 - QS (mir q) 0) 0
    · exact (jle (z := 0) (by dec) (m i h) fun y a b => by simp [g1 i h y a b, Q, G1 i h y a b, c]).trans (by simp)
    --> c : ¬YY (LO q + i) < en e 4  ⊢ … ≤ excess e (LO q + i) * …
    subst hq; refine (jle (by dec) (m i h) fun y a b => ?_).trans (p.exc (N i) (Y i h) rfl); have := P y
    --> p : Inn w (en e 0);  ya : w.f (place (cut (en e 0))) ≤ place (en e 3)
    --> lo : LO (en e 0) < LO (en e 0 + 1);  hn : LO (en e 0 + 1) - 1 - LO (en e 0) = n
    --> N : ∀ (i : ℕ), autoParam (i ≤ n) rival_g._auto_1_2 → Node (en e 0) (LO (en e 0) + i)
    --> Y : ∀ i < n, YY (LO (en e 0) + i) ≤ YY (LO (en e 0) + i + 1)
    --> B : ∀ i < n, ∀ (y : ℝ), E i < y → y < E (i + 1) → In (GH (LM (LO (en e 0) + i))) (GH (LO (en e 0) + i + 1)) (mi w (en e 0) y)
    --> g1 : ∀ i < n, ∀ (y : ℝ), E i < y → y < E (i + 1) → g y = mi w (en e 0) y
    --> G1 : ∀ i < n, ∀ (y : ℝ), E i < y → y < E (i + 1) → G y = if YY (LO (en e 0) + i) < en e 4 then g y else place (kmean e ((YY (LO (en e 0) + i) + YY (LO (en e 0) + i + 1)) / 2))
    --> d : Dec fun y => dn w (en e 0) w.μ y;  P : ∀ (y : ℝ), 0 < dn w (en e 0) w.μ y
    --> W : ∀ i < n, ↑(WL (LO (en e 0) + i + 1)) * M ≤ dn w (en e 0) (place (QS (en e 0) 0)) (place (YY (LO (en e 0) + i + 1))) * 4294967296
    --> this✝ : Dec fun y => MM w (inn (en e 0)) w.μ y fun x => (x - G y) ^ 2 - (x - w.g y) ^ 2
    --> Q : ∀ (y u v : ℝ), (TT (en e 0) w.μ * MM w (inn (en e 0)) w.μ y fun a => (a - u) ^ 2 - (a - v) ^ 2) + dn w (en e 0) w.μ y * (v - mi w (en e 0) y) ^ 2 = dn w (en e 0) w.μ y * (u - mi w (en e 0) y) ^ 2
    --> c : ¬YY (LO (en e 0) + i) < en e 4;  y : ℝ;  a : E i < y;  b : y < E (i + 1)
    --> this : 0 < dn w (en e 0) w.μ y  ⊢ (long)
    grw [g1 i h y a b, Q, G1 i h y a b, if_neg c, (B i h y a b).sq, dn_mono p.low.2 (ya.trans (place_le (by omega))) a.le]
  --> k : ℕ;  h : atomok e k = 1  ⊢ DD G (place (kc k)) ≤ KV k
  · rw [atomok, flag_eq, dst_le, hq, show LO (q + 1) - 1 = LO q + n by omega] at h; obtain ⟨o, a, b, c, -⟩ := h; simp only [KV, o, hq, hn, sum_div]; rw [DD]
    --> o : KOwn k = e;  a : YY (LO q) + 8 * 1048576 ≤ kc k;  b : kc k + 8 * 1048576 ≤ YY (LO q + n)
    --> c : kc k ≤ 2147483648 + 64 * 1048576 ∧ 2147483648 ≤ kc k + 64 * 1048576
    --> ⊢ ∫ (y : ℝ), ph (y - place (kc k)) * (place (kc k) - G y) ^ 2 ≤ ∑ i ∈ range n, kterm e (LO q + i) (kc k) / 70368744177664 / 70368744177664 + 1 / 1048576
    refine (int_cells (g := fun y => tl |y - place (kc k)| / 2 ^ 35 * 5000) (by dec) m (((Integrable.of_integral_ne_zero (by simp [tl_int])).div_const _).mul_const _)
      (fun _ => by grw [← tl_pos]; simp) fun y h => ?_).trans (add_le_add (sumle fun i h => ?_) (by isplit; /-> ⊢ (∫ (a : ℝ), tl |a - place (kc k)|) / 2 ^ 35 * 5000 ≤ 1 / 1048576 -/ norm_num [tl_int]))
    --> y : ℝ;  h : y < E 0 ∨ E n < y
    --> ⊢ ph (y - place (kc k)) * (place (kc k) - G y) ^ 2 ≤ tl |y - place (kc k)| / 2 ^ 35 * 5000
    · have u : 8 ≤ |y - place (kc k)| := le_abs.2 (by simp only [E, add_zero] at h; /-> h : y < place (YY (LO q)) ∨ place (YY (LO q + n)) < y  ⊢ 8 ≤ y - place (kc k) ∨ 8 ≤ -(y - place (kc k)) -/ rcases h with h | h <;> [right; left] <;> lin[])
      have v : |place (kc k)| ≤ 64 := abs_le.2 ⟨by lin[], by lin[]⟩
      simpa [KA, Hm, Hl, G0 y h] using @KA_tail 0 0 (w.g y) _ (place (kc k)) y (by simpa) (by have a := w.g_le y; have b := p.abs; clear * - a b u v; grind) (by simp)
    --> i : ℕ;  h : i < n
    --> ⊢ ∫ (x : ℝ) in E i..E (i + 1), ph (x - place (kc k)) * (place (kc k) - G x) ^ 2 ≤ …
    clear a b c; have := Y i h; rw [kterm]
    --> this : YY (LO q + i) ≤ YY (LO q + i + 1)
    --> ⊢ … ≤ ↑((YY (LO q + i + 1) - YY (LO q + i)) * phu (2147483648 + kc k - YY (LO q + i)) (2147483648 + YY (LO q + i + 1) - kc k)) * ↑(kerr e (LO q + i) (kc k)) ^ 2 / 70368744177664 / 70368744177664
    refine (jle (z := phu (𝐎 + kc k - YY (LO q + i)) (𝐎 + YY (LO q + i + 1) - kc k) / 𝐖 * (kerr e (LO q + i) (kc k) ^ 2 / 2 ^ 40)) (by dec) (m i h) fun y a b => ?_).trans
      (by simp only [E, ← add_assoc]; /-> ⊢ (place (YY (LO q + i + 1)) - place (YY (LO q + i))) * (↑(phu (2147483648 + kc k - YY (LO q + i)) …) / 4294967296 * (↑(kerr e (LO q + i) (kc k)) ^ 2 / 2 ^ 40)) ≤ ↑((YY (LO q + i + 1) - YY (LO q + i)) * phu (2147483648 + kc k - YY (LO q + i)) (2147483648 + YY (LO q + i + 1) - kc k)) * ↑(kerr e (LO q + i) (kc k)) ^ 2 / 70368744177664 / 70368744177664 -/ lin[])
    --> y : ℝ;  a : E i < y;  b : y < E (i + 1)
    --> ⊢ ph (y - place (kc k)) * (place (kc k) - G y) ^ 2 ≤ ↑(phu (2147483648 + kc k - YY (LO q + i)) …) / 4294967296 * (↑(kerr e (LO q + i) (kc k)) ^ 2 / 2 ^ 40)
    gcongr ?_ * ?_
    --> ⊢ ph (y - place (kc k)) ≤ …
    · simp only [E, ← add_assoc] at a b; /-> a : place (YY (LO q + i)) < y;  b : y < place (YY (LO q + i + 1)) -/ exact (le_div_iff₀ (by simp)).2 (ph_ok ⟨by lin[], by lin[]⟩).2
    --> ⊢ (place (kc k) - G y) ^ 2 ≤ ↑(kerr e (LO q + i) (kc k)) ^ 2 / 2 ^ 40
    rw [G1 i h y a b, kerr]; split; (rw [g1 i h y a b]; exact (B i h y a b).sq); simp [place]; /-> h✝ : ¬YY (LO q + i) < en e 4  ⊢ ((↑(kc k) - 2147483648) / 1048576 - (↑(kmean e ((YY (LO q + i) + YY (LO q + i + 1)) / 2)) - 2147483648) / 1048576) ^ 2 ≤ (↑(kc k) - ↑(kmean e ((YY (LO q + i) + YY (LO q + i + 1)) / 2))) ^ 2 / 2 ^ 40 -/ linarith
  --> c1 c2 : ℕ;  c : ℝ;  a : place c1 ≤ c;  b : c ≤ place c2
  --> ⊢ … ≤ (w.sh c).m.Dp + (∫ (y : ℝ), dn w q w.μ y * (w.g y - g y) ^ 2) / M
  rw [w.Dm_sh, Nat.cast_sum, sum_div]; imerge
  --> ⊢ ∑ i ∈ range n, ↑(twop (LO q + i) (en e 3) c1 c2) / 2 ^ 52 ≤ ∫ (x : ℝ), ph (x - c) * max (c - w.g x) 0 ^ 2 + dn w q w.μ x * (w.g x - g x) ^ 2 / M
  refine (sumle fun i h => ?_).trans (cells_le (by dec) m fun y => by have := P y; /-> y : ℝ;  this : 0 < dn w q w.μ y  ⊢ 0 ≤ ph (y - c) * max (c - w.g y) 0 ^ 2 + dn w q w.μ y * (w.g y - g y) ^ 2 / M -/ positivity)
  --> i : ℕ;  h : i < n  ⊢ … ≤ ∫ (x : ℝ) in E i..E (i + 1), …
  rw [twop]; split_ifs with o
  --> o : YY (LO q + i) < en e 3  ⊢ ↑0 / 2 ^ 52 ≤ …
  · exact (intervalIntegral.integral_nonneg_of_forall (m i h) fun y => by have := P y; positivity).trans' (by simp)
  --> o : ¬YY (LO q + i) < en e 3
  --> ⊢ ↑((YY (LO q + i + 1) - YY (LO q + i)) * harm (phl (2147483648 + c2 - YY (LO q + i)) (2147483648 + YY (LO q + i + 1) - c1)) (WL (LO q + i + 1)) (c1 - GH (LO q + i + 1))) / 2 ^ 52 ≤ …
  generalize hH : harm .. = H; refine (jge (z := H / 𝐖) (by dec) (m i h) fun y u v => ?_).trans' (by clear hH; simp only [E, ← add_assoc]; /-> H : ℕ  ⊢ ↑((YY (LO q + i + 1) - YY (LO q + i)) * H) / 2 ^ 52 ≤ (place (YY (LO q + i + 1)) - place (YY (LO q + i))) * (↑H / 4294967296) -/ lin[Y i h])
  --> H : ℕ
  --> hH : harm (phl (2147483648 + c2 - YY (LO q + i)) (2147483648 + YY (LO q + i + 1) - c1)) (WL (LO q + i + 1)) (c1 - GH (LO q + i + 1)) = H
  --> y : ℝ;  u : E i < y;  v : y < E (i + 1)
  --> ⊢ ↑H / 4294967296 ≤ ph (y - c) * max (c - w.g y) 0 ^ 2 + dn w q w.μ y * (w.g y - g y) ^ 2 / M
  haves P y, (B i h y u v).2; rw [g1 i h y u v, ← hH, mul_div_right_comm]; clear hH; simp only [E, ← add_assoc] at u v
  --> u : place (YY (LO q + i)) < y;  this✝¹ : 0 < dn w q w.μ y
  --> this✝ : mi w q y ≤ place (GH (LO q + i + 1));  v : y < place (YY (LO q + i + 1))
  --> ⊢ ↑(harm (phl (2147483648 + c2 - YY (LO q + i)) (2147483648 + YY (LO q + i + 1) - c1)) (WL (LO q + i + 1)) (c1 - GH (LO q + i + 1))) / 4294967296 ≤ ph (y - c) * max (c - w.g y) 0 ^ 2 + dn w q w.μ y / M * (w.g y - mi w q y) ^ 2
  refine (harm_ok (Q := dn w q w.μ y / M) (u := c - w.g y) (v := |w.g y - mi w q y|) (ph_ok (z := y - c) ⟨by lin[], by lin[]⟩).1 ?_ (or_iff_not_imp_left.2 fun _ => by grw [← le_abs_self]; lin[])).trans (by simp)
  --> ⊢ ↑(WL (LO q + i + 1)) ≤ dn w q w.μ y / M * 4294967296
  grw [div_mul_eq_mul_div, le_div_iff₀ M0, W i h, dn_mono p.mean.1 (by lin[]) v.le]
lemma energy_ok (t : Tr w q) (k : energy e q f = 1) : Tr w f := by
  simp only [energy, flag_eq] at k; rw [emass, egain] at k; obtain ⟨l, rfl, gx, x0, fu, qh, -, ya, yg, lo, gh, e0, c0, e1, v1, sk, ak, ms, k⟩ := k
  --> l : en e 0 < nSpec;  t : Tr w (QH (en e 0));  gx : GX (CO (en e 0)) = 2147483648 - 512 * 1048576
  --> x0 : dst (cut (en e 0)) 2147483648 ≤ 32 * 1048576;  fu : full (en e 1) = 1
  --> qh : QH (en e 1) = QH (en e 0);  ya : point (QH (en e 0)) (cut (en e 0)) (en e 3) = 1
  --> yg : en e 3 ≤ en e 4;  lo : LO (en e 0) < LO (en e 0 + 1)
  --> gh : ∀ i < LO (en e 0 + 1) - LO (en e 0), GH (LO (en e 0) + i) ≤ 2147483648 + 256 * 1048576 ∧ dst (GH (LM (LO (en e 0) + i))) 2147483648 ≤ 256 * 1048576
  --> e0 : ex (eo e) = cut (en e 0);  c0 : ec (eo e) = 0
  --> e1 : ex (eo e + (eo (e + 1) - 1 - eo e)) = 2147483648 + 512 * 1048576
  --> v1 : VV (eo e + (eo (e + 1) - 1 - eo e)) = 0
  --> sk : ∀ i < eo (e + 1) - 1 - eo e, seedok e f (eo e + i) = 1
  --> ak : ∀ i < eo (e + 1) - 1 - eo e + 1, atomok e (SK e (eo e + i)) = 1
  --> ms : ∑ i ∈ range (eo (e + 1) - 1 - eo e), masshi (en e 0) (eo e + i) ≤ 13.5 * tilt (en e 0) (QS (en e 0) 0) (QM (en e 0))
  --> k : ecost e + 1 / 1048576 < ∑ i ∈ range (eo (e + 1) - 1 - eo e), vterm e (eo e + i)
  generalize eo (e + 1) - 1 - eo e = n at *; generalize eo e = s at *; simp only [dst_le, seedok, flag_eq] at gh x0 sk
  --> n s : ℕ;  e0 : ex s = cut (en e 0);  c0 : ec s = 0;  e1 : ex (s + n) = 2147483648 + 512 * 1048576
  --> v1 : VV (s + n) = 0;  ak : ∀ i < n + 1, atomok e (SK e (s + i)) = 1
  --> ms : ∑ i ∈ range n, masshi (en e 0) (s + i) ≤ 13.5 * tilt (en e 0) (QS (en e 0) 0) (QM (en e 0))
  --> k : ecost e + 1 / 1048576 < ∑ i ∈ range n, vterm e (s + i)
  --> gh : ∀ i < LO (en e 0 + 1) - LO (en e 0), … ∧ GH (LM (LO (en e 0) + i)) ≤ 2147483648 + 256 * 1048576 ∧ 2147483648 ≤ GH (LM (LO (en e 0) + i)) + 256 * 1048576
  --> x0 : cut (en e 0) ≤ 2147483648 + 32 * 1048576 ∧ 2147483648 ≤ cut (en e 0) + 32 * 1048576
  --> sk : ∀ i < n, ex (s + i) ≤ ex (s + i + 1) ∧ (ex (s + i) ≤ 2147483648 + 512 * 1048576 ∧ 2147483648 ≤ ex (s + i) + 512 * 1048576) ∧ VV (s + i + 1) = vnext (VV (s + i)) (s + i) ∧ (seedout (en e 1) (SJ e (s + i)) (ex (s + i)) (ec (s + i)) (ec (s + i + 1)) (seedb (s + i)) = 1 ∨ seedrest e f (ex (s + i)) (ec (s + i)) (ec (s + i + 1)) (seedb (s + i)) = 1)
  have p : Inn w (en e 0) := ⟨t.sp l, gx, fun l n => Nat.add_sub_cancel' n.a ▸ gh _ (by om[n.a, n.b])⟩
  obtain ⟨G, ι, pG, i0, ec', kv, H⟩ := rival_g p (by have := p.a.pt ya; rw [w.F_eq] at this; rw [place.eq_1 (en ..)]; linarith only [this]) yg lo
  --> G : ℝ → ℝ;  ι : ℝ;  pG : PG G;  i0 : 0 ≤ ι
  --> ec' : (TT (en e 0) w.μ * ∫ (y : ℝ), MM w (inn (en e 0)) w.μ y fun a => (a - G y) ^ 2 - (a - w.g y) ^ 2) + ι * (13.5 * tilt (en e 0) (QS (en e 0) 0) (QM (en e 0))) ≤ ecost e
  --> kv : ∀ (k : ℕ), atomok e k = 1 → DD G (place (kc k)) ≤ KV k
  --> H : ∀ (c1 c2 : ℕ) (c : ℝ), place c1 ≤ c → c ≤ place c2 → ↑(∑ i ∈ range (LO (en e 0 + 1) - 1 - LO (en e 0)), twop (LO (en e 0) + i) (en e 3) c1 c2) / 2 ^ 52 ≤ (w.sh c).m.Dp + ι
  replace fu := (qh ▸ t).fu fu; by_contra nt; grw [← ec', ← ms] at k; refine k.not_ge ?_; clear k ec' ms l gx qh ya yg lo gh t
  --> fu : Fu w (en e 1);  nt : ¬Tr w f
  --> ⊢ ∑ i ∈ range n, vterm e (s + i) ≤ (TT (en e 0) w.μ * ∫ (y : ℝ), MM w (inn (en e 0)) w.μ y fun a => (a - G y) ^ 2 - (a - w.g y) ^ 2) + ι * ∑ i ∈ range n, masshi (en e 0) (s + i) + 1 / 1048576
  let E i := place (ex (s + i)); have m (i) (h : i < n) : E i ≤ E (i + 1) := place_le (sk i h).1
  replace x0 : |place (cut (en e 0))| ≤ 32 := abs_le.2 ⟨by lin[], by lin[]⟩
  have V := @comparison w n ι E (fun i => place (ec (s + i))) (fun i => VV (s + i) / 2 ^ 44)
    (by simp only [E, add_zero, c0, e0, place.eq_1 0]; have a := w.f_le (place (cut (en e 0))); have b := p.abs; clear * - a b x0; grind) (by simpa [v1]) fun i h => by
    --> i : ℕ;  h : i < n  ⊢ (long)
    obtain ⟨a, b, c, d⟩ := sk i h; simp only [E, ← add_assoc]; generalize s + i = s at a b c d; clear * - a b c d fu nt i0 H; rw [← and_assoc (a := _ ∨ _)]
    --> a : ex s ≤ ex (s + 1);  b : ex s ≤ 2147483648 + 512 * 1048576 ∧ 2147483648 ≤ ex s + 512 * 1048576
    --> c : VV (s + 1) = vnext (VV s) s
    --> d : seedout (en e 1) (SJ e s) (ex s) (ec s) (ec (s + 1)) (seedb s) = 1 ∨ seedrest e f (ex s) (ec s) (ec (s + 1)) (seedb s) = 1
    --> ⊢ (long)
    refine ⟨place_le a, ?_, fun u v => ?_⟩
    --> ⊢ (↑(VV (s + 1)) / 2 ^ 44 ≤ ι ∨ ↑(VV (s + 1)) / 2 ^ 44 ≤ ↑(VV s) / 2 ^ 44 + (place (ex (s + 1)) - place (ex s)) * (place (ex s) + place (ex (s + 1)) - 2 * place (ec (s + 1))) / 16) ∧ ↑(VV s) / 2 ^ 44 + (place (ex (s + 1)) - place (ex s)) * (place (ex s) + place (ex (s + 1)) - 2 * place (ec (s + 1))) / 16 ≤ ↑(VV (s + 1)) / 2 ^ 44
    · have (a b : ℕ) : (a - b : ℕ) = (a - b + (b - a : ℕ) : ℝ) := by rcases le_total a b with k | k <;> simp [k]
      simp only [c, vnext]; rw [cast_tsub]; push_cast [a, this (2 * _)]; clear c d; refine ⟨?_, by grw [← le_max_left]; /-> ⊢ … ≤ (↑(VV s) + (↑(ex (s + 1)) - ↑(ex s)) * ↑(ex s + ex (s + 1) - 2 * ec (s + 1)) - (↑(ex (s + 1)) - ↑(ex s)) * (2 * ↑(ec (s + 1)) - (↑(ex s) + ↑(ex (s + 1))) + ↑(ex s + ex (s + 1) - 2 * ec (s + 1)))) / 2 ^ 44 -/ lin[]⟩
      rw [max_def]; split; simp [i0]; right; /-> h✝ : ¬↑(VV s) + (↑(ex (s + 1)) - ↑(ex s)) * ↑(ex s + ex (s + 1) - 2 * ec (s + 1)) - (↑(ex (s + 1)) - ↑(ex s)) * (2 * ↑(ec (s + 1)) - (↑(ex s) + ↑(ex (s + 1))) + ↑(ex s + ex (s + 1) - 2 * ec (s + 1))) ≤ 0  ⊢ (↑(VV s) + (↑(ex (s + 1)) - ↑(ex s)) * ↑(ex s + ex (s + 1) - 2 * ec (s + 1)) - (↑(ex (s + 1)) - ↑(ex s)) * (2 * ↑(ec (s + 1)) - (↑(ex s) + ↑(ex (s + 1))) + ↑(ex s + ex (s + 1) - 2 * ec (s + 1)))) / 2 ^ 44 ≤ … -/ lin[]
    --> u : place (ec s) ≤ w.f (place (ex s));  v : w.f (place (ex s)) ≤ place (ec (s + 1))
    --> ⊢ ↑(VV s) / 2 ^ 44 ≤ w.C (place (ex s)) + ι
    revert d; obtain ⟨u, v⟩ : ec s ≤ w.F (ex s) ∧ w.F (ex s) ≤ ec (s + 1) := by rw [w.F_eq]; /-> ⊢ ↑(ec s) ≤ w.f (place (ex s)) * 1048576 + 2147483648 ∧ w.f (place (ex s)) * 1048576 + 2147483648 ≤ ↑(ec (s + 1)) -/ constructor <;> lin[]
    --> ⊢ seedout (en e 1) (SJ e s) (ex s) (ec s) (ec (s + 1)) (seedb s) = 1 ∨ seedrest e f (ex s) (ec s) (ec (s + 1)) (seedb s) = 1 → …
    intro d; replace d := seed_ok fu nt i0 (by omega) d u v (H _ _); simp only [seedb] at d
    --> d : ↑((VV s - max (ex s - ec (s + 1)) (ec s - ex s) * max (ex s - ec (s + 1)) (ec s - ex s) + 16777216 - 1) / 16777216) / 1048576 ≤ DD w.g (w.f (place (ex s))) + ι
    have := le_sq (a := w.F (ex s) - ex s) (n := max (ex s - ec (s + 1)) (ec s - ex s)) (by clear * - u v; push_cast [cast_tsub]; /-> ⊢ max (max (↑(ex s) - ↑(ec (s + 1))) 0) (max (↑(ec s) - ↑(ex s)) 0) ≤ |w.F ↑(ex s) - ↑(ex s)| -/ grind)
    --> this : ↑(max (ex s - ec (s + 1)) (ec s - ex s)) ^ 2 ≤ (w.F ↑(ex s) - ↑(ex s)) ^ 2
    generalize max (ex s - _) _ = n at *; rw [w.F_eq] at this; rw [Wd.C, CC]; /-> d : ↑((VV s - n * n + 16777216 - 1) / 16777216) / 1048576 ≤ DD w.g (w.f (place (ex s))) + ι;  this : ↑n ^ 2 ≤ (w.f (place (ex s)) * 1048576 + 2147483648 - ↑(ex s)) ^ 2  ⊢ ↑(VV s) / 2 ^ 44 ≤ (w.f (place (ex s)) - place (ex s)) ^ 2 / 16 + DD w.g (w.f (place (ex s))) + ι -/ lin[]
  --> V : ∀ i ≤ n, ↑(VV (s + i)) / 2 ^ 44 ≤ w.C (E i) + ι
  clear H sk; obtain ⟨F, pF, F0, F1⟩ := patch (g := fun x => if x ≤ 32 then w.f x else place (kc (SK e (s + n)))) m (.ite measurableSet_Iic w.pf (.const _))
    (fun i _ => place (kc (SK e (s + i)))) fun _ => .const _
  --> F : ℝ → ℝ;  pF : PG F
  --> F0 : ∀ (y : ℝ), y < E 0 ∨ E n < y → F y = if y ≤ 32 then w.f y else place (kc (SK e (s + n)))
  --> F1 : ∀ i < n, ∀ (y : ℝ), E i < y → y < E (i + 1) → F y = place (kc (SK e (s + i)))
  have E0 : E 0 = place (cut (en e 0)) := by simp [E, e0]
  have En : E n = 512 := by norm_num [E, e1, place]
  rw [abs_le] at x0; have mu := abs_le.1 p.abs; have T : 0 < TT (en e 0) w.μ := by unfold TT; /-> x0 : -32 ≤ place (cut (en e 0)) ∧ place (cut (en e 0)) ≤ 32;  mu : -200 ≤ w.μ ∧ w.μ ≤ 200  ⊢ 0 < 4 / nrm * rexp ((place (cut (en e 0)) - w.μ) ^ 2 / 32) -/ positivity
  --> x0 : -32 ≤ place (cut (en e 0)) ∧ place (cut (en e 0)) ≤ 32;  mu : -200 ≤ w.μ ∧ w.μ ≤ 200
  have J := mul_facts T.le (w.opt.trans (value_le w.μ pF pG))
  --> J : 0 ≤ (TT (en e 0) w.μ - 0) * (JJ w.μ F G - JJ w.μ w.f w.g)
  have I : TT (en e 0) w.μ * (JJ w.μ F G - JJ w.μ w.f w.g) = TT (en e 0) w.μ * (∫ y, MM w (inn (en e 0)) w.μ y fun a => (a - G y) ^ 2 - (a - w.g y) ^ 2) +
      ∫ x, TT (en e 0) w.μ * rho (x - w.μ) * (ind (E 0) x * (CC G x (F x) - w.C x)) := by
    simp only [MM, mul_left_comm (inn _ _)]; rw [← iswap w.μ w.pf fun x y => inn _ x * ((w.f x - G y) ^ 2 - (w.f x - w.g y) ^ 2)]; simp only [mul_left_comm (ph _), integral_const_mul]; simp only [mul_sub (ph _)]; isplit
    --> ⊢ … = (TT (en e 0) w.μ * ∫ (x : ℝ), rho (x - w.μ) * (inn (en e 0) x * ((∫ (x_1 : ℝ), ph (x_1 - w.f x) * (w.f x - G x_1) ^ 2) - ∫ (x_1 : ℝ), ph (x_1 - w.f x) * (w.f x - w.g x_1) ^ 2))) + …
    simp only [← DD.eq_1, JJ]; iloc x; unfold inn Wd.C ind; rw [← E0]; split; /-> x : ℝ;  h✝ : E 0 ≤ x  ⊢ TT (en e 0) w.μ * (rho (x - w.μ) * CC G x (F x) - rho (x - w.μ) * CC w.g x (w.f x)) = TT (en e 0) w.μ * (rho (x - w.μ) * ((1 - 1) * (DD G (w.f x) - DD w.g (w.f x)))) + TT (en e 0) w.μ * rho (x - w.μ) * (1 * (CC G x (F x) - CC w.g x (w.f x))) -/ ring
    --> x : ℝ;  h✝ : ¬E 0 ≤ x
    --> ⊢ TT (en e 0) w.μ * (rho (x - w.μ) * CC G x (F x) - rho (x - w.μ) * CC w.g x (w.f x)) = TT (en e 0) w.μ * (rho (x - w.μ) * ((1 - 0) * (DD G (w.f x) - DD w.g (w.f x)))) + TT (en e 0) w.μ * rho (x - w.μ) * (0 * (CC G x (F x) - CC w.g x (w.f x)))
    rw [F0 x (.inl (by linarith)), if_pos (by linarith), CC, CC]; /-> ⊢ TT (en e 0) w.μ * (rho (x - w.μ) * ((w.f x - x) ^ 2 / 16 + DD G (w.f x)) - rho (x - w.μ) * ((w.f x - x) ^ 2 / 16 + DD w.g (w.f x))) = … + TT (en e 0) w.μ * rho (x - w.μ) * (0 * ((w.f x - x) ^ 2 / 16 + DD G (w.f x) - ((w.f x - x) ^ 2 / 16 + DD w.g (w.f x)))) -/ ring
  grw [sub_zero, I, int_cells (F := fun x => _ * _) (by dec) m (integrable_inv_one_add_sq.div_const (2 ^ 22)) (fun _ => by positivity) fun x k => ?tail,
    integral_div, integral_univ_inv_one_add_sq, pi_le_four, sumle (B := fun i => ι * masshi (en e 0) (s + i) - vterm e (s + i)) fun i h => ?cell, sum_sub_distrib, ← mul_sum] at J
  case tail =>
    --> J : 0 ≤ (TT (en e 0) w.μ * ∫ (y : ℝ), MM w (inn (en e 0)) w.μ y fun a => (a - G y) ^ 2 - (a - w.g y) ^ 2) + ∫ (x : ℝ), TT (en e 0) w.μ * rho (x - w.μ) * (ind (E 0) x * (CC G x (F x) - w.C x))
    --> x : ℝ;  k : x < E 0 ∨ E n < x
    --> ⊢ TT (en e 0) w.μ * rho (x - w.μ) * (ind (E 0) x * (CC G x (F x) - w.C x)) ≤ (1 + x ^ 2)⁻¹ / 2 ^ 22
    clear J I; rcases k with k | k; /-> k : x < E 0 -/ (simp [ind, k.not_ge]; /-> ⊢ 0 ≤ (1 + x ^ 2)⁻¹ / 2 ^ 22 -/ positivity)
    --> k : E n < x
    have a := ak n (by simp); have b := kv _ a; rw [atomok, flag_eq, dst_le] at a; obtain ⟨-, -, -, a, c⟩ := a; have x1 : 512 ≤ x := by linarith
    --> b : DD G (place (kc (SK e (s + n)))) ≤ KV (SK e (s + n))
    --> a : kc (SK e (s + n)) ≤ 2147483648 + 64 * 1048576 ∧ 2147483648 ≤ kc (SK e (s + n)) + 64 * 1048576
    --> c : KV (SK e (s + n)) ≤ 100
    grw [F0 x (.inr k), if_neg (by linarith), ← w.C_pos, CC, b, c, ind, if_pos (by linarith), sqle (b := 4 * x) (abs_le.2 ⟨by lin[], by lin[]⟩), TT_rho, sub_zero,
      exp_le (b := -x) (by nlinarith only [x1, x0, mu, mul_facts (show place (cut (en e 0)) ≤ x by linarith) (show 2 * w.μ + 64 ≤ x + place (cut (en e 0)) by linarith)]),
      exp_neg, ← pow_div_factorial_le_exp x (by positivity) 9]
    --> ⊢ (x ^ 9 / ↑(Nat.factorial 9))⁻¹ * (1 * ((4 * x) ^ 2 / 16 + 100)) ≤ (1 + x ^ 2)⁻¹ / 2 ^ 22
    clear * - x1; have : 100 ≤ x ^ 2 := by nlinarith
    grw [this, show 1 + x ^ 2 ≤ 2 * x ^ 2 by linarith]; field_simp; grw [← x1]; /-> ⊢ ↑(Nat.factorial 9) * (4 ^ 2 + 16) * 2 ^ 23 ≤ 512 ^ 5 * 16 -/ norm_num
  case cell =>
    --> J : 0 ≤ (TT (en e 0) w.μ * ∫ (y : ℝ), MM w (inn (en e 0)) w.μ y fun a => (a - G y) ^ 2 - (a - w.g y) ^ 2) + ((∑ i ∈ range n, ∫ (x : ℝ) in E i..E (i + 1), TT (en e 0) w.μ * rho (x - w.μ) * (ind (E 0) x * (CC G x (F x) - w.C x))) + 4 / 2 ^ 22)
    --> i : ℕ;  h : i < n
    --> ⊢ ∫ (x : ℝ) in E i..E (i + 1), TT (en e 0) w.μ * rho (x - w.μ) * (ind (E 0) x * (CC G x (F x) - w.C x)) ≤ ι * masshi (en e 0) (s + i) - vterm e (s + i)
    clear J I; have z := mono_upto m 0 i; obtain ⟨M, a, b, c⟩ := vterm_ok (s := s + i) p.1 (by simpa [E, e0, place, div_le_div_iff_of_pos_right] using z) (by simpa [E, place, div_le_div_iff_of_pos_right, add_assoc] using m i h)
    --> z : E 0 ≤ E i;  M : ℝ
    --> a : ∫ (x : ℝ) in place (ex (s + i))..place (ex (s + i + 1)), TT (en e 0) w.μ * rho (x - w.μ) = M
    --> b : M ≤ masshi (en e 0) (s + i)
    --> c : vterm e (s + i) ≤ min (vgap (s + i) (SK e (s + i))) (vgap (s + i + 1) (SK e (s + i))) * M
    grw [c, ← b, ← sub_mul, ← a, mul_comm, ← intervalIntegral.integral_mul_const]; clear a b c
    --> ⊢ … ≤ ∫ (x : ℝ) in place (ex (s + i))..place (ex (s + i + 1)), TT (en e 0) w.μ * rho (x - w.μ) * (ι - min (vgap (s + i) (SK e (s + i))) (vgap (s + i + 1) (SK e (s + i))))
    refine jmono (m i h) fun x a b => ?_; grw [ind, if_pos (z.trans a.le), F1 i h x a b, CC, kv _ (ak i (by omega))]; gcongr
    --> x : ℝ;  a : E i < x;  b : x < E (i + 1)
    --> ⊢ 1 * ((place (kc (SK e (s + i))) - x) ^ 2 / 16 + KV (SK e (s + i)) - w.C x) ≤ ι - …
    haves V i h.le, V (i + 1) h, w.C_le x (E i), w.C_le x (E (i + 1))
    --> this✝³ : ↑(VV (s + i)) / 2 ^ 44 ≤ w.C (E i) + ι
    --> this✝² : ↑(VV (s + (i + 1))) / 2 ^ 44 ≤ w.C (E (i + 1)) + ι
    --> this✝¹ : w.C (E i) ≤ w.C x + (E i - x) * (x + E i - 2 * w.f x) / 16
    --> this✝ : w.C (E (i + 1)) ≤ w.C x + (E (i + 1) - x) * (x + E (i + 1) - 2 * w.f x) / 16
    rcases le_total (w.f x) (place (kc (SK e (s + i)))) with o | o <;> [grw [min_le_left]; grw [min_le_right]] <;> haves mul_facts o a.le, mul_facts o b.le <;>
      simp only [vgap, dst_eq, sq_abs, E, place, ← add_assoc] at * <;> linarith
  --> J : 0 ≤ (TT (en e 0) w.μ * ∫ (y : ℝ), MM w (inn (en e 0)) w.μ y fun a => (a - G y) ^ 2 - (a - w.g y) ^ 2) + (ι * ∑ i ∈ range n, masshi (en e 0) (s + i) - ∑ x ∈ range n, vterm e (s + x) + 4 / 2 ^ 22)
  linarith only [J]

end
end

section -- L.DP


/-! The dynamic programme over the wells near the centre. -/
noncomputable section
set_option maxHeartbeats 400000
open MeasureTheory Real Finset Numerics
variable {w : Wd} {i j k l n s t d u x e p : ℕ} {a b c X : ℝ}
notation "𝐔" => 4125770000000
class DPF : Prop extends Eng where
  dw : ∀ m < 225, dw m = dw (224 - m) ∧ dw m ≤ 16777216 * (1 - 1 / 2048) / 32 / √(2 * π) * exp (-((m / 8 - 14) ^ 2 / 32))
  bar : 𝐔 ≤ lab 157 * ∑ m ∈ range 65, Numerics.dw (80 + m) ∧ ∀ d < 108, lab 157 ≤ DT 2 (157 - 1) (108 + d)
  grid : full dSpec = 1 ∧ LO dSpec + 9232 < LO (dSpec + 1) ∧ YY (LO dSpec) = 𝐎 - 8 * 𝐒 ∧ YY (LO dSpec + 2608) = 𝐎 - 15 * 131072 ∧ YY (LO dSpec + 6448) = 𝐎 + 15 * 131072 ∧ YY (LO dSpec + 9232) = 𝐎 + 10 * 𝐒
  st : bare (QH dSpec) (𝐎 + 99 * 𝐒) 𝐖 𝐖 𝐎 𝐖 0 0 = 1 ∧ bare (mir (QH dSpec)) (𝐎 + 99 * 𝐒) 𝐖 𝐖 𝐎 𝐖 0 0 = 1
  cell : ∀ i < 1792, dcell i = 1
  far : ∀ i < 631, ∀ j < 157, ∀ x < 226, 𝐔 ≤ DL (352 + i) j x + DFar x
def hv (s : ℕ) (y : ℝ) := 1 - (if s = 0 then 1 / 2 else 0) * ind |y| 1.875
@[fun_prop] lemma hv_pg : PG (hv s) := by unfold hv; /-> ⊢ PG fun y => 1 - (if s = 0 then 1 / 2 else 0) * ind |y| 1.875 -/ fun_prop
lemma hv_le (s y) : 0 ≤ hv s y ∧ hv s y ≤ 1 := by unfold hv ind; /-> ⊢ (0 ≤ 1 - (if s = 0 then 1 / 2 else 0) * if |y| ≤ 1.875 then 1 else 0) ∧ (1 - (if s = 0 then 1 / 2 else 0) * if |y| ≤ 1.875 then 1 else 0) ≤ 1 -/ split_ifs <;> norm_num
def LP (s : ℕ) (w : Wd) (c : ℝ) := ∫ y, ph (y - c) * hv s (y - c) * max (w.g y - c) 0 ^ 2 * 𝐒
lemma LP_m : LP s w.m (-c) = ∫ y, ph (y - c) * hv s (y - c) * max (c - w.g y) 0 ^ 2 * 𝐒 := by
  rw [LP, iflip]; iloc y; /-> y : ℝ  ⊢ ph (-y - -c) * hv s (-y - -c) * max (w.m.g (-y) - -c) 0 ^ 2 * 1048576 = … -/ simp [neg_add_eq_sub, hv, abs_sub_comm c, ← ph_neg (c - y)]
lemma LP_le (s w c) : 0 ≤ LP s w c ∧ LP s w c ≤ LP 1 w c := by
  unfold LP; constructor <;> iloc y; (grw [← (hv_le ..).1]; simp); grw [(hv_le s _).2]; /-> y : ℝ  ⊢ ph (y - c) * 1 * max (w.g y - c) 0 ^ 2 * 1048576 ≤ ph (y - c) * hv 1 (y - c) * max (w.g y - c) 0 ^ 2 * 1048576 -/ simp [hv]
lemma LP_one : LP 1 w c = (w.sh c).Dp * 𝐒 := by rw [LP, ishift c]; /-> ⊢ ∫ (x : ℝ), ph (x + c - c) * hv 1 (x + c - c) * max (w.g (x + c) - c) 0 ^ 2 * 1048576 = (w.sh c).Dp * 1048576 -/ simp [hv, Wd.Dp, integral_mul_const]
lemma LP_add (w c) : LP 1 w c + LP 1 w.m (-c) = DD w.g c * 𝐒 := by simpa [LP_one, ← add_mul] using (w.sh c).Dp_add.symm
lemma bracket (E : ℕ → ℕ) (n) (h : E 0 ≤ X) (k : X < E n) : ∃ k < n, E k ≤ X ∧ X < E (k + 1) := by
  contrapose! k; /-> k : ∀ k < n, ↑(E k) ≤ X → ↑(E (k + 1)) ≤ X  ⊢ ↑(E n) ≤ X -/ induction n with | zero => exact h | succ n ih => exact k n (by simp) (ih fun i h => k i (by omega))
lemma cell_of (h : 0 ≤ X) : ∃ d : ℕ, d ≤ X ∧ X < d + 1 := ⟨_, Nat.floor_le h, Nat.lt_floor_add_one _⟩
lemma nlt (h : (i : ℝ) < j) : i < j := mod_cast h
lemma nle (h : (i : ℝ) < j + 1) : i ≤ j := Nat.lt_add_one_iff.1 (mod_cast h)
structure Well (w : Wd) (c : ℝ) : Prop where
  lo : DD w.g c * 𝐒 < 393888
  f : w.f c = c
lemma Well.m (h : Well w c) : Well w.m (-c) := ⟨by simp [h.lo], by simp [h.f]⟩
lemma Well.d1 (h : Well w c) : DD1 w.g c = 0 := by simpa [h.f] using w.euler c
lemma Well.le (h : Well w c) (k : c ≤ X) : c ≤ w.f X := h.f.ge.trans (w.best.mono k)
lemma Well.ge (h : Well w c) (k : X ≤ c) : w.f X ≤ c := (w.best.mono k).trans h.f.le
lemma Well.label (h : Well w c) (a : 0 ≤ X) (b : X ≤ DD w.g c * 𝐒) : ∃ k < 157, lab k ≤ X ∧ X < lab (k + 1) :=
  bracket _ _ (by simpa [lab]) (by simpa [lab] using b.trans_lt h.lo)
def Lab (s : ℕ) (w : Wd) (c : ℝ) (k : ℕ) := lab k ≤ LP s w c + LP s w.m (-c) ∧ LP s w c + LP s w.m (-c) < lab (k + 1)
lemma LP_zero (s w c) : LP 0 w c ≤ LP s w c := by cases s; rfl; /-> ⊢ LP 0 w c ≤ LP (n✝ + 1) w c -/ simpa [LP, hv] using (LP_le 0 w c).2
lemma Well.lab (h : Well w c) (s) (L : lab l ≤ LP 0 w.m (-c)) : ∃ k < 157, l ≤ k ∧ Lab s w c k := by
  haves LP_le s w c, LP_le s w.m (-c), LP_add w c, LP_zero s w.m (-c)
  --> this✝³ : 0 ≤ LP s w c ∧ LP s w c ≤ LP 1 w c
  --> this✝² : 0 ≤ LP s w.m (-c) ∧ LP s w.m (-c) ≤ LP 1 w.m (-c)
  --> this✝¹ : LP 1 w c + LP 1 w.m (-c) = DD w.g c * 1048576;  this✝ : LP 0 w.m (-c) ≤ LP s w.m (-c)
  obtain ⟨k, a, b⟩ := h.label (X := LP s w c + LP s w.m (-c)) (by linarith) (by linarith)
  --> k : ℕ;  a : k < 157
  --> b : ↑(Numerics.lab k) ≤ LP s w c + LP s w.m (-c) ∧ LP s w c + LP s w.m (-c) < ↑(Numerics.lab (k + 1))
  have : Numerics.lab l < Numerics.lab (k + 1) := nlt (by linarith)
  exact ⟨k, a, by simp only [Numerics.lab] at this; omega, b⟩
def xn (m : ℕ) : ℝ := m / 8 - 14
def PS (w : Wd) (x : ℕ) := ∑ m ∈ range x, dw m * (w.C (xn m) * 𝐒)
lemma PS_succ : PS w (x + 1) = PS w x + dw x * (w.C (xn x) * 𝐒) := sum_range_succ ..
lemma PS_mono (w) : Monotone (PS w) := monotone_nat_of_le_succ fun x => by grw [PS_succ, ← w.C_pos]; /-> ⊢ PS w x ≤ PS w x + ↑(dw x) * (0 * 1048576) -/ simp
structure At (w : Wd) (i : ℕ) (c : ℝ) : Prop extends Well w c where
  mu : w.μ = 0
  b : i < 1792 ∧ i ≤ 64 * (c + 14) ∧ 64 * (c + 14) ≤ i + 1
lemma At.m (h : At w i c) : At w.m (1791 - i) (-c) := have := h.b; ⟨h.1.m, by simp [h.mu], by omega, by lin[], by lin[]⟩
def Adj (w : Wd) (c b : ℝ) := ∀ a, c + 1.6875 ≤ a → a + 1.6875 ≤ b → 393888 ≤ DD w.g a * 𝐒
lemma below_le (v) : lab (below v) ≤ v := by simp only [below]; split; tauto; /-> h✝ : ¬(lfind (157 + 1) 0 (v + 1) - 1 ≤ 157 ∧ lab (lfind (157 + 1) 0 (v + 1) - 1) ≤ v)  ⊢ lab 0 ≤ v -/ simp [lab]
lemma xn_succ : xn (x + 1) - 1 / 8 = xn x := by simp [xn]; /-> ⊢ (↑x + 1) / 8 - 14 - 8⁻¹ = ↑x / 8 - 14 -/ ring
lemma far_ok (l : x ≤ 225) (h : 14 < w.f (xn x) + 1.6875) : DFar x ≤ PS w 225 - PS w x := by
  rw [PS, PS, ← sum_Ico_eq_sub _ l, sum_Ico_eq_sum_range, DFar]; push_cast; gcongr ∑ m ∈ _, _ * ?_ with m
  --> m : ℕ;  a✝ : m ∈ range (225 - x)
  --> ⊢ ↑(1684 - 8 * (x + m)) * ↑(1684 - 8 * (x + m)) * 16 ≤ w.C (xn (x + m)) * 1048576
  grw [w.best.mono (b := xn (x + m)) (by unfold xn; lin[])] at h; generalize x + m = x at h
  --> l : x✝ ≤ 225;  a✝ : m ∈ range (225 - x✝)
  --> ⊢ ↑(1684 - 8 * x) * ↑(1684 - 8 * x) * 16 ≤ w.C (xn x) * 1048576
  have := le_sq (n := 1684 - 8 * x) (a := (w.f (xn x) - xn x) * 64) (by rw [cast_tsub]; /-> ⊢ max (↑1684 - ↑(8 * x)) 0 ≤ |(w.f (xn x) - xn x) * 64| -/ exact max_le (le_abs.2 (.inl (by lin[xn.eq_1 x]))) (abs_nonneg _))
  --> this : ↑(1684 - 8 * x) ^ 2 ≤ ((w.f (xn x) - xn x) * 64) ^ 2
  rw [Wd.C, CC]; /-> ⊢ ↑(1684 - 8 * x) * ↑(1684 - 8 * x) * 16 ≤ ((w.f (xn x) - xn x) ^ 2 / 16 + DD w.g (w.f (xn x))) * 1048576 -/ linarith [DD_pos w.g (w.f (xn x))]
lemma dscan_ok (k : dscan n i j x u = 1) (a : 1792 ≤ t + n) (b : t < 1792) (c : x ≤ t / 8 + 1) : u ≤ DB t 0 x ∨ u ≤ DB t (DI j (t - i)) x := by
  have M (n) (a : 1792 ≤ t + n) : DMin x n ≤ DB t 0 x := by
    induction n with | zero => omega | succ n ih
    --> ih : 1792 ≤ t + n → DMin x n ≤ DB t 0 x;  a : 1792 ≤ t + (n + 1)  ⊢ DMin x (n + 1) ≤ DB t 0 x
    rw [DMin, if_neg (by simp), min_le_iff]; /-> ⊢ DMin x (n + 1 - 1) ≤ DB t 0 x ∨ (if x ≤ (1792 - (n + 1)) / 8 + 1 then DB (1792 - (n + 1)) 0 x else 562949953421312) ≤ DB t 0 x -/ exact (le_or_gt ..).imp ih fun _ => by rw [show 1792 - (n + 1) = t by omega, if_pos c]
  induction n with | zero => omega | succ n ih
  --> ih : dscan n i j x u = 1 → 1792 ≤ t + n → u ≤ DB t 0 x ∨ u ≤ DB t (DI j (t - i)) x
  --> k : dscan (n + 1) i j x u = 1;  a : 1792 ≤ t + (n + 1)
  rw [dscan] at k; split at k; /-> h✝ : n + 1 = 0 ∨ u ≤ DMin x (n + 1);  k : 1 = 1 -/ exact .inl (by om[M _ a])
  --> h✝ : ¬(n + 1 = 0 ∨ u ≤ DMin x (n + 1))
  --> k : (if u ≤ DB (1792 - (n + 1)) (DI j (1792 - (n + 1) - i)) x then dscan (n + 1 - 1) i j x u else 0) = 1
  split_ifs at k with e
  --> e : u ≤ DB (1792 - (n + 1)) (DI j (1792 - (n + 1) - i)) x;  k : dscan (n + 1 - 1) i j x u = 1
  exact (le_or_gt ..).elim (ih k) fun _ => .inr (by rwa [show 1792 - (n + 1) = t by omega] at e)

variable [DPF]
lemma PS_m (w : Wd) (h : x ≤ 225) : PS w.m (225 - x) = PS w.m 225 - PS w x := by
  induction x with | zero => simp [PS.eq_1 w] | succ x ih
  --> ih : x ≤ 225 → PS w.m (225 - x) = PS w.m 225 - PS w x;  h : x + 1 ≤ 225
  --> ⊢ PS w.m (225 - (x + 1)) = PS w.m 225 - PS w (x + 1)
  replace ih := ih (by omega); rw [show 225 - x = 224 - x + 1 by omega, PS_succ, ← (DPF.dw x h).1, show xn (224 - x) = -xn x by unfold xn; lin[]] at ih
  --> ih : PS w.m (224 - x) + ↑(dw x) * (w.m.C (-xn x) * 1048576) = PS w.m 225 - PS w x
  rw [@PS_succ w]; simp [Wd.C, CC] at ih ⊢; /-> ih : PS w.m (224 - x) + ↑(dw x) * (((-w.f (xn x) + xn x) ^ 2 / 16 + DD w.g (w.f (xn x))) * 1048576) = PS w.m 225 - PS w x  ⊢ PS w.m (224 - x) = PS w.m 225 - (PS w x + ↑(dw x) * (((w.f (xn x) - xn x) ^ 2 / 16 + DD w.g (w.f (xn x))) * 1048576)) -/ linarith
lemma PS_lt (h : w.μ = 0) : PS w 225 < 𝐔 := by
  let T (x : ℝ) := rho x * w.C x; have d : Dec fun x => rho x * (w.C x + 1 / 4096) := by dec
  have R (x y) (h : |y - x| ≤ 1 / 8) : rho x * (1 - 1 / 2048 - x * (y - x) / 16) ≤ rho y := by
    grw [rho, rho, ph_eq (y / 4) (x / 4), ← add_one_le_exp, mul_div_right_comm _ (_ + _)]; gcongr; /-> ⊢ 1 - 1 / 2048 - x * (y - x) / 16 ≤ ((x / 4) ^ 2 - (y / 4) ^ 2) / 2 + 1 -/ linarith [sqle h]
  have I (x : ℝ) : T x * (2047 / 32768 - x / 6144) + T (x + 1 / 8) * (2047 / 32768 + (x + 1 / 8) / 6144) ≤ ∫ x in x..x + 1 / 8, rho x * (w.C x + 1 / 4096) := by
    refine (jmono (f := fun y => T x * (8 * (x + 1 / 8 - y)) * (1 - 1 / 2048 - x * (y - x) / 16) + T (x + 1 / 8) * (8 * (y - x)) * (1 - 1 / 2048 - (x + 1 / 8) * (y - (x + 1 / 8)) / 16))
      (by simp) fun y a b => ?_).trans' ?_
    --> y : ℝ;  a : x < y;  b : y < x + 1 / 8
    --> ⊢ T x * (8 * (x + 1 / 8 - y)) * (1 - 1 / 2048 - x * (y - x) / 16) + T (x + 1 / 8) * (8 * (y - x)) * (1 - 1 / 2048 - (x + 1 / 8) * (y - (x + 1 / 8)) / 16) ≤ rho y * (w.C y + 1 / 4096)
    · have u := mul_facts (R x y (abs_le.2 ⟨by linarith, by linarith⟩)) (mul_facts b.le (w.C_pos x))
      --> u : 0 ≤ (rho y - rho x * (1 - 1 / 2048 - x * (y - x) / 16)) * ((x + 1 / 8 - y) * (w.C x - 0) - 0)
      have v := mul_facts (R (x + 1 / 8) y (abs_le.2 ⟨by linarith only [a], by linarith only [b]⟩)) (mul_facts a.le (w.C_pos (x + 1 / 8)))
      --> v : 0 ≤ (rho y - rho (x + 1 / 8) * (1 - 1 / 2048 - (x + 1 / 8) * (y - (x + 1 / 8)) / 16)) * ((y - x) * (w.C (x + 1 / 8) - 0) - 0)
      have : w.C x * (8 * (x + 1 / 8 - y)) + w.C (x + 1 / 8) * (8 * (y - x)) ≤ w.C y + 1 / 4096 := by
        linarith [mul_facts (w.C_le y x) b.le, mul_facts (w.C_le y (x + 1 / 8)) a.le, sq_nonneg (y - x - 1 / 16)]
      simp only [T]; /-> ⊢ rho x * w.C x * (8 * (x + 1 / 8 - y)) * (1 - 1 / 2048 - x * (y - x) / 16) + rho (x + 1 / 8) * w.C (x + 1 / 8) * (8 * (y - x)) * … ≤ rho y * (w.C y + 1 / 4096) -/ linarith [mul_facts this (rho_pos y).le]
    --> ⊢ … ≤ ∫ (x_1 : ℝ) in x..x + 1 / 8, T x * (8 * (x + 1 / 8 - x_1)) * (1 - 1 / 2048 - x * (x_1 - x) / 16) + T (x + 1 / 8) * (8 * (x_1 - x)) * (1 - 1 / 2048 - (x + 1 / 8) * (x_1 - (x + 1 / 8)) / 16)
    generalize T x = A, T (x + 1 / 8) = B
    --> A B : ℝ
    --> ⊢ A * (2047 / 32768 - x / 6144) + B * (2047 / 32768 + (x + 1 / 8) / 6144) ≤ ∫ (x_1 : ℝ) in x..x + 1 / 8, A * (8 * (x + 1 / 8 - x_1)) * (1 - 1 / 2048 - x * (x_1 - x) / 16) + B * (8 * (x_1 - x)) * …
    rw [intervalIntegral.integral_eq_sub_of_hasDerivAt (f := fun y => B * (2047 / 512 * (y - x) ^ 2 - (x + 1 / 8) * ((y - x) ^ 3 / 6 - (y - x) ^ 2 / 32))
      - A * (2047 / 512 * (x + 1 / 8 - y) ^ 2 - x * ((y - x) ^ 3 / 6 - (y - x) ^ 2 / 32))) (fun _ _ => by derive) (Continuous.intervalIntegrable (by fun_prop) ..)]; /-> ⊢ … ≤ B * (2047 / 512 * (x + 1 / 8 - x) ^ 2 - (x + 1 / 8) * ((x + 1 / 8 - x) ^ 3 / 6 - (x + 1 / 8 - x) ^ 2 / 32)) - A * (2047 / 512 * (x + 1 / 8 - (x + 1 / 8)) ^ 2 - x * ((x + 1 / 8 - x) ^ 3 / 6 - (x + 1 / 8 - x) ^ 2 / 32)) - (B * (2047 / 512 * (x - x) ^ 2 - (x + 1 / 8) * ((x - x) ^ 3 / 6 - (x - x) ^ 2 / 32)) - A * (2047 / 512 * (x + 1 / 8 - x) ^ 2 - x * ((x - x) ^ 3 / 6 - (x - x) ^ 2 / 32))) -/ linarith
  have P (x) : 0 ≤ T x := rhoCC ..
  have S (n) : PS w n / 2 ^ 44 + T (xn n) * (2047 / 32768 + xn n / 6144) ≤ ∫ x in xn 0 - 1 / 8..xn n, rho x * (w.C x + 1 / 4096) ∨ 225 < n := by
    induction n with
    --> ⊢ PS w 0 / 2 ^ 44 + T (xn 0) * (2047 / 32768 + xn 0 / 6144) ≤ ∫ (x : ℝ) in xn 0 - 1 / 8..xn 0, rho x * (w.C x + 1 / 4096) ∨ 225 < 0
    | zero => have := I (xn 0 - 1 / 8); norm_num [PS, xn] at this ⊢; /-> this : T (-(113 / 8)) * (6367 / 98304) + T (-14) * (5917 / 98304) ≤ ∫ (x : ℝ) in -(113 / 8)..-14, rho x * (w.C x + 1 / 4096)  ⊢ T (-14) * (5917 / 98304) ≤ ∫ (x : ℝ) in -(113 / 8)..-14, rho x * (w.C x + 1 / 4096) -/ linarith [P (-(113 / 8))]
    | succ n ih =>
    --> ih : PS w n / 2 ^ 44 + T (xn n) * (2047 / 32768 + xn n / 6144) ≤ ∫ (x : ℝ) in xn 0 - 1 / 8..xn n, rho x * (w.C x + 1 / 4096) ∨ 225 < n
    --> ⊢ PS w (n + 1) / 2 ^ 44 + T (xn (n + 1)) * (2047 / 32768 + xn (n + 1) / 6144) ≤ ∫ (x : ℝ) in xn 0 - 1 / 8..xn (n + 1), rho x * (w.C x + 1 / 4096) ∨ 225 < n + 1
    refine (lt_or_ge n 225).imp (fun l => ?_) (by omega); have := w.C_pos (xn n)
    --> l : n < 225;  this : 0 ≤ w.C (xn n)
    --> ⊢ PS w (n + 1) / 2 ^ 44 + T (xn (n + 1)) * (2047 / 32768 + xn (n + 1) / 6144) ≤ ∫ (x : ℝ) in xn 0 - 1 / 8..xn (n + 1), rho x * (w.C x + 1 / 4096)
    grw [← intervalIntegral.integral_add_adjacent_intervals (b := xn n) d.i.intervalIntegrable d.i.intervalIntegrable, ← ih.resolve_right (by omega),
      show xn (n + 1) = xn n + 1 / 8 by simp [xn]; ring, ← I, PS_succ, (DPF.dw n l).2, ← xn]; simp only [T, rho_eq, nrm]; ring_nf; rfl
  have J := w.opt.trans_lt w.low; simp only [JJ, h, sub_zero, ← Wd.C.eq_1] at J
  --> J : ∫ (x : ℝ), rho x * w.C x < 0.2342774
  have := ((S 225).resolve_right (by simp)).trans (int_part d (by norm_num [xn]) fun x => by have := w.C_pos x; /-> x : ℝ;  this : 0 ≤ w.C x  ⊢ 0 ≤ rho x * (w.C x + 1 / 4096) -/ positivity)
  --> this : PS w 225 / 2 ^ 44 + T (xn 225) * (2047 / 32768 + xn 225 / 6144) ≤ ∫ (x : ℝ), rho x * (w.C x + 1 / 4096)
  simp only [mul_add (rho _)] at this; isplit at this; have i := int_rho 0; norm_num [xn] at this i; /-> this : PS w 225 / 17592186044416 + T (113 / 8) * (6367 / 98304) ≤ (∫ (x : ℝ), rho x * w.C x) + (∫ (a : ℝ), rho a) * (1 / 4096);  i : ∫ (y : ℝ), rho y = 1 -/ linarith [P (113 / 8)]
lemma DT_ok (s) (l : d ≤ 64 * (b - c)) (h : 64 * (b - c) ≤ d + 1) (L : LP (s / 2) w c ≤ lab (j + 1)) : DT s j d ≤ LP s w.m (-b) := by
  have P := (LP_le s w.m (-b)).1; rw [DT]; split; swap; /-> P : 0 ≤ LP s w.m (-b);  h✝ : ¬d < 640  ⊢ ↑0 ≤ LP s w.m (-b) -/ simpa
  --> P : 0 ≤ LP s w.m (-b);  h✝ : d < 640  ⊢ ↑(tmax 96 s j d) ≤ LP s w.m (-b)
  generalize 96 = n; induction n with | zero => rw [tmax]; simpa | succ n ih
  --> n : ℕ;  ih : ↑(tmax n s j d) ≤ LP s w.m (-b)  ⊢ ↑(tmax (n + 1) s j d) ≤ LP s w.m (-b)
  rw [tmax, if_neg (by simp), Nat.cast_max, cast_tsub, Nat.add_sub_cancel]; refine max_le (max_le ?_ P) ih
  --> ⊢ ↑(DPsi s d n) - ↑(umul (dlam n) (lab (j + 1))) ≤ LP s w.m (-b)
  suffices DPsi s d n ≤ LP s w.m (-b) + dlam n / 𝐒 * LP (s / 2) w c by grw [L] at this; /-> this : ↑(DPsi s d n) ≤ LP s w.m (-b) + ↑(dlam n) / 1048576 * ↑(lab (j + 1)) -/ lin[]
  rw [DPsi]; split; /-> h✝ : s = 2 ∧ dst n 50 > 1  ⊢ ↑0 ≤ LP s w.m (-b) + ↑(dlam n) / 1048576 * LP (s / 2) w c -/ (grw [← P, ← (LP_le ..).1]; /-> ⊢ ↑0 ≤ 0 + ↑(dlam n) / 1048576 * 0 -/ simp)
  --> h✝ : ¬(s = 2 ∧ dst n 50 > 1)
  --> ⊢ ↑((∑ l ∈ range 2304, dpsub s (2147483648 - 9 * 524288 + d * 8192 + l * 4096) d (dlam n)) / 4294967296) ≤ …
  generalize dlam n = m; generalize 𝐎 - 9 * 524288 + d * 8192 = y0; grw [Nat.cast_div_le, Nat.cast_sum, sum_div, LP_m, LP]; imerge; clear * - l h
  --> m y0 : ℕ
  --> ⊢ ∑ i ∈ range 2304, ↑(dpsub s (y0 + i * 4096) d m) / ↑4294967296 ≤ ∫ (x : ℝ), ph (x - b) * hv s (x - b) * max (b - w.g x) 0 ^ 2 * 1048576 + ↑m / 1048576 * (ph (x - c) * hv (s / 2) (x - c) * max (w.g x - c) 0 ^ 2 * 1048576)
  have M (i) (_ : i < 2304) : c + place (y0 + i * 4096) ≤ c + place (y0 + (i + 1) * 4096) := by gcongr; /-> ⊢ i ≤ i + 1 -/ simp
  refine (sumle fun i k => ?_).trans (cells_le (E := fun i => c + place (y0 + i * 4096)) (by dec) M fun y => by grw [← (hv_le ..).1, ← (hv_le ..).1]; /-> y : ℝ  ⊢ 0 ≤ ph (y - b) * 0 * max (b - w.g y) 0 ^ 2 * 1048576 + ↑m / 1048576 * (ph (y - c) * 0 * max (w.g y - c) 0 ^ 2 * 1048576) -/ simp)
  --> i : ℕ;  k : i < 2304
  --> ⊢ … ≤ ∫ (x : ℝ) in c + place (y0 + i * 4096)..c + place (y0 + (i + 1) * 4096), …
  have H {s zl zh z} (k : In zl zh z) : halve s zl zh ≤ ph z * hv s z * 𝐖 := by
    have a := (ph_ok k).1; have b := k.abs.1; rw [abs_mul, Nat.abs_ofNat] at b; rw [halve, hv, ind]; generalize 𝐎 - min zl zh = n at *; clear * - a b
    --> a : ↑(phl zl zh) ≤ ph z * 4294967296;  b : ↑n ≤ |z| * 1048576
    --> ⊢ ↑(if s = 0 ∧ n ≤ 15 * 131072 then phl zl zh / 2 else phl zl zh) ≤ ph z * (1 - (if s = 0 then 1 / 2 else 0) * if |z| ≤ 1.875 then 1 else 0) * 4294967296
    rcases s with _ | s <;> simp [a]; /-> ⊢ (if n ≤ 1966080 then ↑(phl zl zh / 2) else ↑(phl zl zh)) ≤ ph z * (1 - if |z| ≤ 1.875 then 2⁻¹ else 0) * 4294967296 -/ split_ifs <;> lin[]
  rw [dpsub]; generalize e : harm .. = n; refine (jge (z := n / 4096) (by dec) (M i k) fun y u v => ?_).trans' (by clear e; /-> ⊢ ↑(4096 * n) / ↑4294967296 ≤ (c + place (y0 + (i + 1) * 4096) - (c + place (y0 + i * 4096))) * (↑n / 4096) -/ lin[])
  --> e : harm (halve s (4294967296 + (d + 1) * 16384 - (y0 + i * 4096)) (y0 + i * 4096 + 4096 - d * 16384)) (min 8589934592 (halve (s / 2) (4294967296 - (y0 + i * 4096)) (y0 + i * 4096 + 4096) * m / 1048576)) (d * 16384) = n
  --> y : ℝ;  u : c + place (y0 + i * 4096) < y;  v : y < c + place (y0 + (i + 1) * 4096)
  --> ⊢ ↑n / 4096 ≤ ph (y - b) * hv s (y - b) * max (b - w.g y) 0 ^ 2 * 1048576 + ↑m / 1048576 * (ph (y - c) * hv (s / 2) (y - c) * max (w.g y - c) 0 ^ 2 * 1048576)
  have := e ▸ harm_ok (Q := ph (y - c) * hv (s / 2) (y - c) * m / 𝐒) (u := b - w.g y) (v := w.g y - c) (H (z := y - b) ⟨?_, ?_⟩) ?_ (.inr ?_)
  --> ⊢ ↑(d * 16384) ≤ (b - w.g y + (w.g y - c)) * 1048576
  all_goals clear e M
  any_goals grw [min_le_right, Nat.cast_div_le, Nat.cast_mul, H (z := y - c) ⟨by lin[], by lin[]⟩]
  all_goals lin[]
lemma barrier (p : DD w.g a * 𝐒 < 393888) (q : DD w.g b * 𝐒 < 393888) : b < a + 1.6875 ∨ a + 3.375 < b := by
  by_contra! h; obtain ⟨d, k⟩ := cell_of (X := 64 * (b - a) - 108) (by linarith)
  --> h : a + 1.6875 ≤ b ∧ b ≤ a + 3.375;  d : ℕ;  k : ↑d ≤ 64 * (b - a) - 108 ∧ 64 * (b - a) - 108 < ↑d + 1
  --> ⊢ False
  haves LP_add w a, LP_add w b, LP_le 1 w.m (-a), LP_le 1 w b, LP_le 2 w.m (-b)
  --> this✝⁴ : LP 1 w a + LP 1 w.m (-a) = DD w.g a * 1048576
  --> this✝³ : LP 1 w b + LP 1 w.m (-b) = DD w.g b * 1048576
  --> this✝² : 0 ≤ LP 1 w.m (-a) ∧ LP 1 w.m (-a) ≤ LP 1 w.m (-a)
  --> this✝¹ : 0 ≤ LP 1 w b ∧ LP 1 w b ≤ LP 1 w b
  --> this✝ : 0 ≤ LP 2 w.m (-b) ∧ LP 2 w.m (-b) ≤ LP 1 w.m (-b)
  have := (cast_le_fact (DPF.bar.2 (min d 107) (by omega))).trans (DT_ok (w := w) (b := b) (c := a) 2 (by grw [min_le_left]; lin[]) (by rw [min_def]; split <;> lin[]) (by simp [lab]; /-> ⊢ LP 1 w a ≤ 393888 -/ linarith))
  --> this : ↑(lab 157) ≤ LP 2 w.m (-b)
  simp [lab] at this; /-> this : 393888 ≤ LP 2 w.m (-b) -/ linarith
lemma exists_well (p : DD w.g a * 𝐒 < 393888) : ∃ c, Well w c ∧ c < a + 1.6875 ∧ a < c + 1.6875 := by
  obtain ⟨c, ⟨u, v⟩, m⟩ := (isCompact_Icc (a := a - 3.375) (b := a + 3.375)).exists_isMinOn ⟨a, by norm_num⟩ (HasDerivAt.continuousOn fun x _ => DD_deriv w.pg x)
  --> c : ℝ;  m : IsMinOn (DD w.g) (Set.Icc (a - 3.375) (a + 3.375)) c;  u : a - 3.375 ≤ c
  --> v : c ≤ a + 3.375
  rw [isMinOn_iff] at m; have q : DD w.g c * 𝐒 < 393888 := by linarith [m a (by norm_num)]
  --> m : ∀ x ∈ Set.Icc (a - 3.375) (a + 3.375), DD w.g c ≤ DD w.g x
  have b := w.best c c; simp [CC] at b; haves sq_nonneg (w.f c - c), DD_pos w.g (w.f c)
  --> b : (w.f c - c) ^ 2 / 16 + DD w.g (w.f c) ≤ DD w.g c;  this✝¹ : 0 ≤ (w.f c - c) ^ 2
  --> this✝ : 0 ≤ DD w.g (w.f c)
  have r : DD w.g (w.f c) * 𝐒 < 393888 := by linarith
  haves abs_le_of_sq_le_sq' (a := w.f c - c) (b := 3) (by linarith) (by simp), (barrier p q).resolve_right (by linarith), (barrier q p).resolve_right (by linarith),
    (barrier r q).resolve_right (by linarith), (barrier q r).resolve_right (by linarith)
  --> this✝⁴ : -3 ≤ w.f c - c ∧ w.f c - c ≤ 3;  this✝³ : c < a + 1.6875;  this✝² : a < c + 1.6875
  --> this✝¹ : c < w.f c + 1.6875;  this✝ : w.f c < c + 1.6875
  have := m (w.f c) ⟨by linarith, by linarith⟩
  --> this : DD w.g c ≤ DD w.g (w.f c)
  exact ⟨c, ⟨q, by nlinarith only [this, b]⟩, ‹_›, ‹_›⟩
lemma Well.next (p : Well w c) : Adj w c 14 ∨ ∃ b, Well w b ∧ Adj w c b ∧ c + 3.375 < b ∧ b < 14 := by
  have S {b} (h : ¬Adj w c b) : ∃ a, Well w a ∧ c + 3.375 < a ∧ a < b ∧ (Well w b → a + 1 < b) := by
    simp [Adj] at h; obtain ⟨a, u, v, h⟩ := h; obtain ⟨d, k, l⟩ := exists_well h; have := (barrier p.lo h).resolve_left (by linarith)
    --> a : ℝ;  u : c + 1.6875 ≤ a;  v : a + 1.6875 ≤ b;  h : DD w.g a * 1048576 < 393888;  d : ℝ
    --> k : Well w d;  l : d < a + 1.6875 ∧ a < d + 1.6875;  this : c + 3.375 < a
    exact ⟨d, k, (barrier p.lo k.lo).resolve_left (by linarith), by linarith, fun q => by linarith [(barrier h q.lo).resolve_left (by linarith)]⟩
  by_contra! h
  --> h : ¬Adj w c 14 ∧ ∀ (b : ℝ), Well w b → Adj w c b → c + 3.375 < b → 14 ≤ b  ⊢ False
  have (n : ℕ) : ∃ b, Well w b ∧ c + 3.375 < b ∧ b + n < 14 := by
    induction n with | zero => have := S h.1; simp; tauto | succ n ih
    --> ih : ∃ b, Well w b ∧ c + 3.375 < b ∧ b + ↑n < 14  ⊢ ∃ b, Well w b ∧ c + 3.375 < b ∧ b + ↑(n + 1) < 14
    obtain ⟨b, q, u, v⟩ := ih; obtain ⟨a, r, x, -, y⟩ := S fun k => by lin[h.2 b q k u]
    --> b : ℝ;  q : Well w b;  u : c + 3.375 < b;  v : b + ↑n < 14;  a : ℝ;  r : Well w a;  x : c + 3.375 < a
    --> y : Well w b → a + 1 < b
    exact ⟨a, r, x, by lin[y q]⟩
  obtain ⟨n, k⟩ := exists_nat_gt (14 - c); obtain ⟨b, -, l⟩ := this n; /-> n : ℕ;  k : 14 - c < ↑n;  b : ℝ;  l : c + 3.375 < b ∧ b + ↑n < 14 -/ linarith
lemma prof_ok (p : At w i c) (L : Lab s w c k) (hu : u < 268) (l : upos u ≤ (a - c) * 𝐒) (h : (a - c) * 𝐒 < upos (u + 1)) : DProf s k u ≤ DD w.g a * 𝐒 := by
  suffices ∀ n, dpay n s k u ≤ 𝐕 ∧ VB (-DD w.g a) (dpay n s k u) by
    --> this : ∀ (n : ℕ), dpay n s k u ≤ 1099511627776 ∧ VB (-DD w.g a) (dpay n s k u)
    obtain ⟨z, v⟩ := this 16; clear * - z v; rw [DProf]; obtain ⟨Z, e⟩ : ∃ Z, dpay 16 s k u = Z := ⟨_, rfl⟩
    --> z : dpay 16 s k u ≤ 1099511627776;  v : VB (-DD w.g a) (dpay 16 s k u)
    --> ⊢ ↑((1099511627776 - dpay 16 s k u) / 4096) ≤ DD w.g a * 1048576
    simp only [e] at z v ⊢; clear e; replace v := v (nlt (by lin[])); /-> z : Z ≤ 1099511627776;  v : 1099511627776 + -DD w.g a * 4294967296 ≤ ↑Z  ⊢ ↑((1099511627776 - Z) / 4096) ≤ DD w.g a * 1048576 -/ lin[]
  intro n; induction n with | zero => rw [dpay]; simp [VB, DD_pos] | succ n ih
  --> n : ℕ;  ih : dpay n s k u ≤ 1099511627776 ∧ VB (-DD w.g a) (dpay n s k u)
  --> ⊢ dpay (n + 1) s k u ≤ 1099511627776 ∧ VB (-DD w.g a) (dpay (n + 1) s k u)
  rw [dpay, if_neg (by simp), Nat.add_sub_cancel]; refine ⟨(min_le_right ..).trans ih.1, min_ok _ ?_ ih.2⟩; clear ih
  --> ⊢ VB (-DD w.g a) (spend (spend (DRaw s u n) (2 * (dmul s u n 1 - 2147483648)) (2147483648 + lab (k + 1))) (2 * (2147483648 - dmul s u n 1)) (2147483648 - lab k))
  have M (c) : 𝐎 ≤ dmul s u n c + 16 * 𝐒 ∧ dmul s u n c ≤ 𝐎 + 16 * 𝐒 := by rw [dmul]; /-> ⊢ 2147483648 ≤ 2147483648 - 16 * 1048576 + min (dm ((s * 268 + u) * 16 + n) c + 16 * 1048576 - 2147483648) (32 * 1048576) + 16 * 1048576 ∧ 2147483648 - 16 * 1048576 + min (dm ((s * 268 + u) * 16 + n) c + 16 * 1048576 - 2147483648) (32 * 1048576) ≤ 2147483648 + 16 * 1048576 -/ omega
  have M0 := M 0; have := M 1; clear M; obtain ⟨nu, m, e1, e2⟩ : ∃ nu m, dmul s u n 0 = nu ∧ dmul s u n 1 = m := ⟨_, _, rfl, rfl⟩
  --> M0 : 2147483648 ≤ dmul s u n 0 + 16 * 1048576 ∧ dmul s u n 0 ≤ 2147483648 + 16 * 1048576
  --> this : 2147483648 ≤ dmul s u n 1 + 16 * 1048576 ∧ dmul s u n 1 ≤ 2147483648 + 16 * 1048576
  delta DRaw dpart; simp only [ksum2_eq, e1, e2] at this ⊢ M0; clear e1 e2
  --> this : 2147483648 ≤ m + 16 * 1048576 ∧ m ≤ 2147483648 + 16 * 1048576
  --> M0 : 2147483648 ≤ nu + 16 * 1048576 ∧ nu ≤ 2147483648 + 16 * 1048576  ⊢ (long)
  have : upos u ≤ upos (u + 1) ∧ upos (u + 1) ≤ 2 * 𝐒 := by simp only [upos]; /-> ⊢ (u + (u - 128) + 6 * (u - 192)) * 2048 ≤ (u + 1 + (u + 1 - 128) + 6 * (u + 1 - 192)) * 2048 ∧ (u + 1 + (u + 1 - 128) + 6 * (u + 1 - 192)) * 2048 ≤ 2 * 1048576 -/ omega
  obtain ⟨x, e1, d, e2⟩ : ∃ x, upos u = x ∧ ∃ d, upos (u + 1) = x + d := ⟨_, rfl, exists_add_of_le this.1⟩
  simp only [e1, e2, Nat.add_sub_cancel_left] at l h this ⊢; clear e1 e2
  --> l : ↑x ≤ (a - c) * 1048576;  h : (a - c) * 1048576 < ↑(x + d);  this : x ≤ x + d ∧ x + d ≤ 2 * 1048576
  --> ⊢ (long)
  obtain ⟨L1, L2⟩ := L; have E : LP s w c + LP s w.m (-c) < 𝐒 := by linarith [LP_le s w c, LP_le s w.m (-c), LP_add w c, p.lo]
  --> L1 : ↑(lab k) ≤ LP s w c + LP s w.m (-c);  L2 : LP s w c + LP s w.m (-c) < ↑(lab (k + 1))  ⊢ (long)
  generalize hL : LP s w c + _ = L at L1 L2 E
  --> L : ℝ;  hL : LP s w c + LP s w.m (-c) = L;  L1 : ↑(lab k) ≤ L;  L2 : L < ↑(lab (k + 1))
  --> E : L < 1048576  ⊢ (long)
  refine ((VB.spend (v := -DD w.g a - 2 * place m * L / 𝐒) (e := L / 𝐒) ?_ _ fun _ => by lin[]).spend (e := -L / 𝐒) _ fun _ => by lin[]).mono
    (by clear * -; simp only [Nat.cast_mul, cast_tsub, place]; /-> ⊢ -DD w.g a ≤ -DD w.g a - 2 * ((↑m - 2147483648) / 1048576) * L / 1048576 + ↑2 * max (↑m - ↑2147483648) 0 * (L / 1048576) / 1048576 + ↑2 * max (↑2147483648 - ↑m) 0 * (-L / 1048576) / 1048576 -/ rcases le_total (m : ℝ) 𝐎 with h | h <;> simp [h] <;> linarith)
  --> ⊢ VB (-DD w.g a - 2 * place m * L / 1048576) ((ksum (LO dSpec + 0) 1304 x d 0 1 nu (2 * m - 2147483648) (2 * m - 2147483648) + ksum (LO dSpec + 2608) 1920 x d 0 1 nu (if s = 0 then m else 2 * m - 2147483648) (if s = 0 then m else 2 * m - 2147483648) + ksum (LO dSpec + 6448) 1392 x d 0 1 nu (2 * m - 2147483648) (2 * m - 2147483648)) / 65536 + 1099511627776 + 4097 - 18 * 2199023255552)
  rintro -; obtain ⟨f, g, y0, y1, y2, y3⟩ := DPF.grid
  --> f : full dSpec = 1;  g : LO dSpec + 9232 < LO (dSpec + 1)
  --> y0 : YY (LO dSpec) = 2147483648 - 8 * 1048576;  y1 : YY (LO dSpec + 2608) = 2147483648 - 15 * 131072
  --> y2 : YY (LO dSpec + 6448) = 2147483648 + 15 * 131072
  --> y3 : YY (LO dSpec + 9232) = 2147483648 + 10 * 1048576  ⊢ 1099511627776 + … * 4294967296 ≤ ↑…
  have T : Tr (w.sh c) (QH dSpec) := by
    refine .bare (bare_ok DPF.st.1 ?_ .inf .inf (.neg _ _) .inf) (bare_ok DPF.st.2 ?_ .inf .inf (.neg _ _) .inf) <;> norm_num [UB, place, p.mu] <;> lin[p.b]
  replace T := (T.fu f).1; have ht : 0 ≤ a - c - x / 𝐒 ∧ a - c - x / 𝐒 ≤ d / 𝐒 := by constructor <;> lin[]
  --> T : Sp (w.sh c) dSpec
  have m2 : place (2 * m - 𝐎) = 2 * place m := by lin[]
  have K := @ktail _ _ x d 0 1 nu (2 * m - 𝐎) (2 * m - 𝐎) _ (-8) 10 _ T ht le_rfl (by lin[]) (by omega) (by simp only [dst_le]; /-> ⊢ (nu ≤ 2147483648 + 32 * 1048576 ∧ 2147483648 ≤ nu + 32 * 1048576) ∧ (2 * m - 2147483648 ≤ 2147483648 + 512 * 1048576 ∧ 2147483648 ≤ 2 * m - 2147483648 + 512 * 1048576) ∧ 2 * m - 2147483648 ≤ 2147483648 + 512 * 1048576 ∧ 2147483648 ≤ 2 * m - 2147483648 + 512 * 1048576 -/ omega)
  --> K : (sg 1 * ∫ (y : ℝ), KA 0 (↑x / 1048576) (a - c - ↑x / 1048576) y ((w.sh c).g y)) - place nu * DD1 (w.sh c).g 0 - (place (2 * m - 2147483648) * (w.sh c).Dp + place (2 * m - 2147483648) * (w.sh c).m.Dp) ≤ (∫ (y : ℝ) in -8..10, KI 0 1 nu (2 * m - 2147483648) (2 * m - 2147483648) (↑x / 1048576) (a - c - ↑x / 1048576) y ((w.sh c).g y)) + 1 / 1048576
  obtain ⟨M, e⟩ : ∃ M, 2 * m - 𝐎 = M := ⟨_, rfl⟩
  simp only [e] at m2 K ⊢; clear e
  --> m2 : place M = 2 * place m
  --> K : … - (place M * (w.sh c).Dp + place M * (w.sh c).m.Dp) ≤ (∫ (y : ℝ) in -8..10, KI 0 1 nu M M (↑x / 1048576) (a - c - ↑x / 1048576) y ((w.sh c).g y)) + 1 / 1048576
  --> ⊢ … ≤ ↑((ksum (LO dSpec + 0) 1304 x d 0 1 nu M M + ksum (LO dSpec + 2608) 1920 x d 0 1 nu (if s = 0 then m else M) (if s = 0 then m else M) + ksum (LO dSpec + 6448) 1392 x d 0 1 nu M M) / 65536 + 1099511627776 + 4097 - 18 * 2199023255552)
  have S (l n m) (h : l + 2 * n ≤ 9232 := by simp) := @ksum_ok _ _ (LO dSpec + l) x d 0 1 nu m m _ _ n T f (by simp) (by omega) ht
  --> S : ∀ (l n m : ℕ), autoParam (l + 2 * n ≤ 9232) prof_ok._auto_1_22 → ∫ (y : ℝ) in place (YY (LO dSpec + l))..place (YY (LO dSpec + l + 2 * n)), KI 0 1 nu m m (↑x / 1048576) (a - c - ↑x / 1048576) y ((w.sh c).g y) ≤ ↑(ksum (LO dSpec + l) n x d 0 1 nu m m) / 2 ^ 48 - 512 * (place (YY (LO dSpec + l + 2 * n)) - place (YY (LO dSpec + l)))
  have S1 := S 0 1304 M; have S2 := S 2608 1920 (if s = 0 then m else M); have S3 := S 6448 1392 M
  --> S1 : ∫ (y : ℝ) in place (YY (LO dSpec + 0))..place (YY (LO dSpec + 0 + 2 * 1304)), KI 0 1 nu M M (↑x / 1048576) (a - c - ↑x / 1048576) y ((w.sh c).g y) ≤ ↑(ksum (LO dSpec + 0) 1304 x d 0 1 nu M M) / 2 ^ 48 - 512 * (place (YY (LO dSpec + 0 + 2 * 1304)) - place (YY (LO dSpec + 0)))
  --> S2 : ∫ (y : ℝ) in place (YY (LO dSpec + 2608))..place (YY (LO dSpec + 2608 + 2 * 1920)), KI 0 1 nu (if s = 0 then m else M) (if s = 0 then m else M) (↑x / 1048576) (a - c - ↑x / 1048576) y ((w.sh c).g y) ≤ ↑(ksum (LO dSpec + 2608) 1920 x d 0 1 nu (if s = 0 then m else M) (if s = 0 then m else M)) / 2 ^ 48 - 512 * (place (YY (LO dSpec + 2608 + 2 * 1920)) - place (YY (LO dSpec + 2608)))
  --> S3 : ∫ (y : ℝ) in place (YY (LO dSpec + 6448))..place (YY (LO dSpec + 6448 + 2 * 1392)), KI 0 1 nu M M (↑x / 1048576) (a - c - ↑x / 1048576) y ((w.sh c).g y) ≤ ↑(ksum (LO dSpec + 6448) 1392 x d 0 1 nu M M) / 2 ^ 48 - 512 * (place (YY (LO dSpec + 6448 + 2 * 1392)) - place (YY (LO dSpec + 6448)))
  simp only [add_assoc, Nat.reduceMul, Nat.reduceAdd, Nat.reduceSub, add_zero, y0, y1, y2, y3, place] at S1 S2 S3; norm_num only at S1 S2 S3
  --> S1 : ∫ (y : ℝ) in -8..-(15 / 8), … ≤ ↑(ksum (LO dSpec) 1304 x d 0 1 nu M M) / 281474976710656 - 3136
  --> S2 : ∫ (y : ℝ) in -(15 / 8)..15 / 8, … ≤ … / 281474976710656 - 1920
  --> S3 : ∫ (y : ℝ) in 15 / 8..10, … ≤ … / 281474976710656 - 4160
  have d (M) := @dec_KI (w.sh c) 0 1 nu M M (a - c - x / 𝐒) _ (x / 𝐒)
  --> h : (a - c) * 1048576 < ↑(x + d✝);  this : x ≤ x + d✝ ∧ x + d✝ ≤ 2 * 1048576
  --> ht : 0 ≤ a - c - ↑x / 1048576 ∧ a - c - ↑x / 1048576 ≤ ↑d✝ / 1048576
  --> S : ∀ (l n m : ℕ), … → … ≤ ↑(ksum (LO dSpec + l) n x d✝ 0 1 nu m m) / 2 ^ 48 - …
  --> S1 : … ≤ ↑(ksum (LO dSpec) 1304 x d✝ 0 1 nu M M) / 281474976710656 - 3136
  --> S2 : … ≤ ↑(ksum (LO dSpec + 2608) 1920 x d✝ 0 1 nu (if s = 0 then m else M) (if s = 0 then m else M)) / 281474976710656 - 1920
  --> S3 : … ≤ ↑(ksum (LO dSpec + 6448) 1392 x d✝ 0 1 nu M M) / 281474976710656 - 4160
  --> d : ∀ (M : ℕ), Dec fun y => KI 0 1 nu M M (↑x / 1048576) (a - c - ↑x / 1048576) y ((w.sh c).g y)
  --> ⊢ … ≤ ↑((ksum (LO dSpec + 0) 1304 x d✝ 0 1 nu M M + ksum (LO dSpec + 2608) 1920 x d✝ 0 1 nu (if s = 0 then m else M) (if s = 0 then m else M) + ksum (LO dSpec + 6448) 1392 x d✝ 0 1 nu M M) / 65536 + 1099511627776 + 4097 - 18 * 2199023255552)
  have A (a b c) := @intervalIntegral.integral_add_adjacent_intervals _ _ _ a b c _ _ (d M).i.intervalIntegrable (d M).i.intervalIntegrable
  --> A : ∀ (a_1 b c_1 : ℝ), (∫ (x_1 : ℝ) in a_1..b, KI 0 1 nu M M (↑x / 1048576) (a - c - ↑x / 1048576) x_1 ((w.sh c).g x_1)) + ∫ (x_1 : ℝ) in b..c_1, KI 0 1 nu M M (↑x / 1048576) (a - c - ↑x / 1048576) x_1 ((w.sh c).g x_1) = ∫ (x_1 : ℝ) in a_1..c_1, KI 0 1 nu M M (↑x / 1048576) (a - c - ↑x / 1048576) x_1 ((w.sh c).g x_1)
  rw [← A _ (-(15 / 8)), ← A _ (15 / 8) 10, KA_int, ← mul_add, ← Wd.Dp_add, m2] at K
  have I : (∫ y in -(15 / 8)..15 / 8, KI 0 1 nu M M (x / 𝐒) (a - c - x / 𝐒) y ((w.sh c).g y)) + 2 * place m * (DD (w.sh c).g 0 - L / 𝐒) =
      ∫ y in -(15 / 8)..15 / 8, KI 0 1 nu (if s = 0 then m else M) (if s = 0 then m else M) (x / 𝐒) (a - c - x / 𝐒) y ((w.sh c).g y) := by
    have (F : ℝ → ℝ) : ∫ y in -(15 / 8)..15 / 8, F y = ∫ y, F y * ind |y| 1.875 := by
      clear * -; rw [intervalIntegral.integral_of_le (by norm_num), ← integral_Icc_eq_integral_Ioc, ← integral_indicator measurableSet_Icc]; iloc y; /-> y : ℝ  ⊢ (Set.Icc (-(15 / 8)) (15 / 8)).indicator F y = F y * ind |y| 1.875 -/ norm_num [Set.indicator, ind, abs_le]
    rw [LP_m, LP] at hL; imerge at hL; rw [ishift c] at hL; simp only [add_sub_cancel_right] at hL
    --> hL : ∫ (x : ℝ), ph x * hv s x * max (w.g (x + c) - c) 0 ^ 2 * 1048576 + ph x * hv s x * max (c - w.g (x + c)) 0 ^ 2 * 1048576 = L
    simp only [this, ← hL, DD, KI]; iloc y; /-> y : ℝ  ⊢ (long) -/ rcases le_total (w.g (y + c)) c with h | h <;> cases s <;> simp [hv, h, m2, -mul_eq_zero] <;> ring
  rw [w.DD1_sh, zero_add, p.d1] at K; clear * - K I S1 S2 S3; simp only [sg, Dn, Wd.sh_eq, if_true, one_ne_zero, if_false, add_sub_cancel, sub_add_cancel] at K I S1 S2 S3; rw [add_zero]; lin[sq_nonneg (a - c - x / 𝐒)]
lemma DQ_ok (p : At w i c) (L : Lab s w c k) (l : i / 8 + 1 ≤ x) (h : w.f (xn x - 1 / 8) < c + 1.6875) : DQ i s k x ≤ PS w x - PS w (i / 8 + 1) := by
  induction x, l using Nat.le_induction with | base => rw [DQ]; simp | succ x l ih
  --> ih : w.f (xn x - 1 / 8) < c + 1.6875 → ↑(DQ i s k x) ≤ PS w x - PS w (i / 8 + 1)
  --> h : w.f (xn (x + 1) - 1 / 8) < c + 1.6875  ⊢ ↑(DQ i s k (x + 1)) ≤ PS w (x + 1) - PS w (i / 8 + 1)
  rw [show xn (x + 1) - 1 / 8 = xn x by simp [xn]; ring] at h
  --> h : w.f (xn x) < c + 1.6875
  grw [DQ, if_neg (by omega), Nat.add_sub_cancel, Nat.cast_add, ih (h.trans_le' (w.best.mono (by simp))), @PS_succ w x, add_sub_right_comm, Nat.cast_mul, DOwn]; gcongr
  --> ⊢ ↑(omin 268 s k (8 * x - i - 1)) ≤ w.C (xn x) * 1048576
  have z : (8 * x - i - 1 : ℕ) ≤ 64 * (xn x - c) := by rw [xn]; /-> ⊢ ↑(8 * x - i - 1) ≤ 64 * (↑x / 8 - 14 - c) -/ lin[p.b]
  generalize 8 * x - i - 1 = d, xn x = X at *; clear ih l
  --> d : ℕ;  X : ℝ;  h : w.f X < c + 1.6875;  z : ↑d ≤ 64 * (X - c)  ⊢ ↑(omin 268 s k d) ≤ w.C X * 1048576
  obtain ⟨u, a, b, e⟩ := bracket (X := (w.f X - c) * 𝐒) upos 268 (by simpa [upos] using p.le (by lin[])) (by simp [upos]; /-> ⊢ (w.f X - c) * 1048576 < 1769472 -/ linarith)
  --> u : ℕ;  a : u < 268;  b : ↑(upos u) ≤ (w.f X - c) * 1048576
  --> e : (w.f X - c) * 1048576 < ↑(upos (u + 1))
  have (n) (h : u < n) : omin n s k d ≤ DProf s k u + hsq (d * 16384 - upos (u + 1)) / 8 := by
    induction n, h using Nat.le_induction <;> rw [omin] <;> simp [*]
  have v := le_sq (n := d * 16384 - upos (u + 1)) (a := (X - w.f X) * 𝐒) (by rw [cast_tsub]; /-> ⊢ max (↑(d * 16384) - ↑(upos (u + 1))) 0 ≤ |(X - w.f X) * 1048576| -/ exact max_le (le_abs.2 (.inl (by lin[]))) (abs_nonneg _))
  --> v : ↑(d * 16384 - upos (u + 1)) ^ 2 ≤ ((X - w.f X) * 1048576) ^ 2
  grw [this _ a, Wd.C, CC]; /-> ⊢ ↑(DProf s k u + hsq (d * 16384 - upos (u + 1)) / 8) ≤ ((w.f X - X) ^ 2 / 16 + DD w.g (w.f X)) * 1048576 -/ lin[prof_ok p L a b e]
lemma void_ok (p : At w i c) (L : LP 0 w c ≤ lab (j + 1)) (l : i / 8 < x) (h : c + 1.6875 ≤ w.f (xn x)) (k : 393888 ≤ DD w.g (w.f (xn x)) * 𝐒) :
    dw x * DVoid j (8 * x - i - 1) ≤ PS w (x + 1) - PS w x := by
  rw [PS_succ, add_sub_cancel_left, DVoid, Wd.C, CC]; gcongr
  --> ⊢ ↑(vmin 532 j (8 * x - i - 1)) ≤ ((w.f (xn x) - xn x) ^ 2 / 16 + DD w.g (w.f (xn x))) * 1048576
  have z : (8 * x - i - 1 : ℕ) ≤ 64 * (xn x - c) ∧ 64 * (xn x - c) ≤ (8 * x - i - 1 : ℕ) + 1 := by rw [xn]; /-> ⊢ ↑(8 * x - i - 1) ≤ 64 * (↑x / 8 - 14 - c) ∧ 64 * (↑x / 8 - 14 - c) ≤ ↑(8 * x - i - 1) + 1 -/ constructor <;> lin[p.b]
  generalize 8 * x - i - 1 = u, xn x = X at *; clear l; obtain ⟨d, a, b⟩ := cell_of (X := 64 * (w.f X - c)) (by linarith)
  --> u : ℕ;  X : ℝ;  h : c + 1.6875 ≤ w.f X;  k : 393888 ≤ DD w.g (w.f X) * 1048576
  --> z : ↑u ≤ 64 * (X - c) ∧ 64 * (X - c) ≤ ↑u + 1;  d : ℕ;  a : ↑d ≤ 64 * (w.f X - c)
  --> b : 64 * (w.f X - c) < ↑d + 1  ⊢ ↑(vmin 532 j u) ≤ ((w.f X - X) ^ 2 / 16 + DD w.g (w.f X)) * 1048576
  have l : 640 ≤ d + 532 := nle (by lin[]); generalize 532 = n at *
  --> n : ℕ;  l : 640 ≤ d + n  ⊢ ↑(vmin n j u) ≤ ((w.f X - X) ^ 2 / 16 + DD w.g (w.f X)) * 1048576
  induction n with
  | zero =>
    --> l : 640 ≤ d + 0  ⊢ ↑(vmin 0 j u) ≤ ((w.f X - X) ^ 2 / 16 + DD w.g (w.f X)) * 1048576
    have := le_sq (n := 639 - u) (a := (w.f X - X) * 64) (by rw [cast_tsub]; /-> ⊢ max (↑639 - ↑u) 0 ≤ |(w.f X - X) * 64| -/ exact max_le (le_abs.2 (.inl (by lin[]))) (abs_nonneg _))
    --> this : ↑(639 - u) ^ 2 ≤ ((w.f X - X) * 64) ^ 2
    rw [vmin]; simp [lab]; /-> ⊢ 393888 + ↑(639 - u) * ↑(639 - u) * 16 ≤ ((w.f X - X) ^ 2 / 16 + DD w.g (w.f X)) * 1048576 -/ linarith
  | succ n ih =>
  --> ih : 640 ≤ d + n → ↑(vmin n j u) ≤ ((w.f X - X) ^ 2 / 16 + DD w.g (w.f X)) * 1048576
  --> l : 640 ≤ d + (n + 1)  ⊢ ↑(vmin (n + 1) j u) ≤ ((w.f X - X) ^ 2 / 16 + DD w.g (w.f X)) * 1048576
  rw [vmin, if_neg (by simp), Nat.cast_min, min_le_iff]; refine (le_or_gt 640 (d + n)).symm.imp (fun o => ?_) ih
  --> o : d + n < 640
  --> ⊢ ↑(max (lab 157) (DT 1 j (640 - (n + 1))) + (dst (640 - (n + 1)) u - 1) * (dst (640 - (n + 1)) u - 1) * 16) ≤ …
  have := le_sq (n := dst d u - 1) (a := (w.f X - X) * 64) (by clear * - a b z; push_cast [cast_tsub]; /-> ⊢ max (|↑d - ↑u| - 1) 0 ≤ |(w.f X - X) * 64| -/ grind)
  --> this : ↑(dst d u - 1) ^ 2 ≤ ((w.f X - X) * 64) ^ 2
  rw [show 640 - (n + 1) = d by omega]; push_cast
  --> ⊢ max ↑(lab 157) ↑(DT 1 j d) + ↑(dst d u - 1) * ↑(dst d u - 1) * 16 ≤ …
  grw [max_le (by simpa [lab]) (by linarith [DT_ok 1 a b.le L, LP_add w (w.f X), LP_le 1 w (w.f X)] : DT 1 j d ≤ DD w.g (w.f X) * 𝐒)]; /-> ⊢ DD w.g (w.f X) * 1048576 + … ≤ … -/ linarith
lemma dlink_ok (s) (p : At w i c) (q : At w t b) (l : c < b) (L : LP (s / 2) w c ≤ lab (j + 1)) : dlink s j (t - i) ≤ LP s w.m (-b) := by
  haves p.b, q.b; have : i ≤ t := nle (by linarith)
  --> this✝¹ : i < 1792 ∧ ↑i ≤ 64 * (c + 14) ∧ 64 * (c + 14) ≤ ↑i + 1
  --> this✝ : t < 1792 ∧ ↑t ≤ 64 * (b + 14) ∧ 64 * (b + 14) ≤ ↑t + 1
  rw [dlink, Nat.cast_min, min_le_iff]; refine (lt_or_ge (64 * (b - c)) (t - i)).imp (fun h => ?_) fun h => DT_ok s (by lin[]) (by lin[]) L
  --> h : 64 * (b - c) < ↑t - ↑i  ⊢ ↑(DT s j (t - i - 1)) ≤ LP s w.m (-b)
  have : i < t := nlt (by linarith)
  exact DT_ok s (by lin[]) (by lin[]) L
lemma DI_ok (p : At w i c) (q : At w t b) (l : c < b) (L : LP 0 w c ≤ lab (j + 1)) : lab (DI j (t - i)) ≤ LP 0 w.m (-b) := by
  grw [DI, below_le, dlink_ok 0 p q l L]
def After (w : Wd) (i : ℕ) (c : ℝ) := ∀ j < 157, ∀ x, LP 0 w c ≤ lab (j + 1) → i / 8 < x → x ≤ 225 → c + 1.6875 ≤ w.f (xn x) → w.f (xn x - 1 / 8) < c + 1.6875 → DA i j x ≤ PS w 225 - PS w x
lemma After.own (A : After w i c) (p : At w i c) (hk : k < 157) (L : Lab s w c k) (M : lab l ≤ LP 0 w.m (-c)) (hx : x ≤ i / 8 + 1) (h : c < w.f (xn x) + 1.6875) :
    (dright (224 - i / 8) i s k (DJ k l) 𝐁 + DQ (1791 - i) s k (225 - x) : ℕ) ≤ PS w 225 - PS w x := by
  have b := p.b.1
  --> b : i < 1792
  grw [Nat.cast_add, DQ_ok p.m (by simpa [Lab, add_comm] using L) (by omega) (by rw [show xn (225 - x) - 1 / 8 = -xn x by unfold xn; lin[]]; simp; /-> ⊢ c < 1.6875 + w.f (xn x) -/ linarith),
    show (1791 - i) / 8 + 1 = 225 - (i / 8 + 1) by omega, PS_m _ (by omega), PS_m _ (by omega)]
  --> ⊢ ↑(dright (224 - i / 8) i s k (DJ k l) 562949953421312) + (PS w.m 225 - PS w x - (PS w.m 225 - PS w (i / 8 + 1))) ≤ PS w 225 - PS w x
  have J : DJ k l < 157 ∧ LP 0 w c ≤ lab (DJ k l + 1) := by
    haves L.2, LP_zero s w c, LP_zero s w.m (-c); simp only [DJ]; generalize lfind .. - 1 = t; /-> this✝² : LP s w c + LP s w.m (-c) < ↑(lab (k + 1));  this✝¹ : LP 0 w c ≤ LP s w c;  this✝ : LP 0 w.m (-c) ≤ LP s w.m (-c);  t : ℕ  ⊢ (if t ≤ k ∧ lab (k + 1) ≤ lab (t + 1) + lab l then t else k) < 157 ∧ LP 0 w c ≤ ↑(lab ((if t ≤ k ∧ lab (k + 1) ≤ lab (t + 1) + lab l then t else k) + 1)) -/ split <;> exact ⟨by omega, by lin[]⟩
  generalize DJ k l = j at *
  --> j : ℕ;  J : j < 157 ∧ LP 0 w c ≤ ↑(lab (j + 1))
  --> ⊢ ↑(dright (224 - i / 8) i s k j 562949953421312) + … ≤ PS w 225 - PS w x
  have D (n m) : dright n i s k j m ≤ m := by induction n generalizing m <;> rw [dright] <;> simp; clear L M h J; /-> a✝ : ∀ (m : ℕ), dright n✝ i s k j m ≤ m  ⊢ (if m ≤ DQ i s k (224 - n✝) then min m (DQ i s k (224 - n✝)) else dright n✝ i s k j (min m (DQ i s k (224 - n✝) + DA i j (224 - n✝)))) ≤ m -/ grind
  suffices ∀ n x m, x + n = 225 → i / 8 < x → w.f (xn x - 1 / 8) < c + 1.6875 → dright n i s k j m ≤ PS w 225 - PS w (i / 8 + 1) by
    --> this : ∀ (n x m : ℕ), x + n = 225 → i / 8 < x → w.f (xn x - 1 / 8) < c + 1.6875 → ↑(dright n i s k j m) ≤ PS w 225 - PS w (i / 8 + 1)
    grw [this _ (i / 8 + 1) _ (by omega) (by omega) ((p.ge (by rw [xn]; lin[p.b])).trans_lt (by norm_num))]; /-> ⊢ PS w 225 - PS w (i / 8 + 1) + (PS w.m 225 - PS w x - (PS w.m 225 - PS w (i / 8 + 1))) ≤ PS w 225 - PS w x -/ linarith
  clear hx h; intro n; induction n using Nat.strong_induction_on with | _ n ih
  --> n : ℕ
  --> ih : ∀ m < n, ∀ (x m_1 : ℕ), x + m = 225 → i / 8 < x → w.f (xn x - 1 / 8) < c + 1.6875 → ↑(dright m i s k j m_1) ≤ PS w 225 - PS w (i / 8 + 1)
  --> ⊢ ∀ (x m : ℕ), …
  intro x m e l h; have Q := DQ_ok p L l h; rw [dright, show 225 - n = x by omega]; split
  --> M : ↑(lab l✝) ≤ LP 0 w.m (-c);  m : ℕ;  e : x + n = 225;  l : i / 8 < x
  --> h : w.f (xn x - 1 / 8) < c + 1.6875;  Q : ↑(DQ i s k x) ≤ PS w x - PS w (i / 8 + 1)
  --> h✝ : n = 0 ∨ m ≤ DQ i s k x  ⊢ ↑(min m (DQ i s k x)) ≤ PS w 225 - PS w (i / 8 + 1)
  · grw [min_le_right, Q, PS_mono w (by omega : x ≤ 225)]
  --> M : ↑(lab l✝) ≤ LP 0 w.m (-c);  m : ℕ;  e : x + n = 225;  l : i / 8 < x
  --> h : w.f (xn x - 1 / 8) < c + 1.6875;  Q : ↑(DQ i s k x) ≤ PS w x - PS w (i / 8 + 1)
  --> h✝ : ¬(n = 0 ∨ m ≤ DQ i s k x)
  --> ⊢ ↑(dright (n - 1) i s k j (min m (DQ i s k x + DA i j x))) ≤ PS w 225 - PS w (i / 8 + 1)
  rcases lt_or_ge (w.f (xn x)) (c + 1.6875) with o | o
  --> o : w.f (xn x) < c + 1.6875
  · exact ih _ (by omega) (x + 1) _ (by omega) (by omega) (o.trans_le' (w.best.mono (by unfold xn; /-> ⊢ ↑(x + 1) / 8 - 14 - 1 / 8 ≤ ↑x / 8 - 14 -/ lin[])))
  --> o : c + 1.6875 ≤ w.f (xn x)
  · grw [D, min_le_right]; /-> ⊢ ↑(DQ i s k x + DA i j x) ≤ PS w 225 - PS w (i / 8 + 1) -/ lin[A j J.1 x J.2 l (by omega) o h]
lemma After.db (A : After w i c) (p : At w i c) (M : lab l ≤ LP 0 w.m (-c)) (hx : x ≤ i / 8 + 1) (h : c < w.f (xn x) + 1.6875) : DB i l x ≤ PS w 225 - PS w x := by
  have b := p.b.1; have C := DPF.cell i b; rw [dcell, flag_eq] at C; obtain C | ⟨-, C⟩ := C
  --> b : i < 1792;  C : i < 784
  · simp [DB, C, PS_mono w (by omega : x ≤ 225)]
  --> b : i < 1792;  C : ∀ k < 157, ∀ j < k + 1, dbok i k j = 1
  obtain ⟨k, u, v, L⟩ := p.lab 0 M; replace C := C k u l (by omega); simp only [dbok, flag_eq] at C; /-> k : ℕ;  u : k < 157;  v : l ≤ k;  L : Lab 0 w c k;  C : ∀ x < i / 8 + 2, DB i l x ≤ dright (224 - i / 8) i 0 k (DJ k l) 562949953421312 + DQ (1791 - i) 0 k (225 - x) -/ grw [C x (by omega), A.own p u L M hx h]
lemma Well.at (p : Well w c) (h : w.μ = 0) (a : -14 ≤ c) (b : c < 14) : ∃ i, At w i c :=
  (cell_of (X := 64 * (c + 14)) (by linarith)).imp fun i k => ⟨p, h, nlt (by lin[]), k.1, k.2.le⟩
lemma At.node (p : At w i c) (h : w.f (xn x - 1 / 8) < c) : x ≤ i / 8 + 1 := by
  contrapose! h; /-> h : i / 8 + 1 < x  ⊢ c ≤ w.f (xn x - 1 / 8) -/ exact p.le (by rw [xn]; /-> ⊢ c ≤ ↑x / 8 - 14 - 1 / 8 -/ lin[p.b, (by omega : i + 9 ≤ 8 * x)])
lemma At.after (p : At w i c) : After w i c := by
  induction hn : 1792 - i using Nat.strong_induction_on generalizing i c with | _ n ih
  --> n : ℕ;  ih : ∀ m < n, ∀ {i : ℕ} {c : ℝ}, At w i c → 1792 - i = m → After w i c;  hn : 1792 - i = n
  intro j hj x L l u h o; have pb := p.b; have C := DPF.cell i pb.1; rw [dcell, flag_eq] at C; obtain C | ⟨C, -⟩ := C
  --> j : ℕ;  hj : j < 157;  x : ℕ;  L : LP 0 w c ≤ ↑(lab (j + 1));  l : i / 8 < x;  u : x ≤ 225
  --> h : c + 1.6875 ≤ w.f (xn x);  o : w.f (xn x - 1 / 8) < c + 1.6875
  --> pb : i < 1792 ∧ ↑i ≤ 64 * (c + 14) ∧ 64 * (c + 14) ≤ ↑i + 1;  C : i < 784
  --> ⊢ ↑(DA i j x) ≤ PS w 225 - PS w x
  · simp [DA, C, PS_mono w u]
  --> j : ℕ;  hj : j < 157;  x : ℕ;  L : LP 0 w c ≤ ↑(lab (j + 1));  l : i / 8 < x;  u : x ≤ 225
  --> h : c + 1.6875 ≤ w.f (xn x);  o : w.f (xn x - 1 / 8) < c + 1.6875
  --> pb : i < 1792 ∧ ↑i ≤ 64 * (c + 14) ∧ 64 * (c + 14) ≤ ↑i + 1
  --> C : ∀ x < 225 - i / 8, ∀ j < 157, daok i j (i / 8 + 1 + x) = 1  ⊢ ↑(DA i j x) ≤ PS w 225 - PS w x
  have K {b} (A : Adj w c b) (H : ∀ y, x ≤ y → y ≤ 225 → y = x ∨ w.f (xn y - 1 / 8) < b → b < w.f (xn y) + 1.6875 → daok i j y = 1 → DA i j y ≤ PS w 225 - PS w y) : DA i j x ≤ PS w 225 - PS w x := by
    replace C (y : ℕ) (a : x ≤ y) (b : y ≤ 225) := Nat.add_sub_cancel' (l.trans_le a) ▸ C (y - (i / 8 + 1)) (by omega) j hj
    --> C : ∀ (y : ℕ), x ≤ y → y ≤ 225 → daok i j y = 1
    clear ih; refine Nat.decreasingInduction' (P := fun y => y = x ∨ w.f (xn y - 1 / 8) < b → DA i j y ≤ PS w 225 - PS w y) (fun y a d ih e => ?_) u (fun _ => ?_) (.inl rfl)
    --> y : ℕ;  a : y < 225;  d : x ≤ y
    --> ih : y + 1 = x ∨ w.f (xn (y + 1) - 1 / 8) < b → ↑(DA i j (y + 1)) ≤ PS w 225 - PS w (y + 1)
    --> e : y = x ∨ w.f (xn y - 1 / 8) < b  ⊢ ↑(DA i j y) ≤ PS w 225 - PS w y
    · replace C := C y d a.le; refine (lt_or_ge ..).elim (H y d a.le e · C) fun v => ?_
      --> C : daok i j y = 1;  v : w.f (xn y) + 1.6875 ≤ b
      simp only [daok, flag_eq] at C; replace h := h.trans (w.best.mono (b := xn y) (by clear C; unfold xn; /-> ⊢ ↑x / 8 - 14 ≤ ↑y / 8 - 14 -/ lin[]))
      --> C : DA i j y ≤ DFar y ∧ (y = 225 ∨ DA i j y ≤ dw y * DVoid j (8 * y - i - 1) + DA i j (y + 1)) ∧ dscan (1792 - max (i + 216) (8 * y - 8)) i j y (DA i j y) = 1
      --> h : c + 1.6875 ≤ w.f (xn y)
      grw [C.2.1.resolve_left a.ne]; push_cast; grw [void_ok p L (by omega) h (A _ h v), ih (.inr (by rw [xn_succ]; linarith))]; /-> ⊢ PS w (y + 1) - PS w y + (PS w 225 - PS w (y + 1)) ≤ PS w 225 - PS w y -/ linarith
    --> x✝ : 225 = x ∨ w.f (xn 225 - 1 / 8) < b  ⊢ ↑(DA i j 225) ≤ PS w 225 - PS w 225
    · replace C := C _ u le_rfl; simp only [daok, flag_eq] at C; grw [C.1]; /-> C : DA i j 225 ≤ DFar 225 ∧ (True ∨ DA i j 225 ≤ dw 225 * DVoid j (8 * 225 - i - 1) + DA i j (225 + 1)) ∧ dscan (1792 - max (i + 216) (8 * 225 - 8)) i j 225 (DA i j 225) = 1  ⊢ ↑(DFar 225) ≤ PS w 225 - PS w 225 -/ simp [DFar]
  clear C; obtain A | ⟨b, q, A, b1, b2⟩ := p.next <;> refine K A fun y y1 y2 e f C => ?_ <;> simp only [daok, flag_eq] at C <;> clear K
  --> A : Adj w c 14;  y : ℕ;  y1 : x ≤ y;  y2 : y ≤ 225;  e : y = x ∨ w.f (xn y - 1 / 8) < 14
  --> f : 14 < w.f (xn y) + 1.6875
  --> C : DA i j y ≤ DFar y ∧ (y = 225 ∨ DA i j y ≤ dw y * DVoid j (8 * y - i - 1) + DA i j (y + 1)) ∧ dscan (1792 - max (i + 216) (8 * y - 8)) i j y (DA i j y) = 1
  --> ⊢ ↑(DA i j y) ≤ PS w 225 - PS w y
  · grw [C.1, far_ok y2 f]
  --> b : ℝ;  q : Well w b;  A : Adj w c b;  b1 : c + 3.375 < b;  b2 : b < 14;  y : ℕ;  y1 : x ≤ y
  --> y2 : y ≤ 225;  e : y = x ∨ w.f (xn y - 1 / 8) < b;  f : b < w.f (xn y) + 1.6875
  --> C : DA i j y ≤ DFar y ∧ (y = 225 ∨ DA i j y ≤ dw y * DVoid j (8 * y - i - 1) + DA i j (y + 1)) ∧ dscan (1792 - max (i + 216) (8 * y - 8)) i j y (DA i j y) = 1
  --> ⊢ ↑(DA i j y) ≤ PS w 225 - PS w y
  obtain ⟨t, q⟩ := q.at p.mu (by lin[]) b2; have qb := q.b; have t1 : i + 216 ≤ t := nle (by push_cast; /-> t : ℕ;  q : At w t b;  qb : t < 1792 ∧ ↑t ≤ 64 * (b + 14) ∧ 64 * (b + 14) ≤ ↑t + 1  ⊢ ↑i + 216 < ↑t + 1 -/ linarith)
  --> t : ℕ;  q : At w t b;  qb : t < 1792 ∧ ↑t ≤ 64 * (b + 14) ∧ 64 * (b + 14) ≤ ↑t + 1
  have t2 := q.node (x := y) (e.elim (fun e => by rw [e]; linarith) id)
  --> t2 : y ≤ t / 8 + 1
  have B {l} (M) := (ih _ (by omega) q rfl).db (l := l) q M t2 f
  --> B : ∀ {l : ℕ}, ↑(lab l) ≤ LP 0 w.m (-b) → ↑(DB t l y) ≤ PS w 225 - PS w y
  obtain k | k := dscan_ok C.2.2 (by omega) qb.1 t2 <;> grw [k] <;> apply B
  --> k : DA i j y ≤ DB t 0 y  ⊢ ↑(lab 0) ≤ LP 0 w.m (-b)
  exacts [by simp [lab, LP_le], DI_ok p q (by linarith) L]
lemma At.left (p : At w i c) (A : Adj w c b) (l : c + 2 < b) : ∃ j < 157, ∃ x < 226, LP 0 w c ≤ lab (j + 1) ∧ i / 8 < x ∧ w.f (xn x - 1 / 8) < b ∧
    (x = 225 ∨ b < w.f (xn x) + 1.6875) ∧ DL i j x ≤ PS w x := by
  obtain ⟨j, hj, M, L⟩ := p.label (LP_le 0 w c).1 (by linarith [LP_le 0 w c, LP_le 1 w.m (-c), LP_add w c]); have pb := p.b
  --> j : ℕ;  hj : j < 157;  M : ↑(lab j) ≤ LP 0 w c;  L : LP 0 w c < ↑(lab (j + 1))
  --> pb : i < 1792 ∧ ↑i ≤ 64 * (c + 14) ∧ 64 * (c + 14) ≤ ↑i + 1
  have B (x) (u : i / 8 < x) (v : x ≤ 225) (h : w.f (xn x - 1 / 8) < c + 1.6875) : DL i j x ≤ PS w x := by
    grw [DL, if_neg (by omega), min_le_left, p.m.after.db p.m (by simpa) (by omega) (by rw [show xn (225 - x) = -(xn x - 1 / 8) by unfold xn; lin[], (w.m_eq.2 _).1, neg_neg]; linarith), PS_m _ v]; /-> ⊢ PS w.m 225 - (PS w.m 225 - PS w x) ≤ PS w x -/ simp
  refine ⟨j, hj, ?_⟩; by_contra! H; replace H := (H · · L.le)
  --> H : ∀ x1 < 226, i / 8 < x1 → w.f (xn x1 - 1 / 8) < b → x1 = 225 ∨ b < w.f (xn x1) + 1.6875 → PS w x1 < ↑(DL i j x1)
  --> ⊢ False
  suffices ∀ x, i / 8 + 1 ≤ x → x ≤ 225 → w.f (xn x - 1 / 8) < b ∧ DL i j x ≤ PS w x from
    have := this 225 (by omega) le_rfl; (H 225 (by simp) (by omega) this.1 (.inl rfl)).not_ge this.2
  intro x u; induction x, u using Nat.le_induction with
  --> x : ℕ
  --> ⊢ i / 8 + 1 ≤ 225 → w.f (xn (i / 8 + 1) - 1 / 8) < b ∧ ↑(DL i j (i / 8 + 1)) ≤ PS w (i / 8 + 1)
  | base => have := p.ge (X := xn (i / 8 + 1) - 1 / 8) (by rw [xn]; lin[]); /-> this : w.f (xn (i / 8 + 1) - 1 / 8) ≤ c -/ exact fun v => ⟨by linarith, B _ (by omega) v (by linarith)⟩
  | succ x u ih =>
  --> x : ℕ;  u : i / 8 + 1 ≤ x;  ih : x ≤ 225 → w.f (xn x - 1 / 8) < b ∧ ↑(DL i j x) ≤ PS w x
  --> ⊢ x + 1 ≤ 225 → w.f (xn (x + 1) - 1 / 8) < b ∧ ↑(DL i j (x + 1)) ≤ PS w (x + 1)
  intro v; obtain ⟨d, e⟩ := ih (by omega); have k := not_lt.1 fun h => (H x (by omega) u d (.inr h)).not_ge e
  --> v : x + 1 ≤ 225;  d : w.f (xn x - 1 / 8) < b;  e : ↑(DL i j x) ≤ PS w x;  k : w.f (xn x) + 1.6875 ≤ b
  replace B := B _ (by omega) v; rw [xn_succ] at *; refine ⟨by linarith, (lt_or_ge ..).elim B fun h => ?_⟩
  --> B : w.f (xn x) < c + 1.6875 → ↑(DL i j (x + 1)) ≤ PS w (x + 1);  h : c + 1.6875 ≤ w.f (xn x)
  --> ⊢ ↑(DL i j (x + 1)) ≤ PS w (x + 1)
  grw [DL, if_neg (by omega), min_le_right, Nat.add_sub_cancel]; push_cast; /-> ⊢ ↑(DL i j x) + ↑(dw x) * ↑(DVoid j (8 * x - i - 1)) ≤ PS w (x + 1) -/ linarith [void_ok p L.le u h (A _ h k)]
lemma At.next (p : At w i c) (l : 352 ≤ i ∧ i < 983) : ∃ b t, At w t b ∧ Adj w c b ∧ c + 3.375 < b := by
  have pb := p.b; obtain A | ⟨b, q, A, u, v⟩ := p.1.next; swap; /-> pb : i < 1792 ∧ ↑i ≤ 64 * (c + 14) ∧ 64 * (c + 14) ≤ ↑i + 1;  b : ℝ;  q : Well w b;  A : Adj w c b;  u : c + 3.375 < b;  v : b < 14 -/ exact ⟨b, (q.at p.mu (by lin[]) v).imp fun t q => ⟨q, A, u⟩⟩
  --> pb : i < 1792 ∧ ↑i ≤ 64 * (c + 14) ∧ 64 * (c + 14) ≤ ↑i + 1;  A : Adj w c 14
  obtain ⟨j, hj, x, hx, -, -, -, o, k⟩ := p.left A (by lin[]); have F := DPF.far (i - 352) (by omega) j hj x hx; rw [Nat.add_sub_cancel' l.1] at F
  --> j : ℕ;  hj : j < 157;  x : ℕ;  hx : x < 226;  o : x = 225 ∨ 14 < w.f (xn x) + 1.6875
  --> k : ↑(DL i j x) ≤ PS w x;  F : 4125770000000 ≤ DL i j x + DFar x
  have : DFar x ≤ PS w 225 - PS w x := o.elim (fun e => by simp [e, DFar]) (far_ok (by omega))
  exfalso; /-> ⊢ False -/ lin[PS_lt p.mu]
lemma dmin_le {m f : ℕ → ℕ} (h : ∀ n, m n = if n = 0 then 𝐁 else min (f (n - 1)) (m (n - 1))) {n k} (l : k < n) : m n ≤ f k := by
  induction n with | zero => omega | succ n ih => rw [h]; clear h; /-> ih : k < n → m n ≤ f k;  l : k < n + 1  ⊢ (if n + 1 = 0 then 562949953421312 else min (f (n + 1 - 1)) (m (n + 1 - 1))) ≤ f k -/ grind
lemma dlabs_ok {n t l x u k} (a : 157 ≤ k + n) (b : k < 157) (h : dlabs n t l x u = 1) (c : l ≤ k) (d : t < 1792) : u ≤ DR t l k + DQ (1791 - t) 1 k x := by
  induction n; /-> a : 157 ≤ k + 0;  h : dlabs 0 t l x u = 1 -/ omega
  --> a✝ : 157 ≤ k + n✝ → dlabs n✝ t l x u = 1 → u ≤ DR t l k + DQ (1791 - t) 1 k x;  a : 157 ≤ k + (n✝ + 1)
  --> h : dlabs (n✝ + 1) t l x u = 1
  rename_i n ih; rw [dlabs] at h; split at h
  --> ih : 157 ≤ k + n → dlabs n t l x u = 1 → u ≤ DR t l k + DQ (1791 - t) 1 k x;  a : 157 ≤ k + (n + 1)
  --> h✝ : n + 1 = 0 ∨ u ≤ DK (1791 - t) (n + 1) x;  h : 1 = 1
  · have := dmin_le (m := (DK (1791 - t) · x)) (f := fun n => DRM _ (156 - n) + DQ _ 1 (156 - n) x) (DK.eq_1 _ · _) (n := n + 1) (k := 156 - k) (by omega)
    --> this : DK (1791 - t) (n + 1) x ≤ DRM (1791 - (1791 - t)) (156 - (156 - k)) + DQ (1791 - t) 1 (156 - (156 - k)) x
    simp (disch := omega) only [Nat.sub_sub_self, DRM] at this; /-> this : DK (1791 - t) (n + 1) x ≤ drmin (k + 1) t k + DQ (1791 - t) 1 k x -/ om[dmin_le (m := (drmin · t k)) (f := (DR t · k)) (drmin.eq_1 · t k) (Nat.lt_add_one_of_le c)]
  --> ih : 157 ≤ k + n → dlabs n t l x u = 1 → u ≤ DR t l k + DQ (1791 - t) 1 k x;  a : 157 ≤ k + (n + 1)
  --> h✝ : ¬(n + 1 = 0 ∨ u ≤ DK (1791 - t) (n + 1) x)
  --> h : (if u ≤ DR t l (157 - (n + 1)) + DQ (1791 - t) 1 (157 - (n + 1)) x then dlabs (n + 1 - 1) t l x u else 0) = 1
  split at h; swap; /-> h✝ : ¬u ≤ DR t l (157 - (n + 1)) + DQ (1791 - t) 1 (157 - (n + 1)) x;  h : 0 = 1 -/ omega
  --> h✝ : u ≤ DR t l (157 - (n + 1)) + DQ (1791 - t) 1 (157 - (n + 1)) x
  --> h : dlabs (n + 1 - 1) t l x u = 1
  by_cases g : 157 - (n + 1) = k; (subst g; assumption); /-> g : ¬157 - (n + 1) = k -/ exact ih (by omega) h
lemma dpair_ok {i t e p j x k} (K : dpair i t e p = 1) (a : j < 157) (u : i / 8 + 1 ≤ x) (v : x ≤ t / 8 + 1 ∧ t < 1792) (b : k < 157) (c : DI j (t - i) ≤ k) :
    4125770000000 ≤ DL i j x + DB t (DI j (t - i)) x ∨ lab (k + 1) ≤ min e (p + dlink 1 j (t - i)) ∨ 4125770000000 ≤ DL i j x + (DR t (DI j (t - i)) k + DQ (1791 - t) 1 k (225 - x)) := by
  rw [dpair, flag_eq] at K; replace K := K (x - (i / 8 + 1)) (by omega); rw [Nat.add_sub_cancel' u, dbound, flag_eq, DLM, DBM] at K
  --> K : 4125770000000 ≤ dlmin 157 i x + dbmin 158 t x ∨ ∀ j < 157, dkeep t (t - i) j x (4125770000000 - DL i j x) e p = 1
  rcases K with K | K
  --> K : 4125770000000 ≤ dlmin 157 i x + dbmin 158 t x
  · left; /-> ⊢ 4125770000000 ≤ DL i j x + DB t (DI j (t - i)) x -/ om[dmin_le (m := (dlmin · i x)) (f := (DL i · x)) (dlmin.eq_1 · i x) a, dmin_le (m := (dbmin · t x)) (f := (DB t · x)) (dbmin.eq_1 · t x) (show DI j (t - i) < 158 by omega)]
  --> K : ∀ j < 157, dkeep t (t - i) j x (4125770000000 - DL i j x) e p = 1
  replace K := K j a; rw [dkeep] at K; split_ifs at K; /-> h✝ : 4125770000000 - DL i j x ≤ DB t (DI j (t - i)) x;  K : 1 = 1 -/ omega
  --> h✝ : ¬4125770000000 - DL i j x ≤ DB t (DI j (t - i)) x
  --> K : dlabs (157 - max (DI j (t - i)) (below (min e (p + dlink 1 j (t - i))))) t (DI j (t - i)) (225 - x) (4125770000000 - DL i j x) = 1
  generalize min e _ = m at *
  --> m : ℕ
  --> K : dlabs (157 - max (DI j (t - i)) (below m)) t (DI j (t - i)) (225 - x) (4125770000000 - DL i j x) = 1
  --> ⊢ … ∨ lab (k + 1) ≤ m ∨ …
  by_cases h : k < below m
  --> h : k < below m
  · refine .inr (.inl (le_trans ?_ (below_le m))); unfold lab; /-> ⊢ (k + 1 + 2 * (k + 1 - 102) + 9 * (k + 1 - 128)) * 746 ≤ (below m + 2 * (below m - 102) + 9 * (below m - 128)) * 746 -/ omega
  --> h : ¬k < below m
  om[dlabs_ok (by omega) b K c v.2]
lemma At.pair (P : At w i c) (q : At w t b) (A : Adj w c b) (l : c + 3.375 < b) (K : dpair i t e p = 1) : DD w.g b * 𝐒 < e ∧ LP 1 w b ≤ p := by
  obtain ⟨j, hj, x, hx, L, u, v, o, D⟩ := P.left A (by linarith); have x1 := q.node v
  --> j : ℕ;  hj : j < 157;  x : ℕ;  hx : x < 226;  L : LP 0 w c ≤ ↑(lab (j + 1));  u : i / 8 < x
  --> v : w.f (xn x - 1 / 8) < b;  o : x = 225 ∨ b < w.f (xn x) + 1.6875;  D : ↑(DL i j x) ≤ PS w x
  --> x1 : x ≤ t / 8 + 1
  replace o := o.resolve_left fun e => v.not_ge (q.le (by rw [xn]; /-> K : dpair i t e✝ p = 1;  e : x = 225  ⊢ b ≤ ↑x / 8 - 14 - 1 / 8 -/ lin[q.b]))
  --> o : b < w.f (xn x) + 1.6875
  have M := DI_ok P q (by linarith) L; obtain ⟨k, hk, z, N⟩ := q.lab 1 M; have := PS_lt P.mu
  --> M : ↑(lab (DI j (t - i))) ≤ LP 0 w.m (-b);  k : ℕ;  hk : k < 157;  z : DI j (t - i) ≤ k
  --> N : Lab 1 w b k;  this : PS w 225 < 4125770000000
  obtain K | K | K := dpair_ok K hj u ⟨x1, q.b.1⟩ hk z; /-> K : 4125770000000 ≤ DL i j x + DB t (DI j (t - i)) x -/ (exfalso; lin[q.after.db q M x1 o])
  --> K : lab (k + 1) ≤ min e (p + dlink 1 j (t - i))
  · rw [le_min_iff] at K; /-> K : lab (k + 1) ≤ e ∧ lab (k + 1) ≤ p + dlink 1 j (t - i) -/ constructor <;> lin[N.2, LP_add w b, dlink_ok 1 P q (by linarith) L]
  --> K : 4125770000000 ≤ DL i j x + (DR t (DI j (t - i)) k + DQ (1791 - t) 1 k (225 - x))
  · exfalso; rw [DR] at K; /-> K : 4125770000000 ≤ DL i j x + ((if t < 784 ∨ k < DI j (t - i) then 0 else dright (224 - t / 8) t 1 k (DJ k (DI j (t - i))) 562949953421312) + DQ (1791 - t) 1 k (225 - x))  ⊢ False -/ split_ifs at K <;> lin[q.after.own q hk N M x1 o]
lemma At.none (P : At w i c) (q : At w t b) (A : Adj w c b) (l : c + 3.375 < b) : dpair i t 0 0 ≠ 1 := fun K => by lin[P.pair q A l K, DD_pos w.g b]
lemma At.dnode (P : At w i c) (q : At w t b) (A : Adj w c b) (l : c + 3.375 < b) (K : dnode n i t = 1) : Tr (w.sh b) n := by
  simp only [Numerics.dnode, flag_eq] at K; obtain ⟨K, u, v⟩ := K; replace K := P.pair q A l K; haves LP_add w b, LP_le 1 w b, q.b
  --> u : bare n (2147483648 + 14 * 1048576 - t * 16384) 2147483648 (2147483648 + (SC n 2 - 2147483648)) 2147483648 (2147483648 + (SC n 4 - 2147483648)) 0 0 = 1
  --> v : bare (mir n) (2147483648 + (t + 1) * 16384 - 14 * 1048576) 2147483648 (2147483648 + (SC n 2 - 2147483648)) 2147483648 (2147483648 + (SC n 2 - 2147483648)) 0 0 = 1
  --> K : DD w.g b * 1048576 < ↑(SC n 2 - 2147483648) ∧ LP 1 w b ≤ ↑(SC n 4 - 2147483648)
  --> this✝² : LP 1 w b + LP 1 w.m (-b) = DD w.g b * 1048576;  this✝¹ : 0 ≤ LP 1 w b ∧ LP 1 w b ≤ LP 1 w b
  --> this✝ : t < 1792 ∧ ↑t ≤ 64 * (b + 14) ∧ 64 * (b + 14) ≤ ↑t + 1
  refine .bare (bare_ok u ?_ ?_ ?_ (.neg _ _) ?_) (bare_ok v ?_ ?_ ?_ (.neg _ _) ?_) <;> clear u v <;> rintro - <;>
    simp only [LP_one, Wd.sh_m, Wd.sh_eq, Wd.m_eq, Wd.DD1_sh, Wd.DD1_m, zero_add, neg_neg, q.d1, q.mu] at * <;> lin[]
lemma At.dedge (P : At w i c) (q : At w t b) (A : Adj w c b) (l : c + 3.375 < b) (K : dedge n i t = 1) : Tr (w.sh c) n := by
  rw [Numerics.dedge] at K; split_ifs at K with o; replace K := P.dnode q A l K; haves P.b, q.b; have : i < t := nlt (by linarith)
  --> o : kind n = 3 ∧ 2147483648 + (t + 1 - i) * 16384 ≤ reach n ∧ 2147483648 - (t - 1 - i) * 16384 ≤ reach (mir n)
  --> K : Tr (w.sh b) (arg n 1);  this✝¹ : i < 1792 ∧ ↑i ≤ 64 * (c + 14) ∧ 64 * (c + 14) ≤ ↑i + 1
  --> this✝ : t < 1792 ∧ ↑t ≤ 64 * (b + 14) ∧ 64 * (b + 14) ≤ ↑t + 1
  exact .link (c := b - c) o.1 ⟨by lin[], by lin[]⟩ (by simpa)
lemma Adj.m (A : Adj w c b) : Adj w.m (-b) (-c) := fun a u v => by simpa using A (-a) (by linarith) (by linarith)
lemma exists_root (h : w.μ = 0) : ∃ w i c t b, At w i c ∧ At w t b ∧ Adj w c b ∧ c + 3.375 < b ∧ -8.2 < c ∧ c ≤ 0 ∧ 0 ≤ c + b := by
  obtain ⟨m, l, k⟩ : ∃ m < 65, w.C (xn (80 + m)) * 𝐒 < lab 157 := by
    have := (PS_mono w (by simp : 80 + 65 ≤ 225)).trans_lt (PS_lt h); contrapose! this
    --> this : ∀ m < 65, ↑(lab 157) ≤ w.C (xn (80 + m)) * 1048576  ⊢ 4125770000000 ≤ PS w (80 + 65)
    grw [PS, sum_range_add, ← PS, ← PS_mono w (Nat.zero_le _), ← sumle fun m l => mul_le_mul_of_nonneg_left (this m l) (nn (dw (80 + m))), ← sum_mul, mul_comm, PS, sum_range_zero, zero_add]
    --> ⊢ 4125770000000 ≤ ↑(lab 157) * ∑ i ∈ range 65, ↑(dw (80 + i))
    exact mod_cast DPF.bar.1
  replace l : -4 ≤ xn (80 + m) ∧ xn (80 + m) ≤ 4 := by rw [xn]; /-> ⊢ -4 ≤ ↑(80 + m) / 8 - 14 ∧ ↑(80 + m) / 8 - 14 ≤ 4 -/ constructor <;> lin[]
  generalize xn _ = x at *; simp [lab, Wd.C, CC] at k; obtain ⟨c, p, u⟩ := @exists_well w (w.f x) _ (by linarith [sq_nonneg (w.f x - x)])
  --> x : ℝ;  k : ((w.f x - x) ^ 2 / 16 + DD w.g (w.f x)) * 1048576 < 393888;  l : -4 ≤ x ∧ x ≤ 4;  c : ℝ
  --> p : Well w c;  u : c < w.f x + 1.6875 ∧ w.f x < c + 1.6875
  have := abs_le_of_sq_le_sq' (a := w.f x - x) (b := 2.5) (by linarith [DD_pos w.g (w.f x)]) (by norm_num)
  --> this : -2.5 ≤ w.f x - x ∧ w.f x - x ≤ 2.5
  obtain ⟨w, c, p, h, u, v⟩ : ∃ w c, Well w c ∧ w.μ = 0 ∧ -8.2 < c ∧ c ≤ 0 :=
    (le_total c 0).elim (⟨w, c, p, h, by linarith, ·⟩) fun _ => ⟨_, _, p.m, by simpa, by linarith, by simpa⟩
  obtain ⟨i, p⟩ := p.at h (by linarith) (by linarith); obtain ⟨n, k⟩ := exists_nat_gt (-c)
  --> i : ℕ;  p : At w i c;  n : ℕ;  k : -c < ↑n
  induction n generalizing i c with | zero => exfalso; lin[] | succ n ih
  --> ih : ∀ (c : ℝ), Well w c → -8.2 < c → c ≤ 0 → ∀ (i : ℕ), At w i c → -c < ↑n → ∃ w i c t b, At w i c ∧ At w t b ∧ Adj w c b ∧ c + 3.375 < b ∧ -8.2 < c ∧ c ≤ 0 ∧ 0 ≤ c + b
  --> k : -c < ↑(n + 1)
  obtain ⟨b, t, q, A, l⟩ := p.next ⟨nle (by lin[p.b]), nlt (by lin[p.b])⟩
  --> b : ℝ;  t : ℕ;  q : At w t b;  A : Adj w c b;  l : c + 3.375 < b
  rcases le_total b 0 with o | o; /-> o : b ≤ 0 -/ exact ih b q.1 (by linarith) o t q (by lin[])
  --> o : 0 ≤ b
  exact (le_total 0 (c + b)).elim (⟨_, _, _, _, _, p, q, A, l, u, v, ·⟩) fun _ => ⟨_, _, _, _, _, q.m, p.m, A.m, by linarith, by linarith, by simpa, by linarith⟩

end
end

section -- L.Logic


/-! Soundness of the rules, and the root of the proof. -/
noncomputable section
set_option maxHeartbeats 400000
open Real Numerics
variable {w : Wd} {i n t r x p q a b c h v : ℕ} {X : ℝ} [DPF]
def Sequent (r : ℕ) := ∀ w, Tr w (part3 r 1) → Tr w (part3 r 2) → Tr w (part3 r 3)
lemma Tr.flip : Tr w (Numerics.flip a r) ↔ Tr (if r % 2 = 0 then w else w.m) a := by
  rw [Numerics.flip]; split; rfl; /-> h✝ : ¬r % 2 = 0  ⊢ Tr w (mir a) ↔ Tr w.m a -/ constructor <;> intro h <;> simpa using h.m
lemma islink_ok (k : islink c a b x = 1) (t : Tr (w.sh X) x) (h : In b a X) : Tr w c := by
  rw [islink, flag_eq] at k; obtain ⟨k, u, v, rfl⟩ := k; /-> k : kind c = 3;  u : a ≤ reach c;  v : b ≤ reach (mir c);  t : Tr (w.sh X) (arg c 1) -/ exact .link k ⟨by lin[h.1], by lin[h.2]⟩ t
lemma member_ok (k : member n a c = 1) (t : Tr w a) : Tr w c := by
  induction n using Nat.strong_induction_on generalizing c with | _ n ih
  --> ih : ∀ m < n, ∀ {c : ℕ}, member m a c = 1 → Tr w c
  rw [member] at k; split_ifs at k with e d; /-> e : a = c;  k : 1 = 1 -/ exact e ▸ t
  --> e : ¬a = c;  d : ¬(n = 0 ∨ kind c ≠ 2)
  --> k : max (member (n - 1) a (arg c 1)) (member (n - 1) a (arg c 2)) = 1
  obtain k | k := max_eq_iff.1 k <;> [apply Tr.inl; apply Tr.inr] <;> first | omega | exact ih _ (by omega) k.1
lemma single_ok (k : single h i x v = 1) (s : i < 5 → UB v (w.sc i)) (f : i = 5 → w.F x ≤ v) : Tr w h := by
  rw [single, flag_eq] at k; have K {j a} (l : j < 5) (h : UB a (w.sc j)) : UB (if i = j then v else a) (w.sc j) := by split; subst j; /-> l : i < 5;  h : UB a (w.sc i)  ⊢ UB v (w.sc i) -/ exacts [s l, h]
  --> k : bare h (if i = 0 then v else 4294967296) (if i = 1 then v else 4294967296) (if i = 2 then v else 4294967296) (if i = 3 then v else 2147483648) (if i = 4 then v else 4294967296) (if i = 5 then x else 0) v = 1 ∧ bare (mir h) 4294967296 4294967296 4294967296 2147483648 4294967296 0 0 = 1
  exact .bare (bare_ok k.1 (K (j := 0) (by simp) .inf) (K (j := 1) (by simp) .inf) (K (j := 2) (by simp) .inf) (K (j := 3) (by simp) (.neg _ _)) (K (j := 4) (by simp) .inf)
    (by split; exacts [fun _ => f ‹_›, by simp])) (bare_ok k.2 .inf .inf .inf (.neg _ _) .inf)
lemma split_ok (k : split a b c i x v = 1) (t : Tr w a) : Tr w b ∨ Tr w c := by
  rw [split, flag_eq] at k; obtain ⟨l, m, u, k⟩ := k; refine or_iff_not_imp_left.2 fun n => ?_; replace n := fun s f => n (single_ok u s f); clear u
  --> l : a < nAtom;  m : x ≤ 4294967296
  --> k : if i / 2 = 1 then single c (5 - i) 0 (4294967296 - v) = 1 else if i = 4 then SC a 2 < 4294967296 ∧ single (mir c) 4 0 (SC a 2 + 2147483648 - v) = 1 else single (mir c) i (4294967296 - x) (4294967296 - v) = 1
  --> n : (i < 5 → UB v (w.sc i)) → (i = 5 → w.F ↑x ≤ ↑v) → False  ⊢ Tr w c
  rcases le_or_gt 5 i with o | o
  --> o : 5 ≤ i
  · obtain rfl : i = 5 := by by_contra; /-> this : ¬i = 5  ⊢ False -/ apply n <;> omega
    refine by_contra fun z => n (by simp) fun _ => le_of_not_ge fun h => z ?_
    --> z : ¬Tr w c;  x✝ : 5 = 5;  h : ↑v ≤ w.F ↑x
    simpa using (single_ok (w := w.m) k (by simp) fun _ => by clear k; rw [w.F_m, Nat.cast_sub m, Nat.cast_ofNat, sub_sub_cancel]; lin[]).m
  --> o : i < 5
  replace n := le_of_not_ge fun h => n (fun _ _ => h) (by omega); split_ifs at k with d e
  --> n : place v ≤ w.sc i;  d : i / 2 = 1;  k : single c (5 - i) 0 (4294967296 - v) = 1
  · refine single_ok k (fun _ _ => ?_) (by omega); clear k
    --> x✝¹ : 5 - i < 5;  x✝ : 4294967296 - v < 4294967296  ⊢ w.sc (5 - i) ≤ place (4294967296 - v)
    rw [show w.sc (5 - i) = -w.sc i by interval_cases i <;> simp [Wd.sc] at d ⊢]; /-> ⊢ -w.sc i ≤ place (4294967296 - v) -/ lin[]
  --> n : place v ≤ w.sc i;  d : ¬i / 2 = 1;  e : i = 4
  --> k : SC a 2 < 4294967296 ∧ single (mir c) 4 0 (SC a 2 + 2147483648 - v) = 1
  all_goals rw [← w.m_m, ← mir_mir c]
  --> ⊢ Tr w.m.m (mir (mir c))
  · refine (single_ok k.2 ?_ (by omega)).m; rintro - -; have := (t.st l).sc 2 (by simp) k.1; clear k; simp [e, Wd.sc] at this n ⊢; /-> this : DD w.g 0 ≤ place (SC a 2);  n : place v ≤ w.Dp  ⊢ w.m.Dp ≤ place (SC a 2 + 2147483648 - v) -/ lin[w.Dp_add]
  --> e : ¬i = 4;  k : single (mir c) i (4294967296 - x) (4294967296 - v) = 1  ⊢ Tr w.m.m (mir (mir c))
  · refine (single_ok k (fun _ _ => ?_) (by omega)).m; clear k
    --> x✝ : 4294967296 - v < 4294967296  ⊢ w.m.sc i ≤ place (4294967296 - v)
    rw [show w.m.sc i = -w.sc i by interval_cases i <;> simp [Wd.sc] at d e ⊢]; lin[]
lemma tarski_ok (k : tarski a c = 1) (s : St w a) : w.f (place (reach c)) ≤ place (reach c) ∧
    ∀ X, In (reach (mir c)) (reach c) X → w.f X = X → arg c 1 < nAtom ∧ St (w.sh X) (arg c 1) := by
  rw [tarski] at k; split_ifs at k with p; replace p := s.pt p; rw [w.F_eq] at p
  --> k : bare (arg c 1) 4294967296 2147483648 (min 4294967296 (SC a 2 + hsq (max (reach c) (reach (mir c)) - 2147483648) / 8 + 2)) 2147483648 4294967296 0 0 = 1
  --> p : w.f (place (reach c)) * 1048576 + 2147483648 ≤ ↑(reach c)
  refine ⟨by clear k; lin[], fun X i e => bare_ok k .inf ?_ (min_ok (UB · _) .inf ?_) (.neg _ _) .inf⟩ <;> clear k p
  --> X : ℝ;  i : In (reach (mir c)) (reach c) X;  e : w.f X = X  ⊢ UB 2147483648 (DD1 (w.sh X).g 0)
  · have := w.euler X; simp [e] at this; /-> this : DD1 w.g X = 0 -/ simp [UB, place, this]
  --> X : ℝ;  i : In (reach (mir c)) (reach c) X;  e : w.f X = X
  --> ⊢ UB (SC a 2 + hsq (max (reach c) (reach (mir c)) - 2147483648) / 8 + 2) (DD (w.sh X).g 0)
  have u := sqle i.abs.2; have v := w.best X 0; rw [max_comm]; generalize max .. - 𝐎 = n at *
  --> v : CC w.g X (w.f X) ≤ CC w.g X 0;  n : ℕ;  u : (X * 1048576) ^ 2 ≤ ↑n ^ 2
  --> ⊢ UB (SC a 2 + hsq n / 8 + 2) (DD (w.sh X).g 0)
  intro l; have := s.sc 2 (by simp) (by omega); clear l; simp [CC, e, Wd.sc] at v this ⊢; /-> v : DD w.g X ≤ X ^ 2 / 16 + DD w.g 0;  this : DD w.g 0 ≤ place (SC a 2)  ⊢ DD w.g X ≤ place (SC a 2 + hsq n / 8 + 2) -/ lin[]
lemma centred_ok (k : centred a c = 1) (s : St w a) : w.μ ≤ place (reach c) ∧ arg c 1 < nAtom ∧ St (w.sh w.μ) (arg c 1) := by
  rw [centred] at k; split_ifs at k with p
  --> p : SC a 0 < 4294967296 ∧ SC a 0 ≤ reach c
  --> k : bare (arg c 1) 2147483648 4294967296 4294967296 2147483648 4294967296 0 0 = 1
  exact ⟨(s.sc 0 (by simp) p.1).trans (place_le p.2), bare_ok k (by simp [UB, place]) .inf .inf (.neg _ _) .inf⟩
variable (RF : ∀ w a p, Tr w a → refuted a p ≠ 1)
include RF
lemma logic_ok (ih : ∀ r, r / 2 < t → Sequent r) (k : logic t n a b c p q r = 1) (A : Tr w a) (B : Tr w b) : Tr w c := by
  have G {w r a b x c} (k : gives t r a b x c = 1) (A : Tr w a) (B : Tr w b) (X : Tr w x) : Tr w c := by
    clear * - k A B X ih; simp only [gives, among, flag_eq] at k; have := ih r k.1 w (by grind) (by grind); /-> k : r / 2 < t ∧ (part3 r 1 = a ∨ part3 r 1 = b ∨ part3 r 1 = x) ∧ (part3 r 2 = a ∨ part3 r 2 = b ∨ part3 r 2 = x) ∧ (part3 r 3 = c ∨ kind (part3 r 3) = 0);  this : Tr w (part3 r 3) -/ exact k.2.2.2.resolve_right this.inv.1 ▸ this
  obtain ⟨a0, -, a1, -, a3⟩ := A.inv; rw [logic, flag_eq] at k; revert k
  --> a0 : kind a ≠ 0;  a1 : kind a = 1 → Tr w (arg a 1) ∧ Tr w (arg a 2)
  --> a3 : kind a = 3 → ∃ c, In (reach (mir a)) (reach a) c ∧ Tr (w.sh c) (arg a 1)  ⊢ (long)
  have I {d} [Decidable d] {P Q : Prop} (h : P → Tr w c) (k : Q → Tr w c) : (if d then P else Q) → Tr w c := by split <;> assumption
  iterate 14 refine I ?_ ?_; rotate_left
  rotate_left; all_goals clear I ih
  --> ⊢ member 99 a c = 1 ∨ kind a = 0 ∨ kind a = 1 ∧ (arg a 1 = c ∨ arg a 2 = c) ∨ kind c = 1 ∧ arg c 1 = a ∧ arg c 2 = b → Tr w c
  · rintro (k | k | ⟨k, rfl | rfl⟩ | ⟨k, rfl, rfl⟩); /-> k : member 99 a c = 1 -/ exacts [member_ok k A, (a0 k).elim, (a1 k).1, (a1 k).2, .and k A B]
  --> ⊢ gives t p a b b (part3 p 3) = 1 ∧ gives t q a b (part3 p 3) c = 1 → Tr w c
  · exact fun k => G k.2 A B (G k.1 A B B)
  --> ⊢ kind (part3 p 3) = 2 ∧ gives t p a b b (part3 p 3) = 1 ∧ gives t q a b (arg (part3 p 3) 1) c = 1 ∧ gives t r a b (arg (part3 p 3) 2) c = 1 → Tr w c
  · exact fun ⟨k, p, q, r⟩ => ((G p A B B).inv.2.2.2.1 k).elim (G q A B) (G r A B)
  --> ⊢ kind a = 3 ∧ islink q (reach (mir a)) (reach a) b = 1 ∧ gives t p (arg a 1) q q (part3 p 3) = 1 ∧ (kind (part3 p 3) = 0 ∨ islink c (reach a) (reach (mir a)) (part3 p 3) = 1) → Tr w c
  · rintro ⟨k, l, g, o⟩; obtain ⟨X, i, T⟩ := a3 k; have L := islink_ok (w := w.sh X) l (by simpa) i.neg
    --> k : kind a = 3;  l : islink q (reach (mir a)) (reach a) b = 1
    --> g : gives t p (arg a 1) q q (part3 p 3) = 1
    --> o : kind (part3 p 3) = 0 ∨ islink c (reach a) (reach (mir a)) (part3 p 3) = 1;  X : ℝ
    --> i : In (reach (mir a)) (reach a) X;  T : Tr (w.sh X) (arg a 1);  L : Tr (w.sh X) q
    exact islink_ok (o.resolve_left (G g T L L).inv.1) (G g T L L) i
  --> ⊢ kind a = 3 ∧ kind c = 2 ∧ kind (arg a 1) = 2 ∧ islink (arg c 1) (reach a) (reach (mir a)) (arg (arg a 1) 1) = 1 ∧ islink (arg c 2) (reach a) (reach (mir a)) (arg (arg a 1) 2) = 1 → Tr w c
  · rintro ⟨k, d, e, u, v⟩; obtain ⟨X, i, T⟩ := a3 k
    --> k : kind a = 3;  d : kind c = 2;  e : kind (arg a 1) = 2
    --> u : islink (arg c 1) (reach a) (reach (mir a)) (arg (arg a 1) 1) = 1
    --> v : islink (arg c 2) (reach a) (reach (mir a)) (arg (arg a 1) 2) = 1;  X : ℝ
    --> i : In (reach (mir a)) (reach a) X;  T : Tr (w.sh X) (arg a 1)
    exact (T.inv.2.2.2.1 e).elim (fun T => .inl d (islink_ok u T i)) fun T => .inr d (islink_ok v T i)
  --> ⊢ kind a = 3 ∧ kind c = 2 ∧ islink (arg c 1) 0 (reach (mir a)) (arg a 1) = 1 ∧ islink (arg c 2) (reach a) (4294967296 - reach (arg c 1)) (arg a 1) = 1 → Tr w c
  · rintro ⟨k, d, u, v⟩; obtain ⟨X, i, T⟩ := a3 k
    --> k : kind a = 3;  d : kind c = 2;  u : islink (arg c 1) 0 (reach (mir a)) (arg a 1) = 1
    --> v : islink (arg c 2) (reach a) (4294967296 - reach (arg c 1)) (arg a 1) = 1;  X : ℝ
    --> i : In (reach (mir a)) (reach a) X;  T : Tr (w.sh X) (arg a 1)
    exact (le_total X (place (reach (arg c 1)))).elim (fun h => .inl d (islink_ok (by simpa [islink] using u) T ⟨i.1, h⟩)) fun h => .inr d (islink_ok v T ⟨by clear * - h; lin[], i.2⟩)
  --> ⊢ (if kind b = 3 then meet c a (head (arg b 1)) (reach (mir b)) (reach b) = 1 else meet c a b 2147483648 2147483648 = 1) → Tr w c
  · split; swap; /-> h✝ : ¬kind b = 3  ⊢ meet c a b 2147483648 2147483648 = 1 → Tr w c -/ exact meet_here A B
    --> h✝ : kind b = 3  ⊢ meet c a (head (arg b 1)) (reach (mir b)) (reach b) = 1 → Tr w c
    obtain ⟨X, i, T⟩ := B.inv.2.2.2.2 ‹_›; /-> X : ℝ;  i : In (reach (mir b)) (reach b) X;  T : Tr (w.sh X) (arg b 1) -/ exact meet_ok A (by rw [head]; split; exacts [(T.inv.2.2.1 ‹_›).1, T]) i
  --> ⊢ nHalf ≤ c ∧ c < nAtom ∧ QH (c - nHalf) = a ∧ stepok (c - nHalf) c = 1 ∧ stepok (mir (c - nHalf)) (mir c) = 1 → Tr w c
  · rintro ⟨l, k, rfl, u, v⟩; obtain ⟨q, rfl⟩ := exists_add_of_le l; simp only [Nat.add_sub_cancel_left, mir_add] at u v A
    --> l : nHalf ≤ nHalf + q;  k : nHalf + q < nAtom;  a0 : kind (QH (nHalf + q - nHalf)) ≠ 0
    --> a1 : kind (QH (nHalf + q - nHalf)) = 1 → Tr w (arg (QH (nHalf + q - nHalf)) 1) ∧ Tr w (arg (QH (nHalf + q - nHalf)) 2)
    --> a3 : kind (QH (nHalf + q - nHalf)) = 3 → ∃ c, In (reach (mir (QH (nHalf + q - nHalf)))) (reach (QH (nHalf + q - nHalf))) c ∧ Tr (w.sh c) (arg (QH (nHalf + q - nHalf)) 1)
    --> u : stepok q (nHalf + q) = 1;  v : stepok (mir q) (nHalf + mir q) = 1;  A : Tr w (QH q)
    --> ⊢ Tr w (nHalf + q)
    have s := A.sp (by rw [nAtom] at k; /-> k : nHalf + q < nHalf + nSpec  ⊢ q < nSpec -/ omega)
    --> s : Sp w q
    exact .atom k (step_ok s u (step_line s.m v)) (mir_add q ▸ step_ok s.m v (by simpa using step_line s u))
  --> ⊢ dead a p q = 1 → Tr w c
  · rw [dead, flag_eq]; rintro ⟨l, k⟩; have s := A.st l; have m := A.sm l; clear * - s m k; exfalso
    --> k : SC a 0 + SC (mir a) 0 < 4294967296 ∨ SC a 1 + SC (mir a) 1 < 4294967296 ∨ SC a 2 + SC a 3 < 4294967296 ∨ SC a 4 < 2147483648 ∨ SC (mir a) 4 < 2147483648 ∨ p ≤ 4294967296 ∧ q < 4294967296 ∧ point a p q = 1 ∧ point (mir a) (4294967296 - p) (4294967296 - 1 - q) = 1
    --> s : St w a;  m : St w.m (mir a)  ⊢ False
    have K {w a} (s : St w a) (i) (h : i < 5 ∧ SC a i < 𝐖 := by omega) := s.sc i h.1 h.2
    --> K : ∀ {w : Wd} {a : ℕ}, St w a → ∀ (i : ℕ), autoParam (i < 5 ∧ SC a i < 4294967296) logic_ok._auto_1_16 → w.sc i ≤ place (SC a i)
    obtain k | k | k | k | k | ⟨_, _, x, y⟩ := k
    on_goal 6 => replace x := s.pt x; replace y := m.pt y; rw [w.F_m, Nat.cast_sub ‹_›, Nat.cast_ofNat, sub_sub_cancel] at y; /-> left✝¹ : p ≤ 4294967296;  left✝ : q < 4294967296;  x : w.F ↑p ≤ ↑q;  y : 4294967296 - w.F ↑p ≤ ↑(4294967296 - 1 - q) -/ lin[]
    --> k : SC a 0 + SC (mir a) 0 < 4294967296
    map_tacs [haves K s 0, K m 0; haves K s 1, K m 1; haves K s 2, K s 3; haves K s 4; haves K m 4]
    --> this✝¹ : w.sc 0 ≤ place (SC a 0);  this✝ : w.m.sc 0 ≤ place (SC (mir a) 0)
    all_goals clear K; replace k := cast_lt_fact k; simp [Wd.sc] at *; lin[w.Dp_pos, w.m.Dp_pos]
  --> ⊢ kind c = 2 ∧ split a (arg c 1) (arg c 2) p q r = 1 → Tr w c
  · exact fun k => (split_ok k.2 A).elim (.inl k.1) (.inr k.1)
  --> ⊢ a < nAtom ∧ kind c = 3 ∧ 4294967296 ≤ reach c + reach (mir c) ∧ tarski a c = 1 ∧ tarski (mir a) (mir c) = 1 → Tr w c
  · rintro ⟨l, k, o, u, v⟩; replace u := tarski_ok u (A.st l); replace v := tarski_ok v (A.sm l); clear * - k o u v
    --> k : kind c = 3;  o : 4294967296 ≤ reach c + reach (mir c)
    --> u : w.f (place (reach c)) ≤ place (reach c) ∧ ∀ (X : ℝ), In (reach (mir c)) (reach c) X → w.f X = X → arg c 1 < nAtom ∧ St (w.sh X) (arg c 1)
    --> v : w.m.f (place (reach (mir c))) ≤ place (reach (mir c)) ∧ ∀ (X : ℝ), In (reach (mir (mir c))) (reach (mir c)) X → w.m.f X = X → arg (mir c) 1 < nAtom ∧ St (w.m.sh X) (arg (mir c) 1)
    --> ⊢ Tr w c
    obtain ⟨X, a, b, e, -⟩ := @w.fixed (-place (reach (mir c))) (place (reach c)) 0 (by lin[]) (by simpa [neg_le] using v.1) (by simp [u.1]); simp at e
    --> X : ℝ;  a : -place (reach (mir c)) ≤ X;  b : X ≤ place (reach c);  e : w.f X = X
    exact .link k ⟨a, b⟩ (.bare (u.2 X ⟨a, b⟩ e) (by simpa using v.2 (-X) (by rw [mir_mir]; exact In.neg ⟨a, b⟩) (by simpa)))
  --> ⊢ energy p a c = 1 → Tr w c
  · exact fun k => energy_ok A k
  --> ⊢ kind a = 3 ∧ kind (arg a 1) = 3 ∧ islink c (reach a + reach (arg a 1) - 2147483648) (reach (mir a) + reach (mir (arg a 1)) - 2147483648) (arg (arg a 1) 1) = 1 → Tr w c
  · rintro ⟨k, d, l⟩; obtain ⟨X, ⟨i, j⟩, T⟩ := a3 k; obtain ⟨Y, ⟨u, v⟩, T⟩ := T.inv.2.2.2.2 d
    --> k : kind a = 3;  d : kind (arg a 1) = 3
    --> l : islink c (reach a + reach (arg a 1) - 2147483648) (reach (mir a) + reach (mir (arg a 1)) - 2147483648) (arg (arg a 1) 1) = 1
    --> X : ℝ;  T✝ : Tr (w.sh X) (arg a 1);  i : -place (reach (mir a)) ≤ X;  j : X ≤ place (reach a);  Y : ℝ
    --> T : Tr ((w.sh X).sh Y) (arg (arg a 1) 1);  u : -place (reach (mir (arg a 1))) ≤ Y
    --> v : Y ≤ place (reach (arg a 1))
    refine islink_ok l (w.sh_sh X Y ▸ T) ⟨?_, ?_⟩ <;> clear * - i j u v <;> lin[]
  --> ⊢ refuted a p = 1 → Tr w c
  · exact fun k => (RF _ _ _ A k).elim
  --> ⊢ a < nAtom ∧ kind c = 3 ∧ centred a c = 1 ∧ centred (mir a) (mir c) = 1 → Tr w c
  · rintro ⟨l, k, u, v⟩; replace u := centred_ok u (A.st l); replace v := centred_ok v (A.sm l)
    --> l : a < nAtom;  k : kind c = 3;  u : w.μ ≤ place (reach c) ∧ arg c 1 < nAtom ∧ St (w.sh w.μ) (arg c 1)
    --> v : w.m.μ ≤ place (reach (mir c)) ∧ arg (mir c) 1 < nAtom ∧ St (w.m.sh w.m.μ) (arg (mir c) 1)
    exact .link k ⟨by simpa [neg_le] using v.1, u.1⟩ (.bare u.2 (by simpa using v.2))
variable (TH : ∀ t < nThm, thmok t = 1)
include TH
lemma sequent (l : r / 2 < nThm) : Sequent r := by
  induction r using Nat.strong_induction_on with | _ r ih
  --> ih : ∀ m < r, m / 2 < nThm → Sequent m
  intro w; simp only [part3, Tr.flip]; /-> w : Wd  ⊢ Tr (if r % 2 = 0 then w else w.m) (th (r / 2) 1) → Tr (if r % 2 = 0 then w else w.m) (th (r / 2) 2) → Tr (if r % 2 = 0 then w else w.m) (th (r / 2) 3) -/ exact logic_ok RF (fun s k => ih s (by omega) (by omega)) ((thmok.eq_1 _).symm.trans (TH _ l))
lemma no_world (R : ∀ i < 545, ∀ t < 1792, t < 1438 - i ∨ t < 568 + i ∨ (if rt i t = 0 then dpair (352 + i) t 0 0 else if rt i t = 1 then dpair (1791 - t) (1439 - i) 0 0 else dfinal (rt i t) (352 + i) t) = 1)
    (L : ∀ i < 88, ∀ t < 1792, t < 1111 + i ∨ if rl i t = 0 then dpair (895 + i) t 0 0 = 1 else dedge (rl i t) (895 + i) t = 1 ∧ member 99 (rl i t) (rn (895 + i)) = 1) (w : Wd) : False := by
  obtain ⟨w, i, c, t, b, p, q, A, l, u, v, o⟩ := exists_root (w := w.sh w.μ) (by simp); have pb := p.b; have qb := q.b
  --> i : ℕ;  c : ℝ;  t : ℕ;  b : ℝ;  p : At w i c;  q : At w t b;  A : Adj w c b;  l : c + 3.375 < b
  --> u : -8.2 < c;  v : c ≤ 0;  o : 0 ≤ c + b;  pb : i < 1792 ∧ ↑i ≤ 64 * (c + 14) ∧ 64 * (c + 14) ≤ ↑i + 1
  --> qb : t < 1792 ∧ ↑t ≤ 64 * (b + 14) ∧ 64 * (b + 14) ≤ ↑t + 1
  have : 352 ≤ i ∧ i ≤ 896 ∧ 1790 ≤ i + t ∧ i + 216 ≤ t := by and_intros <;> exact nle (by lin[])
  replace R := ((R (i - 352) (by omega) t qb.1).resolve_left (by omega)).resolve_left (by omega)
  --> R : (if rt (i - 352) t = 0 then dpair (352 + (i - 352)) t 0 0 else if rt (i - 352) t = 1 then dpair (1791 - t) (1439 - (i - 352)) 0 0 else dfinal (rt (i - 352) t) (352 + (i - 352)) t) = 1
  rw [Nat.add_sub_cancel' this.1, show 1439 - (i - 352) = 1791 - i by omega] at R; have m : -b + 3.375 < -c := by linarith
  --> R : (if rt (i - 352) t = 0 then dpair i t 0 0 else if rt (i - 352) t = 1 then dpair (1791 - t) (1791 - i) 0 0 else dfinal (rt (i - 352) t) i t) = 1
  split_ifs at R; exact p.none q A l R; /-> h✝¹ : ¬rt (i - 352) t = 0;  h✝ : rt (i - 352) t = 1;  R : dpair (1791 - t) (1791 - i) 0 0 = 1 -/ exact q.m.none p.m A.m m R
  --> h✝¹ : ¬rt (i - 352) t = 0;  h✝ : ¬rt (i - 352) t = 1;  R : dfinal (rt (i - 352) t) i t = 1
  simp only [dfinal, flag_eq] at R; obtain ⟨r, -, f, k, x, y, z⟩ := R
  --> r : rt (i - 352) t / 2 < nThm;  f : kind (part3 (rt (i - 352) t) 3) = 0
  --> k : kind (part3 (rt (i - 352) t) 1) = 1
  --> x : dnode (mir (arg (part3 (rt (i - 352) t) 1) 1)) (1791 - t) (1791 - i) = 1
  --> y : dedge (arg (part3 (rt (i - 352) t) 1) 2) i t = 1
  --> z : part3 (rt (i - 352) t) 2 = part3 (rt (i - 352) t) 1 ∨ 809 ≤ i ∧ part3 (rt (i - 352) t) 2 = mir (rn (1791 - i))
  have T := Tr.and k (by simpa using (q.m.dnode p.m A.m m x).m) (p.dedge q A l y)
  --> T : Tr (w.sh c) (part3 (rt (i - 352) t) 1)
  refine (sequent RF TH r _ T ?_).inv.1 f; clear r f k x y; obtain e | ⟨z, e⟩ := z <;> rw [e]; /-> e : part3 (rt (i - 352) t) 2 = part3 (rt (i - 352) t) 1  ⊢ Tr (w.sh c) (part3 (rt (i - 352) t) 1) -/ exact T
  --> z : 809 ≤ i;  e : part3 (rt (i - 352) t) 2 = mir (rn (1791 - i))  ⊢ Tr (w.sh c) (mir (rn (1791 - i)))
  clear e; obtain ⟨b, t, q, A, l⟩ := p.m.next (by omega); have : 2007 ≤ t + i := nle (by lin[q.b])
  --> q✝ : At w t✝ b✝;  A✝ : Adj w c b✝;  l✝ : c + 3.375 < b✝;  o : 0 ≤ c + b✝
  --> qb : t✝ < 1792 ∧ ↑t✝ ≤ 64 * (b✝ + 14) ∧ 64 * (b✝ + 14) ≤ ↑t✝ + 1;  m : -b✝ + 3.375 < -c
  --> h✝¹ : ¬rt (i - 352) t✝ = 0;  h✝ : ¬rt (i - 352) t✝ = 1;  T : Tr (w.sh c) (part3 (rt (i - 352) t✝) 1)
  --> q : At w.m t b;  A : Adj w.m (-c) b;  l : -c + 3.375 < b
  replace L := (L (896 - i) (by omega) t q.b.1).resolve_left (by omega); rw [show 895 + (896 - i) = 1791 - i by omega] at L; split_ifs at L
  --> h✝ : rl (896 - i) t = 0;  L : dpair (1791 - i) t 0 0 = 1
  exacts [(p.m.none q A l L).elim, by simpa using (member_ok L.2 (p.m.dedge q A l L.1)).m]

end
end

section -- L.RA


/-! Elementary inequalities for the bound around a reference. -/
noncomputable section
set_option maxHeartbeats 400000
open MeasureTheory Real Finset Numerics
variable {a b c d s t u v z σ ta tc : ℝ}
lemma qf (p : 0 ≤ a) (q : 0 ≤ c) (h : b ^ 2 ≤ a * c) (x y) : 0 ≤ a * x ^ 2 + 2 * b * x * y + c * y ^ 2 := by
  rcases p.eq_or_lt with rfl | p; simp_all; /-> h : b = 0  ⊢ 0 ≤ c * y ^ 2 -/ positivity
  --> p : 0 < a
  exact nonneg_of_mul_nonneg_right (by linarith [sq_nonneg (a * x + b * y), mul_facts h (sq_nonneg y)]) p
lemma exp_sq (h : |s| ≤ σ) (l : σ < 2) (v B) : (1 - σ / 2) ^ 2 * (v - (1 - s / 2) * B) ^ 2 + (2 + s) * B * v - B ^ 2 * (1 - s ^ 2 / 4 + σ * s ^ 2 / 12) ≤ exp s * v ^ 2 := by
  obtain ⟨a, b⟩ := abs_le.1 h; have M : 0 < 1 - s / 2 := by linarith
  --> a : -σ ≤ s;  b : s ≤ σ
  grw [pow_le_pow_left₀ (by linarith) (show 1 - σ / 2 ≤ 1 - |s| / 2 by linarith), ← h]
  --> ⊢ (1 - |s| / 2) ^ 2 * (v - (1 - s / 2) * B) ^ 2 + (2 + s) * B * v - B ^ 2 * (1 - s ^ 2 / 4 + |s| * s ^ 2 / 12) ≤ rexp s * v ^ 2
  rcases le_total s 0 with o | o
  --> o : s ≤ 0
  · have e : 0 ≤ exp s * (1 - s / 2) - (1 + s / 2) := by have := (abs_le.1 (exp_diff s 0)).1; simp [abs_of_nonpos o] at this; /-> this : 1 ≤ rexp s + -s / 2 * (rexp s + 1) -/ linarith
    have k : exp s * (1 - s / 2) - (1 + s / 2) ≤ (exp s - (1 + s / 2) ^ 2) * (1 - s / 2) := by linarith [mul_facts (show -2 ≤ s by linarith) (sq_nonneg s)]
    have := qf (b := exp s * (1 - s / 2) - (1 + s / 2)) (nonneg_of_mul_nonneg_left (e.trans k) M) (mul_nonneg e M.le) (by linarith [mul_facts e k]) (v - (1 - s / 2) * B) B
    --> this : 0 ≤ (rexp s - (1 + s / 2) ^ 2) * (v - (1 - s / 2) * B) ^ 2 + 2 * (rexp s * (1 - s / 2) - (1 + s / 2)) * (v - (1 - s / 2) * B) * B + (rexp s * (1 - s / 2) - (1 + s / 2)) * (1 - s / 2) * B ^ 2
    rw [abs_of_nonpos o]; /-> ⊢ (1 - -s / 2) ^ 2 * (v - (1 - s / 2) * B) ^ 2 + (2 + s) * B * v - B ^ 2 * (1 - s ^ 2 / 4 + -s * s ^ 2 / 12) ≤ rexp s * v ^ 2 -/ linarith [mul_facts o (sq_nonneg (s * B))]
  --> o : 0 ≤ s
  grw [abs_of_nonneg o, ← sum_le_exp_of_nonneg o 6]; norm_num [sum_range_succ, Nat.factorial]
  --> ⊢ (1 - s / 2) ^ 2 * (v - (1 - s / 2) * B) ^ 2 + (2 + s) * B * v ≤ (1 + s + s ^ 2 / 2 + s ^ 3 / 6 + s ^ 4 / 24 + s ^ 5 / 120) * v ^ 2 + B ^ 2 * (1 - s ^ 2 / 4 + s * s ^ 2 / 12)
  have : 0 ≤ 2 - s := by linarith
  have := @qf (s * (s ^ 4 + 5 * s ^ 3 + 20 * s ^ 2 + 30 * s + 240) / 120) (-s ^ 3 * (20 + 10 * s + 3 * s ^ 2 + s ^ 3) / 240) (s ^ 5 * (s ^ 2 + s + 4) / 480) (by positivity) (by positivity)
    (by linarith [show 0 ≤ s ^ 6 * ((2 - s) * (3 * s ^ 2 + 4) + 7 * s ^ 2 + 48) by positivity]) (v - (1 - s / 2) * B) B
  --> this : 0 ≤ s * (s ^ 4 + 5 * s ^ 3 + 20 * s ^ 2 + 30 * s + 240) / 120 * (v - (1 - s / 2) * B) ^ 2 + 2 * (-s ^ 3 * (20 + 10 * s + 3 * s ^ 2 + s ^ 3) / 240) * (v - (1 - s / 2) * B) * B + s ^ 5 * (s ^ 2 + s + 4) / 480 * B ^ 2
  linarith
def kap (t ta tc b q : ℝ) := t + (1 + t) * (2 * q + q ^ 2) - 4 * ta * q ^ 2 - tc * b ^ 2
def QF (t ta tc z b γ δ : ℝ) := t * γ ^ 2 - 2 * δ * ((t + (1 + t) * (z * b * 0.5)) * γ) + δ ^ 2 * kap t ta tc b (z * b * 0.5)
lemma ph_sq (h : |d| ≤ u) (l : u ≤ 1) (k : |z| + u / 2 ≤ a) (o : u * a < 2) (B γ) :
    ph z * (B ^ 2 + d * (z * B ^ 2 + 2 * B) - 2 * B * γ + QF ((1 - 0.5 * u * a) ^ 2 * (1 - u * ((1 + u) / 2))) (u * a / 12) ((1 + u) / 2) z B γ d) ≤ ph (z - d) * (B + d - γ) ^ 2 := by
  have u0 := (abs_nonneg _).trans h; have d2 := sqle h; have u2 := mul_facts l u0
  --> u0 : 0 ≤ u;  d2 : d ^ 2 ≤ u ^ 2;  u2 : 0 ≤ (1 - u) * (u - 0)
  have S : |z * d| ≤ u * a := by grw [abs_mul, h, ← k]; /-> ⊢ |z| * u ≤ u * (|z| + u / 2) -/ nlinarith
  have H : 0 < 1 - d ^ 2 / 2 := by linarith
  obtain ⟨B, rfl⟩ : 1 - d ^ 2 / 2 ∣ B := H.ne'.isUnit.dvd
  --> ⊢ ph z * (((1 - d ^ 2 / 2) * B) ^ 2 + d * (z * ((1 - d ^ 2 / 2) * B) ^ 2 + 2 * ((1 - d ^ 2 / 2) * B)) - 2 * ((1 - d ^ 2 / 2) * B) * γ + QF … (u * a / 12) ((1 + u) / 2) z ((1 - d ^ 2 / 2) * B) γ d) ≤ ph (z - d) * ((1 - d ^ 2 / 2) * B + d - γ) ^ 2
  grw [ph_sub, ← add_one_le_exp (-d ^ 2 / 2), neg_div, neg_add_eq_sub, mul_assoc _ (exp _), ← exp_sq S o _ B, mul_assoc (ph z)]; gcongr; unfold QF kap
  have T : ((1 - u * a / 2) * (1 - z * d / 2)) ^ 2 ≤ 1 := by
    obtain ⟨x, y⟩ := abs_le.1 S; /-> x : -(u * a) ≤ z * d;  y : z * d ≤ u * a -/ exact pow_le_one₀ (mul_nonneg (by linarith) (by linarith)) (by linarith [mul_facts x o.le, sq_nonneg (u * a)])
  have M : 0 ≤ 1 - u * ((1 + u) / 2) := by linarith
  have Q := @qf (u * ((1 + u) / 2) - d ^ 2 / 2) (-(1 - d ^ 2 / 2) * d ^ 2 / 2) ((1 - d ^ 2 / 2) * d ^ 2 / 2 * (d ^ 2 / 2 + u * (1 - u * ((1 + u) / 2)))) (by linarith) (by positivity)
    (by linarith only [mul_facts d2 (show 0 ≤ (1 - d ^ 2 / 2) * d ^ 2 * (1 - u * ((1 + u) / 2)) * (1 + u) by positivity)]) (d - γ + z * d / 2 * (1 - d ^ 2 / 2) * B) ((1 - z * d / 2) * B)
  --> Q : 0 ≤ (u * ((1 + u) / 2) - d ^ 2 / 2) * (d - γ + z * d / 2 * (1 - d ^ 2 / 2) * B) ^ 2 + 2 * (-(1 - d ^ 2 / 2) * d ^ 2 / 2) * (d - γ + z * d / 2 * (1 - d ^ 2 / 2) * B) * ((1 - z * d / 2) * B) + (1 - d ^ 2 / 2) * d ^ 2 / 2 * (d ^ 2 / 2 + u * (1 - u * ((1 + u) / 2))) * ((1 - z * d / 2) * B) ^ 2
  --> ⊢ (long)
  have P := mul_facts H.le (sq_nonneg (d * B))
  --> P : 0 ≤ (1 - d ^ 2 / 2 - 0) * ((d * B) ^ 2 - 0)  ⊢ (long)
  linarith only [mul_facts Q (sq_nonneg (1 - u * a / 2)), mul_facts P (mul_facts T (mul_facts M u0)), mul_facts P (mul_facts d2 u0), mul_facts P d2,
    mul_facts P (mul_facts (show u * a ≤ 3 by linarith only [o]) (sq_nonneg (z * d)))]
lemma poly_lip (n) (c : ℕ → ℝ) (p : |a| ≤ u) (q : |b| ≤ u) : |∑ k ∈ range n, c k * a ^ k - ∑ k ∈ range n, c k * b ^ k| ≤ (∑ k ∈ range n, |c k| * k * u ^ (k - 1)) * |a - b| := by
  rw [← sum_sub_distrib, sum_mul]; refine abs_sum_le fun k _ => ?_; grw [← mul_sub, abs_mul, abs_pow_sub_pow_le, max_le p q]; /-> k : ℕ;  x✝ : k < n  ⊢ |c k| * (|a - b| * ↑k * u ^ (k - 1)) ≤ |c k| * ↑k * u ^ (k - 1) * |a - b| -/ linarith
lemma rcoef_tail (n) {A B C} (ha : |a| ≤ A) (hb : |b| ≤ B) (hc : |c| ≤ C) :
    |(a + b * d + c * d ^ 2) * exp (z * d) - ∑ k ∈ range (n + 2), rcoef (k + 3) z a b c * d ^ k| ≤ |d| ^ (n + 2) * rcoef (n + 5) |z| A B C * exp (|z| * |d|) := by
  let T (n) := exp (z * d) - ∑ k ∈ range n, tay z k * d ^ k
  have S (e n) : ∑ k ∈ range (n + e), rtay z (k + 3) (e + 3) * d ^ k = d ^ e * (exp (z * d) - T n) := by
    rw [add_comm, sum_range_add, sum_eq_zero (by simp +contextual [rtay])]; simp [T, rtay, mul_sum]; congr! 1; /-> a✝ : x✝ ∈ range n  ⊢ tay z x✝ * d ^ (e + x✝) = d ^ e * (tay z x✝ * d ^ x✝) -/ ring
  simp only [rcoef, add_mul (_ + _), add_mul (_ * _), sum_add_distrib, mul_assoc, ← mul_sum]; erw [S 0, S 1, S 2]
  --> ⊢ |(a + b * d) * rexp (z * d) + c * (d ^ 2 * rexp (z * d)) - (a * (d ^ 0 * (rexp (z * d) - T (n + 2))) + b * (d ^ 1 * (rexp (z * d) - T (n + 1))) + c * (d ^ 2 * (rexp (z * d) - T n)))| ≤ |d| ^ (n + 2) * (A * (rtay |z| (n + 5) 3 * rexp (|z| * |d|)) + B * (rtay |z| (n + 5) 4 * rexp (|z| * |d|)) + C * (rtay |z| (n + 5) 5 * rexp (|z| * |d|)))
  trans |a * T (n + 2) + b * d * T (n + 1) + c * d ^ 2 * T n|; /-> ⊢ … ≤ |a * T (n + 2) + b * d * T (n + 1) + c * d ^ 2 * T n| -/ (apply le_of_eq; congr 1; /-> ⊢ (a + b * d) * rexp (z * d) + c * (d ^ 2 * rexp (z * d)) - (a * (d ^ 0 * (rexp (z * d) - T (n + 2))) + b * (d ^ 1 * (rexp (z * d) - T (n + 1))) + c * (d ^ 2 * (rexp (z * d) - T n))) = a * T (n + 2) + b * d * T (n + 1) + c * d ^ 2 * T n -/ ring)
  --> ⊢ |a * T (n + 2) + b * d * T (n + 1) + c * d ^ 2 * T n| ≤ …
  have U (n) : |T n| ≤ _ := tay_tail le_rfl le_rfl n
  --> U : ∀ (n : ℕ), |T n| ≤ tay (|z| * |d|) n * rexp (|z| * |d|)
  grw [abs_add_three]; simp only [abs_mul, abs_pow]; haves (abs_nonneg _).trans ha, (abs_nonneg _).trans hb, (abs_nonneg _).trans hc
  --> this✝² : 0 ≤ A;  this✝¹ : 0 ≤ B;  this✝ : 0 ≤ C
  --> ⊢ |a| * |T (n + 2)| + |b| * |d| * |T (n + 1)| + |c| * |d| ^ 2 * |T n| ≤ …
  grw [ha, hb, hc, U, U, U]; simp +arith [rtay, tay_eq, -sq_abs]; apply le_of_eq; /-> ⊢ A * ((|z| * |d|) ^ (n + 2) / ↑(n + 2).factorial * rexp (|z| * |d|)) + B * |d| * ((|z| * |d|) ^ (n + 1) / ↑(n + 1).factorial * rexp (|z| * |d|)) + C * |d| ^ 2 * ((|z| * |d|) ^ n / ↑n.factorial * rexp (|z| * |d|)) = |d| ^ (n + 2) * (A * (|z| ^ (n + 2) / ↑(n + 2).factorial * rexp (|z| * |d|)) + B * (|z| ^ (n + 1) / ↑(n + 1).factorial * rexp (|z| * |d|)) + C * (|z| ^ n / ↑n.factorial * rexp (|z| * |d|))) -/ ring
lemma ramp (a) (hb : 0 < b) (hc : 0 ≤ c) (hz : 0 ≤ z) : ∃ r : ℝ → ℝ, Integrable r ∧ (∀ t, 0 ≤ r t) ∧ ∫ t, r t = max a 0 ^ 2 / (2 * b) + z * c ∧ ∀ t, 0 ≤ t → t ≤ z → a - b * t + c ≤ r t := by
  obtain ⟨d, e⟩ : b ∣ max a 0 := hb.ne'.isUnit.dvd
  have hd : 0 ≤ d := nonneg_of_mul_nonneg_right (by simp [← e]) hb
  have I (f : ℝ → ℝ) (z) (h : Continuous f := by fun_prop) : Integrable ((Set.Icc 0 z).indicator f) := h.integrableOn_Icc.integrable_indicator measurableSet_Icc
  have i := I (fun t => b * (d - t)) d; have j := I (fun _ => c) z
  --> i : Integrable ((Set.Icc 0 d).indicator fun t => b * (d - t)) volume
  --> j : Integrable ((Set.Icc 0 z).indicator fun x => c) volume
  refine ⟨_, i.fun_add j, fun t => ?_, ?_, fun t p q => ?_⟩ <;> clear I
  --> t : ℝ
  --> ⊢ 0 ≤ (Set.Icc 0 d).indicator (fun t => b * (d - t)) t + (Set.Icc 0 z).indicator (fun x => c) t
  · apply add_nonneg <;> apply Set.indicator_nonneg <;> simp [hb, hc]
  --> ⊢ ∫ (t : ℝ), (Set.Icc 0 d).indicator (fun t => b * (d - t)) t + (Set.Icc 0 z).indicator (fun x => c) t = max a 0 ^ 2 / (2 * b) + z * c
  · rw [integral_add i j]; simp only [integral_indicator measurableSet_Icc, integral_Icc_eq_integral_Ioc, ← intervalIntegral.integral_of_le, hd, hz]
    --> ⊢ (∫ (t : ℝ) in 0..d, b * (d - t)) + ∫ (x : ℝ) in 0..z, c = max a 0 ^ 2 / (2 * b) + z * c
    simp [e, intervalIntegral.integral_comp_sub_left fun x => x]; /-> ⊢ b * (d ^ 2 / 2) = (b * d) ^ 2 / (2 * b) -/ field
  --> t : ℝ;  p : 0 ≤ t;  q : t ≤ z
  --> ⊢ a - b * t + c ≤ (Set.Icc 0 d).indicator (fun t => b * (d - t)) t + (Set.Icc 0 z).indicator (fun x => c) t
  · have := e ▸ le_max_left a 0; simp [Set.indicator, p, q]; /-> this : a ≤ b * d  ⊢ a ≤ (if t ≤ d then b * (d - t) else 0) + b * t -/ split <;> nlinarith
lemma int_ends {f g p q : ℝ → ℝ} (l : a ≤ b) (hf : Continuous f) (hg : Dec g) (i : Integrable p) (j : Integrable q) (u : ∀ t, 0 ≤ p t) (v : ∀ t, 0 ≤ q t)
    (h : ∀ x ∈ Set.Icc a b, f x ≤ g x + p (x - a) + q (b - x)) : ∫ x in a..b, f x ≤ (∫ x in a..b, g x) + (∫ t, p t) + ∫ t, q t := by
  replace i := i.comp_sub_right a; replace j := j.comp_sub_left b; simp only [intervalIntegral.integral_of_le l, ← integral_Icc_eq_integral_Ioc]
  --> i : Integrable (fun t => p (t - a)) volume;  j : Integrable (fun t => q (b - t)) volume
  --> ⊢ ∫ (x : ℝ) in Set.Icc a b, f x ∂volume ≤ (∫ (x : ℝ) in Set.Icc a b, g x ∂volume + ∫ (t : ℝ), p t) + ∫ (t : ℝ), q t
  grw [setIntegral_mono_on hf.integrableOn_Icc ((hg.i.fun_add i).fun_add j).restrict measurableSet_Icc h, integral_add (hg.i.fun_add i).restrict j.restrict, integral_add hg.i.restrict i.restrict,
    setIntegral_le_integral i (.of_forall fun _ => u _), setIntegral_le_integral j (.of_forall fun _ => v _), integral_sub_right_eq_self, integral_sub_left_eq_self]

section
open Matrix
variable {ι κ : Type} [Fintype ι] [Fintype κ] {R : Matrix ι κ ℝ} {A H : Matrix ι ι ℝ} {x : κ → ℝ}
def Expands (R : Matrix ι κ ℝ) (x : κ → ℝ) (A : Matrix ι ι ℝ) := ∃ X : Matrix ι κ ℝ, A = X * Rᵀ ∧ (Rᵀ * X)ᵀ = Rᵀ * X ∧ x ⬝ᵥ x < x ⬝ᵥ (Rᵀ * X) *ᵥ x
lemma Expands.start (h : Hᵀ = H) (l : x ⬝ᵥ x < R *ᵥ x ⬝ᵥ H *ᵥ R *ᵥ x) : Expands R x (H * (R * Rᵀ)) :=
  ⟨H * R, by rw [Matrix.mul_assoc], by simp [h, Matrix.mul_assoc], by rwa [← mulVec_mulVec, dotProduct_mulVec, vecMul_transpose, ← mulVec_mulVec]⟩
lemma Expands.step (h : Expands R x A) (l : -1 ≤ c) : Expands R x ((1 + c) • (A * A) - c • A) := by
  obtain ⟨X, rfl, s, h⟩ := h; refine ⟨(1 + c) • (X * (Rᵀ * X)) - c • X, by simp [Matrix.sub_mul, Matrix.mul_assoc], ?_⟩
  --> X : Matrix ι κ ℝ;  s : (Rᵀ * X)ᵀ = Rᵀ * X;  h : x ⬝ᵥ x < x ⬝ᵥ (Rᵀ * X) *ᵥ x
  --> ⊢ (Rᵀ * ((1 + c) • (X * (Rᵀ * X)) - c • X))ᵀ = Rᵀ * ((1 + c) • (X * (Rᵀ * X)) - c • X) ∧ x ⬝ᵥ x < x ⬝ᵥ (Rᵀ * ((1 + c) • (X * (Rᵀ * X)) - c • X)) *ᵥ x
  simp only [Matrix.mul_sub, Matrix.mul_smul, ← Matrix.mul_assoc Rᵀ]; generalize Rᵀ * X = M at *; refine ⟨by simp [s], ?_⟩
  --> M : Matrix κ κ ℝ;  s : Mᵀ = M;  h : x ⬝ᵥ x < x ⬝ᵥ M *ᵥ x
  --> ⊢ x ⬝ᵥ x < x ⬝ᵥ ((1 + c) • (M * M) - c • M) *ᵥ x
  simp only [sub_mulVec, smul_mulVec, dotProduct_sub, dotProduct_smul, smul_eq_mul]; rw [← mulVec_mulVec, dotProduct_mulVec, ← mulVec_transpose, s]
  --> ⊢ x ⬝ᵥ x < (1 + c) * M *ᵥ x ⬝ᵥ M *ᵥ x - c * x ⬝ᵥ M *ᵥ x
  have := dotProduct_self_star_nonneg (M *ᵥ x - x); simp [dotProduct_comm _ x] at this; /-> this : x ⬝ᵥ M *ᵥ x ≤ M *ᵥ x ⬝ᵥ M *ᵥ x - x ⬝ᵥ M *ᵥ x + x ⬝ᵥ x -/ nlinarith
lemma Expands.trace (h : Expands R x A) : 1 < (A * A).trace := by
  obtain ⟨X, rfl, s, h⟩ := h; rw [← Matrix.mul_assoc, trace_mul_comm, Matrix.mul_assoc, ← Matrix.mul_assoc]; generalize Rᵀ * X = M at *
  --> X : Matrix ι κ ℝ;  M : Matrix κ κ ℝ;  s : Mᵀ = M;  h : x ⬝ᵥ x < x ⬝ᵥ M *ᵥ x  ⊢ 1 < (M * M).trace
  have p : 0 ≤ x ⬝ᵥ x := dotProduct_self_star_nonneg x
  have : (x ⬝ᵥ M *ᵥ x) ^ 2 ≤ (M * Mᵀ).trace * (x ⬝ᵥ x) ^ 2 := by
    have := sum_mul_sq_le_sq_mul_sq univ (fun p : κ × κ => M p.1 p.2) fun p => x p.1 * x p.2
    --> this : (∑ i, M i.1 i.2 * (x i.1 * x i.2)) ^ 2 ≤ (∑ i, M i.1 i.2 ^ 2) * ∑ i, (x i.1 * x i.2) ^ 2
    simp only [Fintype.sum_prod_type, mul_pow, ← sum_mul_sum] at this
    --> this : (∑ x_1, ∑ x_2, M x_1 x_2 * (x x_1 * x x_2)) ^ 2 ≤ (∑ x, ∑ x_1, M x x_1 ^ 2) * ((∑ i, x i ^ 2) * ∑ i, x i ^ 2)
    simpa only [Matrix.trace, Matrix.diag, Matrix.mul_apply, transpose_apply, dotProduct, mulVec, sq, mul_left_comm (M _ _), ← mul_sum] using this
  contrapose! h; grw [s, h, one_mul] at this; /-> this : (x ⬝ᵥ M *ᵥ x) ^ 2 ≤ (x ⬝ᵥ x) ^ 2;  h : (M * M).trace ≤ 1  ⊢ x ⬝ᵥ M *ᵥ x ≤ x ⬝ᵥ x -/ exact le_of_sq_le_sq this p
end

variable [Inst]
lemma zform_ok (s e γ δ b) (t0 : 0 < t) (t1 : t ≤ 1) (a0 : 0 ≤ ta) (c0 : 0 ≤ tc) (hz : |z| ≤ a) (d0 : 0 ≤ Lip (e / 2) * EZ s e) (d1 : a * (Lip (e / 2) * EZ s e) ≤ 1) :
    let F d := zform s e d a t ta tc b (z * b * 0.5)
    ∃ P N, 0 ≤ P ∧ 0 ≤ N ∧ 0 ≤ F 3 ∧ EN s e * P + EN s (mate e) * N = F 0 * γ ^ 2 - 2 * F 1 * γ * δ + F 2 * δ ^ 2 ∧ -QF t ta tc z b γ δ ≤ N ∧
    ∀ d, |d| ≤ Lip (e / 2) * EZ s e → |z - d| ≤ a → ph (z - d) * (QF t ta tc (z - d) (b + d) γ δ - 2 * (b + d) * γ) ≤ ph z * (P - 2 * b * γ + d ^ 2 * F 3) := by
  simp only [zform, rnd_eq, Nat.reduceEqDiff, if_true, if_false]; have A := (abs_nonneg _).trans hz
  --> A : 0 ≤ a  ⊢ (long)
  have K : 0 ≤ 0.25 * t * min 1 (0.25 * b * b) ∧ 0 ≤ 1 - 4 * (0.25 * t * min 1 (0.25 * b * b)) := ⟨by rw [mul_assoc _ b, ← sq]; positivity, by grw [min_le_left]; /-> ⊢ 0 ≤ 1 - 4 * (0.25 * t * 1) -/ linarith⟩
  generalize 0.25 * t * _ = k, Lip _ * _ = u at *; obtain ⟨k0, k1⟩ := K; generalize hc : (1 - 2 * k) / _ = c
  --> k u : ℝ;  d0 : 0 ≤ u;  d1 : a * u ≤ 1;  k0 : 0 ≤ k;  k1 : 0 ≤ 1 - 4 * k;  c : ℝ
  --> hc : (1 - 2 * k) / (t + k) = c  ⊢ (long)
  let N (z b : ℝ) := k * ((1 - z * b / 2) * δ - γ) ^ 2 + δ ^ 2 * (((t + k) * c ^ 2 + (1 - 4 * k) + 4 * ta) * (z * b / 2) ^ 2 + tc * b ^ 2)
  have n (z b) : 0 ≤ N z b := by positivity
  have Q (z b) : QF t ta tc z b γ δ = (t + k) * ((1 + (1 + c) * z * b / 2) * δ - γ) ^ 2 - N z b := by simp only [N, QF, kap, ← hc]; norm_num; /-> ⊢ t * γ ^ 2 - 2 * δ * ((t + (1 + t) * (z * b * (1 / 2))) * γ) + δ ^ 2 * (t + (1 + t) * (2 * (z * b * (1 / 2)) + (z * b * (1 / 2)) ^ 2) - 4 * ta * (z * b * (1 / 2)) ^ 2 - tc * b ^ 2) = (t + k) * ((1 + (1 + (1 - 2 * k) / (t + k)) * z * b / 2) * δ - γ) ^ 2 - (k * ((1 - z * b / 2) * δ - γ) ^ 2 + δ ^ 2 * (((t + k) * ((1 - 2 * k) / (t + k)) ^ 2 + (1 - 4 * k) + 4 * ta) * (z * b / 2) ^ 2 + tc * b ^ 2)) -/ field
  refine ⟨(1 + 2 * a * u) * ((t + k) * (1.0625 * ((1 + (1 + c) * z * b / 2) * δ - γ) ^ 2 + 4.25 * ((1 + c) * δ) ^ 2 * (u * (a + |b|)) ^ 2)) + t * γ ^ 2 / 8, N z b,
    by positivity, n z b, by positivity, by simp only [N]; ring, by simp [Q]; positivity, fun d h l => ?_⟩
  --> d : ℝ;  h : |d| ≤ u;  l : |z - d| ≤ a
  --> ⊢ … ≤ ph z * ((1 + 2 * a * u) * ((t + k) * (1.0625 * ((1 + (1 + c) * z * b / 2) * δ - γ) ^ 2 + 4.25 * ((1 + c) * δ) ^ 2 * (u * (a + |b|)) ^ 2)) + t * γ ^ 2 / 8 - 2 * b * γ + d ^ 2 * (((1 + 2 * a * u) * (1 + a * |b|)) ^ 2 * 8 / t))
  have X : |(z ^ 2 - (z - d) ^ 2) / 2| ≤ a * |d| := by
    rw [sq_sub_sq]; simp [abs_div]; grw [abs_add_le, hz, l]; /-> ⊢ (a + a) * |d| / 2 ≤ a * |d| -/ linarith
  rw [ph_eq _ z, mul_assoc]; gcongr; generalize (z ^ 2 - _) / 2 = x at *
  --> x : ℝ;  X : |x| ≤ a * |d|  ⊢ rexp x * … ≤ … + …
  have r : 1 ≤ 1 + 2 * a * u := by simp; /-> ⊢ 0 ≤ 2 * a * u -/ positivity
  have E : exp x ≤ 1 + 2 * a * u := by grw [h] at X; /-> X : |x| ≤ a * u -/ linarith [(abs_le.1 (abs_exp_sub_one_le (X.trans d1))).2]
  have D : |exp x * d + (exp x - exp 0) * b| ≤ |d| * ((1 + 2 * a * u) * (1 + a * |b|)) := by
    grw [abs_add_le, abs_mul, abs_mul, exp_diff, abs_exp, sub_zero, X, E, exp_zero.trans_le r]; /-> ⊢ (1 + 2 * a * u) * |d| + a * |d| / 2 * (1 + 2 * a * u + (1 + 2 * a * u)) * |b| ≤ … -/ linarith
  have B : |d * (z - d - b)| ≤ u * (a + |b|) := by grw [abs_mul, h, abs_sub, l]
  replace D := sqle D; rw [mul_pow, sq_abs] at D; generalize 1 + 2 * a * u = r at *
  --> r : 1 ≤ r✝;  E : rexp x ≤ r✝
  --> D : (rexp x * d + (rexp x - rexp 0) * b) ^ 2 ≤ d ^ 2 * (r✝ * (1 + a * |b|)) ^ 2
  --> ⊢ … ≤ r✝ * … + t * γ ^ 2 / 8 - 2 * b * γ + d ^ 2 * ((r✝ * (1 + a * |b|)) ^ 2 * 8 / t)
  grw [← mul_div_assoc (d ^ 2), ← mul_assoc (d ^ 2), ← D, ← E, ← sqle B, Q, ← n]; clear * - t0 k0
  --> ⊢ rexp x * ((t + k) * ((1 + (1 + c) * (z - d) * (b + d) / 2) * δ - γ) ^ 2 - 0 - 2 * (b + d) * γ) ≤ rexp x * ((t + k) * (… + 4.25 * ((1 + c) * δ) ^ 2 * (d * (z - d - b)) ^ 2)) + t * γ ^ 2 / 8 - 2 * b * γ + (rexp x * d + (rexp x - rexp 0) * b) ^ 2 * 8 / t
  have (y : ℝ) : -2 * y * γ ≤ t * γ ^ 2 / 8 + y ^ 2 * 8 / t := by field_simp; /-> ⊢ -(2 * y * γ * t * 8) ≤ γ ^ 2 * t ^ 2 + y ^ 2 * 8 ^ 2 -/ linarith [sq_nonneg (t * γ + 8 * y)]
  linarith [this (exp x * d + (exp x - exp 0) * b), congr($exp_zero * b * γ), show 0 ≤ exp x * (t + k) * ((1 + (1 + c) * z * b / 2) * δ - γ - 8 * (1 + c) * δ * d * (z - d - b)) ^ 2 by positivity]

end
end

section -- L.RB

/-! A lower bound of the cost of each state that is quadratic in the deviation γ of g at the nodes. -/
noncomputable section
set_option maxHeartbeats 400000
open MeasureTheory Real Finset Numerics
variable {w : Wd} {s j p i e k t : ℕ} {a u v x δ : ℝ} {m : ℕ → ℕ} {γ F G H : ℕ → ℕ → ℝ} [Inst]
def SM (m : ℕ → ℕ) (F : ℕ → ℕ → ℝ) := ∑ p ∈ range nP, ∑ i ∈ range (m p), NW p i * F p i
lemma SM_lin : SM m F + SM m G = SM m (fun p i => F p i + G p i) ∧ SM m F - SM m G = SM m fun p i => F p i - G p i := by simp [SM, mul_add, mul_sub, sum_add_distrib]
lemma SM_mul : a * SM m F = SM m (fun p i => a * F p i) ∧ SM m F * a = SM m fun p i => F p i * a := by simp [SM, mul_sum, sum_mul, mul_assoc, mul_left_comm]
lemma SM_sum {F : ℕ → ℕ → ℕ → ℝ} : ∑ j ∈ range k, SM m (F j) = SM m fun p i => ∑ j ∈ range k, F j p i := by simp [SM, mul_sum, sum_comm (s := range k)]
macro "smerge" : tactic => `(tactic| try simp only [SM_lin, SM_mul, SM_sum])
lemma SM_ext (n : ℕ → ℕ) (h : ∀ p, m p ≤ n p) : SM m F = SM n fun p i => if i < m p then F p i else 0 := by simp [SM, sum_lt, h]
def al (p : ℕ) := RN (PRule p)
lemma deg_le (j p) : deg j p ≤ wv j 12 := by simp only [deg]; split; /-> h✝ : used j p = 0  ⊢ 0 ≤ wv j 12 -/ exacts [Nat.zero_le _, min_le_left ..]
lemma used_le (j p) : used j p ≤ al p := by unfold used al; /-> ⊢ (if Need j p = 0 then 0 else RN (PRule p)) ≤ RN (PRule p) -/ split <;> simp
def Lin (γ : ℕ → ℕ → ℝ) (j u) := SM (used j) fun p i => ph (NZ j p i - u) * ((NE j p i + u) * γ p i)
def AQ (γ : ℕ → ℕ → ℝ) (s j u) := SM (used j) fun p i => ph (NZ j p i - u) * (TH s j p i * γ p i ^ 2)
def Lam (γ : ℕ → ℕ → ℝ) (s j u) := SM (used j) fun p i => ph (NZ j p i - u) * ((TH s j p i + (1 + TH s j p i) * ((NZ j p i - u) * (NE j p i + u) * 0.5)) * γ p i)
def GG (γ : ℕ → ℕ → ℝ) (s) := SM al fun p i => PL s p i * γ p i ^ 2
def kk (s j u) := Stiff j + NF j (s + 2) u
def bs (j) (a u : ℝ) := a ^ 2 / 16 + NF j 0 u - WE j - paid j - bigK * (a / 8 + NF j 1 u) ^ 2
def LD (γ s j u) (δ : ℝ) := AQ γ s j u - 2 * Lin γ j u - 2 * δ * Lam γ s j u + δ ^ 2 * kk s j u
def LX (γ s j u) := AQ γ s j u - 2 * Lin γ j u - Lam γ s j u ^ 2 / kk s j u
def NN (γ : ℕ → ℕ → ℝ) (j u) := SM (used j) fun p i => ph (NZ j p i - u) * (NE j p i + u - γ p i) ^ 2
def RV (γ : ℕ → ℕ → ℝ) (s j k) := SM (kept j k) fun p i => row s j k p i * γ p i
def LT' (γ s j u) := ∑ k ∈ range (rows j), basis k (u - WM j) * RV γ s j k
def DE (γ s e) := LT' γ s (e / 2) (EU e) / least s (e / 2) (ED e (s + 2))
def ZS (γ : ℕ → ℕ → ℝ) (s e d) := SM (used (e / 2)) fun p i => zone s e d p i * γ p i ^ (2 - d)
def ZC (γ s e) := EC s e * DE γ s e ^ 2 - 2 * DE γ s e * ZS γ s e 1
def DLin (γ e) := Lin γ (mate e / 2) (EU (mate e)) - Lin γ (e / 2) (EU e)
def gam (w : Wd) (p i) := w.g (NY p i) - GT p i
lemma NF_eq : NF j k u = SM (used j) fun p i => ph (NZ j p i - u) * WP j k p i u := rfl
@[simp] lemma SZ_eq : SZ j p i = NZ j p i ∧ SB j p i = NE j p i := by simp [SZ, SB]
lemma WP_eq : WP j 0 p i u = (NE j p i + u) ^ 2 ∧ WP j 1 p i u = (NZ j p i - u) * (NE j p i + u) ^ 2 + 2 * (NE j p i + u) := by
  constructor <;> simp [WP, wgt, sum_range_succ, timessq, pick] <;> ring
lemma WP_two : WP j (s + 2) p i u = kap (TH s j p i) (TA s j p i) (TC s j) (NE j p i + u) ((NZ j p i - u) * (NE j p i + u) * 0.5) := by
  simp [WP, wgt, sum_range_succ, timessq, pick, curve, kap]; ring
lemma LD_eq : LD γ s j u δ = δ ^ 2 * Stiff j + SM (used j) fun p i =>
    ph (NZ j p i - u) * (QF (TH s j p i) (TA s j p i) (TC s j) (NZ j p i - u) (NE j p i + u) (γ p i) δ - 2 * (NE j p i + u) * γ p i) := by
  rw [LD, kk, mul_add, add_left_comm, AQ, Lin, Lam, NF_eq]; smerge; congr! 4; rw [WP_two, QF]; ring
lemma RV_succ : RV γ s j (k + 1) = SM (used j) fun p i => row s j (k + 1) p i * γ p i := by simp [RV, SM, kept]
lemma WF_pos (j k) : 0 ≤ WF j k := by simp [WF]
lemma WW_le (s j) : 0 ≤ WW s j ∧ WW s j ≤ WF j 0 := by unfold WW; /-> ⊢ (0 ≤ if s = 0 then WF j 0 else min (WF j 0) (4.5 * WF j 1)) ∧ (if s = 0 then WF j 0 else min (WF j 0) (4.5 * WF j 1)) ≤ WF j 0 -/ split <;> norm_num [WF_pos]
lemma zmax_ge (h : |u| ≤ WH j) (p i) : |NZ j p i - u| + WF j 0 / 2 ≤ zmax j p i := by grw [abs_sub, h]; /-> ⊢ |NZ j p i| + WH j + WF j 0 / 2 ≤ zmax j p i -/ simp [zmax, WZ, add_assoc]
lemma mate_eq (h : e < 2 * nW) : mate e < 2 * nW ∧ mate (mate e) = e ∧ EX (mate e) = EX e := by
  unfold EX; /-> ⊢ mate e < 2 * nW ∧ mate (mate e) = e ∧ WX ((mate e + 1) / 2) = WX ((e + 1) / 2) -/ refine ⟨?_, ?_, congrArg _ ?_⟩ <;> unfold mate <;> split_ifs <;> omega
lemma ES_ge (e) : 0 < ES e := by norm_num [ES]
lemma EM_pos (e) : 0 ≤ EM e := by simp [EM]
lemma EZ_le (s e) : 0 ≤ EZ s e ∧ EZ s e ≤ EZ 0 e := by
  haves ES_ge e, EM_pos e; constructor; unfold EZ swing WF; rw [rnd_eq]; positivity; unfold EZ; /-> this✝¹ : 0 < ES e;  this✝ : 0 ≤ EM e  ⊢ (if s = 0 then ↑(wv (e / 2) (8 + e % 2)) / 1048576 else min (↑(wv (e / 2) (8 + e % 2)) / 1048576) (rnd ((EM e + swing (e / 2) + swing (mate e / 2)) / ES e) 1026)) ≤ if 0 = 0 then ↑(wv (e / 2) (8 + e % 2)) / 1048576 else min (↑(wv (e / 2) (8 + e % 2)) / 1048576) (rnd ((EM e + swing (e / 2) + swing (mate e / 2)) / ES e) 1026) -/ split <;> simp
lemma EP_pos (s e) : 0 < EP s e := by simp [EP, sexp, nrm_pos, exp_pos]
lemma EN_pos (s e) : 0 ≤ EN s e := by simp [EN, EP_pos, EZ_le]
lemma least_ge (s j a) : 0.5 ≤ least s j a := by simp [least]

class Ok : Prop extends Rules where
  sh : shapeok = 1
  K : 4 ≤ bigK
  nS : 0 < nS
  well : ∀ j < nW, WF j 0 < 1 ∧ WH j ≤ 1 ∧ ∀ p < nP, ∀ i < used j p, WF j 0 * zmax j p i < 2
  pass : ∀ s < Numerics.nS, passok s = 1
  side : ∀ e < 2 * nW, sideok e (Numerics.flip iQ (e + 1)) (wv (e / 2) (6 + e % 2)) (wv (e / 2) 10) = 1
variable [Ok]
instance okShape : Fact (shapeok = 1) := ⟨Ok.sh⟩
lemma SM_le (h : ∀ p < nP, ∀ i < m p, F p i ≤ G p i) : SM m F ≤ SM m G := sumle fun p a => sumle fun i b => mul_le_mul_of_nonneg_left (h p a i b) (NW_pos a i)
lemma SM_pos (h : ∀ p < nP, ∀ i < m p, 0 ≤ G p i) : 0 ≤ SM m G := (SM_le h).trans' (by simp [SM])
lemma SM_cs (h : ∀ p < nP, ∀ i < m p, 0 ≤ F p i ∧ 0 ≤ G p i ∧ H p i ^ 2 ≤ F p i * G p i) : SM m H ^ 2 ≤ SM m F * SM m G := by
  refine le_of_not_gt fun k => (discrim_le_zero (a := SM m F) (b := 2 * SM m H) (c := SM m G) fun x => ?_).not_gt (by rw [discrim]; /-> k : SM m F * SM m G < SM m H ^ 2  ⊢ 0 < (2 * SM m H) ^ 2 - 4 * SM m F * SM m G -/ linarith)
  --> k : SM m F * SM m G < SM m H ^ 2;  x : ℝ  ⊢ 0 ≤ SM m F * (x * x) + 2 * SM m H * x + SM m G
  smerge; /-> ⊢ 0 ≤ SM m fun p i => F p i * (x * x) + 2 * H p i * x + G p i -/ exact SM_pos fun p a i b => let ⟨a, b, c⟩ := h p a i b; by linarith only [qf a b c x 1]
lemma Maj.SM {f : ℕ → ℕ → ℝ → ℝ} (h : ∀ p < nP, ∀ i < m p, Maj a v (f p i) (F p i)) : Maj a v (fun x => SM m fun p i => f p i x) (SM m F) :=
  .sum fun p a => .sum fun i b => ((Maj.const _).mono (abs_of_nonneg (NW_pos (mem_range.1 a) i)).le).mul (h p (mem_range.1 a) i (mem_range.1 b))
lemma Stiff_pos (j) : 0 ≤ Stiff j := by grw [Stiff, ← Ok.K, ← WF_pos]; /-> ⊢ 0 ≤ 1 / 16 + 0 - 1 / (4 * 4) -/ norm_num
lemma Lip_pos (h : j < nW) : 0 ≤ Lip j := by have := XR_pos h; rw [Lip, rnd_eq]; /-> this : 0 < XR j  ⊢ 0 ≤ (∑ k ∈ range (wv j 4), |num (wv j 3 + 1 + k)| * ↑k) / XR j -/ positivity
lemma uref_lip (h : j < nW) (p : |u| ≤ 1) (q : x ∈ Set.Icc (WX j) (WX (j + 1))) : |Uf j x - uref j u| ≤ Lip j * |x - (XM j + XR j * u)| := by
  have r := XR_pos h; simp only [Uf, uref, poly_eq, WX_eq j, Set.mem_Icc] at *
  --> r : 0 < XR j;  q : XM j - XR j ≤ x ∧ x ≤ XM j + XR j
  --> ⊢ |∑ k ∈ range (wv j 4), num (wv j 3 + 1 + k) * ((x - XM j) / XR j) ^ k - ∑ k ∈ range (wv j 4), num (wv j 3 + 1 + k) * u ^ k| ≤ Lip j * |x - (XM j + XR j * u)|
  grw [poly_lip _ _ (by rw [abs_le]; constructor <;> field_simp <;> linarith) p, div_sub' r.ne']; simp [Lip, abs_div, abs_of_pos r]; ring_nf; /-> ⊢ (∑ x ∈ range (wv j 4), |num (1 + wv j 3 + x)| * ↑x) * |x - XM j - XR j * u| * (XR j)⁻¹ ≤ (∑ x ∈ range (wv j 4), |num (1 + wv j 3 + x)| * ↑x) * |x - XM j - XR j * u| * (XR j)⁻¹ -/ rfl
lemma EX_eq (e) : EX e = XM (e / 2) + XR (e / 2) * outward e 1 := by
  rw [EX, outward]; /-> ⊢ WX ((e + 1) / 2) = XM (e / 2) + XR (e / 2) * if e % 2 = 0 then -1 else 1 -/ split <;> [rw [show (e + 1) / 2 = e / 2 by omega]; rw [show (e + 1) / 2 = e / 2 + 1 by omega]] <;> linarith [WX_eq (e / 2)]
@[simp] lemma abs_out : |outward e x| = |x| := by rw [outward]; /-> ⊢ |if e % 2 = 0 then -x else x| = |x| -/ split <;> simp
lemma EU_le (h : e < 2 * nW) : |EU e| ≤ WH (e / 2) := by
  replace h : e / 2 < nW := by omega
  have r := XR_pos h
  --> r : 0 < XR (e / 2)
  simpa [EU, Uf, EX_eq, r.ne'] using ((Uf_maj h 1).mono (shape.2 _ h).2).le (t := EX e) (by simp [EX_eq, abs_of_pos r])
lemma ED_err (h : e < 2 * nW) (k) : |NF (e / 2) k (EU e) - ED e k| ≤ FE (e / 2) k := by simpa [ED, AF] using NF_err (EU_le h) k
lemma base_le (p : |NF j 0 u - v| ≤ FE j 0) (q : |NF j 1 u - x| ≤ FE j 1) (a) : base j a v x ≤ bs j a u := by
  have := Ok.K; grw [base, bs, ← q, ← sqle (abs_add_le ..)]; /-> this : 4 ≤ bigK  ⊢ a ^ 2 / 16 + v - FE j 0 - WE j - paid j - bigK * (a / 8 + x + (NF j 1 u - x)) ^ 2 ≤ a ^ 2 / 16 + NF j 0 u - WE j - paid j - bigK * (a / 8 + NF j 1 u) ^ 2 -/ linarith [abs_le.1 p]
lemma TH_le (s) (h : j < nW) (a : p < nP) (b : i < used j p) : 0 < TH s j p i ∧ TH s j p i ≤ 1 ∧ 0 ≤ TA s j p i ∧ TA s j p i ≤ 0.5 ∧ 0 ≤ TC s j ∧ TC s j ≤ 1 := by
  obtain ⟨⟨c, -, d⟩, e, f⟩ := Ok.well j h, WW_le s j; replace d := d p a i b
  --> c : WF j 0 < 1;  e : 0 ≤ WW s j;  f : WW s j ≤ WF j 0;  d : WF j 0 * zmax j p i < 2
  have z : 0 ≤ zmax j p i := by unfold zmax WZ WF WH; /-> ⊢ 0 ≤ |SZ j p i| + (↑(wv j 1) / 1048576 + |wr (im inst 1 + j) 0| / 2) -/ positivity
  grw [← f] at c d; have := mul_facts e z; simp only [TH, TA, TC, b, if_true, rnd_eq, damp]
  --> c : WW s j < 1;  d : WW s j * zmax j p i < 2;  this : 0 ≤ (WW s j - 0) * (zmax j p i - 0)
  --> ⊢ 0 < (1 - 0.5 * WW s j * zmax j p i) ^ 2 * (1 - WW s j * ((1 + WW s j) / 2)) ∧ (1 - 0.5 * WW s j * zmax j p i) ^ 2 * (1 - WW s j * ((1 + WW s j) / 2)) ≤ 1 ∧ 0 ≤ WW s j * zmax j p i / 12 ∧ WW s j * zmax j p i / 12 ≤ 0.5 ∧ 0 ≤ (1 + WW s j) / 2 ∧ (1 + WW s j) / 2 ≤ 1
  refine ⟨mul_pos (pow_pos ?_ _) ?_, mul_le_one₀ (pow_le_one₀ ?_ ?_) ?_ ?_, ?_, ?_, ?_, ?_⟩ <;> nlinarith only [c, d, e, this]

section
variable (hs : s < nS)
include hs
lemma pass_ok : 0 < Margin s ∧ (∀ p < nP, ∀ i < al p, 0 < PL s p i ∧ 0 < Dens p i) ∧ (∀ j < nW, convex s j = 1) ∧ ∀ e < 2 * nW, 0 < EL s e := by
  have := Ok.pass s hs; rw [passok, flag_eq] at this; /-> this : 0 < Margin s ∧ (∀ p < nP, ∀ i < RN (PRule p), 0 < PL s p i ∧ 0 < Dens p i) ∧ (∀ j < nW, convex s j = 1) ∧ (∀ e < 2 * nW, 0 < EL s e) ∧ 0 < theta s ∧ ∑ a ∈ range aN, ∑ b ∈ range aN, aB0 s b a * aB0 s a b ≤ 1 -/ exact ⟨this.1, this.2.1, this.2.2.1, this.2.2.2.1⟩
lemma PL_pos (a : p < nP) (b : i < al p) : 0 < PL s p i := ((pass_ok hs).2.1 p a i b).1
lemma NS_sq (a : p < nP) (b : i < al p) : NS s p i ^ 2 = NW p i / PL s p i := by rw [NS, sq_sqrt (div_nonneg (NW_pos a i) (PL_pos hs a b).le)]
lemma GG_pos (γ) : 0 ≤ GG γ s := SM_pos fun p a i b => by have := PL_pos hs a b; /-> this : 0 < PL s p i  ⊢ 0 ≤ PL s p i * γ p i ^ 2 -/ positivity
lemma GG_ge (j) : SM (used j) (fun p i => PL s p i * γ p i ^ 2) ≤ GG γ s := by
  rw [SM_ext _ (used_le j)]; /-> ⊢ (SM al fun p i => if i < used j p then PL s p i * γ p i ^ 2 else 0) ≤ GG γ s -/ exact SM_le fun p a i b => by have := PL_pos hs a b; split; rfl; /-> p : ℕ;  a : p < nP;  i : ℕ;  b : i < al p;  this : 0 < PL s p i;  h✝ : ¬i < used j p  ⊢ 0 ≤ PL s p i * γ p i ^ 2 -/ positivity
variable (hj : j < nW)
include hj
lemma Rem_ok (γ u) : (Lam γ s j u - LT' γ s j u) ^ 2 ≤ Rem s j u * GG γ s := by
  obtain ⟨d, rfl⟩ : ∃ d, u = WM j + d := ⟨u - WM j, by simp⟩
  --> ⊢ (Lam γ s j (WM j + d) - LT' γ s j (WM j + d)) ^ 2 ≤ Rem s j (WM j + d) * GG γ s
  have : 0 ≤ Rem s j (WM j + d) := by simp only [Rem, Rest]; /-> ⊢ 0 ≤ ∑ x ∈ range nP, if used j x = 0 then 0 else (∑ i ∈ range (used j x), (NS s x i * rtail j x i) ^ 2) * (|rnd (WM j + d - WM j) 1056| ^ (deg j x + 2) * cexp ((PZ j x + |WM j|) * |rnd (WM j + d - WM j) 1056|)) ^ 2 -/ positivity
  have P {p i} (b : i < used j p) := b.trans_le (used_le j p)
  --> P : ∀ {p i : ℕ}, i < used j p → i < al p
  have E : Rem s j (WM j + d) = SM (used j) fun p i => (|d| ^ (deg j p + 2) * rtail j p i * exp ((PZ j p + |WM j|) * |d|)) ^ 2 / PL s p i := by
    simp [Rem, SM, Rest, rows, mul_sum, sum_mul]; congr! 1 with p a; split; /-> p : ℕ;  a : p ∈ range nP;  h✝ : used j p = 0  ⊢ 0 = ∑ x ∈ range (used j p), NW p x * ((|d| ^ (deg j p + 2) * rtail j p x * rexp ((PZ j p + |WM j|) * |d|)) ^ 2 / PL s p x) -/ simp [*]
    --> p : ℕ;  a : p ∈ range nP;  h✝ : ¬used j p = 0
    --> ⊢ ∑ i ∈ range (used j p), (NS s p i * rtail j p i) ^ 2 * (|d| ^ (deg j p + 2) * rexp ((PZ j p + |WM j|) * |d|)) ^ 2 = ∑ x ∈ range (used j p), NW p x * ((|d| ^ (deg j p + 2) * rtail j p x * rexp ((PZ j p + |WM j|) * |d|)) ^ 2 / PL s p x)
    congr! 1 with i b; rw [mul_pow, NS_sq hs (mem_range.1 a) (P (mem_range.1 b))]; /-> i : ℕ;  b : i ∈ range (used j p)  ⊢ NW p i / PL s p i * rtail j p i ^ 2 * … = NW p i * ((|d| ^ (deg j p + 2) * rtail j p i * rexp ((PZ j p + |WM j|) * |d|)) ^ 2 / PL s p i) -/ ring
  grw [← GG_ge hs j, E, LT', show rows j = wv j 12 + 2 + 3 by rw [rows], sum_range_succ', sum_range_succ', sum_range_succ', Lam]
  have n (k) : ¬k + 3 < 3 := by omega
  simp only [basis, Nat.add_assoc, Nat.reduceAdd, n, Nat.reduceLT, if_true, if_false, zero_mul, add_zero, RV_succ]; conv_lhs => simp only [SM_lin, SM_mul, SM_sum]
  refine SM_cs fun p a i b => ?_; have := PL_pos hs a (P b); refine ⟨by positivity, by positivity, ?_⟩
  --> p : ℕ;  a : p < nP;  i : ℕ;  b : i < used j p;  this : 0 < PL s p i
  --> ⊢ (ph (NZ j p i - (WM j + d)) * ((TH s j p i + (1 + TH s j p i) * ((NZ j p i - (WM j + d)) * (NE j p i + (WM j + d)) * 0.5)) * γ p i) - ∑ j_1 ∈ range (wv j 12 + 2), sexp (-(WM j + d - WM j) ^ 2 / 2) * rnd (WM j + d - WM j) 1030 ^ (j_1 + 3 - 3) * (row s j (j_1 + 3) p i * γ p i)) ^ 2 ≤ (|d| ^ (deg j p + 2) * rtail j p i * rexp ((PZ j p + |WM j|) * |d|)) ^ 2 / PL s p i * (PL s p i * γ p i ^ 2)
  rw [← mul_assoc _ (PL ..), div_mul_cancel₀ _ this.ne', ← sq_abs (γ p i), ← mul_pow]; apply sqle; clear E
  --> ⊢ |… - …| ≤ |d| ^ (deg j p + 2) * rtail j p i * rexp ((PZ j p + |WM j|) * |d|) * |γ p i|
  obtain ⟨t0, t1, -⟩ := TH_le s hj a b; have T : |0.5 * (1 + TH s j p i)| ≤ 1 := abs_le.2 ⟨by linarith, by linarith⟩
  --> t0 : 0 < TH s j p i;  t1 : TH s j p i ≤ 1
  simp only [row, rtail, MK, b, n, if_true, if_false, Nat.succ_ne_zero, sexp, rnd_eq, SZ_eq, norm0_eq, Nat.add_sub_cancel, rows, ← sub_sub (NZ ..), ← add_assoc (NE ..), add_sub_cancel_left]
  have Z := (abs_sub _ (WM j)).trans (add_le_add_left (NZ_le a j i) _); generalize NZ j p i - _ = z, NE j p i + _ = b, TH s j p i = t at *
  --> z b t : ℝ;  t0 : 0 < t;  t1 : t ≤ 1;  T : |0.5 * (1 + t)| ≤ 1;  Z : |z| ≤ PZ j p + |WM j|  ⊢ (long)
  simp only [mul_ite, ite_mul, zero_mul, mul_zero, sum_lt (Nat.add_le_add_right (deg_le j p) 2)]; generalize deg j p = n
  --> n : ℕ
  --> ⊢ |ph (z - d) * ((t + (1 + t) * ((z - d) * (b + d) * 0.5)) * γ p i) - ∑ k ∈ range (n + 2), rexp (-d ^ 2 / 2) * d ^ k * (nrm * rexp (-0.5 * z ^ 2) * rcoef (k + 3) z (t + 0.5 * (1 + t) * z * b) (0.5 * (1 + t) * (z - b)) (-(0.5 * (1 + t))) * γ p i)| ≤ |d| ^ (n + 2) * (nrm * rexp (-0.5 * z ^ 2) * rcoef (n + 5) |z| (1 + |z| * |b|) (|z| + |b|) 1) * rexp ((PZ j p + |WM j|) * |d|) * |γ p i|
  have K := @rcoef_tail (t + 0.5 * (1 + t) * z * b) (0.5 * (1 + t) * (z - b)) (-(0.5 * (1 + t))) d z n (1 + |z| * |b|) (|z| + |b|) 1
    (by grw [abs_add_le, abs_mul, abs_mul, T]; simpa [abs_of_pos t0]) (by grw [abs_mul, T, abs_sub, one_mul]) (by rwa [abs_neg])
  --> K : |(t + 0.5 * (1 + t) * z * b + 0.5 * (1 + t) * (z - b) * d + -(0.5 * (1 + t)) * d ^ 2) * rexp (z * d) - ∑ k ∈ range (n + 2), rcoef (k + 3) z (t + 0.5 * (1 + t) * z * b) (0.5 * (1 + t) * (z - b)) (-(0.5 * (1 + t))) * d ^ k| ≤ |d| ^ (n + 2) * rcoef (n + 5) |z| (1 + |z| * |b|) (|z| + |b|) 1 * rexp (|z| * |d|)
  have R : 0 ≤ rcoef (n + 5) |z| (1 + |z| * |b|) (|z| + |b|) 1 := by simp only [rcoef, rtay, tay_eq]; /-> ⊢ 0 ≤ (((1 + |z| * |b|) * if n + 5 < 3 then 0 else |z| ^ (n + 5 - 3) / ↑(n + 5 - 3).factorial) + (|z| + |b|) * if n + 5 < 4 then 0 else |z| ^ (n + 5 - 4) / ↑(n + 5 - 4).factorial) + 1 * if n + 5 < 5 then 0 else |z| ^ (n + 5 - 5) / ↑(n + 5 - 5).factorial -/ positivity
  trans |ph z * γ p i * exp (-d ^ 2 / 2)| * (|d| ^ (n + 2) * rcoef (n + 5) |z| (1 + |z| * |b|) (|z| + |b|) 1 * exp (|z| * |d|))
  --> ⊢ … ≤ |ph z * γ p i * rexp (-d ^ 2 / 2)| * (|d| ^ (n + 2) * … * rexp (|z| * |d|))
  · refine (le_of_eq ?_).trans (mul_le_mul_of_nonneg_left K (abs_nonneg _)); rw [← abs_mul, mul_sub _ _ (∑ _ ∈ _, _), mul_sum, ph_sub, ph]; /-> ⊢ |nrm * rexp (-z ^ 2 / 2) * rexp (-d ^ 2 / 2) * rexp (z * d) * … - …| = |nrm * rexp (-z ^ 2 / 2) * γ p i * rexp (-d ^ 2 / 2) * ((t + 0.5 * (1 + t) * z * b + 0.5 * (1 + t) * (z - b) * d + -(0.5 * (1 + t)) * d ^ 2) * rexp (z * d)) - ∑ i_1 ∈ range (n + 2), nrm * rexp (-z ^ 2 / 2) * γ p i * rexp (-d ^ 2 / 2) * (rcoef (i_1 + 3) z (t + 0.5 * (1 + t) * z * b) (0.5 * (1 + t) * (z - b)) (-(0.5 * (1 + t))) * d ^ i_1)| -/ congr! 2 <;> [ring; (congr! 1; /-> a✝ : x✝ ∈ range (n + 2)  ⊢ rexp (-d ^ 2 / 2) * d ^ x✝ * (nrm * rexp (-0.5 * z ^ 2) * rcoef (x✝ + 3) z (t + 0.5 * (1 + t) * z * b) (0.5 * (1 + t) * (z - b)) (-(0.5 * (1 + t))) * γ p i) = … * (rcoef (x✝ + 3) z (t + 0.5 * (1 + t) * z * b) (0.5 * (1 + t) * (z - b)) (-(0.5 * (1 + t))) * d ^ x✝) -/ ring_nf)]
  --> ⊢ |ph z * γ p i * rexp (-d ^ 2 / 2)| * (|d| ^ (n + 2) * … * rexp (|z| * |d|)) ≤ |d| ^ (n + 2) * (nrm * rexp (-0.5 * z ^ 2) * rcoef (n + 5) |z| (1 + |z| * |b|) (|z| + |b|) 1) * rexp ((PZ j p + |WM j|) * |d|) * |γ p i|
  grw [abs_mul, abs_exp, exp_le_one_iff.2 (by linarith [sq_nonneg d]), ← Z, abs_mul, abs_ph, ph]; ring_nf; /-> ⊢ nrm * rexp (z ^ 2 * (-1 / 2)) * |γ p i| * |d| ^ 2 * |d| ^ n * rcoef (5 + n) |z| (1 + |z| * |b|) (|z| + |b|) 1 * rexp (|d| * |z|) ≤ nrm * rexp (z ^ 2 * (-1 / 2)) * |γ p i| * |d| ^ 2 * |d| ^ n * rcoef (5 + n) |z| (1 + |z| * |b|) (|z| + |b|) 1 * rexp (|d| * |z|) -/ rfl
lemma least_eq (h : |u| ≤ WH j) : least s j (AF j (s + 2) u) = Stiff j + AF j (s + 2) u - FE j (s + 2) := by
  have C := (pass_ok hs).2.2.1 j hj; revert C; delta Numerics.convex; intro C; simp only [flag_eq, cexp_eq] at C
  --> C : (∀ k < 32, max (0.5 + FE j (s + 2) - Stiff j) 0 * rexp (WH j ^ 2 / 2) + (∑ k ∈ range (nN + 4), |DC j (s + 2) k| * ↑k * WH j ^ (k - 1)) * (WH j / 32) ≤ dpoly j (s + 2) ((↑(2 * k + 1) / 32 - 1) * WH j)) ∧ ∀ t < 2, ∀ p < nP, ∀ i < used j p, PH j p i * Grow j t p ≤ WF j (3 + t) * PL s p i
  obtain ⟨k, a, b⟩ : ∃ k < 32, |((2 * k + 1 : ℕ) / 32 - 1) * WH j - u| ≤ WH j / 32 := by
    clear C; obtain ⟨a, b⟩ := abs_le.1 h; suffices ∀ n : ℕ, u ≤ ((n + 1) / 16 - 1) * WH j → ∃ k < n + 1, |((2 * k + 1 : ℕ) / 32 - 1) * WH j - u| ≤ WH j / 32 from this 31 (by lin[])
    --> a : -WH j ≤ u;  b : u ≤ WH j
    intro n; induction n with | zero => exact fun h => ⟨0, by simp, abs_le.2 ⟨by lin[], by lin[]⟩⟩ | succ n ih
    --> n : ℕ
    --> ih : u ≤ ((↑n + 1) / 16 - 1) * WH j → ∃ k < n + 1, |(↑(2 * k + 1) / 32 - 1) * WH j - u| ≤ WH j / 32
    --> ⊢ u ≤ ((↑(n + 1) + 1) / 16 - 1) * WH j → ∃ k < n + 1 + 1, |(↑(2 * k + 1) / 32 - 1) * WH j - u| ≤ WH j / 32
    exact fun h => (le_total ..).elim (fun h => (ih h).imp fun k => .imp_left (by omega)) fun _ => ⟨n + 1, by simp, abs_le.2 ⟨by lin[], by lin[]⟩⟩
  have H := WH_pos j; replace C := C.1 k a
  --> H : 0 ≤ WH j
  --> C : max (0.5 + FE j (s + 2) - Stiff j) 0 * rexp (WH j ^ 2 / 2) + (∑ k ∈ range (nN + 4), |DC j (s + 2) k| * ↑k * WH j ^ (k - 1)) * (WH j / 32) ≤ dpoly j (s + 2) ((↑(2 * k + 1) / 32 - 1) * WH j)
  have L := poly_lip (a := ((2 * k + 1 : ℕ) / 32 - 1) * WH j) (nN + 4) (DC j (s + 2)) (by clear C b; exact abs_le.2 ⟨by lin[mul_facts H (nn k)], by lin[mul_facts H (cast_lt_fact a)]⟩) h
  --> L : |∑ k_1 ∈ range (nN + 4), DC j (s + 2) k_1 * ((↑(2 * k + 1) / 32 - 1) * WH j) ^ k_1 - ∑ k ∈ range (nN + 4), DC j (s + 2) k * u ^ k| ≤ (∑ k ∈ range (nN + 4), |DC j (s + 2) k| * ↑k * WH j ^ (k - 1)) * |(↑(2 * k + 1) / 32 - 1) * WH j - u|
  grw [b, ← le_abs_self, ← dpoly, ← dpoly] at L; grw [← sqle h, ← le_max_left, ← L] at C
  --> C : (0.5 + FE j (s + 2) - Stiff j) * rexp (u ^ 2 / 2) + (… - dpoly j (s + 2) u) ≤ dpoly j (s + 2) ((↑(2 * k + 1) / 32 - 1) * WH j)
  --> L : dpoly j (s + 2) ((↑(2 * k + 1) / 32 - 1) * WH j) - dpoly j (s + 2) u ≤ … * (WH j / 32)
  delta least; apply max_eq_left; rw [AF, neg_div, exp_neg]; field_simp; /-> ⊢ 0.5 * rexp (u ^ 2 / 2) ≤ Stiff j * rexp (u ^ 2 / 2) + dpoly j (s + 2) u - rexp (u ^ 2 / 2) * FE j (s + 2) -/ linarith only [C]
lemma kk_ge (h : |u| ≤ WH j) : least s j (AF j (s + 2) u) ≤ kk s j u ∧ kk s j u ≤ least s j (AF j (s + 2) u) + 2 * FE j (s + 2) := by
  rw [least_eq hs hj h, kk]; /-> ⊢ Stiff j + AF j (s + 2) u - FE j (s + 2) ≤ Stiff j + NF j (s + 2) u ∧ Stiff j + NF j (s + 2) u ≤ Stiff j + AF j (s + 2) u - FE j (s + 2) + 2 * FE j (s + 2) -/ constructor <;> linarith [abs_le.1 (NF_err h (s + 2))]
lemma kk_half (h : |u| ≤ WH j) : 0.5 ≤ kk s j u := (least_ge ..).trans (kk_ge hs hj h).1
lemma LX_le (h : |u| ≤ WH j) (γ δ) : LX γ s j u ≤ LD γ s j u δ := by
  have := kk_half hs hj h; rw [LX, LD]; field_simp; /-> this : 0.5 ≤ kk s j u  ⊢ (AQ γ s j u - 2 * Lin γ j u) * kk s j u - Lam γ s j u ^ 2 ≤ kk s j u * (AQ γ s j u - 2 * Lin γ j u - 2 * Lam γ s j u * δ + kk s j u * δ ^ 2) -/ linarith [sq_nonneg (Lam γ s j u - δ * kk s j u)]
lemma sizes {U} (ht : t < 2) (h : Maj a v U (radii j t)) (γ) : ∃ S, 0 ≤ Size j t ∧ S ^ 2 ≤ Size j t * (WF j (3 + t) * GG γ s) ∧ Maj a v (fun x => Lin γ j (U x)) S ∧ ∀ k,
    Maj a v (fun x => NF j k (U x)) (Size j t) ∧ Maj a v (fun x => AQ γ k j (U x)) (WF j (3 + t) * GG γ s) ∧ Maj a v (fun x => Lam γ k j (U x)) S := by
  have r : 0 ≤ radii j t := by unfold radii WU WH; /-> ⊢ 0 ≤ if t = 0 then ↑(wv j 1) / 1048576 else max (↑(wv j 1) / 1048576) (umaj j 1.5) -/ positivity
  let P p i := PH j p i * Grow j t p; let B p i := |NE j p i| + radii j t; let Z p := PZ j p + radii j t; let T p i := 1 + (1 + Z p) * B p i
  have P0 (p i) : 0 ≤ P p i := by simp only [P, PH, Grow, fexp_eq, cexp_eq, norm0_eq]; /-> ⊢ 0 ≤ (if i < used j p then nrm * rexp (-NZ j p i ^ 2 / 2) else 0) * rexp (PZ j p * radii j t + radii j t ^ 2 / 2) -/ positivity
  have S : Size j t = SM (used j) fun p i => P p i * T p i ^ 2 := by simp [Size, SM, P, T, B, Z, mul_assoc, add_assoc]
  have E : SM (used j) (fun p i => P p i * γ p i ^ 2) ≤ WF j (3 + t) * GG γ s := by
    have C := (pass_ok hs).2.2.1 j hj; revert C; delta Numerics.convex; intro C; simp only [flag_eq] at C; have := WF_pos j (3 + t)
    --> C : (∀ k < 32, max (0.5 + FE j (s + 2) - Stiff j) 0 * cexp (WH j ^ 2 / 2) + (∑ k ∈ range (nN + 4), |DC j (s + 2) k| * ↑k * WH j ^ (k - 1)) * (WH j / 32) ≤ dpoly j (s + 2) ((↑(2 * k + 1) / 32 - 1) * WH j)) ∧ ∀ t < 2, ∀ p < nP, ∀ i < used j p, PH j p i * Grow j t p ≤ WF j (3 + t) * PL s p i
    --> this : 0 ≤ WF j (3 + t)
    grw [← GG_ge hs j]; smerge; /-> ⊢ (SM (used j) fun p i => P p i * γ p i ^ 2) ≤ SM (used j) fun p i => WF j (3 + t) * (PL s p i * γ p i ^ 2) -/ exact SM_le fun p a i b => by grw [← mul_assoc, ← C.2 t ht p a i b]
  have K {f : ℕ → ℕ → ℝ → ℝ} {F} (k : ∀ p < nP, ∀ i < used j p, Maj a v (f p i) (F p i)) :
      Maj a v (fun x => SM (used j) fun p i => ph (NZ j p i - U x) * f p i x) (SM (used j) fun p i => P p i * (F : ℕ → ℕ → ℝ) p i) := .SM fun p c i b => by
    --> f : ℕ → ℕ → ℝ → ℝ;  F : ℕ → ℕ → ℝ;  k : ∀ p < nP, ∀ i < used j p, Maj a v (f p i) (F p i);  p : ℕ
    --> c : p < nP;  i : ℕ;  b : i < used j p
    --> ⊢ Maj a v (fun x => ph (NZ j p i - U x) * f p i x) (P p i * F p i)
    refine .mul ?_ (k p c i b); simp only [ph_sub]; refine (((Maj.const _).mul ((h.pow 2).neg.div 2).exp).mul (((Maj.const _).mono (NZ_le c j i)).mul h).exp).mono ?_
    --> ⊢ |ph (NZ j p i)| * rexp (radii j t ^ 2 / |2|) * rexp (PZ j p * radii j t) ≤ P p i
    rw [abs_ph]; simp [P, PH, Grow, b, exp_add, ph]; /-> ⊢ nrm * rexp (-NZ j p i ^ 2 / 2) * rexp (radii j t ^ 2 / 2) * rexp (PZ j p * radii j t) ≤ nrm * rexp (-NZ j p i ^ 2 / 2) * (rexp (PZ j p * radii j t) * rexp (radii j t ^ 2 / 2)) -/ linarith
  have D {p i} (c : p < nP) (b : i < used j p) (k) : Maj a v (fun x => NE j p i + U x) (T p i) ∧ Maj a v (fun x => WP j k p i (U x)) (T p i ^ 2) ∧ Maj a v (fun _ => TH k j p i) 1 ∧
      Maj a v (fun x => TH k j p i + (1 + TH k j p i) * ((NZ j p i - U x) * (NE j p i + U x) * 0.5)) (T p i) := by
    clear K E S P0; have z : Maj a v _ (Z p) := ((Maj.const _).mono (NZ_le c j i)).sub h; have e : Maj a v _ (B p i) := (Maj.const _).add h
    --> z : Maj a v (fun t => NZ j p i - U t) (Z p);  e : Maj a v (fun t => NE j p i + U t) (B p i)
    have z0 : 0 ≤ Z p := by unfold Z PZ; have := PR_pos c; /-> this : 0 < PR p  ⊢ 0 ≤ |PM p - WC j| + PR p + radii j t -/ positivity
    have b0 : 0 ≤ B p i := by positivity
    simp only [T]; clear T P; clear_value Z B; generalize Z p = Z, B p i = B at z e z0 b0 ⊢; haves mul_facts z0 b0, sq_nonneg B, mul_facts z0 (sq_nonneg B), sq_nonneg (Z * B)
    --> Z B : ℝ;  z : Maj a v (fun t => NZ j p i - U t) Z;  e : Maj a v (fun t => NE j p i + U t) B
    --> z0 : 0 ≤ Z;  b0 : 0 ≤ B;  this✝³ : 0 ≤ (Z - 0) * (B - 0);  this✝² : 0 ≤ B ^ 2
    --> this✝¹ : 0 ≤ (Z - 0) * (B ^ 2 - 0);  this✝ : 0 ≤ (Z * B) ^ 2
    --> ⊢ Maj a v (fun x => NE j p i + U x) (1 + (1 + Z) * B) ∧ Maj a v (fun x => WP j k p i (U x)) ((1 + (1 + Z) * B) ^ 2) ∧ Maj a v (fun x => TH k j p i) 1 ∧ Maj a v … (1 + (1 + Z) * B)
    have C (x y : ℝ) (h : 0 ≤ x ∧ x ≤ y := by constructor <;> linarith) : Maj a v (fun _ => x) y := (Maj.const x).mono (by simp [abs_of_nonneg, h])
    --> C : ∀ (x y : ℝ), autoParam (0 ≤ x ∧ x ≤ y) sizes._auto_1_10 → Maj a v (fun x_1 => x) y
    have q := (z.mul e).mul (C 0.5 0.5); have := TH_le k hj c b
    --> q : Maj a v (fun t => (NZ j p i - U t) * (NE j p i + U t) * 0.5) (Z * B * 0.5)
    --> this : 0 < TH k j p i ∧ TH k j p i ≤ 1 ∧ 0 ≤ TA k j p i ∧ TA k j p i ≤ 0.5 ∧ 0 ≤ TC k j ∧ TC k j ≤ 1
    refine ⟨e.mono (by linarith), ?_, C _ _, ((C _ 1).add ((C _ 2).mul q)).mono (by linarith)⟩
    --> ⊢ Maj a v (fun x => WP j k p i (U x)) ((1 + (1 + Z) * B) ^ 2)
    obtain _ | _ | k := k <;> simp only [zero_add, WP_eq, WP_two]
    --> this : 0 < TH 0 j p i ∧ TH 0 j p i ≤ 1 ∧ 0 ≤ TA 0 j p i ∧ TA 0 j p i ≤ 0.5 ∧ 0 ≤ TC 0 j ∧ TC 0 j ≤ 1
    --> ⊢ Maj a v (fun x => (NE j p i + U x) ^ 2) ((1 + (1 + Z) * B) ^ 2)
    exacts [(e.pow 2).mono (by linarith), ((z.mul (e.pow 2)).add ((C 2 2).mul e)).mono (by linarith), have := TH_le k hj c b;
      ((((C _ 1).add ((C _ 2).mul (((C 2 2).mul q).add (q.pow 2)))).sub ((C _ 2).mul (q.pow 2))).sub ((C _ 1).mul (e.pow 2))).mono (by linarith)]
  --> D : ∀ {p i : ℕ}, p < nP → i < used j p → ∀ (k : ℕ), Maj a v (fun x => NE j p i + U x) (T p i) ∧ Maj a v (fun x => WP j k p i (U x)) (T p i ^ 2) ∧ Maj a v (fun x => TH k j p i) 1 ∧ Maj a v (fun x => TH k j p i + (1 + TH k j p i) * ((NZ j p i - U x) * (NE j p i + U x) * 0.5)) (T p i)
  have S0 : 0 ≤ Size j t := S ▸ SM_pos fun p _ i _ => mul_nonneg (P0 p i) (sq_nonneg _)
  refine ⟨_, S0, ?_, K fun p a i b => (D a b 0).1.mul (.const _), fun k => ⟨S ▸ K fun p a i b => (D a b k).2.1,
    (K fun p a i b => ((D a b k).2.2.1.mul (.const _)).mono (by simp)).mono E, K fun p a i b => (D a b k).2.2.2.mul (.const _)⟩⟩
  --> ⊢ (SM (used j) fun p i => P p i * (T p i * |γ p i|)) ^ 2 ≤ Size j t * (WF j (3 + t) * GG γ s)
  grw [← E, S]; /-> ⊢ … ≤ (SM (used j) fun p i => P p i * T p i ^ 2) * SM (used j) fun p i => P p i * γ p i ^ 2 -/ exact SM_cs fun p _ i _ => ⟨mul_nonneg (P0 p i) (sq_nonneg _), mul_nonneg (P0 p i) (sq_nonneg _), by simp only [mul_pow, sq_abs]; /-> p : ℕ;  x✝¹ : p < nP;  i : ℕ;  x✝ : i < used j p  ⊢ P p i ^ 2 * (T p i ^ 2 * γ p i ^ 2) ≤ P p i * T p i ^ 2 * (P p i * γ p i ^ 2) -/ linarith only []⟩
end

def Tiny (γ s) := s ≠ 0 → ∀ j < nW, GG γ 0 * WF j 3 * (Size j 0 + 1) ≤ WF j 1 ^ 2
lemma Tiny.le (S : Tiny γ s) (n : s ≠ 0) (hj : j < nW) (h : |u| ≤ WH j) (k) : |Lin γ j u| ≤ WF j 1 ∧ |Lam γ k j u| ≤ WF j 1 ∧ 0 ≤ AQ γ k j u ∧ AQ γ k j u ≤ WF j 1 ^ 2 := by
  obtain ⟨T, a, b, c, d⟩ := sizes (a := 0) (v := |0 - 0|) Ok.nS hj two_pos ((Maj.const u).mono (by simpa [radii])) γ
  --> T : ℝ;  a : 0 ≤ Size j 0;  b : T ^ 2 ≤ Size j 0 * (WF j (3 + 0) * GG γ 0)
  --> c : Maj 0 |0 - 0| (fun x => Lin γ j u) T
  --> d : ∀ (k : ℕ), Maj 0 |0 - 0| (fun x => NF j k u) (Size j 0) ∧ Maj 0 |0 - 0| (fun x => AQ γ k j u) (WF j (3 + 0) * GG γ 0) ∧ Maj 0 |0 - 0| (fun x => Lam γ k j u) T
  haves S n j hj, mul_facts (GG_pos Ok.nS γ) (WF_pos j 3), mul_facts a (mul_facts (GG_pos Ok.nS γ) (WF_pos j 3)); rw [add_zero] at *
  --> b : T ^ 2 ≤ Size j 0 * (WF j 3 * GG γ 0)
  --> d : ∀ (k : ℕ), … ∧ Maj 0 |0 - 0| (fun x => AQ γ k j u) (WF j 3 * GG γ 0) ∧ …
  --> this✝² : GG γ 0 * WF j 3 * (Size j 0 + 1) ≤ WF j 1 ^ 2;  this✝¹ : 0 ≤ (GG γ 0 - 0) * (WF j 3 - 0)
  --> this✝ : 0 ≤ (Size j 0 - 0) * ((GG γ 0 - 0) * (WF j 3 - 0) - 0)
  have l : T ≤ WF j 1 := le_of_sq_le_sq (by linarith) (WF_pos ..)
  exact ⟨(c.le le_rfl).trans l, ((d k).2.2.le le_rfl).trans l, SM_pos fun p a i b => by have := (TH_le k hj a b).1; positivity, by linarith [le_of_abs_le ((d k).2.1.le le_rfl)]⟩
lemma LD_le (hj : j < nW) (h : |u| ≤ WH j) (d : |δ| ≤ WW s j) (γ a) : bs j a u + LD γ s j u δ ≤ (a + δ) ^ 2 / 16 + NN γ j (u + δ) - WE j := by
  obtain ⟨⟨c, -, z⟩, e, f⟩ := Ok.well j hj, WW_le s j
  --> c : WF j 0 < 1;  z : ∀ p < nP, ∀ i < used j p, WF j 0 * zmax j p i < 2;  e : 0 ≤ WW s j
  --> f : WW s j ≤ WF j 0
  have A : NF j 0 u + δ * NF j 1 u + (LD γ s j u δ - δ ^ 2 * Stiff j) ≤ NN γ j (u + δ) := by
    simp only [LD_eq, add_sub_cancel_left, NF_eq, NN, WP_eq]; smerge; refine SM_le fun p a i b => ?_
    --> p : ℕ;  a : p < nP;  i : ℕ;  b : i < used j p
    --> ⊢ ph (NZ j p i - u) * (NE j p i + u) ^ 2 + δ * (ph (NZ j p i - u) * ((NZ j p i - u) * (NE j p i + u) ^ 2 + 2 * (NE j p i + u))) + ph (NZ j p i - u) * (QF (TH s j p i) (TA s j p i) (TC s j) (NZ j p i - u) (NE j p i + u) (γ p i) δ - 2 * (NE j p i + u) * γ p i) ≤ ph (NZ j p i - (u + δ)) * (NE j p i + (u + δ) - γ p i) ^ 2
    have Z := zmax_ge h p i; replace z := z p a i b; simp only [TH, TA, TC, b, if_true, rnd_eq, damp, ← sub_sub, ← add_assoc]
    --> Z : |NZ j p i - u| + WF j 0 / 2 ≤ zmax j p i;  z : WF j 0 * zmax j p i < 2
    --> ⊢ … + ph (NZ j p i - u) * (QF ((1 - 0.5 * WW s j * zmax j p i) ^ 2 * (1 - WW s j * ((1 + WW s j) / 2))) (WW s j * zmax j p i / 12) ((1 + WW s j) / 2) (NZ j p i - u) (NE j p i + u) (γ p i) δ - 2 * (NE j p i + u) * γ p i) ≤ ph (NZ j p i - u - δ) * (NE j p i + u + δ - γ p i) ^ 2
    grw [← ph_sq (a := zmax j p i) d (by linarith) (by linarith) (by nlinarith only [z, Z, e, f, abs_nonneg (NZ j p i - u)])]; /-> ⊢ … ≤ ph (NZ j p i - u) * ((NE j p i + u) ^ 2 + δ * ((NZ j p i - u) * (NE j p i + u) ^ 2 + 2 * (NE j p i + u)) - 2 * (NE j p i + u) * γ p i + QF ((1 - 0.5 * WW s j * zmax j p i) ^ 2 * (1 - WW s j * ((1 + WW s j) / 2))) (WW s j * zmax j p i / 12) ((1 + WW s j) / 2) (NZ j p i - u) (NE j p i + u) (γ p i) δ) -/ linarith only []
  have B (r) : δ ^ 2 * -(1 / (4 * bigK)) - bigK * r ^ 2 ≤ δ * r := by have := Ok.K; field_simp; /-> this : 4 ≤ bigK  ⊢ -δ ^ 2 - 4 * bigK ^ 2 * r ^ 2 ≤ δ * 4 * bigK * r -/ linarith only [sq_nonneg (δ + 2 * bigK * r)]
  rw [Stiff] at A; rw [bs, paid]; /-> A : NF j 0 u + δ * NF j 1 u + (LD γ s j u δ - δ ^ 2 * (1 / 16 + WF j 2 - 1 / (4 * bigK))) ≤ NN γ j (u + δ)  ⊢ a ^ 2 / 16 + NF j 0 u - WE j - WF j 2 * WF j 0 ^ 2 - bigK * (a / 8 + NF j 1 u) ^ 2 + LD γ s j u δ ≤ … -/ linarith [B (a / 8 + NF j 1 u), mul_facts (sqle (d.trans f)) (WF_pos j 2)]
lemma Tiny.low (S : Tiny γ s) (hs : s < nS) (hj : j < nW) (h : |u| ≤ WH j) (d : |δ| ≤ WF j 0) (a) (v0 : 0 ≤ v) :
    bs j a u + LX γ s j u + v * (|δ| - WW s j - v / 16) / 8 ≤ (a + δ) ^ 2 / 16 + NN γ j (u + δ) - WE j := by
  rcases le_or_gt |δ| (WW s j) with o | o; /-> o : |δ| ≤ WW s j -/ linarith only [LX_le hs hj h γ δ, LD_le hj h o γ a, mul_facts o v0, sq_nonneg v]
  --> o : WW s j < |δ|
  rw [WW] at o ⊢; split_ifs at o ⊢ with n; /-> n : s = 0;  o : WF j 0 < |δ|  ⊢ bs j a u + LX γ s j u + v * (|δ| - WF j 0 - v / 16) / 8 ≤ (a + δ) ^ 2 / 16 + NN γ j (u + δ) - WE j -/ linarith
  --> n : ¬s = 0;  o : min (WF j 0) (4.5 * WF j 1) < |δ|
  --> ⊢ bs j a u + LX γ s j u + v * (|δ| - min (WF j 0) (4.5 * WF j 1) - v / 16) / 8 ≤ …
  grw [← LD_le (s := 0) hj h (by simpa [WW]), LX, LD, ← kk_half Ok.nS hj h]; simp [d.not_gt] at o
  --> o : 4.5 * WF j 1 < |δ|
  --> ⊢ bs j a u + (AQ γ s j u - 2 * Lin γ j u - Lam γ s j u ^ 2 / kk s j u) + … ≤ bs j a u + (AQ γ 0 j u - 2 * Lin γ j u - 2 * δ * Lam γ 0 j u + δ ^ 2 * 0.5)
  obtain ⟨⟨-, l, p, -⟩, -, -, -, q⟩ := S.le n hj h 0, S.le n hj h s; haves kk_half hs hj h, WF_pos j 1
  --> l : |Lam γ 0 j u| ≤ WF j 1;  p : 0 ≤ AQ γ 0 j u;  q : AQ γ s j u ≤ WF j 1 ^ 2
  --> this✝¹ : 0.5 ≤ kk s j u;  this✝ : 0 ≤ WF j 1
  grw [← sq_nonneg (Lam ..), zero_div, mul_assoc 2, le_abs_self (δ * _), abs_mul, l, ← sq_abs δ, min_eq_right (o.le.trans d)]; /-> ⊢ bs j a u + (AQ γ s j u - 2 * Lin γ j u - 0) + v * (|δ| - 4.5 * WF j 1 - v / 16) / 8 ≤ bs j a u + (AQ γ 0 j u - 2 * Lin γ j u - 2 * (|δ| * WF j 1) + |δ| ^ 2 * 0.5) -/ linarith only [mul_facts o.le (WF_pos j 1), p, q, sq_nonneg (WF j 1), sq_nonneg (|δ| - 4.5 * WF j 1 - v / 8)]
lemma zone_ok (hs : s < nS) (γ e) (he : e < 2 * nW) : ∃ P N, 0 ≤ P ∧ 0 ≤ N ∧
    EN s e * P + EN s (mate e) * N ≤ ZS γ s e 0 + ZC γ s e + EN s (mate e) * (2 * Rem s (e / 2) (EU e)) * GG γ s ∧ -N - 2 * Lin γ (e / 2) (EU e) ≤ LX γ s (e / 2) (EU e) ∧
    ∀ u l, |u| ≤ WH (e / 2) → |u - EU e| ≤ Lip (e / 2) * l → 0 ≤ l → l ≤ EZ s e → LX γ s (e / 2) u ≤ P - 2 * Lin γ (e / 2) (EU e) + (ES e + spare s e - EL s e) * l := by
  have hj : e / 2 < nW := by omega
  have U := EU_le he; have L := Lip_pos hj; obtain ⟨z0, z1⟩ := EZ_le s e
  --> U : |EU e| ≤ WH (e / 2);  L : 0 ≤ Lip (e / 2);  z0 : 0 ≤ EZ s e;  z1 : EZ s e ≤ EZ 0 e
  have Z {u} (h : |u| ≤ WH (e / 2)) (p i) : |NZ (e / 2) p i - u| ≤ zmax (e / 2) p i := by linarith [zmax_ge h p i, WF_pos (e / 2) 0]
  have K (p) (a : p < nP) (i) (b : i < used (e / 2) p) := have t := TH_le s hj a b
    zform_ok s e (γ p i) (DE γ s e) (NE (e / 2) p i + EU e) t.1 t.2.1 t.2.2.1 t.2.2.2.2.1 (Z U p i) (by positivity) (by
      --> p : ℕ;  a : p < nP;  i : ℕ;  b : i < used (e / 2) p
      --> t : 0 < TH s (e / 2) p i ∧ TH s (e / 2) p i ≤ 1 ∧ 0 ≤ TA s (e / 2) p i ∧ TA s (e / 2) p i ≤ 0.5 ∧ 0 ≤ TC s (e / 2) ∧ TC s (e / 2) ≤ 1
      --> ⊢ zmax (e / 2) p i * (Lip (e / 2) * EZ s e) ≤ 1
      have S := Ok.side e he; simp only [sideok, flag_eq] at S; replace S := S.1; grw [← z1] at S
      --> S : 2 * (Lip (e / 2) * EZ s e) ≤ WF (e / 2) 0
      linarith only [(Ok.well _ hj).2.2 p a i b, mul_facts S ((abs_nonneg _).trans (Z U p i))])
  choose! P N p0 n0 f0 E n p using K
  --> P N : ℕ → ℕ → ℝ;  p0 : ∀ p < nP, ∀ i < used (e / 2) p, 0 ≤ P p i
  --> n0 : ∀ p < nP, ∀ i < used (e / 2) p, 0 ≤ N p i
  --> f0 : ∀ p < nP, ∀ i < used (e / 2) p, 0 ≤ (fun d => zform s e d (zmax (e / 2) p i) (TH s (e / 2) p i) (TA s (e / 2) p i) (TC s (e / 2)) (NE (e / 2) p i + EU e) ((NZ (e / 2) p i - EU e) * (NE (e / 2) p i + EU e) * 0.5)) 3
  --> n : ∀ p < nP, ∀ i < used (e / 2) p, -QF (TH s (e / 2) p i) (TA s (e / 2) p i) (TC s (e / 2)) (NZ (e / 2) p i - EU e) (NE (e / 2) p i + EU e) (γ p i) (DE γ s e) ≤ N p i
  let I (F : ℕ → ℕ → ℝ) := SM (used (e / 2)) fun p i => ph (NZ (e / 2) p i - EU e) * F p i
  have I0 {F : ℕ → ℕ → ℝ} (h : ∀ p < nP, ∀ i < used (e / 2) p, 0 ≤ F p i) : 0 ≤ I F := SM_pos fun p a i b => mul_nonneg (ph_pos _).le (h p a i b)
  have EK {p i} (b : i < used (e / 2) p) : EK e p i = ph (NZ (e / 2) p i - EU e) := by simp only [EK, b, if_true, SU, sexp, rnd_eq, SZ_eq, norm0_eq, ph]; /-> ⊢ nrm * rexp (-0.5 * (NZ (e / 2) p i - EU e) ^ 2) = nrm * rexp (-(NZ (e / 2) p i - EU e) ^ 2 / 2) -/ ring_nf
  have zs (d) : zsum s e d = SM (used (e / 2)) (zone s e d) := by rw [zsum, SM]
  haves Stiff_pos (e / 2), I0 p0, I0 n0, (abs_nonneg _).trans (NF_err U (s + 2))
  --> this✝³ : 0 ≤ Stiff (e / 2);  this✝² : 0 ≤ I P;  this✝¹ : 0 ≤ I N;  this✝ : 0 ≤ FE (e / 2) (s + 2)
  refine ⟨DE γ s e ^ 2 * Stiff (e / 2) + I P, I N + 2 * FE (e / 2) (s + 2) * DE γ s e ^ 2 + 2 * (Lam γ s (e / 2) (EU e) - LT' γ s (e / 2) (EU e)) ^ 2,
    by positivity, by positivity, ?_, ?_, fun u l h d l0 l1 => ?_⟩
  --> ⊢ EN s e * (DE γ s e ^ 2 * Stiff (e / 2) + I P) + EN s (mate e) * (I N + 2 * FE (e / 2) (s + 2) * DE γ s e ^ 2 + 2 * (Lam γ s (e / 2) (EU e) - LT' γ s (e / 2) (EU e)) ^ 2) ≤ …
  · have : EN s e * I P + EN s (mate e) * I N ≤ ZS γ s e 0 - 2 * DE γ s e * ZS γ s e 1 + zsum s e 2 * DE γ s e ^ 2 := by
      simp only [I, ZS, zs]; smerge; refine SM_le fun p a i b => ?_; simp only [zone, EK b, SZ_eq, SU, rnd_eq, add_comm (EU e)]
      --> p : ℕ;  a : p < nP;  i : ℕ;  b : i < used (e / 2) p  ⊢ (long)
      linear_combination ph (NZ (e / 2) p i - EU e) * E p a i b
    rw [ZC, EC]; /-> ⊢ … ≤ ZS γ s e 0 + ((zsum s e 2 + EN s e * Stiff (e / 2) + EN s (mate e) * (2 * FE (e / 2) (s + 2))) * DE γ s e ^ 2 - 2 * DE γ s e * ZS γ s e 1) + … -/ linarith only [this, mul_facts (Rem_ok hs hj γ (EU e)) (EN_pos s (mate e))]
  --> ⊢ -(I N + 2 * FE (e / 2) (s + 2) * DE γ s e ^ 2 + 2 * (Lam γ s (e / 2) (EU e) - LT' γ s (e / 2) (EU e)) ^ 2) - 2 * Lin γ (e / 2) (EU e) ≤ LX γ s (e / 2) (EU e)
  · have A : 0 ≤ LD γ s (e / 2) (EU e) (DE γ s e) + (2 * Lin γ (e / 2) (EU e) + I N) := by
      rw [LD_eq, add_assoc]; unfold I Lin; smerge; /-> ⊢ 0 ≤ DE γ s e ^ 2 * Stiff (e / 2) + SM (used (e / 2)) fun p i => ph (NZ (e / 2) p i - EU e) * (QF (TH s (e / 2) p i) (TA s (e / 2) p i) (TC s (e / 2)) (NZ (e / 2) p i - EU e) (NE (e / 2) p i + EU e) (γ p i) (DE γ s e) - 2 * (NE (e / 2) p i + EU e) * γ p i) + (2 * (ph (NZ (e / 2) p i - EU e) * ((NE (e / 2) p i + EU e) * γ p i)) + ph (NZ (e / 2) p i - EU e) * N p i) -/ exact add_nonneg (by positivity) (SM_pos fun p a i b => by linarith only [mul_facts (n p a i b) (ph_pos (NZ (e / 2) p i - EU e)).le])
    obtain ⟨a, b⟩ := kk_ge hs hj U; have c := least_ge s (e / 2) (AF (e / 2) (s + 2) (EU e))
    --> a : least s (e / 2) (AF (e / 2) (s + 2) (EU e)) ≤ kk s (e / 2) (EU e)
    --> b : kk s (e / 2) (EU e) ≤ least s (e / 2) (AF (e / 2) (s + 2) (EU e)) + 2 * FE (e / 2) (s + 2)
    --> c : 0.5 ≤ least s (e / 2) (AF (e / 2) (s + 2) (EU e))
    rw [DE, ED, fexp_eq, ← AF] at A ⊢; grw [LD, b] at A; grw [LX, ← a]; generalize least .. = k, Lam .. = x, LT' .. = y at *
    --> k x y : ℝ
    --> A : 0 ≤ AQ γ s (e / 2) (EU e) - 2 * Lin γ (e / 2) (EU e) - 2 * (y / k) * x + (y / k) ^ 2 * (k + 2 * FE (e / 2) (s + 2)) + (2 * Lin γ (e / 2) (EU e) + I N)
    --> a : k ≤ kk s (e / 2) (EU e);  b : kk s (e / 2) (EU e) ≤ k + 2 * FE (e / 2) (s + 2);  c : 0.5 ≤ k
    --> ⊢ -(I N + 2 * FE (e / 2) (s + 2) * (y / k) ^ 2 + 2 * (x - y) ^ 2) - 2 * Lin γ (e / 2) (EU e) ≤ AQ γ s (e / 2) (EU e) - 2 * Lin γ (e / 2) (EU e) - x ^ 2 / k
    have : x ^ 2 / k = (x - y) ^ 2 / k + 2 * (y / k) * x - (y / k) ^ 2 * k := by field
    linarith only [A, this, show (x - y) ^ 2 / k ≤ (x - y) ^ 2 / (1 / 2) by gcongr; /-> ⊢ 1 / 2 ≤ k -/ linarith only [c]]
  --> u l : ℝ;  h : |u| ≤ WH (e / 2);  d : |u - EU e| ≤ Lip (e / 2) * l;  l0 : 0 ≤ l;  l1 : l ≤ EZ s e
  --> ⊢ LX γ s (e / 2) u ≤ DE γ s e ^ 2 * Stiff (e / 2) + I P - 2 * Lin γ (e / 2) (EU e) + (ES e + spare s e - EL s e) * l
  have A : (u - EU e) ^ 2 ≤ Lip (e / 2) ^ 2 * EZ s e * l := by grw [sqle d, ← l1]; /-> ⊢ (Lip (e / 2) * l) ^ 2 ≤ Lip (e / 2) ^ 2 * l * l -/ linarith only []
  grw [LX_le hs hj h _ (DE γ s e), LD_eq, EL, sub_sub_cancel, zs, add_sub_assoc, add_assoc]; unfold I Lin; smerge; gcongr; refine SM_le fun q a i b => ?_
  --> q : ℕ;  a : q < nP;  i : ℕ;  b : i < used (e / 2) q
  --> ⊢ ph (NZ (e / 2) q i - u) * (QF (TH s (e / 2) q i) (TA s (e / 2) q i) (TC s (e / 2)) (NZ (e / 2) q i - u) (NE (e / 2) q i + u) (γ q i) (DE γ s e) - 2 * (NE (e / 2) q i + u) * γ q i) ≤ ph (NZ (e / 2) q i - EU e) * P q i - 2 * (ph (NZ (e / 2) q i - EU e) * ((NE (e / 2) q i + EU e) * γ q i)) + Lip (e / 2) ^ 2 * EZ s e * zone s e 3 q i * l
  replace p := p q a i b (u - EU e) (by grw [d, l1]) (by simpa using Z h q i); grw [A] at p; swap; /-> ⊢ 0 ≤ (fun d => zform s e d (zmax (e / 2) q i) (TH s (e / 2) q i) (TA s (e / 2) q i) (TC s (e / 2)) (NE (e / 2) q i + EU e) ((NZ (e / 2) q i - EU e) * (NE (e / 2) q i + EU e) * 0.5)) 3 -/ exact f0 q a i b
  simp only [zone, EK b, SZ_eq, SU, rnd_eq, add_comm (EU e), sub_sub_sub_cancel_right, add_add_sub_cancel] at p ⊢; /-> ⊢ … ≤ … + Lip (e / 2) ^ 2 * EZ s e * (ph (NZ (e / 2) q i - EU e) * zform s e 3 (zmax (e / 2) q i) (TH s (e / 2) q i) (TA s (e / 2) q i) (TC s (e / 2)) (NE (e / 2) q i + EU e) ((NZ (e / 2) q i - EU e) * (NE (e / 2) q i + EU e) * 0.5)) * l -/ linarith only [p]

end
end

section -- L.Impl

/-! The definitions X_ of gen/impl.num equal X. -/
set_option maxHeartbeats 200000
open Real Finset Numerics
variable {n j p i k d e s c m a r : ℕ} {f g : ℕ → ℝ}
lemma sum_window (h : n ≤ m - a) (z : ∀ p < m, ¬(a ≤ p ∧ p < a + n) → f p = 0) : ∑ k ∈ range n, f (a + k) = ∑ p ∈ range m, f p := by
  rw [← Nat.add_sub_cancel_left a n, ← sum_Ico_eq_sum_range]; /-> ⊢ ∑ k ∈ Ico a (a + n), f k = ∑ p ∈ range m, f p -/ apply sum_subset <;> grind
lemma owner_eq (F : ℕ → ℕ) (h : Monotone F) (l : r ≤ n) (u : F r ≤ a) (v : a < F (r + 1)) : ∑ k ∈ range n, (if F (k + 1) ≤ a then 1 else 0) = r := by
  rw [← card_filter, ← card_range r]; congr; ext k; simp only [mem_filter, mem_range]; /-> k : ℕ  ⊢ k < n ∧ F (k + 1) ≤ a ↔ k < r -/ om[@h (k + 1) r, @h (r + 1) (k + 1)]
lemma sum_parity (n) : ∑ l ∈ range n, f l = ∑ l ∈ range ((n + 1) / 2), f (2 * l) + ∑ l ∈ range (n / 2), f (2 * l + 1) := by
  induction n with | zero => simp | succ n ih => ?_
  --> ih : ∑ l ∈ range n, f l = ∑ l ∈ range ((n + 1) / 2), f (2 * l) + ∑ l ∈ range (n / 2), f (2 * l + 1)
  --> ⊢ ∑ l ∈ range (n + 1), f l = ∑ l ∈ range ((n + 1 + 1) / 2), f (2 * l) + ∑ l ∈ range ((n + 1) / 2), f (2 * l + 1)
  obtain ⟨k, rfl | rfl⟩ := n.even_or_odd' <;> rw [sum_range_succ, ih] <;> simp [Nat.add_assoc, Nat.mul_add_div, sum_range_succ] <;> ring
lemma sum_fold (n) : ∑ i ∈ range n, f i = ∑ i ∈ range ((n + 1) / 2), (f i + if i < n / 2 then f (n - 1 - i) else 0) := by
  rw [sum_add_distrib, sum_lt (by omega), ← sum_range_reflect _ (n / 2)]; nth_rw 1 [show n = (n + 1) / 2 + n / 2 by omega]
  --> ⊢ ∑ i ∈ range ((n + 1) / 2 + n / 2), f i = ∑ x ∈ range ((n + 1) / 2), f x + ∑ j ∈ range (n / 2), f (n - 1 - (n / 2 - 1 - j))
  rw [sum_range_add]; congr! 3; /-> a✝ : x✝ ∈ range (n / 2)  ⊢ (n + 1) / 2 + x✝ = n - 1 - (n / 2 - 1 - x✝) -/ grind
lemma RT_flip (h : i < RN r / 2) : RT r (RN r - 1 - i) = -RT r i := by
  rw [RT, RT, if_neg, if_pos, if_pos, Nat.sub_sub_self] <;> omega
lemma RP1_eq (h : 2 * i < RN (rule c)) (v m) : RP1 v m (RO (rule c) / 2 + i) = RT (rule c) i ^ m := by
  have S (r) : RO (r + 1) = RO r + (RN r + RN r % 2) := by rw [RO]; /-> ⊢ (if r + 1 = 0 then 0 else RO (r + 1 - 1) + rsize (r + 1 - 1)) = RO r + (RN r + RN r % 2) -/ simp [rsize]
  rw [RP1, rnd_eq, RP0, RR0, owner_eq (RO · / 2) (monotone_nat_of_le_succ fun r => by om[S r]) (rule_lt c).le (by omega) (by om[S (rule c)])]; /-> ⊢ RP (rule c) (RO (rule c) / 2 + i - RO (rule c) / 2) m = RT (rule c) i ^ m -/ simp [RP]
lemma bell_eq (z e) : bell z e = nrm * exp (-0.5 * z ^ 2) := by
  rw [bell, fuzz_eq, sub_eq_add_neg, exp_add, lnorm, norm0_eq, exp_log (by positivity)]; /-> ⊢ nrm * rexp (-(0.5 * z * z)) = nrm * rexp (-0.5 * z ^ 2) -/ ring_nf

variable [Inst]
lemma used_pos (h : 0 < used j p) : (P0 j ≤ p ∧ p < P0 j + PN j) ∧ used j p = RN (PRule p) := by
  revert h; rw [used, Need]; /-> ⊢ (0 < if (if P0 j ≤ p ∧ p < P0 j + PN j then need (im inst 3) (im inst 1 + j) (iP + p) else 0) = 0 then 0 else RN (PRule p)) → (P0 j ≤ p ∧ p < P0 j + PN j) ∧ (if (if P0 j ≤ p ∧ p < P0 j + PN j then need (im inst 3) (im inst 1 + j) (iP + p) else 0) = 0 then 0 else RN (PRule p)) = RN (PRule p) -/ split_ifs <;> omega
lemma pair_at (h : n < PN j) : RJ (PS0 j + n) = j ∧ RQ (PS0 j + n) = P0 j + n := by
  simp only [PN] at h; split_ifs at h with c; simp [RQ, c n h]; /-> c : ¬∀ k < min (PS0 (j + 1) - PS0 j) (nP - P0 j), RJ (PS0 j + k) = j;  h : n < 0 -/ omega
lemma pair_of (h : i < used j p) : (RJ (PI j p) = j ∧ RQ (PI j p) = p) ∧ i < used j p := by
  have := used_pos h.pos; rw [PI]; /-> this : (P0 j ≤ p ∧ p < P0 j + PN j) ∧ used j p = RN (PRule p)  ⊢ (RJ (PS0 j + (p - P0 j)) = j ∧ RQ (PS0 j + (p - P0 j)) = p) ∧ i < used j p -/ om[pair_at (n := p - P0 j) (j := j) (by omega)]
lemma sum_pieces (z : ∀ p, used j p = 0 → g p = 0) (h : ∀ n p, RJ (PS0 j + n) = j ∧ RQ (PS0 j + n) = p → f n = g p) : ∑ n ∈ range (PN j), f n = ∑ p ∈ range nP, g p :=
  (sum_congr rfl fun n l => h _ _ (pair_at (mem_range.1 l))).trans (sum_window (by simp only [PN]; split <;> simp) fun p _ c => z p (by om[@used_pos j p _]))
lemma sumeq (k : ∀ i < n, f i = g i) : ∑ i ∈ range n, f i = ∑ i ∈ range n, g i := sum_congr rfl (by simpa)
lemma rows_impl : rows_ = rows := by ext; /-> x✝ : ℕ  ⊢ rows_ x✝ = rows x✝ -/ rw [rows_, rows]
lemma QP_eq : QP j i k = QU j i ^ k := by simp [QP, QP0, Nat.mod_lt, ← pow_add, Nat.mod_add_div]
lemma MO_impl : MO_ = MO := by ext; /-> x✝¹ x✝ : ℕ  ⊢ MO_ x✝¹ x✝ = MO x✝¹ x✝ -/ simp [MO_, MO, QV, QP_eq]
lemma QD_impl : QD_ = QD := by ext; /-> x✝² x✝¹ x✝ : ℕ  ⊢ QD_ x✝² x✝¹ x✝ = QD x✝² x✝¹ x✝ -/ simp [QD_, QD, dpoly, QP_eq]

section
variable (E : (RJ n = j ∧ RQ n = p) ∧ i < used j p)
include E
lemma node_eq : rPH n i = PH j p i ∧ rZ n i = NZ j p i ∧ rE n i = NE j p i ∧ rZM n i = zmax j p i ∧ rMK n i = MK j p i ∧ ∀ s, rTH n s i = TH s j p i := by
  simp [rPH, rZ, rE, rZM, rMK, rTH, TK, pick, rN, E, PH, NZ, NE, zmax, MK, TH, damp, bell_eq, sexp, fexp, -mul_eq_mul_left_iff]; /-> ⊢ nrm * rexp (-(0.5 * (NY p i - WC j) ^ 2)) = nrm * rexp (-(NY p i - WC j) ^ 2 / 2) -/ ring_nf
lemma rPD_eq : rPD n d i = PD j p d i := by
  have U := (used_pos E.2.pos).2; have l := E.2
  --> U : used j p = RN (PRule p);  l : i < used j p
  have M (l) : rML n d l = ML j p d l := by simp [rML, ML, rZT, ZT, rN, E, E.2.pos]
  simp only [rPD, PD, rPF, rN, E, node_eq E, M, if_true, sum_parity (TN ..), RP]; rw [U, PRule] at *; clear M U E
  --> l : i < RN (rule (needs nW (im inst 3) (im inst 1) (iP + p)))  ⊢ (long)
  by_cases h : 2 * i < RN (rule (needs nW (im inst 3) (im inst 1) (iP + p))) <;> generalize needs .. = c at *; /-> c : ℕ;  l : i < RN (rule c);  h : 2 * i < RN (rule c)  ⊢ (long) -/ simp [h, RP1_eq]
  --> c : ℕ;  l : i < RN (rule c);  h : ¬2 * i < RN (rule c)  ⊢ (long)
  have F := RT_flip (r := rule c) (i := RN (rule c) - 1 - i) (by omega); rw [Nat.sub_sub_self (by omega)] at F
  --> F : RT (rule c) i = -RT (rule c) (RN (rule c) - 1 - i)  ⊢ (long)
  simp [h, RP1_eq, show 2 * (RN (rule c) - 1 - i) < RN (rule c) by omega, F, pow_succ, sub_eq_add_neg]
lemma rwgt_eq : rW n i * rwgt n c i = NB j p (cm c) (cd c) i := by
  simp only [rW, NB, E, node_eq E, if_true, rwgt, cm, cd]; congr 1
  --> ⊢ (if c < 3 then if c = 0 then (WC j - GT p i) ^ 2 else if c = 1 then 2 * (WC j - GT p i) else 1 else rcurve ((c - 3) % 5) (NZ j p i) (NE j p i) (TH ((c - 3) / 5) j p i) (rA n ((c - 3) / 5) i) (TC ((c - 3) / 5) j)) = wgt j (if c < 3 then 0 else (c - 3) / 5 + 2) (if c < 3 then c else (c - 3) % 5) p i
  by_cases h : c < 3; /-> h : c < 3 -/ (interval_cases c <;> simp [wgt, timessq, NE, sq])
  --> h : ¬c < 3
  have := Nat.mod_lt (c - 3) (y := 5) (by simp); generalize (c - 3) % 5 = d at *
  --> d : ℕ;  this : d < 5
  --> ⊢ (if c < 3 then … else rcurve d (NZ j p i) (NE j p i) (TH ((c - 3) / 5) j p i) (rA n ((c - 3) / 5) i) (TC ((c - 3) / 5) j)) = wgt j … (if c < 3 then c else d) p i
  interval_cases d <;> simp [h, wgt, rcurve, curve, pick, timessq, rA, rN, E, node_eq E, TK, TA] <;> ring
lemma rslope_eq (h : d < 4) : rW n i * rslope d (rZ n i) (rE n i) = NB j p 1 d i := by
  simp only [rW, NB, E, node_eq E, if_true, wgt]; congr 1; /-> ⊢ rslope d (NZ j p i) (NE j p i) = if 1 = 0 then timessq d (NE j p i) 1 0 0 else timessq d (NE j p i) (NZ j p i) (-1) 0 + 2 * pick d (NE j p i) 1 0 -/ interval_cases d <;> simp [rslope, timessq, pick, -mul_eq_mul_right_iff] <;> ring
lemma rEK_eq (h : 2 * j + k = e ∧ e / 2 = j) : rEK n k i = EK e p i ∧ rb n k i = SU e + NE j p i := by simp [rEK, EK, rb, rN, E, h, node_eq E, bell_eq, sexp]
lemma rzone_eq (h : 2 * j + k = e ∧ e / 2 = j) : rzone n s k d i = zone s e d p i := by
  simp only [rzone, zone, rform, zform, rK, rC, rQ, rY, rN, rEK_eq E h, E, node_eq E, h, if_true, rnd_eq]; congr 1
  rcases d with _ | _ | d <;> simp [rF, E, h, TK, pick, TA, -mul_eq_mul_right_iff] <;> (try split) <;> ring1
lemma rT_eq (h : k < deg j p + 3) : rT n k i = tay (NZ j p i - WM j) k := by
  simp only [rT, rN, E, h, node_eq E]; /-> ⊢ (if True ∧ True then if 1 < k then rnd (tay (NZ j p i - WM j) k) 1030 else (NZ j p i - WM j) ^ k else 0) = tay (NZ j p i - WM j) k -/ rcases k with _ | _ | k <;> simp [tay_eq]
lemma rRR_eq : rRR n s k i = RR s j (k + 1) p i := by
  have D := deg_le j p
  --> D : deg j p ≤ wv j 12
  by_cases h : k < deg j p + 4; swap; /-> h : ¬k < deg j p + 4 -/ simp [rRR, RR, row, E, h, show ¬k + 1 < 3 by omega, show ¬k - 2 < deg j p + 2 by omega]
  --> h : k < deg j p + 4
  have K : i < kept j (k + 1) p ∧ k + 1 < rows j ∧ k + 1 - 3 < deg j p + 2 ∧ (k + 1 < 3 ↔ k < 2) := ⟨by simp [kept, E], by rw [rows]; /-> ⊢ k + 1 < wv j 12 + 5 ∧ k + 1 - 3 < deg j p + 2 ∧ (k + 1 < 3 ↔ k < 2) -/ omega⟩
  simp only [rRR, RR, row, rN, E, h, K, and_self, if_true, rnd_eq, Nat.succ_ne_zero, if_false, Nat.add_sub_cancel]; clear K
  split; /-> h✝ : k < 2  ⊢ NS s p i * P2 (2 * wv j 2) * rzone n s k 1 i = NS s p i * (zone s (2 * j + k) 1 p i * P2 (2 * wv j 2)) -/ (rw [rzone_eq E ⟨rfl, by omega⟩]; /-> ⊢ NS s p i * P2 (2 * wv j 2) * zone s (2 * j + k) 1 p i = … -/ ring)
  --> h✝ : ¬k < 2
  --> ⊢ ((rL n s 0 i * rT n (k - 2) i + if k < 3 then 0 else rL n s 1 i * rT n (k - 3) i) + if k < 4 then 0 else rL n s 2 i * rT n (k - 4) i) = NS s p i * (MK j p i * rcoef (k + 1) (SZ j p i - WM j) (TH s j p i + 0.5 * (1 + TH s j p i) * (SZ j p i - WM j) * (SB j p i + WM j)) (0.5 * (1 + TH s j p i) * (SZ j p i - WM j - (SB j p i + WM j))) (-(0.5 * (1 + TH s j p i))))
  simp (disch := omega) only [rT_eq E]; simp +arith [rL, rN, E, node_eq E, rlead, rcoef, rtay]; split_ifs <;> first | omega | ring_nf
end

lemma Dens_impl : Dens_ = Dens := by
  ext p i; rw [Dens_, Dens]; congr! 1; split <;> rename_i h; simp [rD, rN, pair_of h, rPD_eq (pair_of h)]; /-> p i x✝ : ℕ;  a✝ : x✝ ∈ range nW;  h : ¬i < used x✝ p  ⊢ 0 = PD x✝ p 0 i -/ simp [PD, h]
lemma GT_impl : GT_ = Numerics.GT := by
  ext p i; simp only [GT_, Numerics.GT, rnd_eq]; congr! 3; split <;> rename_i h; simp [rD, rN, pair_of h, rPD_eq (pair_of h)]; /-> p i : ℕ;  a✝¹ : i < RN (PRule p);  x✝ : ℕ;  a✝ : x✝ ∈ range nW;  h : ¬i < used x✝ p  ⊢ 0 = PD x✝ p 1 i + WC x✝ * PD x✝ p 0 i -/ simp [PD, h]
lemma conv_eq : ∑ l ∈ range (k + 1), RTay p l * (∑ i ∈ range (used j p), f i * RP (PRule p) i l) * ZT j p (k - l) = ∑ i ∈ range (used j p), f i * tay (NZ j p i) k := by
  simp only [mul_sum, sum_mul]; rw [sum_comm]; refine sumeq fun i h => ?_
  --> i : ℕ;  h : i < used j p
  --> ⊢ ∑ x ∈ range (k + 1), RTay p x * (f i * RP (PRule p) i x) * ZT j p (k - x) = f i * tay (NZ j p i) k
  rw [NZ, NY, add_comm (PM p), add_sub_assoc, tay_add, mul_sum]; congr! 1; simp [RTay, RP, ZT, h.pos, tay_eq]; /-> a✝ : x✝ ∈ range (k + 1)  ⊢ PR p ^ x✝ / ↑x✝.factorial * (f i * RT (PRule p) i ^ x✝) * ((PM p - WC j) ^ (k - x✝) / ↑(k - x✝).factorial) = f i * ((PR p * RT (PRule p) i) ^ x✝ / ↑x✝.factorial * ((PM p - WC j) ^ (k - x✝) / ↑(k - x✝).factorial)) -/ ring
lemma rSM_eq (E : RJ n = j ∧ RQ n = p) (h : k < TN j p (cm c)) : rSM n c k = ∑ i ∈ range (used j p), NB j p (cm c) (cd c) i * tay (NZ j p i) k := by
  have N (i) (l : i < used j p) : rNB n c i = NB j p (cm c) (cd c) i := by simp [rNB, rN, rTN, E, l, h.pos, rwgt_eq ⟨E, l⟩]
  rw [← conv_eq]; simp only [rSM, rLB, rTN, rZT, ZT, rN, E, h, if_true, rnd_eq]; refine sumeq fun l a => ?_
  --> l : ℕ;  a : l < k + 1
  --> ⊢ ((if l < TN j p (cm c) then RTay p l * ∑ x ∈ range ((used j p + 1) / 2), rNF n c (l % 2) x * RP1 (if c < 3 then rV n l else 0) l (RO (PRule p) / 2 + x) else 0) * if 0 < used j p then tay (PM p - WC j) (k - l) else 0) = (RTay p l * ∑ i ∈ range (used j p), NB j p (cm c) (cd c) i * RP (PRule p) i l) * if 0 < used j p then tay (PM p - WC j) (k - l) else 0
  rw [if_pos (by omega), sum_fold (used j p)]; congr 2; refine sumeq fun i b => ?_; have U := (@used_pos j p _ (by omega)).2
  --> i : ℕ;  b : i < (used j p + 1) / 2;  U : used j p = RN (PRule p)
  --> ⊢ rNF n c (l % 2) i * RP1 (if c < 3 then rV n l else 0) l (RO (PRule p) / 2 + i) = … + if i < used j p / 2 then NB j p (cm c) (cd c) (used j p - 1 - i) * RP (PRule p) (used j p - 1 - i) l else 0
  simp (disch := omega) only [rNF, rN, rTN, E, h.pos, N, and_true, show i < used j p - 1 - i ↔ i < used j p / 2 by omega, RP]; clear N
  --> ⊢ (if i < used j p / 2 then if l % 2 = 0 then NB j p (cm c) (cd c) i + … else NB j p (cm c) (cd c) i - NB j p (cm c) (cd c) (used j p - 1 - i) else NB j p (cm c) (cd c) i) * RP1 (if c < 3 then rV n l else 0) l (RO (PRule p) / 2 + i) = NB j p (cm c) (cd c) i * RT (PRule p) i ^ l + if i < used j p / 2 then NB j p (cm c) (cd c) (used j p - 1 - i) * RT (PRule p) (used j p - 1 - i) ^ l else 0
  rw [U, PRule] at b ⊢; rw [RP1_eq (by omega)]; split; swap; /-> b : i < (RN (rule (needs nW (im inst 3) (im inst 1) (iP + p))) + 1) / 2;  h✝ : ¬i < RN (rule (needs nW (im inst 3) (im inst 1) (iP + p))) / 2  ⊢ NB j p (cm c) (cd c) i * RT (rule (needs nW (im inst 3) (im inst 1) (iP + p))) i ^ l = NB j p (cm c) (cd c) i * RT (rule (needs nW (im inst 3) (im inst 1) (iP + p))) i ^ l + 0 -/ simp
  --> b : i < (RN (rule (needs nW (im inst 3) (im inst 1) (iP + p))) + 1) / 2
  --> h✝ : i < RN (rule (needs nW (im inst 3) (im inst 1) (iP + p))) / 2  ⊢ (long)
  rw [RT_flip ‹_›, neg_pow, neg_one_pow_eq_pow_mod_two]; rcases l.mod_two_eq_zero_or_one with e | e <;> simp [e] <;> ring
lemma chan (h : m ≠ 1) (l : d < min (m + 3) 5) : cm (5 * m - 7 + d) = m ∧ cd (5 * m - 7 + d) = d := by unfold cm cd; /-> ⊢ (if 5 * m - 7 + d < 3 then 0 else (5 * m - 7 + d - 3) / 5 + 2) = m ∧ (if 5 * m - 7 + d < 3 then 5 * m - 7 + d else (5 * m - 7 + d - 3) % 5) = d -/ split <;> omega
lemma smom_impl : smom_ = smom := by
  ext j m d k; rw [smom_, smom]; refine sum_pieces (by simp +contextual [TN]) fun n p E => ?_
  --> j m d k n p : ℕ;  E : RJ (PS0 j + n) = j ∧ RQ (PS0 j + n) = p
  --> ⊢ rS (PS0 j + n) m d k = if k < TN j p m then ∑ l ∈ range (k + 1), LB j p m d l * ZT j p (k - l) else 0
  simp only [rS, E]; by_cases h : k < TN j p m; swap; /-> h : ¬k < TN j p m  ⊢ (if k < TN j p m ∧ d < min (m + 3) 5 then if m = 1 then ((if d < 3 then ↑(k + 1) * rSM (PS0 j + n) d (k + 1) else 0) - if 0 < d then rSM (PS0 j + n) (d - 1) k else 0) + if d < 2 then ↑(d + 1) * rSM (PS0 j + n) (d + 1) k else 0 else rSM (PS0 j + n) (5 * m - 7 + d) k else 0) = … -/ simp [h]
  --> h : k < TN j p m
  --> ⊢ (if k < TN j p m ∧ d < min (m + 3) 5 then if m = 1 then ((if d < 3 then ↑(k + 1) * rSM (PS0 j + n) d (k + 1) else 0) - if 0 < d then rSM (PS0 j + n) (d - 1) k else 0) + if d < 2 then ↑(d + 1) * rSM (PS0 j + n) (d + 1) k else 0 else rSM (PS0 j + n) (5 * m - 7 + d) k else 0) = …
  by_cases l : d < min (m + 3) 5; swap; /-> l : ¬d < min (m + 3) 5 -/ simp [LB, l, -lt_inf_iff]
  --> l : d < min (m + 3) 5
  rw [if_pos ⟨h, l⟩, if_pos h, sumeq fun i a => by rw [LB, if_pos ⟨by omega, l⟩], conv_eq]
  --> ⊢ (if m = 1 then … else rSM (PS0 j + n) (5 * m - 7 + d) k) = ∑ i ∈ range (used j p), NB j p m d i * tay (NZ j p i) k
  split <;> rename_i e; swap; /-> e : ¬m = 1  ⊢ rSM (PS0 j + n) (5 * m - 7 + d) k = ∑ i ∈ range (used j p), NB j p m d i * tay (NZ j p i) k -/ (rw [rSM_eq E] <;> simp only [chan e l, h])
  --> e : m = 1
  --> ⊢ (((if d < 3 then ↑(k + 1) * rSM (PS0 j + n) d (k + 1) else 0) - if 0 < d then rSM (PS0 j + n) (d - 1) k else 0) + if d < 2 then ↑(d + 1) * rSM (PS0 j + n) (d + 1) k else 0) = ∑ i ∈ range (used j p), NB j p m d i * tay (NZ j p i) k
  subst e; have T : k + 1 < TN j p 0 := by revert h; simp only [TN, one_ne_zero, if_true, if_false]; /-> l : d < min (1 + 3) 5  ⊢ k < min nN (if used j p = 0 then 0 else min (TN1 j p) (nN - 1)) → k + 1 < min nN (if used j p = 0 then 0 else max (terms j p (Need j p)) (TN1 j p + 1)) -/ split <;> omega
  --> h : k < TN j p 1;  l : d < min (1 + 3) 5
  --> ⊢ … = ∑ i ∈ range (used j p), NB j p 1 d i * tay (NZ j p i) k
  have R (c k) (a : c < 3) (b : k < TN j p 0) := rSM_eq (c := c) (k := k) E (by rwa [cm, if_pos a])
  --> R : ∀ (c k : ℕ), c < 3 → k < TN j p 0 → rSM (PS0 j + n) c k = ∑ i ∈ range (used j p), NB j p (cm c) (cd c) i * tay (NZ j p i) k
  replace l : d < 4 := l
  interval_cases d <;> simp [R, T, Nat.lt_of_succ_lt T, cm, cd] <;> simp only [mul_sum, ← sum_sub_distrib, ← sum_add_distrib, ← sum_neg_distrib] <;>
    refine sumeq fun i a => ?_ <;> simp [NB, a, wgt, timessq, pick, tay_eq, Nat.factorial_succ] <;> field_simp <;> ring
lemma FE_impl : FE_ = FE := by
  ext j m; rw [FE_, FE]; refine sumeq fun d l => congrArg _ (sum_pieces (by simp +contextual) fun n p E => ?_)
  --> j m d : ℕ;  l : d < min (m + 3) 5;  n p : ℕ;  E : RJ (PS0 j + n) = j ∧ RQ (PS0 j + n) = p
  --> ⊢ rabs (PS0 j + n) m d = TE j p m * ∑ i ∈ range (used j p), |NB j p m d i|
  simp only [rabs, rN, E]; refine congrArg _ (sumeq fun i h => ?_); split <;> rename_i e; /-> i : ℕ;  h : i < used j p;  e : m = 1  ⊢ |rW (PS0 j + n) i * rslope d (rZ (PS0 j + n) i) (rE (PS0 j + n) i)| = |NB j p m d i| -/ (subst e; /-> l : d < min (1 + 3) 5  ⊢ |rW (PS0 j + n) i * rslope d (rZ (PS0 j + n) i) (rE (PS0 j + n) i)| = |NB j p 1 d i| -/ rw [rslope_eq ⟨E, h⟩ l])
  --> i : ℕ;  h : i < used j p;  e : ¬m = 1
  --> ⊢ (if 0 < rTN (PS0 j + n) (5 * m - 7 + d) then |rNB (PS0 j + n) (5 * m - 7 + d) i| else |rW (PS0 j + n) i * rwgt (PS0 j + n) (5 * m - 7 + d) i|) = |NB j p m d i|
  split <;> simp [rNB, rN, rwgt_eq ⟨E, h⟩, chan e l, *]
lemma PL_impl : PL_ = PL := by
  ext s p i; simp only [PL_, PL, ONE, fuzz_eq, div_one]; congr! 3 with _ j _ h; have E := pair_of h
  --> s p i : ℕ;  a✝¹ : i < RN (PRule p);  j : ℕ;  a✝ : j ∈ range nW;  h : i < used j p
  --> E : (RJ (PI j p) = j ∧ RQ (PI j p) = p) ∧ i < used j p  ⊢ rlow (PI j p) s i = plow s j p i
  rw [rlow, rzone_eq E (e := 2 * j) (by omega), rzone_eq E ⟨rfl, by omega⟩]; simp [plow, rD, rP, rTE, ONE, rN, E, rPD_eq E, node_eq E, -mul_eq_mul_left_iff]; /-> ⊢ TH s j p i * (PD j p 0 i - PH j p i * (Mass j * TE j p 1)) = TH s j p i * (PD j p 0 i - Mass j * PH j p i * TE j p 1) -/ ring
lemma erow_impl : erow_ = erow := by
  ext e p i; rw [erow_, erow]; split <;> rename_i h; simp [rEK_eq (pair_of h) ⟨e.div_add_mod 2, rfl⟩]; /-> e p i : ℕ;  h : ¬i < used (e / 2) p  ⊢ 0 = EK e p i * (SU e + SB (e / 2) p i) -/ simp [EK, h]
lemma RR_pick (h : i < kept j k p) : (if k = 0 then R0 s j p i else rRR (PI j p) s (k - 1) i) = RR s j k p i := by
  cases k; simp [R0, RR, row, rows]; /-> h : i < kept j (n✝ + 1) p  ⊢ (if n✝ + 1 = 0 then R0 s j p i else rRR (PI j p) s (n✝ + 1 - 1) i) = RR s j (n✝ + 1) p i -/ exact rRR_eq (pair_of (by simpa [kept] using h))
lemma rG_eq {h l} : rG s j h k l = if (j < h ∨ j = h ∧ k ≤ l) ∧ k < rows j ∧ l < rows h then ∑ p ∈ range nP, ∑ i ∈ range (min (kept j k p) (kept h l p)), RR s j k p i * RR s h l p i else 0 := by
  have Z {j k p} (h : ¬k < deg j p + 5) (i) : RR s j k p i = 0 := by rw [RR, row]; split_ifs <;> first | omega | simp
  have G (p) : (if k < deg j p + 5 ∧ l < deg h p + 5 then gpiece s j k h l p else 0) = ∑ i ∈ range (min (kept j k p) (kept h l p)), RR s j k p i * RR s h l p i := by
    split; /-> h✝ : k < deg j p + 5 ∧ l < deg h p + 5  ⊢ gpiece s j k h l p = ∑ i ∈ range (min (kept j k p) (kept h l p)), RR s j k p i * RR s h l p i -/ (rw [gpiece]; /-> ⊢ (∑ i ∈ …, (if k = 0 then R0 s j p i else rRR (PI j p) s (k - 1) i) * if l = 0 then R0 s h p i else rRR (PI h p) s (l - 1) i) = ∑ i ∈ range (min (kept j k p) (kept h l p)), RR s j k p i * RR s h l p i -/ exact sumeq fun i a => by rw [RR_pick, RR_pick] <;> omega)
    --> h✝ : ¬(k < deg j p + 5 ∧ l < deg h p + 5)
    --> ⊢ 0 = ∑ i ∈ range (min (kept j k p) (kept h l p)), RR s j k p i * RR s h l p i
    rcases not_and_or.1 ‹_› with c | c <;> simp [Z c]
  simp only [rG, rnd_eq, G]; congr 1; clear G Z
  refine sum_window (f := fun p => ∑ i ∈ range (min (kept j k p) (kept h l p)), RR s j k p i * RR s h l p i) (by omega) fun p a b => sum_eq_zero fun i c => (b ?_).elim
  --> p : ℕ;  a : p < nP
  --> b : ¬((if h + l = 0 then 0 else min (P0 h) (P0 (h - (1 - l)))) ≤ p ∧ p < (if h + l = 0 then 0 else min (P0 h) (P0 (h - (1 - l)))) + (min (if j + k = 0 then nP else max (P0 j + PN j) (P0 (j - (1 - k)) + PN (j - (1 - k)))) nP - if h + l = 0 then 0 else min (P0 h) (P0 (h - (1 - l)))))
  --> i : ℕ;  c : i ∈ range (min (kept j k p) (kept h l p))
  --> ⊢ (if h + l = 0 then 0 else min (P0 h) (P0 (h - (1 - l)))) ≤ p ∧ p < (if h + l = 0 then 0 else min (P0 h) (P0 (h - (1 - l)))) + (min (if j + k = 0 then nP else max (P0 j + PN j) (P0 (j - (1 - k)) + PN (j - (1 - k)))) nP - if h + l = 0 then 0 else min (P0 h) (P0 (h - (1 - l))))
  clear b; simp only [mem_range, lt_min_iff, kept] at c; have U (j) := fun h => (@used_pos j p _ h).1
  --> c : (i < if j + k = 0 then RN (PRule p) else max (used j p) (used (j - (1 - k)) p)) ∧ i < if h + l = 0 then RN (PRule p) else max (used h p) (used (h - (1 - l)) p)
  --> U : ∀ (j : ℕ), 0 < used j p → P0 j ≤ p ∧ p < P0 j + PN j
  split_ifs at c ⊢ <;> om[U j, U h, U (j - (1 - k)), U (h - (1 - l))]
lemma Gram_impl : Gram_ = Gram := by
  ext s j k h l; simp only [Gram_, Gram, rG_eq, rnd_eq, min_comm (kept h l _), mul_comm (RR s h l _ _)]; /-> s j k h l : ℕ  ⊢ (long) -/ split <;> exact if_congr (by omega) rfl rfl
lemma Rest_impl : Rest_ = Rest := by
  ext s j p; simp only [Rest_, Rest, ONE, fuzz_eq, div_one]; refine sumeq fun i h => ?_; have E := pair_of h
  --> s j p i : ℕ;  h : i < used j p;  E : (RJ (PI j p) = j ∧ RQ (PI j p) = p) ∧ i < used j p
  --> ⊢ (NS s p i * rrest (PI j p) (deg j p) i |rZ (PI j p) i - WM j| |rE (PI j p) i + WM j|) ^ 2 = (NS s p i * rtail j p i) ^ 2
  simp +arith [rrest, rtail, rcoef, rtay, rT_eq E, node_eq E, tay_eq, abs_div, add_assoc]
lemma Size_impl : Size_ = Size := by
  ext j t; rw [Size_, Size]; refine sum_pieces (by simp +contextual) fun n p E => ?_
  --> j t n p : ℕ;  E : RJ (PS0 j + n) = j ∧ RQ (PS0 j + n) = p
  --> ⊢ rsq (PS0 j + n) t = ∑ i ∈ range (used j p), NW p i * (PH j p i * Grow j t p) * (1 + (1 + PZ j p + radii j t) * (|SB j p i| + radii j t)) ^ 2
  simp only [rsq, rN, rW, E, mul_sum, rnd_eq]; refine sumeq fun i h => ?_; simp only [node_eq ⟨E, h⟩, SZ_eq]; /-> i : ℕ;  h : i < used j p  ⊢ Grow j t p * (NW p i * PH j p i * (1 + (1 + PZ j p + radii j t) * radii j t + (1 + PZ j p + radii j t) * |NE j p i|) ^ 2) = NW p i * (PH j p i * Grow j t p) * (1 + (1 + PZ j p + radii j t) * (|NE j p i| + radii j t)) ^ 2 -/ ring
lemma zsum_impl : zsum_ = zsum := by
  ext s e d; rw [zsum_, zsum]; refine sum_pieces (by simp +contextual) fun n p E => ?_
  --> s e d n p : ℕ;  E : RJ (PS0 (e / 2) + n) = e / 2 ∧ RQ (PS0 (e / 2) + n) = p
  --> ⊢ ∑ i ∈ range (rN (PS0 (e / 2) + n)), NW (RQ (PS0 (e / 2) + n)) i * rzone (PS0 (e / 2) + n) s (e % 2) d i = ∑ i ∈ range (used (e / 2) p), NW p i * zone s e d p i
  simp only [rN, E]; /-> ⊢ ∑ x ∈ range (used (e / 2) p), NW p x * rzone (PS0 (e / 2) + n) s (e % 2) d x = … -/ exact sumeq fun i h => by rw [rzone_eq ⟨E, h⟩ ⟨e.div_add_mod 2, rfl⟩]
lemma Resid_impl : Resid_ = Resid := by
  ext p i; rw [Resid_, Resid]; congr! 2 with j _ h; simp only [rP, rTE, pair_of h, node_eq (pair_of h), SZ_eq, ONE, fuzz_eq]; /-> p i j : ℕ;  a✝ : j ∈ range nW;  h : i < used j p  ⊢ PH j p i / 1 * (Mass j * TE j p 1 / 1) * (|NE j p i| + WH j) = Mass j * PH j p i * TE j p 1 * (|NE j p i| + WH j) -/ ring
lemma wellok_impl : wellok_ = wellok := by
  ext j; have (p i) (h : i < used j p) := (node_eq (pair_of h)).2.2.2.1; delta wellok_ wellok
  --> j : ℕ;  this : ∀ (p i : ℕ), i < used j p → rZM (PI j p) i = zmax j p i
  --> ⊢ (if WF j 0 < 1 ∧ WH j ≤ 1 ∧ ∀ p < nP, ∀ i < used j p, WF j 0 * rZM (PI j p) i < 2 then 1 else 0) = if WF j 0 < 1 ∧ WH j ≤ 1 ∧ ∀ p < nP, ∀ i < used j p, WF j 0 * zmax j p i < 2 then 1 else 0
  exact if_congr (.and .rfl (.and .rfl (forall₄_congr fun p _ i h => by rw [this p i h]))) rfl rfl
lemma convex_impl : convex_ = convex := by
  ext s j; have (p i) (h : i < used j p) := (node_eq (pair_of h)).1; delta convex_ convex
  --> s j : ℕ;  this : ∀ (p i : ℕ), i < used j p → rPH (PI j p) i = PH j p i  ⊢ (long)
  exact if_congr (.and .rfl (forall₂_congr fun _ _ => forall₄_congr fun p _ i h => by rw [rP, this p i h, ONE, fuzz_eq, div_one])) rfl rfl
lemma instok_impl : instok inst = result := instok_eq Dens_impl FE_impl GT_impl Gram_impl MO_impl PL_impl QD_impl Resid_impl Rest_impl Size_impl
  convex_impl erow_impl rows_impl smom_impl wellok_impl zsum_impl

abbrev Row := Σ j : Fin nW, Fin (rows j)
noncomputable def rowno (a : Row) := aS a.1 + a.2
lemma sum_rows : ∑ i ∈ range aN, f i = ∑ a : Row, f (rowno a) := by
  trans ∑ j ∈ range nW, ∑ k ∈ range (rows j), f (aS j + k); swap; /-> ⊢ ∑ j ∈ range nW, ∑ k ∈ range (rows j), f (aS j + k) = ∑ a, f (rowno a) -/ simp only [sum_range, Fintype.sum_sigma, rowno]
  --> ⊢ ∑ i ∈ range aN, f i = ∑ j ∈ range nW, ∑ k ∈ range (rows j), f (aS j + k)
  simp only [aN, aS]; induction nW; /-> ⊢ ∑ x ∈ range (∑ h ∈ range 0, rows h), f x = ∑ x ∈ range 0, ∑ x_1 ∈ range (rows x), f (∑ h ∈ range x, rows h + x_1) -/ simp
  --> n✝ : ℕ
  --> a✝ : ∑ x ∈ range (∑ h ∈ range n✝, rows h), f x = ∑ x ∈ range n✝, ∑ x_1 ∈ range (rows x), f (∑ h ∈ range x, rows h + x_1)
  --> ⊢ ∑ x ∈ range (∑ h ∈ range (n✝ + 1), rows h), f x = ∑ x ∈ range (n✝ + 1), ∑ x_1 ∈ range (rows x), f (∑ h ∈ range x, rows h + x_1)
  rwa [sum_range_succ, sum_range_succ, sum_range_add, add_left_inj]
lemma Row.jk (a : Row) : aJ (rowno a) = a.1 ∧ (rowno a) - aS a.1 = a.2 := by
  rw [aJ, rowno, owner_eq aS (fun _ _ _ => by unfold aS; gcongr) a.1.2.le] <;> simp [aS, sum_range_succ]
noncomputable def HM (s : ℕ) : Matrix Row Row ℝ := .of fun a b => if a.1 = b.1 then HH s a.1 a.2 b.2 else 0
noncomputable def TM (T : ℕ → ℕ → ℝ) : Matrix Row Row ℝ := .of fun a b => T (min (rowno a) (rowno b)) (max (rowno a) (rowno b))
lemma HM_symm : (HM s).transpose = HM s := by
  ext a b; simp [HM, eq_comm (b := a.1)]; /-> a b : Row  ⊢ (if a.fst = b.fst then HH s ↑b.fst ↑b.snd ↑a.snd else 0) = if a.fst = b.fst then HH s ↑a.fst ↑a.snd ↑b.snd else 0 -/ split <;> simp [HH, *, mul_right_comm _ (HE _ a.2 _), add_comm (hend2 _ _ a.2 _), and_comm]
lemma TM_eq {T} {M : Matrix Row Row ℝ} (h : M.transpose = M) (k : ∀ a b : Row, (rowno a) ≤ (rowno b) → T (rowno a) (rowno b) = M a b) : TM T = M := by
  ext a b; rcases le_total (rowno a) (rowno b) with l | l <;> simp [TM, l, k]; /-> a b : Row;  l : rowno b ≤ rowno a  ⊢ M b a = M a b -/ exact congrFun₂ h a b
lemma HT_eq (T) (a b : Row) : (HM s * TM T) a b = ∑ m ∈ range (rows a.1), HH s a.1 a.2 m * T (min (aS a.1 + m) (rowno b)) (max (aS a.1 + m) (rowno b)) := by
  rw [Matrix.mul_apply, Fintype.sum_sigma, sum_eq_single a.1] <;> simp +contextual [HM, TM, rowno, sum_range, eq_comm (b := a.1)]
lemma squarings {κ : Type} [Fintype κ] {R : Matrix Row κ ℝ} {x} (G : ∀ a b : Row, a.1.1 ≤ b.1 → Gram s a.1 a.2 b.1 b.2 = ∑ n, R a n * R b n)
    (P : x ⬝ᵥ x < R.mulVec x ⬝ᵥ (HM s).mulVec (R.mulVec x)) : 1 < ∑ a ∈ range aN, ∑ b ∈ range aN, aB0 s b a * aB0 s a b := by
  let Q (T B : ℕ → ℕ → ℝ) := Expands R x (HM s * TM T) ∧ ∀ a b : Row, B (rowno b) (rowno a) = (HM s * TM T) a b
  have S {T B U C} (h : Q T B) {d : Prop} [Decidable d] {c : ℝ} (u : ∀ a b, U a b = if d ∧ a ≤ b then |c| * ∑ i ∈ range aN, T (min a i) (max a i) * B b i + (1 - |c|) * T a b else T a b)
      (v : ∀ a b : Row, C (rowno b) (rowno a) = if d then (HM s * TM U) a b else B (rowno b) (rowno a)) : Q U C := by
    by_cases o : d <;> simp only [o, false_and, true_and, if_true, if_false] at u v; swap; /-> o : ¬d;  u : ∀ (a b : ℕ), U a b = T a b;  v : ∀ (a b : Row), C (rowno b) (rowno a) = B (rowno b) (rowno a) -/ simpa only [Q, v, funext₂ u] using h
    --> o : d;  u : ∀ (a b : ℕ), U a b = if a ≤ b then … else T a b
    --> v : ∀ (a b : Row), C (rowno b) (rowno a) = (HM s * TM U) a b
    have t : (TM T).transpose = TM T := by ext a b; /-> a b : Row  ⊢ (TM T).transpose a b = TM T a b -/ simp [TM, min_comm, max_comm]
    refine ⟨?_, v⟩; rw [TM_eq (T := U) (M := |c| • (TM T * (HM s * TM T)) + (1 - |c|) • TM T) (by simp [t, HM_symm, mul_assoc]) fun a b l => ?_]
    --> ⊢ Expands R x (HM s * (|c| • (TM T * (HM s * TM T)) + (1 - |c|) • TM T))
    · convert h.1.step (c := |c| - 1) (by simp) using 1; simp only [mul_add, mul_smul_comm, mul_assoc]; /-> ⊢ |c| • (HM s * (TM T * (HM s * TM T))) + (1 - |c|) • (HM s * TM T) = (1 + (|c| - 1)) • (HM s * (TM T * (HM s * TM T))) - (|c| - 1) • (HM s * TM T) -/ module
    --> a b : Row;  l : rowno a ≤ rowno b
    --> ⊢ U (rowno a) (rowno b) = (|c| • (TM T * (HM s * TM T)) + (1 - |c|) • TM T) a b
    simp only [u, l, sum_rows, h.2]; generalize HM s * TM T = A; /-> A : Matrix Row Row ℝ  ⊢ (if True then |c| * ∑ x, T (min (rowno a) (rowno x)) (max (rowno a) (rowno x)) * A x b + (1 - |c|) * T (rowno a) (rowno b) else T (rowno a) (rowno b)) = (|c| • (TM T * A) + (1 - |c|) • TM T) a b -/ simp [Matrix.mul_apply, TM, l]
  have q : Q (aT4 s) (aB4 s) := by
    refine ⟨?_, by simp only [aB4, HT_eq, Row.jk, rnd_eq, implies_true]⟩
    --> ⊢ Expands R x (HM s * TM (aT4 s))
    rw [TM_eq (M := R * R.transpose) (by simp) fun a b l => ?_]; /-> ⊢ Expands R x (HM s * (R * R.transpose)) -/ exact .start HM_symm P
    --> a b : Row;  l : rowno a ≤ rowno b  ⊢ aT4 s (rowno a) (rowno b) = (R * R.transpose) a b
    simp only [aT4, aK, Row.jk]; apply G; rw [← (Row.jk a).1, ← (Row.jk b).1, aJ, aJ]; refine sum_le_sum fun _ _ => ?_; /-> x✝ : x✝¹ ∈ range nW  ⊢ (if aS (x✝¹ + 1) ≤ rowno a then 1 else 0) ≤ if aS (x✝¹ + 1) ≤ rowno b then 1 else 0 -/ split_ifs <;> omega
  replace q : Q (aT3 s) (aB3 s) := S q (fun _ _ => by rw [aT3, rnd_eq]) fun _ _ => by simp only [aB3, HT_eq, Row.jk, rnd_eq]
  replace q : Q (aT2 s) (aB2 s) := S q (fun _ _ => by rw [aT2, rnd_eq]) fun _ _ => by simp only [aB2, HT_eq, Row.jk, rnd_eq]
  replace q : Q (aT1 s) (aB1 s) := S q (fun _ _ => by rw [aT1, rnd_eq]) fun _ _ => by simp only [aB1, HT_eq, Row.jk, rnd_eq]
  replace q : Q (aT0 s) (aB0 s) := S q (fun _ _ => by rw [aT0, rnd_eq]) fun _ _ => by simp only [aB0, HT_eq, Row.jk, rnd_eq]
  simp only [sum_rows, q.2]; /-> ⊢ 1 < ∑ x, ∑ x_1, (HM s * TM (aT0 s)) x x_1 * (HM s * TM (aT0 s)) x_1 x -/ exact q.1.trace

end

section -- L.RC

/-! Integrating the bound over the wells. -/
noncomputable section
set_option maxHeartbeats 400000
open MeasureTheory Real Finset Numerics
variable {w : Wd} {s j p i e k n q : ℕ} {a u v x : ℝ} {γ : ℕ → ℕ → ℝ}
notation "LOWER" => 0.234277334234787500411159…(118 characters)… (a table of numbers)
def Wd.I (w : Wd) (a b : ℕ) := ∫ y in place a..place b, w.g y
def Wd.Pin (w : Wd) (E : ℕ → ℕ) := w.I (E 0) (E 1) + w.I (E 2) (E 3)
lemma sum_pairs (f : ℕ → ℝ) (n) : ∑ e ∈ range (2 * n), f e = ∑ j ∈ range n, ∑ e ∈ range 2, f (2 * j + e) := by
  induction n <;> simp_all [mul_add, sum_range_succ, add_assoc]
lemma sum_two (f : ℕ → ℝ) : ∑ e ∈ range 2, f e = f 0 + f 1 := by simp [sum_range_succ]
@[simp] lemma half_odd : (2 * j + 1) / 2 = j := by omega
lemma recip_eq (h : 0.5 ≤ a) (r) : 1 / a ≤ recip r (1 - r * a) ∧ recip r (1 - r * a) ≤ 1 / a + 2 * |1 - r * a| ^ 8 := by
  have : 0 < a := by linarith
  have : 0 ≤ 2 * a - 1 := by linarith
  rw [Even.pow_abs (by decide)]; constructor <;> rw [← sub_nonneg, recip]
  --> ⊢ 0 ≤ r * (1 + (1 - r * a)) * (1 + (1 - r * a) ^ 2) * (1 + (1 - r * a) ^ 4) + 2 * (1 - r * a) ^ 8 - 1 / a
  exacts [(show 0 ≤ (1 - r * a) ^ 8 * (2 * a - 1) / a by positivity).trans_eq (by field), (show 0 ≤ (1 - r * a) ^ 8 / a by positivity).trans_eq (by field)]
lemma poly_cut (n m i) (h : |u| ≤ 1) : |poly n i u - poly (min n m) i u| ≤ pmaj (n - m) (i + min n m) 1 := by
  nth_rw 1 [show n = min n m + (n - m) by omega]; simp only [poly_eq, sum_range_add, add_sub_cancel_left, add_assoc]
  --> ⊢ |∑ x ∈ range (n - m), num (i + (min n m + x)) * u ^ (min n m + x)| ≤ ∑ x ∈ range (n - m), |num (i + (min n m + x))| * 1 ^ x
  exact abs_sum_le fun k _ => by grw [abs_mul, abs_pow, h]; /-> k : ℕ;  x✝ : k < n - m  ⊢ |num (i + (min n m + k))| * 1 ^ (min n m + k) ≤ |num (i + (min n m + k))| * 1 ^ k -/ simp
variable [Inst] [Ok]
lemma form_le (hs : s < nS) (γ) : ∑ j ∈ range nW, (∑ q ∈ range (RN (XRule j)), HW s j q * LT' γ s j (QU j q) ^ 2 + ∑ e ∈ range 2, ZC γ s (2 * j + e) + hdiag s j * RV γ s j 0 ^ 2) ≤ theta s * GG γ s := by
  have P := Ok.pass s hs; rw [passok, flag_eq] at P; obtain ⟨-, -, -, -, t, P⟩ := P
  --> t : 0 < theta s;  P : ∑ a ∈ range aN, ∑ b ∈ range aN, aB0 s b a * aB0 s a b ≤ 1
  let J := Σ p : Fin nP, Fin (al p)
  let R : Matrix Row J ℝ := .of fun a b => RR s a.1 a.2 b.1 b.2; let x (b : J) := NS s b.1 b.2 * (PL s b.1 b.2 * γ b.1 b.2)
  have K : R.mulVec x ⬝ᵥ (HM s).mulVec (R.mulVec x) ≤ x ⬝ᵥ x := le_of_not_gt fun c => P.not_gt <| squarings (P := c) fun a b h => by
      --> c : x ⬝ᵥ x < R.mulVec x ⬝ᵥ (HM s).mulVec (R.mulVec x);  a b : Row;  h : ↑a.fst ≤ ↑b.fst
      --> ⊢ Gram s ↑a.fst ↑a.snd ↑b.fst ↑b.snd = ∑ n, R a n * R b n
      rw [Gram, if_pos ⟨h, a.2.2, b.2.2⟩, rnd_eq, sum_range, Fintype.sum_sigma]; congr! 1 with p
      --> p : Fin nP;  a✝ : p ∈ univ
      --> ⊢ ∑ i ∈ range (min (kept ↑a.fst ↑a.snd ↑p) (kept ↑b.fst ↑b.snd ↑p)), RR s (↑a.fst) (↑a.snd) (↑p) i * RR s (↑b.fst) (↑b.snd) (↑p) i = ∑ y, R a ⟨p, y⟩ * R b ⟨p, y⟩
      rw [← sum_lt (n := al p) (min_le_of_left_le (by rw [kept]; split; rfl; simp [used_le])), sum_range]; congr! 1; simp only [R, Matrix.of_apply, RR]; /-> x✝ : Fin (al ↑p);  a✝ : x✝ ∈ univ  ⊢ (long) -/ split_ifs <;> first | omega | simp
  have X (p : Fin nP) (i : Fin (al p)) : NW p i = NS s p i ^ 2 * PL s p i := by simp [NS_sq hs, (PL_pos hs p.2 i.2).ne']
  have V : R.mulVec x = fun a => RV γ s a.1 a.2 := by
    ext a; rw [RV, SM_ext al fun p => by rw [kept]; split; rfl; /-> a : Row;  p : ℕ;  h✝ : ¬↑a.fst + ↑a.snd = 0  ⊢ max (used (↑a.fst) p) (used (↑a.fst - (1 - ↑a.snd)) p) ≤ al p -/ simp [used_le]]
    --> a : Row
    --> ⊢ R.mulVec x a = SM al fun p i => if i < kept (↑a.fst) (↑a.snd) p then row s (↑a.fst) (↑a.snd) p i * γ p i else 0
    simp only [SM, sum_range, Matrix.mulVec, dotProduct, J, Fintype.sum_sigma]; congr! 2; simp [R, x, RR, X]; /-> x✝¹ : Fin nP;  a✝¹ : x✝¹ ∈ univ;  x✝ : Fin (al ↑x✝¹);  a✝ : x✝ ∈ univ  ⊢ (if ↑x✝ < kept ↑a.fst ↑a.snd ↑x✝¹ then NS s ↑x✝¹ ↑x✝ * row s ↑a.fst ↑a.snd ↑x✝¹ ↑x✝ * (NS s ↑x✝¹ ↑x✝ * (PL s ↑x✝¹ ↑x✝ * γ ↑x✝¹ ↑x✝)) else 0) = if ↑x✝ < kept ↑a.fst ↑a.snd ↑x✝¹ then NS s ↑x✝¹ ↑x✝ ^ 2 * PL s ↑x✝¹ ↑x✝ * (row s ↑a.fst ↑a.snd ↑x✝¹ ↑x✝ * γ ↑x✝¹ ↑x✝) else 0 -/ ring_nf
  grw [show GG γ s = x ⬝ᵥ x by simp only [GG, SM, sum_range, dotProduct, J, Fintype.sum_sigma, x, X]; congr! 2; ring, ← K, V]
  --> ⊢ … ≤ theta s * (fun a => RV γ s ↑a.fst ↑a.snd) ⬝ᵥ (HM s).mulVec fun a => RV γ s ↑a.fst ↑a.snd
  trans ∑ j ∈ range nW, ∑ k ∈ range (rows j), ∑ l ∈ range (rows j), HH s j k l * theta s * (RV γ s j k * RV γ s j l) <;> apply le_of_eq; swap
  --> ⊢ ∑ j ∈ range nW, ∑ k ∈ range (rows j), ∑ l ∈ range (rows j), HH s j k l * theta s * (RV γ s j k * RV γ s j l) = …
  · simp [sum_range, Matrix.mulVec, dotProduct, HM, Fintype.sum_sigma]; simp only [mul_sum]; congr! 3; /-> x✝² : Fin nW;  a✝² : x✝² ∈ univ;  x✝¹ : Fin (rows ↑x✝²);  a✝¹ : x✝¹ ∈ univ;  x✝ : Fin (rows ↑x✝²);  a✝ : x✝ ∈ univ  ⊢ HH s ↑x✝² ↑x✝¹ ↑x✝ * theta s * (RV γ s ↑x✝² ↑x✝¹ * RV γ s ↑x✝² ↑x✝) = theta s * (RV γ s ↑x✝² ↑x✝¹ * (HH s ↑x✝² ↑x✝¹ ↑x✝ * RV γ s ↑x✝² ↑x✝)) -/ ring
  --> ⊢ … = ∑ j ∈ range nW, ∑ k ∈ range (rows j), ∑ l ∈ range (rows j), HH s j k l * theta s * (RV γ s j k * RV γ s j l)
  clear * - t; congr! 1 with j; simp only [HH, rnd_eq, div_mul_cancel₀ _ t.ne', add_mul, sum_add_distrib (s := range (rows j)), sum_mul, sum_comm (t := range 2) (s := range (rows j)), sum_comm (t := range (RN _)) (s := range (rows j))]
  --> j : ℕ;  a✝ : j ∈ range nW  ⊢ (long)
  have r (k) (h : k < 5) : k < rows j := by unfold rows; /-> ⊢ k < wv j 12 + 5 -/ omega
  refine congr($(sum_congr rfl fun q _ => ?_) + $(sum_congr rfl fun e h => ?_) + $(by simp [ite_and, r, sq]))
  --> q : ℕ;  x✝ : q ∈ range (RN (XRule j))
  --> ⊢ HW s j q * LT' γ s j (QU j q) ^ 2 = ∑ x ∈ range (rows j), ∑ x_1 ∈ range (rows j), HW s j q * HE j x q * HE j x_1 q * (RV γ s j x * RV γ s j x_1)
  · rw [LT', sq, sum_mul_sum]; simp only [mul_sum, HE, rnd_eq]; congr! 2; /-> a✝¹ : x✝¹ ∈ range (rows j);  a✝ : x✝ ∈ range (rows j)  ⊢ HW s j q * (basis x✝¹ (QU j q - WM j) * RV γ s j x✝¹ * (basis x✝ (QU j q - WM j) * RV γ s j x✝)) = HW s j q * basis x✝¹ (QU j q - WM j) * basis x✝ (QU j q - WM j) * (RV γ s j x✝¹ * RV γ s j x✝) -/ ring
  --> e : ℕ;  h : e ∈ range 2
  --> ⊢ ZC γ s (2 * j + e) = ∑ x ∈ range (rows j), ∑ x_1 ∈ range (rows j), hend2 s (2 * j + e) x x_1 * (RV γ s j x * RV γ s j x_1) + ∑ x ∈ range (rows j), ∑ x_1 ∈ range (rows j), hend2 s (2 * j + e) x_1 x * (RV γ s j x * RV γ s j x_1)
  rw [mem_range] at h; have o : (2 * j + e) / 2 = j ∧ (2 * j + e) % 2 = e := by omega
  --> h : e < 2
  have D : DE γ s (2 * j + e) = ∑ k ∈ range (rows j), DV s (2 * j + e) k * RV γ s j k := by simp only [DE, DV, LT', o, rnd_eq, sum_div, div_mul_eq_mul_div]
  have Z : ZS γ s (2 * j + e) 1 = ∑ k ∈ range (rows j), (if k = 1 + e then 1 / P2 (2 * wv j 2) else 0) * RV γ s j k := by
    simp [add_comm 1, r (e + 1) (by omega), RV_succ, ZS, o, SM_mul, row, show e + 1 < 3 by omega, P2]; /-> ⊢ (SM (used j) fun p i => zone s (2 * j + e) 1 p i * γ p i) = SM (used j) fun p i => (2 ^ (2 * wv j 2))⁻¹ * (zone s (2 * j + e) 1 p i * 2 ^ (2 * wv j 2) * γ p i) -/ field_simp
  have S : ∑ k ∈ range (rows j), ∑ l ∈ range (rows j), hend2 s (2 * j + e) k l * (RV γ s j k * RV γ s j l) = DE γ s (2 * j + e) * (EC s (2 * j + e) / 2 * DE γ s (2 * j + e) - ZS γ s (2 * j + e) 1) := by
    rw [D, Z, mul_sum, ← sum_sub_distrib, sum_mul_sum]; simp only [hend2, o]; congr! 2; /-> a✝¹ : x✝¹ ∈ range (rows j);  a✝ : x✝ ∈ range (rows j)  ⊢ DV s (2 * j + e) x✝¹ * (EC s (2 * j + e) / 2 * DV s (2 * j + e) x✝ - if x✝ = 1 + e then 1 / P2 (2 * wv j 2) else 0) * (RV γ s j x✝¹ * RV γ s j x✝) = DV s (2 * j + e) x✝¹ * RV γ s j x✝¹ * (EC s (2 * j + e) / 2 * (DV s (2 * j + e) x✝ * RV γ s j x✝) - (if x✝ = 1 + e then 1 / P2 (2 * wv j 2) else 0) * RV γ s j x✝) -/ ring
  simp only [sum_add_distrib, S]; rw [sum_comm] at S; conv at S => enter [1, 2, k, 2, l, 2]; rw [mul_comm]
  --> S : ∑ k ∈ range (rows j), ∑ l ∈ range (rows j), hend2 s (2 * j + e) l k * (RV γ s j k * RV γ s j l) = …
  --> ⊢ ZC γ s (2 * j + e) = DE γ s (2 * j + e) * (EC s (2 * j + e) / 2 * DE γ s (2 * j + e) - ZS γ s (2 * j + e) 1) + …
  rw [S, ZC]; /-> ⊢ EC s (2 * j + e) * DE γ s (2 * j + e) ^ 2 - 2 * DE γ s (2 * j + e) * ZS γ s (2 * j + e) 1 = … + DE γ s (2 * j + e) * (EC s (2 * j + e) / 2 * DE γ s (2 * j + e) - ZS γ s (2 * j + e) 1) -/ ring
lemma eshare_pos (e) : 0 < eshare e := by haves Ok.K, EM_pos e; rw [eshare]; /-> this✝¹ : 4 ≤ bigK;  this✝ : 0 ≤ EM e  ⊢ 0 < 1 / (16 * bigK) + min (4 * EM e) 0.5 -/ positivity
lemma EW_pos (hs : s < nS) (he : e < 2 * nW) : 0 < EW s e := by haves eshare_pos e, EP_pos s e, (pass_ok hs).2.2.2 e he; rw [EW]; /-> this✝² : 0 < eshare e;  this✝¹ : 0 < EP s e;  this✝ : 0 < EL s e  ⊢ 0 < EP s e / (2 * EL s e) * (1 + eshare e) -/ positivity
lemma edges_le (hs : s < nS) (l : 0 < nW) (γ) : ∑ e ∈ range (2 * nW), 4 * EW s e * max (DLin γ e) 0 ^ 2 ≤ ∑ j ∈ range nW, hdiag s j * RV γ s j 0 ^ 2 + sigma s * RV γ s 0 0 ^ 2 := by
  have S (f : ℕ → ℝ) (n) : ∑ e ∈ range (2 * n), f e = ∑ j ∈ range n, (f (2 * j) + f (2 * j - 1)) + (f (2 * n - 1) - f 0) := by
    induction n <;> simp [*, mul_add, sum_range_succ]; /-> a✝ : ∑ e ∈ range (2 * n✝), f e = ∑ j ∈ range n✝, (f (2 * j) + f (2 * j - 1)) + (f (2 * n✝ - 1) - f 0)  ⊢ ∑ j ∈ range n✝, (f (2 * j) + f (2 * j - 1)) + (f (2 * n✝ - 1) - f 0) + f (2 * n✝) + f (2 * n✝ + 1) = ∑ j ∈ range n✝, (f (2 * j) + f (2 * j - 1)) + (f (2 * n✝) + f (2 * n✝ - 1)) + (f (2 * n✝ + 1) - f 0) -/ ring
  have Z {e} (h : e = 0 ∨ e = 2 * nW - 1) : DLin γ e = 0 := by simp [DLin, show mate e = e by rw [mate]; /-> ⊢ (if e % 2 = 0 then e - 1 else min (e + 1) (2 * nW - 1)) = e -/ split <;> omega]
  rw [S, Z (.inr rfl), ← Nat.sub_add_cancel l]; simp [sum_range_succ', Z, hdiag]; clear S Z; refine sumle fun j h => ?_
  --> j : ℕ;  h : j < nW - 1
  --> ⊢ 4 * EW s (2 * (j + 1)) * max (DLin γ (2 * (j + 1))) 0 ^ 2 + 4 * EW s (2 * (j + 1) - 1) * max (DLin γ (2 * (j + 1) - 1)) 0 ^ 2 ≤ 4 * max (EW s (2 * (j + 1))) (EW s (2 * (j + 1) - 1)) * RV γ s (j + 1) 0 ^ 2
  obtain ⟨a, b⟩ : mate (2 * (j + 1)) = 2 * j + 1 ∧ mate (2 * j + 1) = 2 * (j + 1) := by simp [mate]; /-> ⊢ 2 * (j + 1) = 2 * j + 2 ∧ min (2 * j + 1 + 1) (2 * nW - 1) = 2 * (j + 1) -/ omega
  have e : 2 * (j + 1) - 1 = 2 * j + 1 := by omega
  have R : RV γ s (j + 1) 0 = DLin γ (2 * j + 1) := by
    simp [RV, DLin, b, Lin, SM_ext (m := used j) (kept (j + 1) 0) (by simp [kept]), SM_ext (m := used (j + 1)) (kept (j + 1) 0) (by simp [kept]), SM_lin, row, erow, EK, e, SU, sexp, ph]
    congr! 3; split_ifs <;> ring_nf
  rw [e, R, show DLin γ (2 * (j + 1)) = -DLin γ (2 * j + 1) by simp [DLin, a, b]]
  --> ⊢ 4 * EW s (2 * (j + 1)) * max (-DLin γ (2 * j + 1)) 0 ^ 2 + 4 * EW s (2 * j + 1) * max (DLin γ (2 * j + 1)) 0 ^ 2 ≤ 4 * max (EW s (2 * (j + 1))) (EW s (2 * j + 1)) * DLin γ (2 * j + 1) ^ 2
  rcases le_total (DLin γ (2 * j + 1)) 0 with o | o <;> simp [o] <;> gcongr <;> simp
lemma QW_pos (h : j < nW) (q) : 0 ≤ QW j q := by simp [QW, XR_pos h, RW_pos, nrm_pos, exp_pos]
lemma QU_le (h : j < nW) (q) : |QU j q| ≤ WH j := Uf_qx h q ▸ ((Uf_maj h 1).mono (shape.2 j h).2).le (by simp [qx, abs_of_pos, XR_pos h, XRule, RT_le])
lemma PD_err (h : j < nW) (a : p < nP) (b : i < used j p) (d) :
    |∑ q ∈ range (RN (XRule j)), QW j q * ph (NZ j p i - QU j q) * QU j q ^ d - PD j p d i| ≤ Mass j * PH j p i * TE j p 1 * WH j ^ d := by
  have P : PH j p i = ph (NZ j p i) := by simp [PH, b, ph]
  have T (u) : ∑ k ∈ range (TN j p 1), tay (NZ j p i) k * u ^ k = ∑ l ∈ range (TN j p 1), ∑ k ∈ range (TN j p 1 - l), RTay p l * RP (PRule p) i l * ZT j p k * u ^ (l + k) := by
    rw [← sum_range_diag_flip, NZ, NY, add_comm (PM p), add_sub_assoc]; simp only [tay_add, sum_mul]; congr! 2 with k _ l h
    --> k : ℕ;  a✝ : k ∈ range (TN j p 1);  l : ℕ;  h : l ∈ range (k + 1)
    --> ⊢ tay (PR p * RT (PRule p) i) l * tay (PM p - WC j) (k - l) * u ^ k = RTay p l * RP (PRule p) i l * ZT j p (k - l) * u ^ (l + (k - l))
    simp [RTay, RP, ZT, b.pos, tay_eq, mem_range_succ_iff.1 h, -mul_eq_mul_right_iff]; /-> ⊢ (PR p * RT (PRule p) i) ^ l / ↑l.factorial * ((PM p - WC j) ^ (k - l) / ↑(k - l).factorial) * u ^ k = PR p ^ l / ↑l.factorial * RT (PRule p) i ^ l * ((PM p - WC j) ^ (k - l) / ↑(k - l).factorial) * u ^ k -/ ring
  have : PD j p d i = ∑ q ∈ range (RN (XRule j)), QW j q * (PH j p i * QG j q * ∑ k ∈ range (TN j p 1), tay (NZ j p i) k * QU j q ^ k) * QU j q ^ d := by
    simp only [PD, b, if_true, ML, MO, rnd_eq, T, mul_sum, sum_mul, sum_comm (s := range (RN _))]; congr! 3; /-> a✝² : x✝² ∈ range (TN j p 1);  a✝¹ : x✝¹ ∈ range (TN j p 1 - x✝²);  a✝ : x✝ ∈ range (RN (XRule j))  ⊢ PH j p i * (RTay p x✝² * (ZT j p x✝¹ * (QW j x✝ * QG j x✝ * QU j x✝ ^ (x✝² + x✝¹ + d))) * RP (PRule p) i x✝²) = QW j x✝ * (PH j p i * QG j x✝ * (RTay p x✝² * RP (PRule p) i x✝² * ZT j p x✝¹ * QU j x✝ ^ (x✝² + x✝¹))) * QU j x✝ ^ d -/ ring
  simp only [this, ← sum_sub_distrib, Mass, sum_mul (range (RN _)), ph_sub, P, QG, fexp_eq]; refine abs_sum_le fun q _ => ?_
  --> q : ℕ;  x✝ : q < RN (XRule j)
  --> ⊢ |QW j q * (ph (NZ j p i) * rexp (-QU j q ^ 2 / 2) * rexp (NZ j p i * QU j q)) * QU j q ^ d - QW j q * (ph (NZ j p i) * rexp (-QU j q ^ 2 / 2) * ∑ k ∈ range (TN j p 1), tay (NZ j p i) k * QU j q ^ k) * QU j q ^ d| ≤ QW j q * ph (NZ j p i) * TE j p 1 * WH j ^ d
  have := QW_pos h q; have t := tay_tail (NZ_le a j i) (QU_le h q) (TN j p 1); have := WH_pos j
  --> this✝ : 0 ≤ QW j q
  --> t : |rexp (NZ j p i * QU j q) - ∑ k ∈ range (TN j p 1), tay (NZ j p i) k * QU j q ^ k| ≤ tay (PZ j p * WH j) (TN j p 1) * rexp (PZ j p * WH j)
  --> this : 0 ≤ WH j
  rw [← sub_mul, ← mul_sub, ← mul_sub]; simp [abs_of_nonneg (QW_pos h q), TE, PE]; grw [← t, exp_le_one_iff.2 (by linarith only [sq_nonneg (QU j q)]), QU_le h]; /-> ⊢ QW j q * (ph (NZ j p i) * 1 * |rexp (NZ j p i * QU j q) - …|) * WH j ^ d ≤ QW j q * ph (NZ j p i) * |rexp (NZ j p i * QU j q) - ∑ k ∈ range (TN j p 1), tay (NZ j p i) k * QU j q ^ k| * WH j ^ d -/ linarith only []
lemma diag_le (hs : s < nS) (γ) : (1 - 1 / (16 * bigK)) * GG γ s - 16 * bigK * ∑ p ∈ range nP, ∑ i ∈ range (al p), (NS s p i * Resid p i) ^ 2 ≤
    ∑ j ∈ range nW, (∑ q ∈ range (RN (XRule j)), QW j q * (AQ γ s j (QU j q) - 2 * Lin γ j (QU j q)) - ∑ e ∈ range 2, ZS γ s (2 * j + e) 0) := by
  have K := Ok.K
  --> K : 4 ≤ bigK
  have : SM al (fun p i => Resid p i ^ 2 / PL s p i) ≤ ∑ p ∈ range nP, ∑ i ∈ range (al p), (NS s p i * Resid p i) ^ 2 := sumle fun p a => sumle fun i b => by rw [mul_pow, NS_sq hs a b]; ring_nf; /-> p : ℕ;  a : p < nP;  i : ℕ;  b : i < al p  ⊢ NW p i * Resid p i ^ 2 * (PL s p i)⁻¹ ≤ NW p i * Resid p i ^ 2 * (PL s p i)⁻¹ -/ rfl
  grw [← this]; simp only [sum_two, ZS, AQ, Lin, GG, half_odd, add_zero, Nat.mul_div_right _ two_pos]; smerge; simp only [SM_ext al (used_le _), SM_sum]; clear this
  --> ⊢ (SM al fun p i => (1 - 1 / (16 * bigK)) * (PL s p i * γ p i ^ 2) - 16 * bigK * (Resid p i ^ 2 / PL s p i)) ≤ SM al fun p i => ∑ j ∈ range nW, if i < used j p then ∑ j_1 ∈ range (RN (XRule j)), QW j j_1 * (ph (NZ j p i - QU j j_1) * (TH s j p i * γ p i ^ 2) - 2 * (ph (NZ j p i - QU j j_1) * ((NE j p i + QU j j_1) * γ p i))) - (zone s (2 * j) 0 p i * γ p i ^ (2 - 0) + zone s (2 * j + 1) 0 p i * γ p i ^ (2 - 0)) else 0
  refine SM_le fun p a i b => ?_; obtain ⟨u, v⟩ := (pass_ok hs).2.1 p a i b; rw [al] at b
  --> p : ℕ;  a : p < nP;  i : ℕ;  b : i < RN (PRule p);  u : 0 < PL s p i;  v : 0 < Dens p i
  --> ⊢ (1 - 1 / (16 * bigK)) * (PL s p i * γ p i ^ 2) - 16 * bigK * (Resid p i ^ 2 / PL s p i) ≤ ∑ j ∈ range nW, if i < used j p then ∑ j_1 ∈ range (RN (XRule j)), QW j j_1 * (ph (NZ j p i - QU j j_1) * (TH s j p i * γ p i ^ 2) - 2 * (ph (NZ j p i - QU j j_1) * ((NE j p i + QU j j_1) * γ p i))) - (zone s (2 * j) 0 p i * γ p i ^ (2 - 0) + zone s (2 * j + 1) 0 p i * γ p i ^ (2 - 0)) else 0
  trans PL s p i * γ p i ^ 2 - 2 * |γ p i| * Resid p i - 2 * γ p i * (∑ j ∈ range nW, (PD j p 1 i + WC j * PD j p 0 i) - GT p i * Dens p i)
  --> ⊢ … ≤ PL s p i * γ p i ^ 2 - 2 * |γ p i| * Resid p i - 2 * γ p i * (∑ j ∈ range nW, (PD j p 1 i + WC j * PD j p 0 i) - GT p i * Dens p i)
  · rw [GT, if_pos b, rnd_eq, div_mul_cancel₀ _ v.ne', sub_self, ← sq_abs (γ p i)]; field_simp; /-> ⊢ (16 * bigK - 1) * PL s p i ^ 2 * |γ p i| ^ 2 - 16 ^ 2 * bigK ^ 2 * Resid p i ^ 2 ≤ 16 * bigK * PL s p i * (|γ p i| * (PL s p i * |γ p i| - Resid p i * 2) - 2 * γ p i * 0) -/ linarith only [sq_nonneg (PL s p i * |γ p i| - 16 * bigK * Resid p i)]
  --> ⊢ PL s p i * γ p i ^ 2 - 2 * |γ p i| * Resid p i - 2 * γ p i * (∑ j ∈ range nW, (PD j p 1 i + WC j * PD j p 0 i) - GT p i * Dens p i) ≤ …
  rw [PL, if_pos b, Resid, Dens]; simp only [mul_sum, sum_mul, ← sum_sub_distrib]; refine sumle fun j h => ?_; split_ifs with b; swap; /-> j : ℕ;  h : j < nW;  b : ¬i < used j p  ⊢ 0 * γ p i ^ 2 - 2 * |γ p i| * 0 - 2 * γ p i * (PD j p 1 i + WC j * PD j p 0 i - GT p i * PD j p 0 i) ≤ 0 -/ simp [PD, b]
  --> j : ℕ;  h : j < nW;  b : i < used j p
  --> ⊢ plow s j p i * γ p i ^ 2 - 2 * |γ p i| * (Mass j * PH j p i * TE j p 1 * (|SB j p i| + WH j)) - 2 * γ p i * (PD j p 1 i + WC j * PD j p 0 i - GT p i * PD j p 0 i) ≤ …
  have A := PD_err h a b 0; have B := PD_err h a b 1; have t := (TH_le s h a b).1
  --> A : |∑ q ∈ range (RN (XRule j)), QW j q * ph (NZ j p i - QU j q) * QU j q ^ 0 - PD j p 0 i| ≤ Mass j * PH j p i * TE j p 1 * WH j ^ 0
  --> B : |∑ q ∈ range (RN (XRule j)), QW j q * ph (NZ j p i - QU j q) * QU j q ^ 1 - PD j p 1 i| ≤ Mass j * PH j p i * TE j p 1 * WH j ^ 1
  --> t : 0 < TH s j p i
  have M {x y : ℝ} (h : |x| ≤ y) (c) : x * c ≤ y * |c| := by grw [← h, ← abs_mul, ← le_abs_self]
  have := add_le_add (add_le_add (M A (-TH s j p i * γ p i ^ 2)) (M A (2 * NE j p i * γ p i))) (M B (2 * γ p i)); simp [abs_of_pos t] at this
  trans (TH s j p i * γ p i ^ 2 - 2 * NE j p i * γ p i) * ∑ q ∈ range (RN (XRule j)), QW j q * ph (NZ j p i - QU j q) - 2 * γ p i * ∑ q ∈ range (RN (XRule j)), QW j q * ph (NZ j p i - QU j q) * QU j q
    - (zone s (2 * j) 0 p i * γ p i ^ 2 + zone s (2 * j + 1) 0 p i * γ p i ^ 2)
  --> ⊢ … ≤ (TH s j p i * γ p i ^ 2 - 2 * NE j p i * γ p i) * ∑ q ∈ range (RN (XRule j)), QW j q * ph (NZ j p i - QU j q) - 2 * γ p i * ∑ q ∈ range (RN (XRule j)), QW j q * ph (NZ j p i - QU j q) * QU j q - (zone s (2 * j) 0 p i * γ p i ^ 2 + zone s (2 * j + 1) 0 p i * γ p i ^ 2)
  · rw [plow, SZ_eq.2, show GT p i = WC j - NE j p i by simp [NE]]; /-> ⊢ (TH s j p i * (PD j p 0 i - Mass j * PH j p i * TE j p 1) - (zone s (2 * j) 0 p i + zone s (2 * j + 1) 0 p i)) * γ p i ^ 2 - 2 * |γ p i| * (Mass j * PH j p i * TE j p 1 * (|NE j p i| + WH j)) - 2 * γ p i * (PD j p 1 i + WC j * PD j p 0 i - (WC j - NE j p i) * PD j p 0 i) ≤ … -/ linear_combination this
  --> ⊢ (TH s j p i * γ p i ^ 2 - 2 * NE j p i * γ p i) * ∑ q ∈ range (RN (XRule j)), QW j q * ph (NZ j p i - QU j q) - 2 * γ p i * ∑ q ∈ range (RN (XRule j)), QW j q * ph (NZ j p i - QU j q) * QU j q - (zone s (2 * j) 0 p i * γ p i ^ 2 + zone s (2 * j + 1) 0 p i * γ p i ^ 2) ≤ …
  simp only [mul_sum, ← sum_sub_distrib]; /-> ⊢ ∑ x ∈ range (RN (XRule j)), (… * (QW j x * ph (NZ j p i - QU j x)) - 2 * γ p i * (QW j x * ph (NZ j p i - QU j x) * QU j x)) - … ≤ … -/ exact sub_le_sub_right (sumle fun _ _ => by linarith only []) _
def Ref (γ s j) (x : ℝ) := bs j (WC j + Uf j x - x) (Uf j x) + LX γ s j (Uf j x)
lemma well_le (hs : s < nS) (h : j < nW) (γ) : ∃ f : ℝ → ℝ, Continuous f ∧ (∀ x ∈ Set.Icc (WX j) (WX (j + 1)), f x ≤ Ref γ s j x) ∧
    J0 j + ∑ q ∈ range (RN (XRule j)), QW j q * (AQ γ s j (QU j q) - 2 * Lin γ j (QU j q)) - ∑ q ∈ range (RN (XRule j)), HW s j q * LT' γ s j (QU j q) ^ 2
      - (∑ q ∈ range (RN (XRule j)), HW s j q * Rem s j (QU j q)) / share s j * GG γ s - xerr j * maj2 s j * GG γ s ≤ ∫ x in WX j..WX (j + 1), rho x * f x := by
  let F (a u) := bs j a u + (AQ γ s j u - 2 * Lin γ j u - Lam γ s j u ^ 2 * recip (Soft s j) (1 - Soft s j * kk s j u))
  have K := Ok.K; have r : 0 ≤ Soft s j := by simp only [Soft, abs_nonneg]
  --> K : 4 ≤ bigK
  refine ⟨fun x => F (WC j + Uf j x - x) (Uf j x), by simp only [F, bs, AQ, Lin, Lam, recip, kk, NF, WP, SM]; fun_prop, fun x i => ?_, ?_⟩
  --> x : ℝ;  i : x ∈ Set.Icc (WX j) (WX (j + 1))
  --> ⊢ (fun x => F (WC j + Uf j x - x) (Uf j x)) x ≤ Ref γ s j x
  · simp only [F, Ref, LX]; /-> ⊢ bs j (WC j + Uf j x - x) (Uf j x) + (AQ γ s j (Uf j x) - 2 * Lin γ j (Uf j x) - Lam γ s j (Uf j x) ^ 2 * recip (Soft s j) (1 - Soft s j * kk s j (Uf j x))) ≤ bs j (WC j + Uf j x - x) (Uf j x) + (AQ γ s j (Uf j x) - 2 * Lin γ j (Uf j x) - Lam γ s j (Uf j x) ^ 2 / kk s j (Uf j x)) -/ grw [← (recip_eq (kk_half hs h (Uf_le h i.1 i.2)) _).1, mul_one_div]
  --> ⊢ … ≤ ∫ (x : ℝ) in WX j..WX (j + 1), rho x * (fun x => F (WC j + Uf j x - x) (Uf j x)) x
  have M : Maj (XM j) (1.5 * XR j) (fun x => F (WC j + Uf j x - x) (Uf j x)) (maj0 j + maj2 s j * GG γ s) := by
    obtain ⟨S, a, b, c, d⟩ := sizes hs h one_lt_two ((Uf_big h).mono (by simp [radii])) γ
    --> S : ℝ;  a : 0 ≤ Size j 1;  b : S ^ 2 ≤ Size j 1 * (WF j (3 + 1) * GG γ s)
    --> c : Maj (XM j) (1.5 * XR j) (fun x => Lin γ j (Uf j x)) S
    --> d : ∀ (k : ℕ), Maj (XM j) (1.5 * XR j) (fun x => NF j k (Uf j x)) (Size j 1) ∧ Maj (XM j) (1.5 * XR j) (fun x => AQ γ k j (Uf j x)) (WF j (3 + 1) * GG γ s) ∧ Maj (XM j) (1.5 * XR j) (fun x => Lam γ k j (Uf j x)) S
    have C (x : ℝ) (h : 0 ≤ x := by positivity) : Maj (XM j) (1.5 * XR j) (fun _ => x) x := (Maj.const x).mono (abs_of_nonneg h).le
    --> C : ∀ (x : ℝ), autoParam (0 ≤ x) well_le._auto_1_15 → Maj (XM j) (1.5 * XR j) (fun x_1 => x) x
    have t := (C 1).sub ((C _ r).mul ((C _ (Stiff_pos j)).add (d (s + 2)).1)); have m := move_maj h
    --> t : Maj (XM j) (1.5 * XR j) (fun t => 1 - Soft s j * (Stiff j + NF j (s + 2) (Uf j t))) (1 + Soft s j * (Stiff j + Size j 1))
    --> m : Maj (XM j) (1.5 * XR j) (fun x => WC j + Uf j x - x) (|WC j - XM j| + 1.5 * XR j + WU j)
    refine (((((((m.pow 2).div 16).add (d 0).1).sub (.const _)).sub (C (paid j) (by unfold paid WF; positivity))).sub ((C bigK).mul (((m.div 8).add (d 1).1).pow 2))).add
      (((d s).2.1.sub ((C 2).mul c)).sub (((d s).2.2.pow 2).mul (((((C _ r).mul ((C 1).add t)).mul ((C 1).add (t.pow 2))).mul ((C 1).add (t.pow 4))).add ((C 2).mul (t.pow 8)))))).mono ?_
    have := Stiff_pos j; grw [b, two_mul_le_add_of_sq_le_mul a (mul_nonneg (WF_pos ..) (GG_pos hs γ)) b]; simp only [maj0, maj2, recip, Nat.abs_ofNat, Nat.reduceAdd]
    --> this : 0 ≤ Stiff j  ⊢ (long)
    generalize 1 + Soft s j * _ = t; /-> t : ℝ  ⊢ (long) -/ linarith only []
  refine le_trans ?_ (sub_le_of_abs_sub_le_left (M.xquad h)); clear M; rw [J0]
  --> ⊢ ∑ q ∈ range (RN (XRule j)), QW j q * base j (WC j + QU j q - qx j q) (QD j 0 q) (QD j 1 q) - xerr j * maj0 j + … - … - … - xerr j * maj2 s j * GG γ s ≤ ∑ q ∈ range (RN (XRule j)), QW j q * F (WC j + Uf j (qx j q) - qx j q) (Uf j (qx j q)) - xerr j * (maj0 j + maj2 s j * GG γ s)
  have (a b c d e : ℝ) (h : a + b - c - d ≤ e) : a - xerr j * maj0 j + b - c - d - xerr j * maj2 s j * GG γ s ≤ e - xerr j * (maj0 j + maj2 s j * GG γ s) := by linarith
  apply this; clear this; simp only [sum_div, sum_mul, ← sum_add_distrib, ← sum_sub_distrib, Uf_qx h, F]; refine sum_le_sum fun q i => ?_
  --> q : ℕ;  i : q ∈ range (RN (XRule j))
  --> ⊢ … + … - HW s j q * LT' γ s j (QU j q) ^ 2 - HW s j q * Rem s j (QU j q) / share s j * GG γ s ≤ QW j q * (bs j (WC j + QU j q - qx j q) (QU j q) + (AQ γ s j (QU j q) - 2 * Lin γ j (QU j q) - Lam γ s j (QU j q) ^ 2 * recip (Soft s j) (1 - Soft s j * kk s j (QU j q))))
  have U := QU_le h q; obtain ⟨a, b⟩ := kk_ge hs h U; have l := least_ge s j (AF j (s + 2) (QU j q)); have := QW_pos h q
  --> U : |QU j q| ≤ WH j;  a : least s j (AF j (s + 2) (QU j q)) ≤ kk s j (QU j q)
  --> b : kk s j (QU j q) ≤ least s j (AF j (s + 2) (QU j q)) + 2 * FE j (s + 2)
  --> l : 0.5 ≤ least s j (AF j (s + 2) (QU j q));  this : 0 ≤ QW j q
  have e : 0 < share s j := by have := (WW_le s j).1; rw [share]; /-> this : 0 ≤ WW s j  ⊢ 0 < WW s j / 64 + 1 / (16 * bigK) -/ positivity
  simp only [HW, QD_eq i, rnd_eq]; generalize least .. = k at a b l ⊢; have : 0 < k := by linarith only [l]
  --> k : ℝ;  a : k ≤ kk s j (QU j q);  b : kk s j (QU j q) ≤ k + 2 * FE j (s + 2);  l : 0.5 ≤ k
  --> ⊢ QW j q * base j (WC j + QU j q - qx j q) (AF j 0 (QU j q)) (AF j 1 (QU j q)) + … - QW j q * (1 / k + 2 * (|1 - Soft s j * k| + Soft s j * (2 * FE j (s + 2))) ^ 8) * (1 + share s j) * LT' γ s j (QU j q) ^ 2 - QW j q * (1 / k + 2 * (|1 - Soft s j * k| + Soft s j * (2 * FE j (s + 2))) ^ 8) * (1 + share s j) * Rem s j (QU j q) / share s j * GG γ s ≤ …
  have R : recip (Soft s j) (1 - Soft s j * kk s j (QU j q)) ≤ 1 / k + 2 * (|1 - Soft s j * k| + Soft s j * (2 * FE j (s + 2))) ^ 8 := by
    grw [(recip_eq (l.trans a) _).2]; gcongr; have := abs_le.1 (le_refl |1 - Soft s j * k|); rw [abs_le]; /-> this : -|1 - Soft s j * k| ≤ 1 - Soft s j * k ∧ 1 - Soft s j * k ≤ |1 - Soft s j * k|  ⊢ -… ≤ 1 - Soft s j * kk s j (QU j q) ∧ 1 - Soft s j * kk s j (QU j q) ≤ |1 - Soft s j * k| + Soft s j * (2 * FE j (s + 2)) -/ constructor <;> linarith only [this, mul_facts a r, mul_facts b r]
  have L : Lam γ s j (QU j q) ^ 2 ≤ (1 + share s j) * (LT' γ s j (QU j q) ^ 2 + Rem s j (QU j q) * GG γ s / share s j) := by
    grw [← Rem_ok hs h]; field_simp; /-> ⊢ Lam γ s j (QU j q) ^ 2 * share s j ≤ (1 + share s j) * (share s j * LT' γ s j (QU j q) ^ 2 + (Lam γ s j (QU j q) - LT' γ s j (QU j q)) ^ 2) -/ linarith only [sq_nonneg (Lam γ s j (QU j q) - (1 + share s j) * LT' γ s j (QU j q))]
  grw [base_le (NF_err U 0) (NF_err U 1), R, L]; generalize 1 / k + _ = z; apply le_of_eq; /-> z : ℝ  ⊢ QW j q * … + QW j q * (AQ γ s j (QU j q) - 2 * Lin γ j (QU j q)) - QW j q * z * (1 + share s j) * LT' γ s j (QU j q) ^ 2 - QW j q * z * (1 + share s j) * Rem s j (QU j q) / share s j * GG γ s = QW j q * (bs j (WC j + QU j q - qx j q) (QU j q) + (… - (1 + share s j) * (LT' γ s j (QU j q) ^ 2 + Rem s j (QU j q) * GG γ s / share s j) * z)) -/ ring

variable [DPF]
def Zn (w : Wd) (e x) := 0.5 ≤ jump e ∧ outward e (EX e - x) ≤ EZ 0 e ∧ |w.f x - EA (mate e)| ≤ WF (mate e / 2) 0
lemma out_cases (e) : outward e = (- ·) ∨ outward e = (·) := by unfold outward; /-> ⊢ ((fun x => if e % 2 = 0 then -x else x) = fun x => -x) ∨ (fun x => if e % 2 = 0 then -x else x) = fun x => x -/ split <;> simp
lemma side_ok (P : Sp w iQ) (he : e < 2 * nW) (i : x ∈ Set.Icc (WX (e / 2)) (WX (e / 2 + 1))) : Zn w e x ∨ outward e (w.f x - (WC (e / 2) + Uf (e / 2) x)) ≤ WF (e / 2) 0 := by
  have h : e / 2 < nW := by omega
  have S := Ok.side e he; simp only [sideok, flag_eq] at S; have O (a b) : outward e (a - b) = outward e a - outward e b := by simp only [outward]; /-> ⊢ (if e % 2 = 0 then -(a - b) else a - b) = (if e % 2 = 0 then -a else a) - if e % 2 = 0 then -b else b -/ split <;> ring
  obtain ⟨v, V, E⟩ : ∃ v, Sp v (Numerics.flip iQ (e + 1)) ∧ outward e (w.f x) = v.f (outward e x) := by
    clear S; rcases e.mod_two_eq_zero_or_one with o | o <;> [use w.m; use w] <;> simp [Numerics.flip, outward, Nat.add_mod, o, P, P.m]
  have Z : EZ 0 e = wv (e / 2) (8 + e % 2) / 𝐒 := by simp [EZ]
  generalize Numerics.flip .. = q, wv _ (6 + _) = a, wv _ (8 + _) = z, wv _ 10 = d, wv _ 11 = n at S V Z; obtain ⟨-, s1, s2, s3, s4⟩ := S
  --> q a z d n : ℕ;  V : Sp v q;  Z : EZ 0 e = ↑z / 1048576;  s1 : outward e (EX e) ≤ place (a + z)
  --> s2 : place a - ↑(n * d) / 1048576 < outward e (XM (e / 2)) - XR (e / 2)
  --> s3 : ∀ k < n, place (fhi q (a - k * d)) ≤ boxtop e (place a - (↑k + 0.5) * ↑d / 1048576) (↑d / 2097152)
  have F {n} (l : outward e x ≤ place n) : outward e (w.f x) ≤ place (fhi q n) := by
    clear * - V E l; grw [E, v.best.mono l]; have := fhi_ok V n; rw [v.F_eq] at this; /-> this : v.f (place n) * 1048576 + 2147483648 ≤ ↑(fhi q n)  ⊢ v.f (place n) ≤ place (fhi q n) -/ lin[]
  have I : |x - XM (e / 2)| ≤ XR (e / 2) := by rw [abs_le]; /-> ⊢ -XR (e / 2) ≤ x - XM (e / 2) ∧ x - XM (e / 2) ≤ XR (e / 2) -/ constructor <;> linarith only [i.1, i.2, WX_eq (e / 2)]
  have B {y d} (l : |outward e x - y| ≤ d) : boxtop e y d ≤ outward e (WC (e / 2) + Uf (e / 2) x) + WF (e / 2) 0 := by
    clear * - h i I l O; have r := XR_pos h; have := Lip_pos h; simp only [boxtop, WB, fuzz_eq]; generalize E : max (-1 : ℝ) _ = t
    --> r : 0 < XR (e / 2);  this : 0 ≤ Lip (e / 2);  t : ℝ
    --> E : max (-1) (min 1 ((outward e y - XM (e / 2)) / XR (e / 2))) = t
    --> ⊢ outward e (WC (e / 2) + poly (min (wv (e / 2) 4) 12) (wv (e / 2) 3 + 1) t) + (WF (e / 2) 0 - pmaj (wv (e / 2) 4 - 12) (wv (e / 2) 3 + 1 + min (wv (e / 2) 4) 12) 1) - Lip (e / 2) * d ≤ …
    have o : |t| ≤ 1 := by simp [← E, abs_le]
    have L := uref_lip h o i; have P := poly_cut (wv (e / 2) 4) 12 (wv (e / 2) 3 + 1) o; rw [← uref] at P
    --> L : |Uf (e / 2) x - uref (e / 2) t| ≤ Lip (e / 2) * |x - (XM (e / 2) + XR (e / 2) * t)|
    --> P : |uref (e / 2) t - poly (min (wv (e / 2) 4) 12) (wv (e / 2) 3 + 1) t| ≤ pmaj (wv (e / 2) 4 - 12) (wv (e / 2) 3 + 1 + min (wv (e / 2) 4) 12) 1
    have : |x - (XM (e / 2) + XR (e / 2) * t)| ≤ d := by
      rw [← E, mul_max_of_nonneg _ _ r.le, mul_min_of_nonneg _ _ r.le, mul_div_cancel₀ _ r.ne']; clear * - I l; /-> ⊢ |x - (XM (e / 2) + max (XR (e / 2) * -1) (min (XR (e / 2) * 1) (outward e y - XM (e / 2))))| ≤ d -/ rcases out_cases e with o | o <;> simp only [o] at l ⊢ <;> clear o <;> grind
    grw [this] at L; /-> L : |Uf (e / 2) x - uref (e / 2) t| ≤ Lip (e / 2) * d -/ rcases out_cases e with o | o <;> simp only [o] <;> linarith only [abs_le.1 L, abs_le.1 P]
  rw [Zn, O, O]; rcases le_or_gt (outward e x) (place a) with o | o
  --> o : outward e x ≤ place a
  --> ⊢ 0.5 ≤ jump e ∧ outward e (EX e) - outward e x ≤ EZ 0 e ∧ |w.f x - EA (mate e)| ≤ WF (mate e / 2) 0 ∨ outward e (w.f x) - outward e (WC (e / 2) + Uf (e / 2) x) ≤ WF (e / 2) 0
  · obtain ⟨k, l, u, v⟩ : ∃ k < n, (k * d : ℕ) ≤ (place a - outward e x) * 𝐒 ∧ _ := bracket (· * d) n (by simpa) (by
      --> ⊢ (place a - outward e x) * 1048576 < ↑(n * d)
      clear * - s2 I O; rw [← abs_out (e := e), O] at I; push_cast at s2 ⊢; /-> I : |outward e x - outward e (XM (e / 2))| ≤ XR (e / 2);  s2 : place a - ↑n * ↑d / 1048576 < outward e (XM (e / 2)) - XR (e / 2)  ⊢ (place a - outward e x) * 1048576 < ↑n * ↑d -/ linarith [abs_le.1 I])
    --> E : outward e (w.f x) = v✝.f (outward e x);  V : Sp v✝ q;  k : ℕ;  l : k < n
    --> u : ↑(k * d) ≤ (place a - outward e x) * 1048576
    --> v : (place a - outward e x) * 1048576 < ↑((k + 1) * d)
    right; grw [F (n := a - k * d), s3 k l, B]; /-> ⊢ outward e (WC (e / 2) + Uf (e / 2) x) + WF (e / 2) 0 - outward e (WC (e / 2) + Uf (e / 2) x) ≤ WF (e / 2) 0 -/ simp
    --> ⊢ |outward e x - (place a - (↑k + 0.5) * ↑d / 1048576)| ≤ ↑d / 2097152
    all_goals clear * - u v; first | (rw [abs_le]; constructor <;> lin[]) | lin[]
  --> o : place a < outward e x
  --> ⊢ 0.5 ≤ jump e ∧ outward e (EX e) - outward e x ≤ EZ 0 e ∧ |w.f x - EA (mate e)| ≤ WF (mate e / 2) 0 ∨ outward e (w.f x) - outward e (WC (e / 2) + Uf (e / 2) x) ≤ WF (e / 2) 0
  replace I : outward e x ≤ place (a + z) := s1.trans' (by clear * - I; rw [EX_eq]; /-> ⊢ outward e x ≤ outward e (XM (e / 2) + XR (e / 2) * outward e 1) -/ rcases out_cases e with o | o <;> simp only [o] <;> linarith [abs_le.1 I])
  obtain s | ⟨j, H, u, l, t⟩ := s4; /-> s : a + z = a -/ exact (o.not_ge (s ▸ I)).elim
  --> j : 0.5 ≤ jump e
  --> H : inhole (HL (QH q)) (sx (hfind (HL (QH q)) ((if e % 2 = 0 then 4294967296 - wv (e / 2) 0 else wv (e / 2) 0) + 2 * 1048576))) (sa (hfind (HL (QH q)) ((if e % 2 = 0 then 4294967296 - wv (e / 2) 0 else wv (e / 2) 0) + 2 * 1048576))) = 1
  --> u : place (sx (hfind (HL (QH q)) ((if e % 2 = 0 then 4294967296 - wv (e / 2) 0 else wv (e / 2) 0) + 2 * 1048576))) ≤ boxtop e (place (a + z)) (EZ 0 e)
  --> l : outward e (EA (mate e)) - WF (mate e / 2) 0 ≤ place (sa (hfind (HL (QH q)) ((if e % 2 = 0 then 4294967296 - wv (e / 2) 0 else wv (e / 2) 0) + 2 * 1048576)))
  --> t : place (fhi q (a + z)) ≤ outward e (EA (mate e)) + WF (mate e / 2) 0
  replace H := V.a.inh H (outward e x * 𝐒 + 𝐎); simp [Wd.F, ← E] at H; grw [B (by clear * - Z o I; rw [abs_le]; constructor <;> lin[])] at u; grw [← F I] at t
  --> u : … ≤ outward e (WC (e / 2) + Uf (e / 2) x) + WF (e / 2) 0
  --> t : outward e (w.f x) ≤ outward e (EA (mate e)) + WF (mate e / 2) 0
  --> H : ↑(sx (hfind (HL (QH q)) (… + 2097152))) ≤ outward e (w.f x) * 1048576 + 2147483648 → ↑(sa (hfind (HL (QH q)) (… + 2097152))) < outward e (w.f x) * 1048576 + 2147483648
  refine (le_total ..).imp (fun k => have H := H k; ⟨j, ?_, ?_⟩) fun k => ?_
  --> k : ↑(sx (hfind (HL (QH q)) ((if e % 2 = 0 then 4294967296 - wv (e / 2) 0 else wv (e / 2) 0) + 2097152))) ≤ outward e (w.f x) * 1048576 + 2147483648
  --> H : ↑(sa (hfind (HL (QH q)) ((if e % 2 = 0 then 4294967296 - wv (e / 2) 0 else wv (e / 2) 0) + 2097152))) < outward e (w.f x) * 1048576 + 2147483648
  --> ⊢ outward e (EX e) - outward e x ≤ EZ 0 e
  · clear * - Z o s1; lin[]
  --> k : ↑(sx (hfind (HL (QH q)) ((if e % 2 = 0 then 4294967296 - wv (e / 2) 0 else wv (e / 2) 0) + 2097152))) ≤ outward e (w.f x) * 1048576 + 2147483648
  --> H : ↑(sa (hfind (HL (QH q)) ((if e % 2 = 0 then 4294967296 - wv (e / 2) 0 else wv (e / 2) 0) + 2097152))) < outward e (w.f x) * 1048576 + 2147483648
  --> ⊢ |w.f x - EA (mate e)| ≤ WF (mate e / 2) 0
  · rw [← abs_out (e := e), O, abs_le]; clear * - H l t; norm_num only at l; /-> l : … ≤ place (sa (hfind (HL (QH q)) (… + 2097152)))  ⊢ -WF (mate e / 2) 0 ≤ outward e (w.f x) - outward e (EA (mate e)) ∧ outward e (w.f x) - outward e (EA (mate e)) ≤ WF (mate e / 2) 0 -/ constructor <;> lin[]
  --> k : outward e (w.f x) * 1048576 + 2147483648 ≤ ↑(sx (hfind (HL (QH q)) ((if e % 2 = 0 then 4294967296 - wv (e / 2) 0 else wv (e / 2) 0) + 2097152)))
  --> ⊢ outward e (w.f x) - outward e (WC (e / 2) + Uf (e / 2) x) ≤ WF (e / 2) 0
  · clear * - k u; norm_num only at u; /-> u : place (sx (hfind (HL (QH q)) (… + 2097152))) ≤ … -/ lin[]
def Loss (w : Wd) (s e) (r : ℝ → ℝ) := Integrable r ∧ (∀ t, 0 ≤ r t) ∧ ∀ x ∈ Set.Icc (WX (e / 2)) (WX (e / 2 + 1)), Zn w e x → rho x * (Ref (gam w) s (e / 2) x - w.C x) ≤ r (outward e (EX e - x))
section
variable (P : Fu w iQ) (C : ∀ p < nP, calm iQ (middle (iP + p)) (disc (iP + p)) = 1)
include P C
lemma g_maj (h : p < nP) (j) : Maj (PM p) (1.5 * PR p) (fun y => WC j - w.g y) (gsize j p) := by
  have l := shape.1 p h; have M := calm_ok P.1 P.f (by simpa [disc]) (C p h) (WC j)
  --> l : pe (iP + p) < pe (iP + p + 1)
  --> M : Maj (place (middle (iP + p))) (↑(disc (iP + p)) / 1048576) (fun t => WC j - w.g t) (|WC j - w.g (place (middle (iP + p)))| + 3 / (↑(disc (iP + p)) / 1048576))
  have e : place (middle (iP + p)) = PM p ∧ (disc (iP + p) / 𝐒 : ℝ) = 1.5 * PR p := by simp [place, middle, disc, PM, PR, py, ← add_assoc, l.le]; /-> ⊢ (1879048192 + (↑(pe (iP + p)) + ↑(pe (iP + p + 1))) * 4096 - 2147483648) / 1048576 = (↑(pe (iP + p)) / 128 - 256 + (↑(pe (iP + p + 1)) / 128 - 256)) / 2 ∧ (↑(pe (iP + p + 1)) - ↑(pe (iP + p))) * 6144 / 1048576 = 1.5 * ((↑(pe (iP + p + 1)) / 128 - ↑(pe (iP + p)) / 128) / 2) -/ constructor <;> ring
  rw [← e.1, ← e.2]; refine M.mono ?_; rw [gsize, e.2]; generalize middle _ = y; refine add_le_add ?_ (by ring_nf; /-> y : ℕ  ⊢ (PR p)⁻¹ * 2 ≤ (PR p)⁻¹ * 2 -/ rfl)
  --> y : ℕ
  --> ⊢ |WC j - w.g (place y)| ≤ max (place (ghi iQ y) - WC j) (place (ghi (mir iQ) (4294967296 - y)) + WC j)
  have a := ghi_ok P.1 P.f y; have b := ghi_ok P.m.1 P.m.f (𝐖 - y); clear * - a b; grw [← w.m.g_mono (show -place y ≤ _ by lin[])] at b; simp at b; /-> a : w.g (place y) ≤ place (ghi iQ y);  b : -w.g (place y) ≤ place (ghi (mir iQ) (4294967296 - y)) -/ grind
lemma NN_le (h : |u| ≤ WH j + WF j 0) : NN (gam w) j u - WE j ≤ DD w.g (WC j + u) := by
  grw [DD, ← cells_le (n := nP) (E := py) (by dec) (fun p h => (py_lt h).le) fun _ => by positivity, NN, SM, WE, ← sum_sub_distrib]
  --> ⊢ ∑ x ∈ range nP, (∑ i ∈ range (used j x), NW x i * (ph (NZ j x i - u) * (NE j x i + u - gam w x i) ^ 2) - if Need j x = 0 then 0 else PR x * RE (PRule x) * ymaj j x) ≤ ∑ i ∈ range nP, ∫ (x : ℝ) in py i..py (i + 1), ph (x - (WC j + u)) * (WC j + u - w.g x) ^ 2
  refine sumle fun p a => ?_; rw [used]; split; /-> p : ℕ;  a : p < nP;  h✝ : Need j p = 0  ⊢ ∑ x ∈ range 0, NW p x * (ph (NZ j p x - u) * (NE j p x + u - gam w p x) ^ 2) - 0 ≤ ∫ (x : ℝ) in py p..py (p + 1), … -/ simpa using intervalIntegral.integral_nonneg (py_lt a).le fun _ _ => by positivity
  --> p : ℕ;  a : p < nP;  h✝ : ¬Need j p = 0
  --> ⊢ ∑ x ∈ range (RN (PRule p)), NW p x * (ph (NZ j p x - u) * (NE j p x + u - gam w p x) ^ 2) - PR p * RE (PRule p) * ymaj j p ≤ ∫ (x : ℝ) in py p..py (p + 1), …
  grw [← sub_le_of_abs_sub_le_left ((ymaj_ok (g_maj P C a j) (by rwa [wide])).yquad a)]; simp only [NZ, NE, gam]; gcongr 2; ring_nf; /-> x : ℕ;  a✝ : x ∈ range (RN (PRule p))  ⊢ (long) -/ rfl
variable (hs : s < nS) (S : Tiny (gam w) s)
include hs S
lemma cost_ge (h : j < nW) (U : |u| ≤ WH j) (d : |a - (WC j + u)| ≤ WF j 0) (x) (v0 : 0 ≤ v) :
    bs j (WC j + u - x) u + LX (gam w) s j u + v * (|a - (WC j + u)| - WW s j - v / 16) / 8 ≤ CC w.g x a := by
  grw [S.low hs h U d _ v0, add_sub_assoc (_ / _), NN_le P C (by grw [abs_add_le, U, d]), CC]; ring_nf; /-> ⊢ x * a * (-1 / 8) + x ^ 2 * (1 / 16) + a ^ 2 * (1 / 16) + DD w.g a ≤ x * a * (-1 / 8) + x ^ 2 * (1 / 16) + a ^ 2 * (1 / 16) + DD w.g a -/ rfl
lemma losses : ∃ r : ℕ → ℝ → ℝ, (∀ e < 2 * nW, Loss w s e (r e)) ∧ ∑ e ∈ range (2 * nW), ∫ t, r e t ≤ ∑ e ∈ range (2 * nW), (EW s e * (EM e ^ 2 / eshare e) + 4 * EW s e * max (DLin (gam w) e) 0 ^ 2)
    + ∑ e ∈ range (2 * nW), (ZS (gam w) s e 0 + ZC (gam w) s e + EN s (mate e) * (2 * Rem s (e / 2) (EU e)) * GG (gam w) s) := by
  choose! A N a0 n0 E n a using zone_ok hs (gam w)
  --> A N : ℕ → ℝ;  a0 : ∀ e < 2 * nW, 0 ≤ A e;  n0 : ∀ e < 2 * nW, 0 ≤ N e
  --> E : ∀ e < 2 * nW, EN s e * A e + EN s (mate e) * N e ≤ ZS (gam w) s e 0 + ZC (gam w) s e + EN s (mate e) * (2 * Rem s (e / 2) (EU e)) * GG (gam w) s
  --> n : ∀ e < 2 * nW, -N e - 2 * Lin (gam w) (e / 2) (EU e) ≤ LX (gam w) s (e / 2) (EU e)
  --> a : ∀ e < 2 * nW, ∀ (u l : ℝ), |u| ≤ WH (e / 2) → |u - EU e| ≤ Lip (e / 2) * l → 0 ≤ l → l ≤ EZ s e → LX (gam w) s (e / 2) u ≤ A e - 2 * Lin (gam w) (e / 2) (EU e) + (ES e + spare s e - EL s e) * l
  suffices ∀ e < 2 * nW, ∃ r, Loss w s e r ∧ ∫ t, r t ≤ EW s e * (EM e ^ 2 / eshare e) + 4 * EW s e * max (DLin (gam w) e) 0 ^ 2 + (EN s e * A e + EN s e * N (mate e)) by
    --> this : ∀ e < 2 * nW, ∃ r, Loss w s e r ∧ ∫ (t : ℝ), r t ≤ EW s e * (EM e ^ 2 / eshare e) + 4 * EW s e * max (DLin (gam w) e) 0 ^ 2 + (EN s e * A e + EN s e * N (mate e))
    choose! r l i using this; refine ⟨r, l, ?_⟩; grw [sumle i, ← sumle E]; simp only [sum_add_distrib]; gcongr _ + (_ + ?_)
    --> r : ℕ → ℝ → ℝ;  l : ∀ e < 2 * nW, Loss w s e (r e)
    --> i : ∀ e < 2 * nW, ∫ (t : ℝ), r e t ≤ EW s e * (EM e ^ 2 / eshare e) + 4 * EW s e * max (DLin (gam w) e) 0 ^ 2 + (EN s e * A e + EN s e * N (mate e))
    --> ⊢ ∑ x ∈ range (2 * nW), EN s x * N (mate x) ≤ ∑ x ∈ range (2 * nW), EN s (mate x) * N x
    apply le_of_eq; /-> ⊢ ∑ x ∈ range (2 * nW), EN s x * N (mate x) = ∑ x ∈ range (2 * nW), EN s (mate x) * N x -/ apply sum_nbij' mate mate <;> simp +contextual [mate_eq]
  intro e he; obtain ⟨m, -, X⟩ := mate_eq he; have L := (pass_ok hs).2.2.2 e he; have p := EP_pos s e; have h : e / 2 < nW := by omega
  --> e : ℕ;  he : e < 2 * nW;  m : mate e < 2 * nW;  X : EX (mate e) = EX e;  L : 0 < EL s e
  --> p : 0 < EP s e
  obtain ⟨r, i, r0, I, R⟩ := ramp (EM e + 2 * max (DLin (gam w) e) 0) L (add_nonneg (a0 e he) (n0 _ m)) (EZ_le s e).1; clear a0 n0 E
  --> r : ℝ → ℝ;  i : Integrable r volume;  r0 : ∀ (t : ℝ), 0 ≤ r t
  --> I : ∫ (t : ℝ), r t = max (EM e + 2 * max (DLin (gam w) e) 0) 0 ^ 2 / (2 * EL s e) + EZ s e * (A e + N (mate e))
  --> R : ∀ (t : ℝ), 0 ≤ t → t ≤ EZ s e → EM e + 2 * max (DLin (gam w) e) 0 - EL s e * t + (A e + N (mate e)) ≤ r t
  refine ⟨_, ⟨i.const_mul (EP s e), by simp [p, r0], fun x i ⟨j, z, f⟩ => ?_⟩, ?_⟩; swap
  --> ⊢ ∫ (t : ℝ), EP s e * r t ≤ …
  · haves eshare_pos e, EM_pos e; rw [integral_const_mul, I, max_eq_left (by positivity), EW, EN, rnd_eq]; field_simp
    --> this✝¹ : 0 < eshare e;  this✝ : 0 ≤ EM e
    --> ⊢ ((EM e + 2 * max (DLin (gam w) e) 0) ^ 2 + 2 * EL s e * EZ s e * (A e + N (mate e))) * eshare e ≤ (1 + eshare e) * (EM e ^ 2 + max (DLin (gam w) e) 0 ^ 2 * eshare e * 4) + 2 * EL s e * EZ s e * (A e + N (mate e)) * eshare e
    linarith only [sq_nonneg (EM e - 2 * eshare e * max (DLin (gam w) e) 0)]
  --> x : ℝ;  i : x ∈ Set.Icc (WX (e / 2)) (WX (e / 2 + 1));  x✝ : Zn w e x;  j : 0.5 ≤ jump e
  --> z : outward e (EX e - x) ≤ EZ 0 e;  f : |w.f x - EA (mate e)| ≤ WF (mate e / 2) 0
  --> ⊢ rho x * (Ref (gam w) s (e / 2) x - w.C x) ≤ EP s e * r (outward e (EX e - x))
  have U := Uf_le h i.1 i.2; have D := uref_lip (u := outward e 1) h (by simp) i; rw [← EX_eq, ← EU, abs_sub_comm x, ← abs_out (e := e) (x := _ - x)] at D
  --> U : |Uf (e / 2) x| ≤ WH (e / 2);  D : |Uf (e / 2) x - EU e| ≤ Lip (e / 2) * |outward e (EX e - x)|
  have l0 : 0 ≤ outward e (EX e - x) := by rw [EX_eq]; /-> ⊢ 0 ≤ outward e (XM (e / 2) + XR (e / 2) * outward e 1 - x) -/ rcases out_cases e with o | o <;> simp only [o] <;> linarith only [i.1, i.2, WX_eq (e / 2)]
  rw [abs_of_nonneg l0] at D
  --> D : |Uf (e / 2) x - EU e| ≤ Lip (e / 2) * outward e (EX e - x)
  have K {l} (l1 : 0 ≤ l) (l2 : l ≤ outward e (EX e - x)) : Ref (gam w) s (e / 2) x - w.C x ≤ EM e - l * ((WF (mate e / 2) 0 - WW s (mate e / 2) - l / 16) / 8) - ES e * outward e (EX e - x) + LX (gam w) s (e / 2) (Uf (e / 2) x) - LX (gam w) s (mate e / 2) (EU (mate e)) := by
    have s1 := Ok.side e he; simp only [sideok, flag_eq] at s1; have := Lip_pos h
    --> this : 0 ≤ Lip (e / 2)
    have u := @Tiny.low 0 _ _ 0 (EU e - Uf (e / 2) x) 0 _ _ (by simp [Tiny]) Ok.nS h U (by grw [abs_sub_comm, D, z]; linarith only [s1.1, WF_pos (e / 2) 0]) (WC (e / 2) + Uf (e / 2) x - x) le_rfl
    --> u : bs (e / 2) (WC (e / 2) + Uf (e / 2) x - x) (Uf (e / 2) x) + LX 0 0 (e / 2) (Uf (e / 2) x) + 0 * (|EU e - Uf (e / 2) x| - WW 0 (e / 2) - 0 / 16) / 8 ≤ (WC (e / 2) + Uf (e / 2) x - x + (EU e - Uf (e / 2) x)) ^ 2 / 16 + NN 0 (e / 2) (Uf (e / 2) x + (EU e - Uf (e / 2) x)) - WE (e / 2)
    have v := cost_ge P C hs S (a := w.f x) (by omega) (EU_le m) (by rwa [← EA]) (EX e) l1; grw [← base_le (ED_err m 0) (ED_err m 1), ← EA] at v
    --> v : base (mate e / 2) (EA (mate e) - EX e) (ED (mate e) 0) (ED (mate e) 1) + LX (gam w) s (mate e / 2) (EU (mate e)) + l * (|w.f x - EA (mate e)| - WW s (mate e / 2) - l / 16) / 8 ≤ CC w.g (EX e) (w.f x)
    rw [add_sub_cancel, show LX 0 0 _ _ = 0 by simp [LX, AQ, Lin, Lam, SM], show NN 0 _ _ = NF (e / 2) 0 (EU e) by simp [NN, NF_eq, WP_eq]] at u
    --> u : … + 0 + … ≤ … + NF (e / 2) 0 (EU e) - WE (e / 2)
    simp only [EM, Ref, ES, max_eq_left j, X, Wd.C, CC] at v ⊢; grw [← le_abs_self, ceiling, jump, EA.eq_1 e]
    --> v : … ≤ (w.f x - EX e) ^ 2 / 16 + DD w.g (w.f x)  ⊢ (long)
    rcases out_cases e with o | o <;> simp only [o] at l0 l2 ⊢ <;>
      linarith only [u, v, abs_le.1 (ED_err he 0), mul_facts l2 f, mul_facts l0 (le_abs_self (w.f x - EA (mate e))), mul_facts l0 (neg_le_abs (w.f x - EA (mate e)))]
  have := r0 (outward e (EX e - x)); rcases le_or_gt (outward e (EX e - x)) (EZ s e) with l | l
  --> this : 0 ≤ r (outward e (EX e - x));  l : outward e (EX e - x) ≤ EZ s e
  · trans rho x * r (outward e (EX e - x)) <;> gcongr
    --> ⊢ Ref (gam w) s (e / 2) x - w.C x ≤ r (outward e (EX e - x))
    · replace a := a e he _ _ U D l0 l; rw [spare, max_def] at a; /-> a : LX (gam w) s (e / 2) (Uf (e / 2) x) ≤ … + (ES e + (if WF (mate e / 2) 0 - WW s (mate e / 2) - EZ s e / 16 ≤ 0 then 0 else WF (mate e / 2) 0 - WW s (mate e / 2) - EZ s e / 16) / 8 - EL s e) * outward e (EX e - x) -/ split at a <;> linarith only [K le_rfl l0, K l0 le_rfl, mul_facts l0 l, R _ l0 l, a, n _ m, le_max_left (DLin (gam w) e) 0, DLin.eq_1 (gam w) e]
    --> ⊢ rho x ≤ EP s e
    simp only [EP, rho_eq, sexp, rnd_eq, norm0_eq, ← sq_abs x]; gcongr; clear * - l0 l; /-> ⊢ max (-outward e (EX e)) (max (outward e (EX e) - EZ s e) 0) ≤ |x| -/ rcases out_cases e with o | o <;> simp only [o] at l l0 ⊢ <;> clear o <;> grind
  --> this : 0 ≤ r (outward e (EX e - x));  l : EZ s e < outward e (EX e - x)
  refine (mul_nonpos_of_nonneg_of_nonpos (rho_pos x).le ?_).trans (by positivity); have o : s ≠ 0 := fun e => l.not_ge (e ▸ z)
  --> ⊢ Ref (gam w) s (e / 2) x - w.C x ≤ 0
  simp only [EZ, o, if_true, if_false] at z l; simp [z.not_gt, div_lt_iff₀ (ES_ge e), swing] at l
  --> z : outward e (EX e - x) ≤ ↑(wv (e / 2) (8 + e % 2)) / 1048576
  --> l : EM e + 2 * (WF (e / 2) 1 + WF (e / 2) 1 ^ 2) + 2 * (WF (mate e / 2) 1 + WF (mate e / 2) 1 ^ 2) < outward e (EX e - x) * ES e
  have B {j u} (h : j < nW) (U : |u| ≤ WH j) : |LX (gam w) s j u| ≤ 2 * (WF j 1 + WF j 1 ^ 2) := by
    obtain ⟨a, b, c⟩ := S.le o h U s; have k := kk_half hs h U; rw [LX, abs_le]; clear * - a b c k
    --> a : |Lin (gam w) j u| ≤ WF j 1;  b : |Lam (gam w) s j u| ≤ WF j 1
    --> c : 0 ≤ AQ (gam w) s j u ∧ AQ (gam w) s j u ≤ WF j 1 ^ 2;  k : 0.5 ≤ kk s j u
    --> ⊢ -(2 * (WF j 1 + WF j 1 ^ 2)) ≤ AQ (gam w) s j u - 2 * Lin (gam w) j u - Lam (gam w) s j u ^ 2 / kk s j u ∧ AQ (gam w) s j u - 2 * Lin (gam w) j u - Lam (gam w) s j u ^ 2 / kk s j u ≤ 2 * (WF j 1 + WF j 1 ^ 2)
    constructor <;> [grw [← k, sqle b]; grw [← sq_nonneg (Lam ..)]] <;> norm_num <;> linarith [abs_le.1 a]
  linarith only [K le_rfl l0, l, abs_le.1 (B h U), abs_le.1 (B (by omega) (EU_le m))]
lemma norm_lt (l : 0 < nW) (m : w.μ = 0) (V : value < LOWER) (R : |RV (gam w) s 0 0| ≤ max (ir inst 1 - pinref) (pinref - ir inst 0) + pinerr) : Margin s * GG (gam w) s < Slack s := by
  obtain ⟨r, L, I⟩ := losses P C hs S; choose! f c le J using fun j h => well_le (j := j) hs h (gam w)
  --> r : ℕ → ℝ → ℝ;  L : ∀ e < 2 * nW, Loss w s e (r e)
  --> I : ∑ e ∈ range (2 * nW), ∫ (t : ℝ), r e t ≤ ∑ e ∈ range (2 * nW), (EW s e * (EM e ^ 2 / eshare e) + 4 * EW s e * max (DLin (gam w) e) 0 ^ 2) + ∑ e ∈ range (2 * nW), (ZS (gam w) s e 0 + ZC (gam w) s e + EN s (mate e) * (2 * Rem s (e / 2) (EU e)) * GG (gam w) s)
  --> f : ℕ → ℝ → ℝ;  c : ∀ j < nW, Continuous (f j)
  --> le : ∀ j < nW, ∀ x ∈ Set.Icc (WX j) (WX (j + 1)), f j x ≤ Ref (gam w) s j x
  --> J : ∀ j < nW, J0 j + ∑ q ∈ range (RN (XRule j)), QW j q * (AQ (gam w) s j (QU j q) - 2 * Lin (gam w) j (QU j q)) - ∑ q ∈ range (RN (XRule j)), HW s j q * LT' (gam w) s j (QU j q) ^ 2 - (∑ q ∈ range (RN (XRule j)), HW s j q * Rem s j (QU j q)) / share s j * GG (gam w) s - xerr j * maj2 s j * GG (gam w) s ≤ ∫ (x : ℝ) in WX j..WX (j + 1), rho x * f j x
  have A := sumle fun j h => (J j h).trans <| have a := L (2 * j) (by omega); have b := L (2 * j + 1) (by omega)
    int_ends (g := fun x => rho x * w.C x) (WX_le h) (rho_cont.mul (c j h)) (by dec) a.1 b.1 a.2.1 b.2.1 fun x i => by
    --> j : ℕ;  h : j < nW;  a : Loss w s (2 * j) (r (2 * j));  b : Loss w s (2 * j + 1) (r (2 * j + 1))
    --> x : ℝ;  i : x ∈ Set.Icc (WX j) (WX (j + 1))
    --> ⊢ rho x * f j x ≤ rho x * w.C x + r (2 * j) (x - WX j) + r (2 * j + 1) (WX (j + 1) - x)
    have u := @side_ok _ (2 * j) x _ _ _ P.1 (by omega); have v := @side_ok _ (2 * j + 1) x _ _ _ P.1 (by omega); have p := a.2.2 x; have q := b.2.2 x
    --> u : x ∈ Set.Icc (WX (2 * j / 2)) (WX (2 * j / 2 + 1)) → Zn w (2 * j) x ∨ outward (2 * j) (w.f x - (WC (2 * j / 2) + Uf (2 * j / 2) x)) ≤ WF (2 * j / 2) 0
    --> v : x ∈ Set.Icc (WX ((2 * j + 1) / 2)) (WX ((2 * j + 1) / 2 + 1)) → Zn w (2 * j + 1) x ∨ outward (2 * j + 1) (w.f x - (WC ((2 * j + 1) / 2) + Uf ((2 * j + 1) / 2) x)) ≤ WF ((2 * j + 1) / 2) 0
    --> p : x ∈ Set.Icc (WX (2 * j / 2)) (WX (2 * j / 2 + 1)) → Zn w (2 * j) x → rho x * (Ref (gam w) s (2 * j / 2) x - w.C x) ≤ r (2 * j) (outward (2 * j) (EX (2 * j) - x))
    --> q : x ∈ Set.Icc (WX ((2 * j + 1) / 2)) (WX ((2 * j + 1) / 2 + 1)) → Zn w (2 * j + 1) x → rho x * (Ref (gam w) s ((2 * j + 1) / 2) x - w.C x) ≤ r (2 * j + 1) (outward (2 * j + 1) (EX (2 * j + 1) - x))
    simp [i, outward, -Set.mem_Icc] at u v p q; haves a.2.1 (x - WX j), b.2.1 (WX (j + 1) - x); grw [le j h x i]
    --> u : Zn w (2 * j) x ∨ WC j + Uf j x ≤ WF j 0 + w.f x
    --> v : Zn w (2 * j + 1) x ∨ w.f x ≤ WF j 0 + (WC j + Uf j x)
    --> p : Zn w (2 * j) x → rho x * (Ref (gam w) s j x - w.C x) ≤ r (2 * j) (x - EX (2 * j))
    --> q : Zn w (2 * j + 1) x → rho x * (Ref (gam w) s j x - w.C x) ≤ r (2 * j + 1) (EX (2 * j + 1) - x)
    --> this✝¹ : 0 ≤ r (2 * j) (x - WX j);  this✝ : 0 ≤ r (2 * j + 1) (WX (j + 1) - x)
    --> ⊢ rho x * Ref (gam w) s j x ≤ rho x * w.C x + r (2 * j) (x - WX j) + r (2 * j + 1) (WX (j + 1) - x)
    rw [EX, half_odd] at p; rw [EX, show _ / 2 = j + 1 by omega] at q; clear I V R
    --> p : Zn w (2 * j) x → rho x * (Ref (gam w) s j x - w.C x) ≤ r (2 * j) (x - WX j)
    --> q : Zn w (2 * j + 1) x → rho x * (Ref (gam w) s j x - w.C x) ≤ r (2 * j + 1) (WX (j + 1) - x)
    rcases u with u | u; /-> u : Zn w (2 * j) x -/ linarith [p u]
    --> u : WC j + Uf j x ≤ WF j 0 + w.f x
    rcases v with v | v; /-> v : Zn w (2 * j + 1) x -/ linarith [q v]
    --> v : w.f x ≤ WF j 0 + (WC j + Uf j x)
    grw [Ref, Wd.C, ← cost_ge P C hs S (a := w.f x) h (Uf_le h i.1 i.2) (abs_le.2 ⟨by linarith, by linarith⟩) x le_rfl]; /-> ⊢ rho x * (bs j (WC j + Uf j x - x) (Uf j x) + LX (gam w) s j (Uf j x)) ≤ rho x * (bs j (WC j + Uf j x - x) (Uf j x) + LX (gam w) s j (Uf j x) + 0 * (|w.f x - (WC j + Uf j x)| - WW s j - 0 / 16) / 8) + r (2 * j) (x - WX j) + r (2 * j + 1) (WX (j + 1) - x) -/ linarith
  have B := cells_le (n := nW) (F := fun x => rho x * w.C x) (by dec) (@WX_le · _ _ _) fun _ => rhoCC ..; have O := w.opt; simp only [JJ, m, sub_zero, ← Wd.C.eq_1] at O
  --> B : ∑ i ∈ range nW, ∫ (x : ℝ) in WX i..WX (i + 1), rho x * w.C x ≤ ∫ (x : ℝ), rho x * w.C x
  --> O : ∫ (x : ℝ), rho x * w.C x ≤ value
  have D := diag_le hs (gam w); have E := edges_le hs l (gam w); have F := form_le hs (gam w); replace R := mul_facts (sqle R) (show 0 ≤ sigma s by simp [Numerics.sigma])
  --> D : (1 - 1 / (16 * bigK)) * GG (gam w) s - 16 * bigK * ∑ p ∈ range nP, ∑ i ∈ range (al p), (NS s p i * Resid p i) ^ 2 ≤ ∑ j ∈ range nW, (∑ q ∈ range (RN (XRule j)), QW j q * (AQ (gam w) s j (QU j q) - 2 * Lin (gam w) j (QU j q)) - ∑ e ∈ range 2, ZS (gam w) s (2 * j + e) 0)
  --> E : ∑ e ∈ range (2 * nW), 4 * EW s e * max (DLin (gam w) e) 0 ^ 2 ≤ ∑ j ∈ range nW, hdiag s j * RV (gam w) s j 0 ^ 2 + sigma s * RV (gam w) s 0 0 ^ 2
  --> F : ∑ j ∈ range nW, (∑ q ∈ range (RN (XRule j)), HW s j q * LT' (gam w) s j (QU j q) ^ 2 + ∑ e ∈ range 2, ZC (gam w) s (2 * j + e) + hdiag s j * RV (gam w) s j 0 ^ 2) ≤ theta s * GG (gam w) s
  --> R : 0 ≤ ((max (ir inst 1 - pinref) (pinref - ir inst 0) + pinerr) ^ 2 - RV (gam w) s 0 0 ^ 2) * (sigma s - 0)
  clear * - A B O D E F R V I
  simp only [Margin, Slack, waste, al, sum_pairs, sum_two, half_odd, add_zero, Nat.mul_div_right _ two_pos, sum_add_distrib, sum_sub_distrib, ← sum_mul] at *; linarith
end
lemma edge_eq (p) : place (edge (iP + p)) = py p := by simp [place, edge, py]; /-> ⊢ (1879048192 + ↑(pe (iP + p)) * 8192 - 2147483648) / 1048576 = ↑(pe (iP + p)) / 128 - 256 -/ ring
lemma pin_le (P : Fu w iQ) (C : ∀ p < nP, calm iQ (middle (iP + p)) (disc (iP + p)) = 1) (o : pin 0 ≤ pin 1 ∧ pin 1 ≤ pin 2 ∧ pin 2 ≤ pin 3 ∧ pin 3 ≤ nP) (s) :
    |w.Pin (pinat inst) - (RV (gam w) s 0 0 + pinref)| ≤ pinerr := by
  have I (a b) (h : pin a ≤ pin b ∧ pin b ≤ nP := by omega) : w.I (pinat inst a) (pinat inst b) = ∑ p ∈ range nP, if pin a ≤ p ∧ p < pin b then ∫ y in py p..py (p + 1), w.g y else 0 := by
    rw [Wd.I, pinat, pinat, ← iP, ← pin, ← pin, edge_eq, edge_eq, ← intervalIntegral.sum_integral_adjacent_intervals_Ico h.1 fun _ _ => w.g_mono.intervalIntegrable, ← sum_filter]; congr; ext; simp; /-> ⊢ pin a ≤ a✝ → a✝ < pin b → a✝ < nP -/ omega
  rw [Wd.Pin, I 0 1, I 2 3, RV, SM, pinref, pinerr, ← sum_add_distrib, ← sum_add_distrib, ← sum_sub_distrib]; refine abs_sum_le fun p h => ?_
  --> p : ℕ;  h : p < nP
  --> ⊢ |((if pin 0 ≤ p ∧ p < pin 1 then ∫ (y : ℝ) in py p..py (p + 1), w.g y else 0) + if pin 2 ≤ p ∧ p < pin 3 then ∫ (y : ℝ) in py p..py (p + 1), w.g y else 0) - (∑ i ∈ range (kept 0 0 p), NW p i * (row s 0 0 p i * gam w p i) + pinned p * ∑ i ∈ range (RN (PRule p)), NW p i * GT p i)| ≤ pinned p * (PR p * RE (PRule p) * (gsize (nW / 2) p + |WC (nW / 2)|))
  have n : 0 ≤ pinned p := by rw [pinned]; /-> ⊢ 0 ≤ ↑(if pin 0 ≤ p ∧ p < pin 1 then 1 else 0) + ↑(if pin 2 ≤ p ∧ p < pin 3 then 1 else 0) -/ positivity
  grw [← (((g_maj P C h (nW / 2)).neg.add (.const (WC (nW / 2)))).congr (g := w.g) (by simp)).yquad h, ← abs_of_nonneg n, ← abs_mul]; apply le_of_eq; congr 1
  --> ⊢ … - (… + |pinned p| * …) = pinned p * ((∫ (y : ℝ) in py p..py (p + 1), w.g y) - ∑ i ∈ range (RN (PRule p)), NW p i * w.g (NY p i))
  simp only [kept, row, if_true, gam, mul_left_comm (NW ..), ← mul_sum]; simp only [mul_sub, sum_sub_distrib, pinned]; split_ifs <;> push_cast <;> ring
def Claim (n : ℕ) := (pinat n 0 ≤ pinat n 1 ∧ pinat n 1 ≤ pinat n 2 ∧ pinat n 2 ≤ pinat n 3 ∧ pinat n 3 ≤ 𝐖) ∧ ∀ w, Tr w (QH (sl (im n 0) 2)) → ir n 0 ≤ w.Pin (pinat n) → w.Pin (pinat n) ≤ ir n 1 →
  ir n 2 < w.g (place (edge (sl (im n 0) 0 + im n 9 + 1))) ∧ w.g (place (edge (sl (im n 0) 0 + im n 9))) < ir n 3
omit [Ok] in
lemma claim_ok [Rules] (V : value < LOWER) (h : instok inst = 1) : Claim inst := by
  rw [instok_impl] at h; revert h; delta result; intro h; obtain ⟨a, l, b, c, d, f, m1, m2, p0, p1, p2, p3, pe1, C, W, S, Q, T, K⟩ := flag_eq.1 h; clear h
  --> a : shapeok = 1;  l : 0 < nW;  b : 0 < nS;  c : nS ≤ 2;  d : 4 ≤ bigK;  f : full iQ = 1
  --> m1 : QS iQ 0 = 2147483648;  m2 : QS (mir iQ) 0 = 2147483648;  p0 : pin 0 ≤ pin 1;  p1 : pin 1 ≤ pin 2
  --> p2 : pin 2 ≤ pin 3;  p3 : pin 3 ≤ nP;  pe1 : pe (iP + nP) ≤ 58368
  --> C : ∀ p < nP, disc (iP + p) ≤ 1048576 ∧ calm iQ (middle (iP + p)) (disc (iP + p)) = 1
  --> W : ∀ j < nW, wellok j = 1
  --> S : ∀ e < 2 * nW, sideok e (Numerics.flip iQ (e + 1)) (wv (e / 2) (6 + e % 2)) (wv (e / 2) 10) = 1
  --> Q : ∀ s < nS, passok s = 1
  --> T : nS = 1 ∨ ∀ j < nW, Slack 0 / Margin 0 * WF j 3 * (Size j 0 + 1) ≤ WF j 1 ^ 2
  --> K : claimok (nS - 1) (im inst 9) (RN (PRule (im inst 9)) / 2) = 1
  have : Ok := ⟨a, d, b, by simpa only [wellok, flag_eq] using W, Q, S⟩; clear a d W Q S; replace C := fun p h => (C p h).2; constructor
  --> C : ∀ p < nP, calm iQ (middle (iP + p)) (disc (iP + p)) = 1
  --> ⊢ pinat inst 0 ≤ pinat inst 1 ∧ pinat inst 1 ≤ pinat inst 2 ∧ pinat inst 2 ≤ pinat inst 3 ∧ pinat inst 3 ≤ 4294967296
  · have M := @mono_upto _ _ (fun p => pe (iP + p)) _ fun p h => (shape.1 p h).le; haves M _ _ p0 (p1.trans (p2.trans p3)), M _ _ p1 (p2.trans p3), M _ _ p2 p3, M _ _ p3 le_rfl
    --> M : ∀ (i j : ℕ), autoParam (i ≤ j) mono_upto._auto_1 → autoParam (j ≤ nP) mono_upto._auto_3 → pe (iP + i) ≤ pe (iP + j)
    --> this✝³ : pe (iP + pin 0) ≤ pe (iP + pin 1);  this✝² : pe (iP + pin 1) ≤ pe (iP + pin 2)
    --> this✝¹ : pe (iP + pin 2) ≤ pe (iP + pin 3);  this✝ : pe (iP + pin 3) ≤ pe (iP + nP)
    clear M C T K m1 m2; simp only [pinat, edge, pin, iP] at *; and_intros <;> exact nle (by lin[])
  --> C : ∀ p < nP, calm iQ (middle (iP + p)) (disc (iP + p)) = 1
  --> ⊢ ∀ (w : Wd), Tr w (QH (sl (im inst 0) 2)) → ir inst 0 ≤ w.Pin (pinat inst) → w.Pin (pinat inst) ≤ ir inst 1 → ir inst 2 < w.g (place (edge (sl (im inst 0) 0 + im inst 9 + 1))) ∧ w.g (place (edge (sl (im inst 0) 0 + im inst 9))) < ir inst 3
  intro w t u v; replace t := (iQ.eq_1 ▸ t).fu f
  --> w : Wd;  u : ir inst 0 ≤ w.Pin (pinat inst);  v : w.Pin (pinat inst) ≤ ir inst 1;  t : Fu w iQ
  have m : w.μ = 0 := by have a := t.mean.1; have b := t.m.mean.1; simp [m1, m2, place] at a b; /-> a : w.μ ≤ 0;  b : 0 ≤ w.μ -/ exact a.antisymm b
  have N {s} (hs : s < nS) (S) := norm_lt t C hs S l m V (by have := pin_le t C ⟨p0, p1, p2, p3⟩ s; clear * - this u v; /-> s : ℕ;  this : |w.Pin (pinat inst) - (RV (gam w) s 0 0 + pinref)| ≤ pinerr  ⊢ |RV (gam w) s 0 0| ≤ max (ir inst 1 - pinref) (pinref - ir inst 0) + pinerr -/ grind)
  --> N : ∀ {s : ℕ}, s < nS → Tiny (gam w) s → Margin s * GG (gam w) s < Slack s
  have hs : nS - 1 < nS := Nat.sub_one_lt b.ne'
  replace N := N hs fun n j h => by
    --> n : nS - 1 ≠ 0;  j : ℕ;  h : j < nW  ⊢ GG (gam w) 0 * WF j 3 * (Size j 0 + 1) ≤ WF j 1 ^ 2
    obtain ⟨-, a, -⟩ := sizes (a := 0) (v := 0) b h two_pos ((Maj.const 0).mono (by simp [radii, WH_pos])) 0; haves WF_pos j 3, (pass_ok b).1
    --> a : 0 ≤ Size j 0;  this✝¹ : 0 ≤ WF j 3;  this✝ : 0 < Margin 0
    grw [← T.resolve_left (by contrapose! n; rw [n]) j h, ← N b (by simp [Tiny]), mul_div_cancel_left₀ _ (pass_ok b).1.ne']
  --> N : Margin (nS - 1) * GG (gam w) (nS - 1) < Slack (nS - 1)
  rw [claimok, flag_eq] at K; obtain ⟨p, i, K⟩ := K; rw [← iP, add_assoc, edge_eq, edge_eq]; replace N := lt_of_mul_lt_mul_left (N.trans_le K) (pass_ok hs).1.le
  --> p : im inst 9 < nP;  i : RN (PRule (im inst 9)) / 2 < RN (PRule (im inst 9))
  --> K : Slack (nS - 1) ≤ Margin (nS - 1) * (NW (im inst 9) (RN (PRule (im inst 9)) / 2) * PL (nS - 1) (im inst 9) (RN (PRule (im inst 9)) / 2) * max (min (GT (im inst 9) (RN (PRule (im inst 9)) / 2) - ir inst 2) (ir inst 3 - GT (im inst 9) (RN (PRule (im inst 9)) / 2))) 0 ^ 2)
  --> N : GG (gam w) (nS - 1) < NW (im inst 9) (RN (PRule (im inst 9)) / 2) * PL (nS - 1) (im inst 9) (RN (PRule (im inst 9)) / 2) * max (min (GT (im inst 9) (RN (PRule (im inst 9)) / 2) - ir inst 2) (ir inst 3 - GT (im inst 9) (RN (PRule (im inst 9)) / 2))) 0 ^ 2
  --> ⊢ ir inst 2 < w.g (py (im inst 9 + 1)) ∧ w.g (py (im inst 9)) < ir inst 3
  clear * - hs N p i; generalize nS - 1 = s, RN _ / 2 = n at *; generalize im inst 9 = q at *
  --> s n : ℕ;  hs : s < nS;  q : ℕ;  p : q < nP;  i : n < RN (PRule q)
  --> N : GG (gam w) s < NW q n * PL s q n * max (min (GT q n - ir inst 2) (ir inst 3 - GT q n)) 0 ^ 2
  --> ⊢ ir inst 2 < w.g (py (q + 1)) ∧ w.g (py q) < ir inst 3
  have Z {p i} (a : p ∈ range nP) (b : i ∈ range (al p)) : 0 ≤ NW p i * PL s p i := mul_nonneg (NW_pos (mem_range.1 a) i) (PL_pos hs (mem_range.1 a) (mem_range.1 b)).le
  have Y := abs_le.1 (NY_le p n); rw [← mem_range] at p i; simp only [GG, SM, ← mul_assoc] at N
  --> p : q ∈ range nP;  i : n ∈ range (RN (PRule q));  Y : -PR q ≤ NY q n - PM q ∧ NY q n - PM q ≤ PR q
  --> N : ∑ x ∈ range nP, ∑ x_1 ∈ range (al x), NW x x_1 * PL s x x_1 * gam w x x_1 ^ 2 < …
  grw [← single_le_sum (fun p a => sum_nonneg fun i b => mul_nonneg (Z a b) (sq_nonneg _)) p, ← single_le_sum (fun i b => mul_nonneg (Z p b) (sq_nonneg _)) i] at N
  --> N : NW q n * PL s q n * gam w q n ^ 2 < …
  replace N := abs_lt_of_sq_lt_sq (lt_of_mul_lt_mul_left N (Z p i)) (by simp)
  --> N : |gam w q n| < max (min (GT q n - ir inst 2) (ir inst 3 - GT q n)) 0
  haves w.g_mono (show py q ≤ NY q n by linarith [py_eq q]), w.g_mono (show NY q n ≤ py (q + 1) by linarith [py_eq q]); rw [gam] at N; clear Z Y p i; /-> N : |w.g (NY q n) - GT q n| < max (min (GT q n - ir inst 2) (ir inst 3 - GT q n)) 0;  this✝¹ : w.g (py q) ≤ w.g (NY q n);  this✝ : w.g (NY q n) ≤ w.g (py (q + 1)) -/ grind

end
end

section -- L.Main

/-! Refutation by instances of the bound, and the main theorem. -/
noncomputable section
set_option maxHeartbeats 400000
open MeasureTheory Real Numerics
section
variable {w : Wd} {q n a b p : ℕ} [DPF]
lemma gint_ok (P : Fu w q) (n) (l : a ≤ b) : w.I a b ≤ gint n q a b := by
  have i {a b} := @Monotone.intervalIntegrable _ _ volume _ _ _ _ _ a b w.g_mono
  --> i : ∀ {a b : ℝ}, IntervalIntegrable w.g volume a b
  induction n generalizing a b with
  | zero =>
    --> ⊢ w.I a b ≤ gint 0 q a b
    grw [gint, Wd.I, intervalIntegral.integral_mono_on (place_le l) i intervalIntegrable_const fun x h => (w.g_mono h.2).trans (ghi_ok P.1 P.f b)]; simp [place, l]; /-> ⊢ (((↑b - 2147483648) / 1048576 - (↑a - 2147483648) / 1048576) * ↑(ghi q b) - ((↑b - 2147483648) / 1048576 - (↑a - 2147483648) / 1048576) * 2147483648) / 1048576 ≤ (↑b - ↑a) / 1048576 * ((↑(ghi q b) - 2147483648) / 1048576) -/ linarith
  --> ih : ∀ {a b : ℕ}, a ≤ b → w.I a b ≤ gint n q a b  ⊢ w.I a b ≤ gint (n + 1) q a b
  | succ n ih => grw [gint, if_neg (by simp), Nat.add_sub_cancel, ← ih (by omega), ← ih (by omega)]; /-> ⊢ w.I a b ≤ w.I a ((a + b) / 2) + w.I ((a + b) / 2) b -/ exact (intervalIntegral.integral_add_adjacent_intervals i i).ge
lemma place_mir (h : a ≤ 𝐖) : place (𝐖 - a) = -place a := by lin[]
lemma Wd.I_m (w : Wd) (h : a ≤ 𝐖 ∧ b ≤ 𝐖) : w.m.I (𝐖 - b) (𝐖 - a) = -w.I a b := by simp [I, place_mir, h]
lemma pin_ok (P : Fu w q) (k) (l : pinedge n k ≤ pinedge n (k + 1)) (h : pinedge n (k + 1) ≤ 𝐖) :
    pinlo n q k ≤ w.I (pinedge n k) (pinedge n (k + 1)) ∧ w.I (pinedge n k) (pinedge n (k + 1)) ≤ pinhi n q k :=
  ⟨by grw [pinlo, ← gint_ok P.m _ (Nat.sub_le_sub_left l _), w.I_m ⟨l.trans h, h⟩, neg_neg], by grw [pinhi, gint_ok P 8 l]⟩
variable (C : ∀ n < size 6, Claim n)
include C
lemma excludes_ok (P : Fu w q) (k : excludes q n = 1) : n < size 6 ∧ ¬(ir n 0 ≤ w.Pin (pinat n) ∧ w.Pin (pinat n) ≤ ir n 1) := by
  simp only [excludes, flag_eq] at k; obtain ⟨l, m, k⟩ := k; refine ⟨l, fun h => ?_⟩; have T := Tr.atom (QH_lt P.lt) P.a P.b
  --> l : n < size 6
  --> m : sl (im n 0) 2 = q ∨ meet (QH (sl (im n 0) 2)) (QH q) (QH q) 2147483648 2147483648 = 1
  --> k : place (ghi q (edge (sl (im n 0) 0 + im n 9 + 1))) ≤ ir n 2 ∨ place (ghi (mir q) (4294967296 - edge (sl (im n 0) 0 + im n 9))) ≤ -ir n 3
  --> h : ir n 0 ≤ w.Pin (pinat n) ∧ w.Pin (pinat n) ≤ ir n 1;  T : Tr w (QH q)  ⊢ False
  obtain ⟨a, b⟩ := (C n l).2 w (m.elim (· ▸ T) (meet_here T T)) h.1 h.2; clear m h; rcases k with k | k
  --> a : ir n 2 < w.g (place (edge (sl (im n 0) 0 + im n 9 + 1)))
  --> b : w.g (place (edge (sl (im n 0) 0 + im n 9))) < ir n 3
  --> k : place (ghi q (edge (sl (im n 0) 0 + im n 9 + 1))) ≤ ir n 2
  · exact a.not_ge ((ghi_ok P.1 P.f _).trans k)
  --> a : ir n 2 < w.g (place (edge (sl (im n 0) 0 + im n 9 + 1)))
  --> b : w.g (place (edge (sl (im n 0) 0 + im n 9))) < ir n 3
  --> k : place (ghi (mir q) (4294967296 - edge (sl (im n 0) 0 + im n 9))) ≤ -ir n 3
  generalize edge _ = y at k b; clear a; grw [← ghi_ok P.m.1 P.m.f, ← w.m.g_mono (show -place y ≤ _ by lin[])] at k; /-> y : ℕ;  k : w.m.g (-place y) ≤ -ir n 3;  b : w.g (place y) < ir n 3 -/ simp [b.not_ge] at k
lemma refuted_ok (w a p) (T : Tr w a) : refuted a p ≠ 1 := by
  intro k; revert k; delta refuted; intro k; obtain ⟨f, rfl, E, S, u, v⟩ := flag_eq.1 k; clear k; have P := T.fu f; generalize cv p = q, cv (p + 1) = n, p + 2 = p at *
  --> q n : ℕ;  f : full q = 1;  T : Tr w (QH q)
  --> E : ∀ k < n + 1, excludes (Numerics.flip q (cv (p + k))) (cv (p + k) / 2) = 1 ∧ ∀ i < 4, pinedge (cv (p + k)) i = pinedge (cv p) i
  --> S : ∀ k < n, slab (cv (p + k + 1)) 0 ≤ slab (cv (p + k)) 1
  --> u : slab (cv p) 0 ≤ pinlo (cv p) q 0 + pinlo (cv p) q 2
  --> v : pinhi (cv p) q 0 + pinhi (cv p) q 2 ≤ slab (cv (p + n)) 1;  P : Fu w q  ⊢ False
  have K {m} (k : excludes (Numerics.flip q m) (m / 2) = 1) : (pinedge m 0 ≤ pinedge m 1 ∧ pinedge m 1 ≤ 𝐖 ∧ pinedge m 2 ≤ pinedge m 3 ∧ pinedge m 3 ≤ 𝐖) ∧
      ¬(slab m 0 ≤ w.Pin (pinedge m) ∧ w.Pin (pinedge m) ≤ slab m 1) := by
    clear * - k C P; rw [Numerics.flip] at k; split_ifs at k with o <;> [have e := excludes_ok C P k; have e := excludes_ok C P.m k] <;>
      obtain ⟨l, e⟩ := e <;> replace l := (C _ l).1 <;> simp only [pinedge, slab, o, if_true, if_false, Wd.Pin, Nat.reduceSub] at e ⊢ <;> refine ⟨by omega, fun h => e ?_⟩
    --> o : m % 2 = 0;  k : excludes q (m / 2) = 1
    --> e : ¬(ir (m / 2) 0 ≤ w.I (pinat (m / 2) 0) (pinat (m / 2) 1) + w.I (pinat (m / 2) 2) (pinat (m / 2) 3) ∧ w.I (pinat (m / 2) 0) (pinat (m / 2) 1) + w.I (pinat (m / 2) 2) (pinat (m / 2) 3) ≤ ir (m / 2) 1)
    --> l : pinat (m / 2) 0 ≤ pinat (m / 2) 1 ∧ pinat (m / 2) 1 ≤ pinat (m / 2) 2 ∧ pinat (m / 2) 2 ≤ pinat (m / 2) 3 ∧ pinat (m / 2) 3 ≤ 4294967296
    --> h : ir (m / 2) 0 ≤ w.I (pinat (m / 2) 0) (pinat (m / 2) 1) + w.I (pinat (m / 2) 2) (pinat (m / 2) 3) ∧ w.I (pinat (m / 2) 0) (pinat (m / 2) 1) + w.I (pinat (m / 2) 2) (pinat (m / 2) 3) ≤ ir (m / 2) 1
    --> ⊢ ir (m / 2) 0 ≤ w.I (pinat (m / 2) 0) (pinat (m / 2) 1) + w.I (pinat (m / 2) 2) (pinat (m / 2) 3) ∧ w.I (pinat (m / 2) 0) (pinat (m / 2) 1) + w.I (pinat (m / 2) 2) (pinat (m / 2) 3) ≤ ir (m / 2) 1
    exact h; rw [← w.m_m, w.m.I_m (by omega), w.m.I_m (by omega)] at h; constructor <;> linarith only [h]
  obtain ⟨⟨a, b, c, d⟩, -⟩ := K (E 0 (by simp)).1; rw [add_zero] at a b c d; replace a := pin_ok P 0 a b; replace c := pin_ok P 2 c d
  --> b : pinedge (cv p) 1 ≤ 4294967296;  d : pinedge (cv p) 3 ≤ 4294967296
  --> a : pinlo (cv p) q 0 ≤ w.I (pinedge (cv p) 0) (pinedge (cv p) (0 + 1)) ∧ w.I (pinedge (cv p) 0) (pinedge (cv p) (0 + 1)) ≤ pinhi (cv p) q 0
  --> c : pinlo (cv p) q 2 ≤ w.I (pinedge (cv p) 2) (pinedge (cv p) (2 + 1)) ∧ w.I (pinedge (cv p) 2) (pinedge (cv p) (2 + 1)) ≤ pinhi (cv p) q 2
  have N (k) (l : k < n + 1) (h : slab (cv (p + k)) 0 ≤ w.Pin (pinedge (cv p))) : slab (cv (p + k)) 1 < w.Pin (pinedge (cv p)) := by
    revert h; /-> ⊢ slab (cv (p + k)) 0 ≤ w.Pin (pinedge (cv p)) → slab (cv (p + k)) 1 < w.Pin (pinedge (cv p)) -/ simpa [Wd.Pin, (E k l).2] using (K (E k l).1).2
  suffices ∀ k ≤ n, slab (cv (p + k)) 0 ≤ w.Pin (pinedge (cv p)) from (N n (by simp) (this n le_rfl)).not_ge ((add_le_add a.2 c.2).trans v)
  intro k l; /-> k : ℕ;  l : k ≤ n -/ induction k with | zero => exact u.trans (add_le_add a.1 c.1) | succ k ih => exact (S k l).trans (N k (by omega) (ih (by omega))).le
end
set_option exponentiation.threshold 400
theorem main : Facts → Lower (0.234277334234787500411159785641152705251342738792647049446323726936152166332500784990811683038491981214267225666445881872955640782845933339264922116110733122066015145498577738848426642858928118375511842003105912791404966350851277789888944277613303941966220369870528251995194176040535088291458185293447136) := by
  delta Facts; rintro ⟨r, ⟨i0, i⟩, ev, et, ⟨e, n0, n1, -, n2⟩, a, b, c, d, f, g, R, L, S, T, -⟩
  --> r : ∀ r < 54, (∀ i < RN r, |RT r i| ≤ 1) ∧ rmom r 0 ≤ 3;  i0 : instok 0 = 1
  --> i : ∀ n < size 6 - 1, instok (n + 1) = 1;  ev : nAtom % 2 = 0
  --> et : ∀ i < 8192, ↑(ET i) ≤ 68719476736 * rexp (-(↑i / 256)) ∧ 68719476736 * rexp (-(↑i / 256)) ≤ ↑(ET i + 1)
  --> e : ET 8191 = 0;  n0 : rexp (-(963577 / 1048576)) ≤ 1 / √(2 * π)
  --> n1 : 1 / √(2 * π) ≤ rexp (-(963576 / 1048576));  n2 : 13.5 * 262144 ≤ rexp 16 / √(2 * π)
  --> a : ∀ m < 225, dw m = dw (224 - m) ∧ ↑(dw m) ≤ 16777216 * (1 - 1 / 2048) / 32 / √(2 * π) * rexp (-((↑m / 8 - 14) ^ 2 / 32))
  --> b : 4125770000000 ≤ lab 157 * ∑ m ∈ Finset.range 65, dw (80 + m) ∧ ∀ d < 108, lab 157 ≤ DT 2 (157 - 1) (108 + d)
  --> c : full dSpec = 1 ∧ LO dSpec + 9232 < LO (dSpec + 1) ∧ YY (LO dSpec) = 2147483648 - 8 * 1048576 ∧ YY (LO dSpec + 2608) = 2147483648 - 15 * 131072 ∧ YY (LO dSpec + 6448) = 2147483648 + 15 * 131072 ∧ YY (LO dSpec + 9232) = 2147483648 + 10 * 1048576
  --> d : bare (QH dSpec) (2147483648 + 99 * 1048576) 4294967296 4294967296 2147483648 4294967296 0 0 = 1 ∧ bare (mir (QH dSpec)) (2147483648 + 99 * 1048576) 4294967296 4294967296 2147483648 4294967296 0 0 = 1
  --> f : ∀ i < 1792, dcell i = 1
  --> g : ∀ i < 631, ∀ j < 157, ∀ x < 226, 4125770000000 ≤ DL (352 + i) j x + DFar x
  --> R : ∀ i < 545, ∀ t < 1792, t < 1438 - i ∨ t < 568 + i ∨ (if rt i t = 0 then dpair (352 + i) t 0 0 else if rt i t = 1 then dpair (1791 - t) (1439 - i) 0 0 else dfinal (rt i t) (352 + i) t) = 1
  --> L : ∀ i < 88, ∀ t < 1792, t < 1111 + i ∨ if rl i t = 0 then dpair (895 + i) t 0 0 = 1 else dedge (rl i t) (895 + i) t = 1 ∧ member 99 (rl i t) (rn (895 + i)) = 1
  --> S : ∀ q < nSpec, specok q = 1;  T : ∀ t < nThm, thmok t = 1
  have : Rules := ⟨r⟩; have : Eng := ⟨et, e, n0, n1, n2, ev, S⟩; have : DPF := ⟨a, b, c, d, f, g⟩
  refine le_of_not_gt fun V => no_world (refuted_ok fun n l => @claim_ok ⟨n⟩ _ _ V ?_) T R L (exists_Wd (V.trans (by norm_num))).choose
  cases n; exacts [i0, i _ (Nat.lt_sub_of_add_lt l)]

end
end
```

## Numerical facts for the upper bound

These assertions were checked in ball arithmetic. The proof assumes them, as the proposition `Facts` about exact real numbers, with their definitions in the namespace `Numerics`. A body of `...` stands for an array in the certificate.

```python
bits = 1088
def nl(i: Nat) -> Nat: ...
def nd(i: Nat) -> Nat: ...
def pe(i: Nat) -> Nat: ...
def wn(i: Nat, j: Nat) -> Nat: ...
def im(i: Nat, j: Nat) -> Nat: ...
def sl(i: Nat, j: Nat) -> Nat: ...
def size(i: Nat) -> Nat: ...
def pw(i: Nat) -> Nat: ...
norm0 = 1 / sqrt(2 * pi)
def place(n: Nat) -> Real:
    return (real(n) - 2147483648) / 1048576
def dst(a: Nat, b: Nat) -> Nat:
    return b - a if a < b else a - b
def hsq(d: Nat) -> Nat:
    return d * d // 2097152
@table(2200)
def P2(e: Nat) -> Real:
    return real(2) ** e
# This is x, with a short mantissa.
def rnd(x: Real, e: Nat) -> Real:
    return x + P2(e) - P2(e)
def cexp(x: Real) -> Real:
    return exp(rnd(x, 1048))
# ===== Long numbers, polynomials and quadrature rules.
@table(size(7) + 1)
def NO(i: Nat) -> Nat:
    return 0 if i == 0 else NO(i - 1) + nl(i - 1)
@table(size(7))
def num(i: Nat) -> Real:
    return sum(nd(NO(i) + k) * 0.5 ** (32 * k + 22) for k in range(nl(i))) - 512
def poly(n: Nat, i: Nat, t: Real) -> Real:
    return 0 if n == 0 else num(i) + t * poly(n - 1, i + 1, t)
def pmaj(n: Nat, i: Nat, t: Real) -> Real:
    return 0 if n == 0 else abs(num(i)) + t * pmaj(n - 1, i + 1, t)
@table(300)
def IFac(k: Nat) -> Real:
    return 1 / factorial(k)
def tay(z: Real, k: Nat) -> Real:
    return z ** k * IFac(k)
@table(54)
def RN(r: Nat) -> Nat:
    return 0 if r == 0 else min(RN(r - 1) + 1 + RN(r - 1) // 12, 388)
def rsize(r: Nat) -> Nat:
    return RN(r) + RN(r) % 2
@table(54 + 1)
def RO(i: Nat) -> Nat:
    return 0 if i == 0 else RO(i - 1) + rsize(i - 1)
@table(54, 388)
def RT(r: Nat, i: Nat) -> Real:
    return num(RO(r) + 2 * i) if 2 * i < RN(r) else -num(RO(r) + 2 * (RN(r) - 1 - i)) if i < RN(r) else 0
@table(54, 388)
def RW(r: Nat, i: Nat) -> Real:
    return abs(num(RO(r) + 2 * min(i, RN(r) - 1 - i) + 1) if i < RN(r) else 0)
def rmom(r: Nat, k: Nat) -> Real:
    return sum(RW(r, i) * RT(r, i) ** k for i in range(RN(r)))
@table(54)
def RE(r: Nat) -> Real:
    return sum(abs((1 - (-1) ** (k + 1)) / (k + 1) - rmom(r, k)) * (2 / 3) ** k for k in range(5 * RN(r))) + 15 * (2 / 3) ** (5 * RN(r))
@table(54, 388, 280)
def RP(r: Nat, i: Nat, m: Nat) -> Real:
    return rnd(RT(r, i) ** m, 1050 - 3 * RN(r)) if i < RN(r) and m < 2 * RN(r) else RT(r, i) ** m
def rfind(n: Nat, i: Nat, x: Nat) -> Nat:
    return i if n == 0 else rfind(n // 2, i, x) if x <= RN(i + n // 2) else rfind((n - 1) // 2, i + n // 2 + 1, x)
def rule(b: Nat) -> Nat:
    return min(rfind(54, 0, (9 * b + 24) // 25), 54 - 1)
assert all(all(abs(RT(r, i)) <= 1 for i in range(RN(r))) and rmom(r, 0) <= 3 for r in range(54))
def middle(p: Nat) -> Nat:
    return 2147483648 - 256 * 1048576 + (pe(p) + pe(p + 1)) * 4096
def disc(p: Nat) -> Nat:
    return (pe(p + 1) - pe(p)) * 6144
def need(b: Nat, j: Nat, p: Nat) -> Nat:
    return max(b - 2 * wn(j, 2), 14) - hsq(dst(middle(p), wn(j, 0)) - disc(p) - wn(j, 1)) // 726817
def needs(n: Nat, b: Nat, j: Nat, p: Nat) -> Nat:
    return 0 if n == 0 else max(need(b, j, p), needs(n - 1, b, j + 1, p))
def order(n: Nat, t: Real, z: Real) -> Nat:
    return 280 if n == 0 else 280 - n if t < 1 else order(n - 1, t * z / (281 - n), z)
#STAGE
# ===== The upper bound. On piece p, g is the polynomial with coefficients pw(p), ..., pw(p + 1) - 1.
def instok(inst: Nat) -> Nat:
# A reference strategy. im: 0 slice, 1 first well, 2 wells, 3 bits, 4 Taylor order, 5 x-nodes, 6 functions. sl: 0 first piece, 1 pieces.
# wn: 0 centre, 1 range, 2 -log4 mass, 3 boundary and coefficients, 4 degree, 5 bits for x.
    nW = im(inst, 2)
    nP = sl(im(inst, 0), 1)
    iP = sl(im(inst, 0), 0)
    nI = RN(rule(im(inst, 3)))
    nN = im(inst, 4)
    nQ = im(inst, 5)
    nM = im(inst, 6)
    short = 1066 - im(inst, 3)
    def wv(j: Nat, k: Nat) -> Nat:
        return wn(im(inst, 1) + j, k)
    def fexp(x: Real) -> Real:
        return exp(rnd(x, short))
    @table(nW + 1)
    def WX(j: Nat) -> Real:
        return num(wv(j, 3))
    @table(nW)
    def WC(j: Nat) -> Real:
        return place(wv(j, 0))
    @table(nW)
    def WH(j: Nat) -> Real:
        return wv(j, 1) / 1048576
    @table(nW)
    def XM(j: Nat) -> Real:
        return (WX(j) + WX(j + 1)) / 2
    @table(nW)
    def XR(j: Nat) -> Real:
        return (WX(j + 1) - WX(j)) / 2
    def uref(j: Nat, t: Real) -> Real:
        return poly(wv(j, 4), wv(j, 3) + 1, t)
    def umaj(j: Nat, t: Real) -> Real:
        return pmaj(wv(j, 4), wv(j, 3) + 1, t)
    @table(nW)
    def WU(j: Nat) -> Real:
        return max(WH(j), umaj(j, 1.5))
    @table(nW)
    def XRule(j: Nat) -> Nat:
        return rule(wv(j, 5))
    def qx(j: Nat, q: Nat) -> Real:
        return XM(j) + XR(j) * RT(XRule(j), q)
    @table(nW, nQ)
    def QU(j: Nat, q: Nat) -> Real:
        return rnd(uref(j, RT(XRule(j), q)), short)
    @table(nW, nQ)
    def QW(j: Nat, q: Nat) -> Real:
        return XR(j) * RW(XRule(j), q) * (norm0 / 4 * fexp(-qx(j, q) ** 2 / 32))
    @table(nW, nQ)
    def QG(j: Nat, q: Nat) -> Real:
        return fexp(-QU(j, q) ** 2 / 2)
    def xerr(j: Nat) -> Real:
        return XR(j) * RE(XRule(j)) * (cexp(((1.5 * XR(j)) ** 2 - max(abs(XM(j)) - 1.5 * XR(j), 0) ** 2) / 32) / 10)
    def py(p: Nat) -> Real:
        return pe(iP + p) / 128 - 256
    @table(nP)
    def PM(p: Nat) -> Real:
        return (py(p) + py(p + 1)) / 2
    @table(nP)
    def PR(p: Nat) -> Real:
        return (py(p + 1) - py(p)) / 2
    @table(nP)
    def PRule(p: Nat) -> Nat:
        return rule(needs(nW, im(inst, 3), im(inst, 1), iP + p))
    @table(nP, nI)
    def NY(p: Nat, i: Nat) -> Real:
        return PM(p) + PR(p) * RT(PRule(p), i)
    @table(nP, nI)
    def NW(p: Nat, i: Nat) -> Real:
        return PR(p) * RW(PRule(p), i)
    @table(nW, nP)
    def PZ(j: Nat, p: Nat) -> Real:
        return abs(PM(p) - WC(j)) + PR(p)
    @table(nW, nP)
    def Need(j: Nat, p: Nat) -> Nat:
        return need(im(inst, 3), im(inst, 1) + j, iP + p)
    def used(j: Nat, p: Nat) -> Nat:
        return 0 if Need(j, p) == 0 else RN(PRule(p))
    @table(nW, nP)
    def PE(j: Nat, p: Nat) -> Real:
        return cexp(PZ(j, p) * WH(j))
    @table(nW, nP, nM)
    def TN(j: Nat, p: Nat, m: Nat) -> Nat:
        b = Need(j, p) if m == 0 else Need(j, p) // 2 + min(im(inst, 3) // 4, 12) if m == 1 else Need(j, p) + min(im(inst, 3) // 2, 34) - max(im(inst, 3) - 2 * wv(j, 2), 14)
        return min(nN, 0 if b * Need(j, p) == 0 else order(280, P2(b + 1) * PE(j, p) ** 2, PZ(j, p) * WH(j)))
    @table(nW, nP, nM)
    def TE(j: Nat, p: Nat, m: Nat) -> Real:
        return tay(PZ(j, p) * WH(j), TN(j, p, m)) * PE(j, p)
    @table(nW, nP, nI)
    def NZ(j: Nat, p: Nat, i: Nat) -> Real:
        return NY(p, i) - WC(j)
    @table(nW, nP, nI)
    def PH(j: Nat, p: Nat, i: Nat) -> Real:
        return norm0 * fexp(-NZ(j, p, i) ** 2 / 2) if i < used(j, p) else 0
    @table(nW, nP, nN)
    def ZT(j: Nat, p: Nat, k: Nat) -> Real:
        return rnd(tay(PM(p) - WC(j), k), short) if 0 < used(j, p) else 0
    @table(nP, nN)
    def RTay(p: Nat, k: Nat) -> Real:
        return rnd(tay(PR(p), k), short)
    def wide(j: Nat) -> Real:
        return 0
    def gmaj(p: Nat) -> Real:
        return pmaj(pw(p + 1) - pw(p), pw(p), 1.5)
    def gsize(j: Nat, p: Nat) -> Real:
        return abs(WC(j)) + gmaj(p)
    @table(nP, nI)
    def GT(p: Nat, i: Nat) -> Real:
        return poly(pw(p + 1) - pw(p), pw(p), RT(PRule(p), i))
    def wgt(j: Nat, m: Nat, d: Nat, p: Nat, i: Nat) -> Real:
        return (WC(j) - GT(p, i)) ** 2 if d == 0 else 2 * (WC(j) - GT(p, i)) if d == 1 else 1
# Function m of well j is the sum over the nodes of a kernel times the polynomial with coefficients wgt.
    @table(nW, nP, nM, 5, nI)
    def NB(j: Nat, p: Nat, m: Nat, d: Nat, i: Nat) -> Real:
        return NW(p, i) * PH(j, p, i) * wgt(j, m, d, p, i) if i < used(j, p) else 0
    @table(nW, nP, nM, 5, nN)
    def LB(j: Nat, p: Nat, m: Nat, d: Nat, k: Nat) -> Real:
        return RTay(p, k) * sum(NB(j, p, m, d, i) * RP(PRule(p), i, k) for i in range(used(j, p))) if k < TN(j, p, m) and d < min(m + 3, 5) else 0
    def smom(j: Nat, m: Nat, d: Nat, k: Nat) -> Real:
        return sum(sum(LB(j, p, m, d, l) * ZT(j, p, k - l) for l in range(k + 1)) if k < TN(j, p, m) else 0 for p in range(nP))
    @table(nW, nM, nN + 4)
    def DC(j: Nat, m: Nat, k: Nat) -> Real:
        return rnd(sum(smom(j, m, d, k - d) if d <= k else 0 for d in range(min(m + 3, 5))), short)
    def dpoly(j: Nat, m: Nat, u: Real) -> Real:
        return sum(DC(j, m, k) * u ** k for k in range(nN + 4))
    @table(nW, nM)
    def FE(j: Nat, m: Nat) -> Real:
        return sum(WH(j) ** d * sum(TE(j, p, m) * sum(abs(NB(j, p, m, d, i)) for i in range(used(j, p))) for p in range(nP)) for d in range(min(m + 3, 5)))
    @table(nW, nM, nQ)
    def QD(j: Nat, m: Nat, q: Nat) -> Real:
        return QG(j, q) * dpoly(j, m, QU(j, q)) if q < RN(XRule(j)) else 0
    def ymaj(j: Nat, p: Nat) -> Real:
        return 0.4 * cexp(((1.5 * PR(p)) ** 2 - max(abs(PM(p) - WC(j)) - WH(j) - wide(j) - 1.5 * PR(p), 0) ** 2) / 2) * (gsize(j, p) + WH(j) + wide(j)) ** 2
    shapeok = 1 if all(pe(iP + p) < pe(iP + p + 1) for p in range(nP)) and all(WX(j) < WX(j + 1) and umaj(j, 1) <= WH(j) for j in range(nW)) else 0
    @table(nW)
    def WE(j: Nat) -> Real:
        return sum(PR(p) * (2 if Need(j, p) == 0 else RE(PRule(p))) * ymaj(j, p) for p in range(nP)) + FE(j, 0)
    def maj0(j: Nat) -> Real:
        return (abs(WC(j) - XM(j)) + 1.5 * XR(j) + WU(j)) ** 2 / 16 + cexp(WU(j) ** 2 / 2) * sum(abs(DC(j, 0, k)) * WU(j) ** k for k in range(nN + 4)) + abs(WE(j))
    def J0(j: Nat) -> Real:
        return sum(QW(j, q) * ((WC(j) + QU(j, q) - qx(j, q)) ** 2 / 16 + QD(j, 0, q) + WE(j)) for q in range(RN(XRule(j)))) + xerr(j) * maj0(j)
    total = sum(J0(j) for j in range(nW))
    result = 1 if (shapeok == 1 and py(0) <= -200 and 200 <= py(nP) and WX(0) < -151.9 and 151.9 <= WX(nW) and all(gmaj(p) <= 200 for p in range(nP))
        and all(abs(WC(j)) + WH(j) <= 150 for j in range(nW)) and 1 <= show((0.234277334234787500411159…(303 characters) - total) * P2(1005))) else 0
    return result
assert instok(0) == 1
```

The certificate's arrays, by value or by size: nl: 76435; nd: 1138208; pe: 345; pw: 345; wn: 26 × 6; im = [[0, 0, 25, 1036, 195, 388, 1]]; sl = [[0, 344]]; size = [0, 0, 0, 0, 0, 0, 0, 76435].

The calls to `show` printed:

```text
[6.641430992790828816973056 +/- 3.69e-16]
```

## Proof for the upper bound

What is the same as in the lower bound's proof, or nearly so, is left out.

```lean
-- Left out here: 214 repetitive declarations (Inst, inst, nW, …, RT_le).
section
noncomputable section
open MeasureTheory Real Finset Numerics
variable {f g : ℝ → ℝ} {c r A t u x : ℝ} {j p : ℕ}
variable [Rules]
lemma Maj.quad (h : Maj c (1.5 * r) f A) (hr : 0 < r) (b) :
    |(∫ t in c - r..c + r, f t) - ∑ i ∈ range (RN (Numerics.rule b)), r * RW (Numerics.rule b) i * f (c + r * RT (Numerics.rule b) i)| ≤ r * RE (Numerics.rule b) * A := …  -- left out, as it's much like another proof

-- Left out here: 29 repetitive declarations (fexp_eq, WH_pos, Uf, …, xquad).
end
noncomputable section
open MeasureTheory Real Finset Numerics

lemma glue (e : ℕ → ℝ) (F : ℕ → ℝ → ℝ) (B : ℝ) (hB : 0 ≤ B) (m : ∀ i, Measurable (F i)) (n) (he : ∀ i < n, e i ≤ e (i + 1))
    (h : ∀ i < n, ∀ x, e i < x → x < e (i + 1) → |F i x| ≤ B) :
    ∃ f : ℝ → ℝ, PG f ∧ (∀ x, |f x| ≤ B) ∧ ∀ i < n, ∀ x, e i < x → x < e (i + 1) → f x = F i x := by
  induction' n with n ih
  --> he : ∀ i < 0, e i ≤ e (i + 1);  h : ∀ i < 0, ∀ (x : ℝ), e i < x → x < e (i + 1) → |F i x| ≤ B
  --> ⊢ ∃ f, PG f ∧ (∀ (x : ℝ), |f x| ≤ B) ∧ ∀ i < 0, ∀ (x : ℝ), e i < x → x < e (i + 1) → f x = F i x
  · exact ⟨fun _ => 0, .const _, by simpa⟩
  --> ih : (∀ i < n, e i ≤ e (i + 1)) → (∀ i < n, ∀ (x : ℝ), e i < x → x < e (i + 1) → |F i x| ≤ B) → ∃ f, PG f ∧ (∀ (x : ℝ), |f x| ≤ B) ∧ ∀ i < n, ∀ (x : ℝ), e i < x → x < e (i + 1) → f x = F i x
  --> he : ∀ i < n + 1, e i ≤ e (i + 1);  h : ∀ i < n + 1, ∀ (x : ℝ), e i < x → x < e (i + 1) → |F i x| ≤ B
  --> ⊢ ∃ f, PG f ∧ (∀ (x : ℝ), |f x| ≤ B) ∧ ∀ i < n + 1, ∀ (x : ℝ), e i < x → x < e (i + 1) → f x = F i x
  obtain ⟨f, a, b, c⟩ := ih (by grind) (by grind)
  --> f : ℝ → ℝ;  a : PG f;  b : ∀ (x : ℝ), |f x| ≤ B
  --> c : ∀ i < n, ∀ (x : ℝ), e i < x → x < e (i + 1) → f x = F i x
  have d (x : ℝ) : |if x ∈ Set.Ioo (e n) (e (n + 1)) then F n x else f x| ≤ B := by split; exact h n (by simp) x (by grind) (by grind); /-> h✝ : x ∉ Set.Ioo (e n) (e (n + 1))  ⊢ |f x| ≤ B -/ apply b
  refine ⟨_, .of B 0 (by simpa using d) (.ite measurableSet_Ioo (m n) a.m), d, fun i p x q r => ?_⟩
  --> i : ℕ;  p : i < n + 1;  x : ℝ;  q : e i < x;  r : x < e (i + 1)
  --> ⊢ (if e n < x ∧ x < e (n + 1) then F n x else f x) = F i x
  rcases Nat.lt_succ_iff_lt_or_eq.1 p with p | rfl
  --> p : i < n
  · rw [if_neg fun k => by linarith [k.1, mono_upto he (i + 1) n], c i p x q r]
  --> ih : (∀ i_1 < i, e i_1 ≤ e (i_1 + 1)) → (∀ i_1 < i, ∀ (x : ℝ), e i_1 < x → x < e (i_1 + 1) → |F i_1 x| ≤ B) → ∃ f, PG f ∧ (∀ (x : ℝ), |f x| ≤ B) ∧ ∀ i_1 < i, ∀ (x : ℝ), e i_1 < x → x < e (i_1 + 1) → f x = F i_1 x
  --> he : ∀ i_1 < i + 1, e i_1 ≤ e (i_1 + 1)
  --> h : ∀ i_1 < i + 1, ∀ (x : ℝ), e i_1 < x → x < e (i_1 + 1) → |F i_1 x| ≤ B
  --> c : ∀ i_1 < i, ∀ (x : ℝ), e i_1 < x → x < e (i_1 + 1) → f x = F i_1 x
  --> d : ∀ (x : ℝ), |if x ∈ Set.Ioo (e i) (e (i + 1)) then F i x else f x| ≤ B;  p : i < i + 1
  --> ⊢ (if e i < x ∧ x < e (i + 1) then F i x else f x) = F i x
  · simp [q, r]

lemma upper_ok [Rules] [Inst] [Fact (shapeok = 1)] (y0 : py 0 ≤ -200) (y1 : 200 ≤ py nP) (x0 : WX 0 < -151.9) (x1 : 151.9 ≤ WX nW)
    (hg : ∀ p < nP, gmaj p ≤ 200) (hf : ∀ j < nW, |WC j| + WH j ≤ 150) : value ≤ Numerics.total + 1 / 2 ^ 1005 := by
  let G (p y) := poly (pw (p + 1) - pw p) (pw p) ((y - PM p) / PR p)
  have cG (p : ℕ) : Continuous (G p) := by simp only [G, poly_eq]; /-> ⊢ Continuous fun y => ∑ k ∈ range (pw (p + 1) - pw p), num (pw p + k) * ((y - PM p) / PR p) ^ k -/ fun_prop
  have mG (p) (h : p < nP) : Maj (PM p) (1.5 * PR p) (G p) (gmaj p) := by
    have := PR_pos h; simp only [G, gmaj, poly_eq]
    --> this : 0 < PR p
    --> ⊢ Maj (PM p) (1.5 * PR p) (fun y => ∑ k ∈ range (pw (p + 1) - pw p), num (pw p + k) * ((y - PM p) / PR p) ^ k) (∑ k ∈ range (pw (p + 1) - pw p), |num (pw p + k)| * 1.5 ^ k)
    exact .sum fun k _ => .mul (.const _) (((Maj.id.div _).mono (by simp [abs_of_pos this, this.ne'])).pow _)
  have eG (p) (h : p < nP) (i) : G p (NY p i) = Numerics.GT p i := by simp [G, NY, Numerics.GT, (PR_pos h).ne']
  clear_value G
  have I {p y} (a : py p < y) (b : y < py (p + 1)) : |y - PM p| ≤ 1.5 * PR p := by rw [abs_le]; /-> ⊢ -(1.5 * PR p) ≤ y - PM p ∧ y - PM p ≤ 1.5 * PR p -/ constructor <;> linarith [py_eq p]
  obtain ⟨g, pg, bg, eg⟩ := glue py G 200 (by simp) (cG · |>.measurable) nP (fun _ h => (py_lt h).le) fun p h y a b => ((mG p h).le (I a b)).trans (hg p h)
  --> g : ℝ → ℝ;  pg : PG g;  bg : ∀ (x : ℝ), |g x| ≤ 200
  --> eg : ∀ i < nP, ∀ (x : ℝ), py i < x → x < py (i + 1) → g x = G i x
  obtain ⟨f, pf, bf, ef⟩ := glue WX (fun j x => WC j + Uf j x) 150 (by simp) (by fun_prop) nW (fun _ => WX_le) fun j h x a b => by
    --> j : ℕ;  h : j < nW;  x : ℝ;  a : WX j < x;  b : x < WX (j + 1)  ⊢ |WC j + Uf j x| ≤ 150
    grw [abs_add_le, Uf_le h a.le b.le, hf j h]
  --> f : ℝ → ℝ;  pf : PG f;  bf : ∀ (x : ℝ), |f x| ≤ 150
  --> ef : ∀ i < nW, ∀ (x : ℝ), WX i < x → x < WX (i + 1) → f x = WC i + Uf i x
  have B (x y) : (f x - g y) ^ 2 ≤ (150 + 200) ^ 2 := by grw [← sq_abs, abs_sub, bf, bg]
  have D (j) (h : j < nW) (x) (a : WX j < x) (b : x < WX (j + 1)) : DD g (f x) ≤ AF j 0 (Uf j x) + WE j + 1 / 2 ^ 1006 := by
    have u := Uf_le h a.le b.le
    --> u : |Uf j x| ≤ WH j
    have d : Dec fun y => ph (y - f x) * (f x - g y) ^ 2 := by dec
    refine (int_tails (a := py 0) (b := py nP) (g := fun y => rho (y - f x) / 2 ^ 1006) d (by linarith) (fun _ => by positivity) fun y k => ?_).trans (add_le_add ?_ (by isplit; /-> ⊢ (∫ (a : ℝ), rho (a - f x)) / 2 ^ 1006 ≤ 1 / 2 ^ 1006 -/ rw [int_rho]))
    --> y : ℝ;  k : y ≤ py 0 ∨ py nP < y  ⊢ ph (y - f x) * (f x - g y) ^ 2 ≤ rho (y - f x) / 2 ^ 1006
    · have := abs_le.1 (bf x)
      --> this : -150 ≤ f x ∧ f x ≤ 150
      grw [B, rho, ph_eq _ ((y - f x) / 4), exp_le_half 1100 (by push_cast; /-> ⊢ (((y - f x) / 4) ^ 2 - (y - f x) ^ 2) / 2 ≤ -0.69315 * 1100 -/ rcases k with k | k <;> nlinarith only [k, y0, y1, this])]
      --> ⊢ ph ((y - f x) / 4) * (1 / 2 ^ 1100) * (150 + 200) ^ 2 ≤ ph ((y - f x) / 4) / 4 / 2 ^ 1006
      linarith [ph_pos ((y - f x) / 4)]
    --> ⊢ ∫ (x_1 : ℝ) in py 0..py nP, ph (x_1 - f x) * (f x - g x_1) ^ 2 ≤ AF j 0 (Uf j x) + WE j
    suffices _ ≤ NF j 0 (Uf j x) + (WE j - FE j 0) from le_trans this (by linarith [abs_le.1 (NF_err u 0)])
    --> ⊢ ∫ (x_1 : ℝ) in py 0..py nP, ph (x_1 - f x) * (f x - g x_1) ^ 2 ≤ NF j 0 (Uf j x) + (WE j - FE j 0)
    rw [← d.pieces, WE, add_sub_cancel_right, NF, ← sum_add_distrib]; gcongr with p k; rw [mem_range] at k
    --> p : ℕ;  k : p < nP
    --> ⊢ ∫ (x_1 : ℝ) in py p..py (p + 1), ph (x_1 - f x) * (f x - g x_1) ^ 2 ≤ ∑ i ∈ range (used j p), NW p i * (ph (NZ j p i - Uf j x) * WP j 0 p i (Uf j x)) + (PR p * if Need j p = 0 then 2 else RE (PRule p)) * ymaj j p
    have m := ymaj_ok (j := j) (p := p) (g := G p) (u := Uf j x) (by rw [gsize]; exact .sub (.const _) (mG p k)) (by simpa [wide])
    --> m : Maj (PM p) (1.5 * PR p) (fun y => ph (y - (WC j + Uf j x)) * (WC j + Uf j x - G p y) ^ 2) (ymaj j p)
    rw [← ef j h x a b] at m; rw [used]; split
    --> m : Maj (PM p) (1.5 * PR p) (fun y => ph (y - f x) * (f x - G p y) ^ 2) (ymaj j p);  h✝ : Need j p = 0
    --> ⊢ … ≤ ∑ x_1 ∈ range 0, NW p x_1 * (ph (NZ j p x_1 - Uf j x) * WP j 0 p x_1 (Uf j x)) + PR p * 2 * ymaj j p
    · refine (jmono (g := fun _ => ymaj j p) (py_lt k).le fun y a b => eg p k y a b ▸ le_of_abs_le (m.le (I a b))).trans ?_
      --> ⊢ ∫ (x : ℝ) in py p..py (p + 1), ymaj j p ≤ …
      simp [PR]
    --> m : Maj (PM p) (1.5 * PR p) (fun y => ph (y - f x) * (f x - G p y) ^ 2) (ymaj j p)
    --> h✝ : ¬Need j p = 0
    --> ⊢ … ≤ ∑ x_1 ∈ range (RN (PRule p)), NW p x_1 * (ph (NZ j p x_1 - Uf j x) * WP j 0 p x_1 (Uf j x)) + PR p * RE (PRule p) * ymaj j p
    refine (jmono (g := fun y => ph (y - f x) * (f x - G p y) ^ 2) (py_lt k).le fun y a b => by rw [eg p k y a b]).trans ?_
    --> ⊢ ∫ (x_1 : ℝ) in py p..py (p + 1), ph (x_1 - f x) * (f x - G p x_1) ^ 2 ≤ …
    grw [sub_le_iff_le_add'.1 (le_of_abs_le (m.yquad k))]; apply le_of_eq; congr! 3
    --> a✝ : x✝ ∈ range (RN (PRule p))
    --> ⊢ ph (NY p x✝ - f x) * (f x - G p (NY p x✝)) ^ 2 = ph (NZ j p x✝ - Uf j x) * WP j 0 p x✝ (Uf j x)
    simp [eG p k, ef j h x a b, WP, sum_range_succ, wgt, NZ]; /-> ⊢ ph (NY p x✝ - (WC j + Uf j x)) * (WC j + Uf j x - GT p x✝) ^ 2 = ph (NY p x✝ - WC j - Uf j x) * ((WC j - GT p x✝) ^ 2 + 2 * (WC j - GT p x✝) * Uf j x + Uf j x ^ 2) -/ ring_nf
  have d : Dec fun x => rho x * (CC g x (f x) - 1 / 2 ^ 1006) := by dec
  have T := int_tails (a := WX 0) (b := WX nW) (g := fun x => rho (x / 8 - 0) * (x / 8 - 0) ^ 2 / 2 ^ 1013) d (by linarith) (fun _ => by positivity) (fun x k => by
    --> x : ℝ;  k : x ≤ WX 0 ∨ WX nW < x
    --> ⊢ rho x * (CC g x (f x) - 1 / 2 ^ 1006) ≤ rho (x / 8 - 0) * (x / 8 - 0) ^ 2 / 2 ^ 1013
    have : 23070 ≤ x ^ 2 := by rcases k with k | k <;> nlinarith only [k, x0, x1]
    have c : DD g (f x) ≤ (∫ y, ph (y - f x)) * (150 + 200) ^ 2 := by unfold DD; iloc y; /-> y : ℝ  ⊢ ph (y - f x) * (f x - g y) ^ 2 ≤ ph (y - f x) * (150 + 200) ^ 2 -/ grw [B]
    rw [int_ph] at c
    --> c : DD g (f x) ≤ 1 * (150 + 200) ^ 2
    grw [show CC g x (f x) - 1 / 2 ^ 1006 ≤ 8 * x ^ 2 by unfold CC; /-> ⊢ (f x - x) ^ 2 / 16 + DD g (f x) - 1 / 2 ^ 1006 ≤ 8 * x ^ 2 -/ nlinarith only [this, c, abs_le.1 (bf x), sq_nonneg (f x + x)],
      rho, ph_eq _ ((x / 8 - 0) / 4), exp_le_half 1022 (by push_cast; linarith), rho]
    --> ⊢ ph ((x / 8 - 0) / 4) * (1 / 2 ^ 1022) / 4 * (8 * x ^ 2) ≤ ph ((x / 8 - 0) / 4) / 4 * (x / 8 - 0) ^ 2 / 2 ^ 1013
    linarith) (Integrable.comp_div (g := fun x => rho (x - 0) * (x - 0) ^ 2 / 2 ^ 1013) (by dec) (by simp))
  --> T : ∫ (x : ℝ), rho x * (CC g x (f x) - 1 / 2 ^ 1006) ≤ (∫ (x : ℝ) in WX 0..WX nW, rho x * (CC g x (f x) - 1 / 2 ^ 1006)) + ∫ (x : ℝ), rho (x / 8 - 0) * (x / 8 - 0) ^ 2 / 2 ^ 1013
  rw [integral_div, Measure.integral_comp_div fun x => rho (x - 0) * (x - 0) ^ 2, int_rho2, ← d.pieces] at T
  --> T : … ≤ (∑ i ∈ range nW, ∫ (x : ℝ) in WX i..WX (i + 1), …) + |8| • 16 / 2 ^ 1013
  grw [sum_le_sum (g := J0) fun j h => ?_] at T
  --> T : ∫ (x : ℝ), rho x * (CC g x (f x) - 1 / 2 ^ 1006) ≤ ∑ i ∈ range nW, J0 i + |8| • 16 / 2 ^ 1013
  · simp only [mul_sub] at T; isplit at T
    --> T : (∫ (x : ℝ), rho x * CC g x (f x)) - (∫ (a : ℝ), rho a) * (1 / 2 ^ 1006) ≤ …
    have v := value_le0 pf pg; have i := int_rho 0; simp only [JJ, sub_zero] at v i
    --> v : value ≤ ∫ (x : ℝ), rho x * CC g x (f x);  i : ∫ (y : ℝ), rho y = 1
    rw [Numerics.total]; norm_num [i] at T; /-> ⊢ value ≤ ∑ j ∈ range nW, J0 j + 1 / 2 ^ 1005 -/ linarith only [T, v]
  --> j : ℕ;  h : j ∈ range nW
  --> ⊢ ∫ (x : ℝ) in WX j..WX (j + 1), rho x * (CC g x (f x) - 1 / 2 ^ 1006) ≤ J0 j
  rw [mem_range] at h; have u := Uf_big h
  --> h : j < nW;  u : Maj (XM j) (1.5 * XR j) (Uf j) (WU j)
  have m : Maj (XM j) (1.5 * XR j) (fun x => (WC j + Uf j x - x) ^ 2 / 16 + AF j 0 (Uf j x) + WE j) (maj0 j) := by
    unfold AF dpoly
    --> ⊢ Maj (XM j) (1.5 * XR j) (fun x => (WC j + Uf j x - x) ^ 2 / 16 + rexp (-Uf j x ^ 2 / 2) * ∑ k ∈ range (nN + 4), DC j 0 k * Uf j x ^ k + WE j) (maj0 j)
    exact (((((move_maj h).pow 2).div _).add (((u.pow 2).neg.div 2).exp.mul (.sum fun k _ => .mul (.const _) (u.pow k)))).add (.const _)).mono (by simp [maj0])
  have q := sub_le_iff_le_add'.1 (le_of_abs_le (m.xquad h))
  --> q : ∫ (x : ℝ) in WX j..WX (j + 1), rho x * ((WC j + Uf j x - x) ^ 2 / 16 + AF j 0 (Uf j x) + WE j) ≤ ∑ q ∈ range (RN (XRule j)), QW j q * ((WC j + Uf j (qx j q) - qx j q) ^ 2 / 16 + AF j 0 (Uf j (qx j q)) + WE j) + xerr j * maj0 j
  simp +contextual only [Uf_qx h, ← QD_eq] at q; rw [J0]
  --> q : … ≤ ∑ x ∈ range (RN (XRule j)), QW j x * ((WC j + QU j x - qx j x) ^ 2 / 16 + QD j 0 x + WE j) + xerr j * maj0 j
  --> ⊢ … ≤ ∑ q ∈ range (RN (XRule j)), QW j q * ((WC j + QU j q - qx j q) ^ 2 / 16 + QD j 0 q + WE j) + xerr j * maj0 j
  refine q.trans' (jmono (WX_le h) (fun x a b => ?_) (.inl d) (.inr (by unfold AF dpoly; /-> ⊢ Continuous fun x => rho x * ((WC j + Uf j x - x) ^ 2 / 16 + rexp (-Uf j x ^ 2 / 2) * ∑ k ∈ range (nN + 4), DC j 0 k * Uf j x ^ k + WE j) -/ fun_prop)))
  --> x : ℝ;  a : WX j < x;  b : x < WX (j + 1)
  --> ⊢ rho x * (CC g x (f x) - 1 / 2 ^ 1006) ≤ rho x * ((WC j + Uf j x - x) ^ 2 / 16 + AF j 0 (Uf j x) + WE j)
  grw [CC, D j h x a b, ef j h x a b]; /-> ⊢ rho x * ((WC j + Uf j x - x) ^ 2 / 16 + (AF j 0 (Uf j x) + WE j + 1 / 2 ^ 1006) - 1 / 2 ^ 1006) ≤ … -/ linarith

theorem main : Facts → Upper (0.234277334234787500411159785641152705251342738792647049446323726936152166332500784990811683038491981214267225666445881872955640782845933339264922116110733122066015145498577738848426642858928118375511842003105912791404966350851277789888944277613303941966220369870528251995194176040535088291458185293447216) := by
  rintro ⟨r, h, -⟩
  --> r : ∀ r < 54, (∀ i < RN r, |RT r i| ≤ 1) ∧ rmom r 0 ≤ 3;  h : instok 0 = 1
  let _ : Inst := ⟨0⟩; have := Rules.mk r
  --> this : Rules
  replace h := instok_eq.symm.trans h
  --> h : result = 1
  rw [result, flag_eq] at h
  obtain ⟨s, a, b, c, d, e, f, h⟩ := h; have := Fact.mk s
  rw [P2] at h; rw [Upper]; linarith only [upper_ok a b c d e f, h]

end
end
```
